# Confined C₃H₄O₃: bounds proved in Lean

## Problem

I want rigorous lower and upper bounds on the ground-state energy of pyruvic acid (C₃H₄O₃) under confinement, in hartree. A hard wall, on which the wave function vanishes, keeps the electrons between the planes x = ±3 bohr. Otherwise the Hamiltonian is the nonrelativistic Coulomb one, with fixed point nuclei, and the energy includes their repulsion. The Lean file below gives their positions in bohr.

## Result

The exact value is between -353.981 and -340.996. The bounds differ by 3.7% of the size of the lower one.

## The claim in Lean 4

```lean
import Mathlib

open MeasureTheory

abbrev Space := EuclideanSpace ℝ (Fin 3)

/-- `N` quantum particles: their masses, their potential energy, and a condition on their wave function. -/
structure Particles (N : ℕ) where
  mass : Fin N → ℝ
  potential : (Fin N → Space) → ℝ
  Allowed : ((Fin N → Space) → ℝ) → Prop

def Particles.IsState {N : ℕ} (S : Particles N) (ψ : (Fin N → Space) → ℝ) : Prop :=
  ContDiff ℝ (⊤ : ℕ∞) ψ ∧ HasCompactSupport ψ ∧ S.Allowed ψ ∧ ∫ x, ψ x ^ 2 = 1

noncomputable def kinetic {N : ℕ} (mass : Fin N → ℝ) (ψ : (Fin N → Space) → ℝ)
    (x : Fin N → Space) : ℝ :=
  ∑ i, ∑ k, fderiv ℝ ψ x (Pi.single i (EuclideanSpace.single k 1)) ^ 2 / (2 * mass i)

noncomputable def Particles.energy {N : ℕ} (S : Particles N) (ψ : (Fin N → Space) → ℝ) : ℝ :=
  ∫ x, (kinetic S.mass ψ x + S.potential x * ψ x ^ 2)

noncomputable def Particles.groundEnergy {N : ℕ} (S : Particles N) : ℝ :=
  sInf (S.energy '' {ψ | S.IsState ψ})

/-- The Pauli principle for electrons, of which the first `up` have spin up and the rest spin down. -/
def Pauli {N : ℕ} (up : ℕ) (ψ : (Fin N → Space) → ℝ) : Prop :=
  ∀ i j : Fin N, i ≠ j → (i.val < up ↔ j.val < up) → ∀ x, ψ (x ∘ Equiv.swap i j) = -ψ x

/-- The Coulomb energy of electrons at `x`, among nuclei given as (charge, position). -/
noncomputable def coulomb {N : ℕ} (nuclei : List (ℝ × Space)) (x : Fin N → Space) : ℝ :=
  ∑ i, ((∑ j ∈ Finset.Iio i, 1 / ‖x i - x j‖) - (nuclei.map fun n => n.1 / ‖x i - n.2‖).sum)

/-- The Coulomb repulsion of the nuclei, with each pair counted once. -/
noncomputable def nuclearRepulsion : List (ℝ × Space) → ℝ
  | [] => 0
  | n :: rest => (rest.map fun m => n.1 * m.1 / ‖n.2 - m.2‖).sum + nuclearRepulsion rest

/-- `N` electrons, `up` of them with spin up, among fixed nuclei. -/
noncomputable def molecule (N up : ℕ) (nuclei : List (ℝ × Space)) : Particles N where
  mass _ := 1
  potential x := coulomb nuclei x + nuclearRepulsion nuclei
  Allowed := Pauli up

/-- The same particles, with a further condition on their wave function. -/
def Particles.restrict {N : ℕ} (S : Particles N) (P : ((Fin N → Space) → ℝ) → Prop) : Particles N :=
  { S with Allowed := fun ψ => S.Allowed ψ ∧ P ψ }

/-- The same particles, with `V` added to their potential energy. -/
def Particles.perturb {N : ℕ} (S : Particles N) (V : (Fin N → Space) → ℝ) : Particles N :=
  { S with potential := fun x => S.potential x + V x }

/-- The energy levels, by the min-max principle. They are counted from 0, with multiplicity. -/
noncomputable def Particles.level {N : ℕ} (S : Particles N) (k : ℕ) : ℝ :=
  sInf {E | ∃ ψ : Fin (k + 1) → (Fin N → Space) → ℝ, ∀ c : Fin (k + 1) → ℝ, ∑ a, c a ^ 2 = 1 →
    S.IsState (∑ a, c a • ψ a) ∧ S.energy (∑ a, c a • ψ a) ≤ E}

noncomputable def mean {N : ℕ} (f ψ : (Fin N → Space) → ℝ) : ℝ :=
  ∫ x, f x * ψ x ^ 2

/-- The value of `A` in the ground state, or its least value if there are several: the lower limit of
`A ψ` as the energy of `ψ` tends to the lowest. -/
noncomputable def Particles.groundValue {N : ℕ} (S : Particles N) (A : ((Fin N → Space) → ℝ) → ℝ) : ℝ :=
  sSup {a | ∃ ε > 0, ∀ ψ, S.IsState ψ → S.energy ψ ≤ S.groundEnergy + ε → a ≤ A ψ}

/-- The same particles, kept inside `region` by a hard wall. -/
def Particles.confine {N : ℕ} (S : Particles N) (region : Set Space) : Particles N :=
  S.restrict fun ψ => ∀ x, ψ x ≠ 0 → ∀ i, x i ∈ region

noncomputable def nuclei : List (ℝ × Space) :=
  [(6, !₂[0.006, -1.511, 3.256]), (6, !₂[-0.001, 0.576, 1.353]), (8, !₂[-0.008, 2.796, 1.817]),
   (6, !₂[0, -0.399, -1.398]), (8, !₂[-0.009, -2.604, -1.953]), (8, !₂[0.009, 1.471, -3.059]),
   (1, !₂[-1.621, -2.727, 2.934]), (1, !₂[-0.033, -0.749, 5.161]), (1, !₂[1.685, -2.668, 2.983]),
   (1, !₂[0.004, 0.84, -4.784])]

def region : Set Space :=
  {r | |r 0| < 3}

noncomputable def quantity : ℝ :=
  ((molecule 46 23 nuclei).confine region).groundEnergy

def Claim (bound : ℝ) : Prop :=
  bound ≤ quantity
```

## Numerical facts

These assertions were checked in ball arithmetic. The proof assumes them, as the proposition `Facts` about exact real numbers, with their definitions in the namespace `Numerics`. A body of `...` stands for an array in the certificate.

```python
# Left out here: 92 repetitive lines, which define qm_gauss_derivative, qm_gauss_coefficient, qm_boys_down, qm_hermite_coulomb, qm_expansion, qm_product, qm_overlap, qm_slopes, qm_triple, qm_cell, qm_below_gaussian, qm_below_shell and more.

# Fixed-point arithmetic, in units of 2^-52.
def fx_search(x: Real, k: Nat, n: Nat) -> Nat:
    return n if k == 0 else fx_search(x, k // 2, n if x < real(n + k) else n + k)

def fx_rnd(x: Real) -> Nat:
    return fx_search(x * 4503599627370496 + 0.5, 288230376151711744, 0)

def fx_mul(a: Nat, b: Nat) -> Nat:
    return a // 67108864 * (b // 67108864) + (a // 67108864 * (b % 67108864) + a % 67108864 * (b // 67108864)) // 67108864

def fx_muls(a: Nat, b: Nat) -> Nat:
    return fx_mul(a, b) + 13510798882111488 - (a + b)

@table(73728)
def fx_T1(i: Nat) -> Nat:
    return fx_rnd(exp(-(i / 2048)))

@table(32768)
def fx_T2(i: Nat) -> Nat:
    return fx_rnd(exp(-(i / 67108864)))

def fx_exp(y: Nat) -> Nat:
    return 0 if 162129586585337856 <= y else fx_mul(fx_mul(fx_T1(y // 2199023255552), fx_T2(y // 67108864 % 32768)), 4503599627370496 - y % 67108864)

def fx_clip(x: Real) -> Nat:
    return 166633186212708352 if 38.0001234567 < x else fx_rnd(x)

def gs_ov(a: Real, b: Real, d: Real) -> Real:
    return sqrt(pi / (a + b)) ** 3 * exp(-(a * b / (a + b)) * d)

def gs_tr(a: Real, b: Real, c: Real, ab: Real, ac: Real, bc: Real) -> Real:
    return sqrt(pi / (a + b + c)) ** 3 * exp(-((a * b * ab + a * c * ac + b * c * bc) / (a + b + c)))

def gs_E(b: Real, x: Real) -> Real:
    return sqrt(pi) / (2 * sqrt(b)) * erf(sqrt(b) * x)

def gs_EE(b: Real, x: Real) -> Real:
    return x * gs_E(b, x) + exp(-b * x ** 2) / (2 * b)

def gs_theta(b: Real) -> Real:
    return sqrt(pi / b) * ((1 + exp(-(pi ** 2 / b))) / (1 - exp(-(pi ** 2 / b))))

def nuc_Z(a: Nat) -> Real:
    return real(6) if a == 0 else real(6) if a == 1 else real(8) if a == 2 else real(6) if a == 3 else real(8) if a == 4 else real(8) if a == 5 else real(1)

def nuc_pick(k: Nat, x: Real, y: Real, z: Real) -> Real:
    return x if k == 0 else y if k == 1 else z

@table(10, 3)
def nuc_X(a: Nat, k: Nat) -> Real:
    return (nuc_pick(k, 0.006, -1.511, 3.256) if a == 0 else nuc_pick(k, -0.001, 0.576, 1.353) if a == 1 else
        nuc_pick(k, -0.008, 2.796, 1.817) if a == 2 else nuc_pick(k, 0, -0.399, -1.398) if a == 3 else
        nuc_pick(k, -0.009, -2.604, -1.953) if a == 4 else nuc_pick(k, 0.009, 1.471, -3.059) if a == 5 else
        nuc_pick(k, -1.621, -2.727, 2.934) if a == 6 else nuc_pick(k, -0.033, -0.749, 5.161) if a == 7 else
        nuc_pick(k, 1.685, -2.668, 2.983) if a == 8 else nuc_pick(k, 0.004, 0.84, -4.784))

nuc_E = sum(nuc_Z(a) * nuc_Z(b) / sqrt(sum((nuc_X(a, k) - nuc_X(b, k)) ** 2 for k in range(3))) for a in range(10) for b in range(a))

def Lsize(i: Nat) -> Nat: ...
def Lpar(i: Nat) -> Real: ...
nM = Lsize(0)
nPC = Lsize(1)
nTC = Lsize(2)
nB = Lsize(3)
nR = Lsize(4)
nZ = nB * 50
nT = nZ + nZ + 10 * nR
nX = Lsize(20)
Lkap = Lpar(0)
Ldel = Lpar(1)
Ld2 = Lpar(2)
Ljt = Lpar(12)
def p_raw(c: Nat) -> Real: ...
def p_nrm(c: Nat) -> Real: ...
def p_cls(p: Nat) -> Nat: ...
def p_pos(p: Nat, k: Nat) -> Real: ...
def t_raw(c: Nat) -> Real: ...
def t_wt(c: Nat) -> Real: ...
def t_cls(t: Nat) -> Nat: ...
def t_int(t: Nat, k: Nat) -> Nat: ...
def z_sw(z: Nat) -> Real: ...
def z_m(z: Nat) -> Real: ...
def z_t(z: Nat) -> Real: ...
def z_c(z: Nat) -> Real: ...
def r_y(a: Nat) -> Real: ...
def r_N(j: Nat) -> Real: ...
def r_E(j: Nat) -> Real: ...
def r_W(j: Nat) -> Real: ...

@table(nPC)
def p_exp(c: Nat) -> Real:
    return p_raw(c) if 0 < p_raw(c) else 1

@table(nTC)
def t_exp(c: Nat) -> Real:
    return t_raw(c) if 0 < t_raw(c) else 1

def t_code(n: Nat, k: Nat) -> Real:
    return nuc_X(n, k) if n < 10 else n / 1000000000 - 100

@table(nT + nX, 3)
def t_pos(t: Nat, k: Nat) -> Real:
    return t_code(t_int(t, k), k)

@table(nM, nM)
def p_d(p: Nat, q: Nat) -> Real:
    return sum((p_pos(p, k) - p_pos(q, k)) ** 2 for k in range(3))

@table(nM, nM)
def b_S(p: Nat, q: Nat) -> Real:
    return p_nrm(p_cls(p)) * p_nrm(p_cls(q)) * gs_ov(p_exp(p_cls(p)), p_exp(p_cls(q)), p_d(p, q))

@table(nM, nM)
def b_B(p: Nat, q: Nat) -> Real:
    m = p_exp(p_cls(p)) * p_exp(p_cls(q)) / (p_exp(p_cls(p)) + p_exp(p_cls(q)))
    return b_S(p, q) * (m * (3 - 2 * m * p_d(p, q)) + Lkap)

@table(nM, nM)
def p_u(p: Nat, q: Nat) -> Nat:
    return fx_clip(p_exp(p_cls(p)) * p_exp(p_cls(q)) / (p_exp(p_cls(p)) + p_exp(p_cls(q))) * p_d(p, q))

@table(nM, nT)
def t_u(p: Nat, t: Nat) -> Nat:
    return fx_clip(p_exp(p_cls(p)) * t_exp(t_cls(t)) / (p_exp(p_cls(p)) + t_exp(t_cls(t))) * sum((p_pos(p, k) - t_pos(t, k)) ** 2 for k in range(3)))

def b_pre(a: Nat, b: Nat, c: Nat) -> Real:
    return t_wt(c) * (p_nrm(a) * p_nrm(b)) * sqrt(pi / (p_exp(a) + p_exp(b) + t_exp(c))) ** 3

@table(nPC, nPC, nTC)
def b_pf(a: Nat, b: Nat, c: Nat) -> Nat:
    return fx_rnd(b_pre(a, b, c))

@table(nPC, nPC, nTC)
def b_w1(a: Nat, b: Nat, c: Nat) -> Nat:
    return fx_rnd((p_exp(a) + p_exp(b)) / (p_exp(a) + p_exp(b) + t_exp(c)))

@table(nPC, nPC, nTC)
def b_w2(a: Nat, b: Nat, c: Nat) -> Nat:
    return fx_rnd((p_exp(a) + t_exp(c)) / (p_exp(a) + p_exp(b) + t_exp(c)))

@table(nPC, nPC, nTC)
def b_w3(a: Nat, b: Nat, c: Nat) -> Nat:
    return fx_rnd((p_exp(b) + t_exp(c)) / (p_exp(a) + p_exp(b) + t_exp(c)))

def b_ev2(u1: Nat, u2: Nat, u3: Nat, a: Nat, b: Nat, c: Nat) -> Nat:
    return fx_mul(b_pf(a, b, c), fx_exp(fx_mul(u1, b_w1(a, b, c)) + fx_mul(u2, b_w2(a, b, c)) + fx_mul(u3, b_w3(a, b, c))))

# The integral of two basis functions and one potential term, in fixed point.
def b_ev(p: Nat, q: Nat, t: Nat) -> Nat:
    u1 = p_u(p, q)
    u2 = t_u(p, t)
    u3 = t_u(q, t)
    return 0 if 166633186212708352 <= u1 or 166633186212708352 <= u2 or 166633186212708352 <= u3 else b_ev2(u1, u2, u3, p_cls(p), p_cls(q), t_cls(t))

# The coefficients of the potential, of its small part, and of the weights on the two parts of a function.
@table(nT)
def co_v(t: Nat) -> Real:
    return z_sw(t) ** 2 * z_m(t) if t < nZ else -(z_sw(t - nZ) ** 2 / 2) if t < nZ + nZ else -r_N(t - (nZ + nZ))

@table(nT)
def co_d(t: Nat) -> Real:
    return co_v(t) + (0 if t < nZ else z_c(t - nZ) / 2 if t < nZ + nZ else r_W(t - (nZ + nZ)))

@table(nT)
def co_s(t: Nat) -> Real:
    return co_d(t) - (0 if t < nZ else (z_c(t - nZ) + z_t(t - nZ) * z_c(t - nZ) ** 2) / 2 if t < nZ + nZ else (1 + Ldel) * r_W(t - (nZ + nZ)) + (1 + Ljt) * r_E(t - (nZ + nZ)))

@table(nT)
def co_r(t: Nat) -> Real:
    return 0 if t < nZ else (z_c(t - nZ) + 1 / z_t(t - nZ)) / 2 if t < nZ + nZ else (1 + 1 / Ldel) * r_W(t - (nZ + nZ)) + (1 + 1 / Ljt) * r_E(t - (nZ + nZ))

assert 0 < Lkap and 0 < Ldel and 0 < Ld2
assert all(p_cls(p) < nPC for p in range(nM))
assert all(t_cls(t) < nTC and 0 < t_wt(t_cls(t)) for t in range(nT))
assert all(0 <= b_pre(a, b, c) and b_pre(a, b, c) <= 1 for a in range(nPC) for b in range(nPC) for c in range(nTC))
assert all(t_wt(t_cls(t)) == 1 for t in range(nZ + nZ))
assert all(0 < z_t(z) and t_exp(t_cls(nZ + z)) == 2 * t_exp(t_cls(z)) and all(t_int(nZ + z, k) == t_int(z, k) for k in range(3)) for z in range(nZ))
assert all(t_int(nZ + nZ + (a * nR + j), k) == a for a in range(10) for j in range(nR) for k in range(3))

nJS = Lsize(26)
nJN = Lsize(27)
nJP = Lsize(28)
nJE = Lsize(29)
def j_c(s: Nat) -> Real: ...
def j_b(s: Nat) -> Real: ...
def j_h(s: Nat) -> Real: ...
def j_n(s: Nat) -> Nat: ...
def j_off(a: Nat, s: Nat, k: Nat) -> Nat: ...
def j_beta(a: Nat, s: Nat) -> Real: ...
def j_Y(a: Nat, s: Nat, k: Nat, i: Nat) -> Real: ...
def j_u(a: Nat, s: Nat, k: Nat, i: Nat) -> Real: ...
def j_idx(a: Nat, p: Nat) -> Nat: ...
def j_inv(a: Nat, p: Nat) -> Nat: ...
def j_raw(a: Nat, j: Nat, p: Nat) -> Real: ...
def j_f(a: Nat, j: Nat, p: Nat) -> Real: ...
def j_A(a: Nat, j: Nat, l: Nat) -> Real: ...
def j_th(a: Nat, j: Nat) -> Real: ...
def j_eps(a: Nat) -> Real: ...
def j_k(a: Nat) -> Nat: ...

def j_t(a: Nat) -> Nat:
    return nZ + nZ + (a * nR + j_k(a))

def j_E(a: Nat) -> Real:
    return r_E(a * nR + j_k(a))

def j_ov(a: Real, b: Real, d: Real) -> Real:
    return sqrt(pi / (a + b)) * exp(-(a * b / (a + b)) * d ** 2)

def j_tr(a: Real, b: Real, c: Real, ab: Real, ac: Real, bc: Real) -> Real:
    return sqrt(pi / (a + b + c)) * exp(-((a * b * ab ** 2 + a * c * ac ** 2 + b * c * bc ** 2) / (a + b + c)))

def j_S(a: Nat, p: Nat, q: Nat) -> Real:
    return b_S(j_idx(a, p), j_idx(a, q))

@table(6)
def j_nn(a: Nat) -> Real:
    return sum(j_raw(a, 0, p) * j_S(a, p, q) * j_raw(a, 0, q) for p in range(nJP) for q in range(nJP))

@table(6, nJE + 1, nJP)
def j_e(a: Nat, j: Nat, p: Nat) -> Real:
    return j_raw(a, j, p) / sqrt(j_nn(a))

@table(6, nJE + 1, nJP)
def j_Se(a: Nat, j: Nat, p: Nat) -> Real:
    return sum(j_S(a, p, q) * j_e(a, j, q) for q in range(nJP))

@table(6, nJE + 1, nJE + 1)
def j_ee(a: Nat, j: Nat, l: Nat) -> Real:
    return sum(j_e(a, j, p) * j_Se(a, l, p) for p in range(nJP))

@table(6, nJS, 3, nJP, nJN)
def j_o(a: Nat, s: Nat, k: Nat, p: Nat, i: Nat) -> Real:
    return j_ov(p_exp(p_cls(j_idx(a, p))), j_beta(a, s), p_pos(j_idx(a, p), k) - j_Y(a, s, k, i))

@table(6, nJS, nJS, 3, nJN, nJN)
def j_M(a: Nat, s: Nat, t: Nat, k: Nat, i: Nat, l: Nat) -> Real:
    return j_u(a, s, k, i) * j_u(a, t, k, l) * j_tr(j_beta(a, s), j_beta(a, t), -t_exp(t_cls(j_t(a))), j_Y(a, s, k, i) - j_Y(a, t, k, l), j_Y(a, s, k, i) - t_pos(j_t(a), k), j_Y(a, t, k, l) - t_pos(j_t(a), k))

@table(6, nJS, nJS, 3, nJP, nJN)
def j_Mo(a: Nat, s: Nat, t: Nat, k: Nat, q: Nat, i: Nat) -> Real:
    return sum(j_M(a, s, t, k, i, l) * j_o(a, t, k, q, l) for l in range(j_n(t)))

def j_nr(a: Nat, p: Nat) -> Real:
    return p_nrm(p_cls(j_idx(a, p)))

@table(6, nJP, nJP)
def j_K0(a: Nat, p: Nat, q: Nat) -> Real:
    return j_nr(a, p) * j_nr(a, q) * sum(prod(sum(j_u(a, s, k, i) * j_o(a, s, k, p, i) * j_o(a, s, k, q, i) for i in range(j_n(s))) for k in range(3)) for s in range(nJS))

@table(6, nJP, nJP)
def j_D0(a: Nat, p: Nat, q: Nat) -> Real:
    return j_nr(a, p) * j_nr(a, q) * sum(prod(sum(j_o(a, s, k, p, i) * j_Mo(a, s, t, k, q, i) for i in range(j_n(s))) for k in range(3)) for s in range(nJS) for t in range(nJS))

@table(6, nJE + 1, nJP)
def j_K1(a: Nat, j: Nat, p: Nat) -> Real:
    return sum(j_K0(a, p, q) * j_f(a, j, q) for q in range(nJP))

@table(6, nJE + 1, nJP)
def j_D1(a: Nat, j: Nat, p: Nat) -> Real:
    return sum(j_D0(a, p, q) * j_f(a, j, q) for q in range(nJP))

@table(6, nJE + 1, nJE + 1)
def j_K(a: Nat, j: Nat, l: Nat) -> Real:
    return sum(j_f(a, j, p) * j_K1(a, l, p) for p in range(nJP))

@table(6, nJE + 1, nJE + 1)
def j_D(a: Nat, j: Nat, l: Nat) -> Real:
    return sum(j_f(a, j, p) * j_D1(a, l, p) for p in range(nJP))

@table(6, nJE, nJE)
def j_KA(a: Nat, j: Nat, l: Nat) -> Real:
    return j_K(a, j + 1, l + 1) + (j_A(a, j, l) - j_A(a, l, j))

def j_rest(a: Nat) -> Real:
    return (sum(prod(sum(j_M(a, s, t, k, i, l) * j_ov(j_beta(a, s), j_beta(a, t), j_Y(a, s, k, i) - j_Y(a, t, k, l)) for i in range(j_n(s)) for l in range(j_n(t))) for k in range(3)) for s in range(nJS) for t in range(nJS))
        + 2 * sum(j_e(a, j, p) * j_D1(a, j, p) for j in range(nJE + 1) for p in range(nJP)) + sum(j_ee(a, j, l) * j_D(a, j, l) for j in range(nJE + 1) for l in range(nJE + 1)))

def j_w(s: Nat) -> Real:
    return j_c(s) / gs_theta(2 * j_b(s) * j_h(s) ** 2) ** 3

def j_self(a: Nat) -> Real:
    return sum(1 / j_w(s) * prod(sum((j_u(a, s, k, i) * j_ov(2 * j_beta(a, s), -j_b(s), j_Y(a, s, k, i) - (j_h(s) * (j_off(a, s, k) + i) + -100))) ** 2 for i in range(j_n(s))) for k in range(3)) for s in range(nJS))

def j_const(a: Nat) -> Real:
    return show(j_self(a) + show(j_rest(a) / j_E(a) / 2) + (2 * j_K(a, 0, 0) + 2 * j_eps(a)
        + sum(j_KA(a, j, l) * sum(j_ee(a, l + 1, m + 1) * j_KA(a, j, m) for m in range(nJE)) for j in range(nJE) for l in range(nJE))
        + sum(j_th(a, j) * (j_ee(a, j + 1, j + 1) - j_ee(a, 0, j + 1) ** 2) for j in range(nJE))))

# The one-body matrix, between the functions e.
@table(6, nJE + 1, nJE + 1)
def j_L(a: Nat, j: Nat, l: Nat) -> Real:
    return ((2 * j_K(a, 0, 0) + j_eps(a) + sum(j_th(a, i) * j_ee(a, i + 1, i + 1) for i in range(nJE)) / 2 if l == 0 else 2 * j_K(a, 0, l) - j_th(a, l - 1) * j_ee(a, 0, l)) if j == 0 else
        0 if l == 0 else -(j_K(a, 0, j) * j_K(a, 0, l) / j_eps(a)) - ((1 - j_th(a, j - 1)) / 2 if j == l else 0))

def j_I(t: Nat, p: Nat, q: Nat) -> Real:
    return p_nrm(p_cls(p)) * p_nrm(p_cls(q)) * gs_tr(p_exp(p_cls(p)), p_exp(p_cls(q)), t_exp(t_cls(t)), p_d(p, q), sum((p_pos(p, k) - t_pos(t, k)) ** 2 for k in range(3)), sum((p_pos(q, k) - t_pos(t, k)) ** 2 for k in range(3)))

@table(6, nM, nJP)
def j_I1(a: Nat, q: Nat, p: Nat) -> Real:
    return j_I(j_t(a), q, j_idx(a, p))

@table(6, nM, nJE + 1)
def j_I2(a: Nat, q: Nat, j: Nat) -> Real:
    return sum(j_I1(a, q, p) * j_f(a, j, p) for p in range(nJP))

@table(6, nM, nJP)
def j_YY(a: Nat, q: Nat, p: Nat) -> Real:
    return 2 * ((1 + Ljt) * j_E(a)) * sum(j_I2(a, q, j) * j_e(a, j, p) for j in range(nJE + 1))

@table(6, nJE + 1, nJE + 1)
def j_L2(a: Nat, j: Nat, l: Nat) -> Real:
    return j_L(a, j, l) - (1 + Ljt) * j_E(a) * sum(j_f(a, j, p) * j_I2(a, j_idx(a, p), l) for p in range(nJP))

@table(6, nJP, nJE + 1)
def j_L3(a: Nat, q: Nat, j: Nat) -> Real:
    return sum(j_L2(a, j, l) * j_e(a, l, q) for l in range(nJE + 1))

@table(6, nJP, nJP)
def j_H(a: Nat, p: Nat, q: Nat) -> Real:
    return sum(j_e(a, j, p) * j_L3(a, q, j) for j in range(nJE + 1))

def j_x0(a: Nat) -> Nat: ...
def j_Lx(a: Nat, i: Nat, p: Nat) -> Real: ...

def j_ix(a: Nat, p: Nat) -> Nat:
    return j_idx(a, max(p, j_x0(a)))

def j_Iw(t: Nat, p: Nat, q: Nat) -> Real:
    return p_nrm(p_cls(p)) * p_nrm(p_cls(q)) * gs_tr(p_exp(p_cls(p)), p_exp(p_cls(q)), -t_exp(t_cls(t)), p_d(p, q), sum((p_pos(p, k) - t_pos(t, k)) ** 2 for k in range(3)), sum((p_pos(q, k) - t_pos(t, k)) ** 2 for k in range(3)))

@table(6, nJP, nJP)
def j_Om(a: Nat, p: Nat, q: Nat) -> Real:
    return j_Iw(j_t(a), j_ix(a, p), j_ix(a, q))

@table(6, nJP, nJP)
def j_OL(a: Nat, i: Nat, p: Nat) -> Real:
    return sum(j_Om(a, p, q) * j_Lx(a, i, q) for q in range(nJP))

@table(6, nJE + 1, nJP)
def j_Sf(a: Nat, j: Nat, p: Nat) -> Real:
    return sum(j_f(a, j, q) * j_S(a, q, p) for q in range(nJP))

@table(6, nJP, nJE + 1)
def j_LSf(a: Nat, i: Nat, j: Nat) -> Real:
    return sum(j_Lx(a, i, p) * j_Sf(a, j, p) for p in range(nJP))

@table(6, nJP, nJP)
def j_N(a: Nat, i: Nat, p: Nat) -> Real:
    return sum(j_LSf(a, i, j) * j_e(a, j, p) for j in range(nJE + 1))

@table(3, 6, nJP, nJP)
def j_Z(k: Nat, a: Nat, p: Nat, q: Nat) -> Real:
    return j_E(a) * (Ljt * sum((j_Lx(a, i, p) - j_N(a, i, p)) * (j_Lx(a, i, q) - j_N(a, i, q)) for i in range(nJP)) if k == 0 else
        -2 * sum((j_Lx(a, i, p) - j_N(a, i, p)) * (Ljt * j_N(a, i, q) + j_Lx(a, i, q)) for i in range(nJP)) if k == 1 else
        sum(j_N(a, i, p) * (Ljt * j_N(a, i, q) + 2 * j_Lx(a, i, q)) for i in range(nJP)))

assert 0 < Ljt and all(0 < j_b(s) and 0 < j_h(s) and 0 < j_w(s) for s in range(nJS)) and all(0 <= r_E(j) for j in range(10 * nR))
assert all(0 < j_nn(a) and (0 <= j_K(a, 0, 0) and 0 < j_eps(a)) and 0 < j_E(a) and j_k(a) < nR and all(0 <= j_th(a, j) and j_th(a, j) <= 1 for j in range(nJE))
    and all(j_b(s) < 2 * j_beta(a, s) and t_exp(t_cls(j_t(a))) < j_beta(a, s) for s in range(nJS)) for a in range(6))
assert all(all(j_idx(a, p) < nM and j_inv(a, j_idx(a, p)) == p for p in range(nJP)) and all(nJP <= j_inv(a, p) or j_idx(a, j_inv(a, p)) == p for p in range(nM)) for a in range(6))
assert all(a == b or j_off(a, s, 1) + j_n(s) <= j_off(b, s, 1) or j_off(b, s, 1) + j_n(s) <= j_off(a, s, 1) or j_off(a, s, 2) + j_n(s) <= j_off(b, s, 2) or j_off(b, s, 2) + j_n(s) <= j_off(a, s, 2)
    for s in range(nJS) for a in range(6) for b in range(6))
assert all(all(0 < 2 * p_exp(p_cls(j_ix(a, p))) - t_exp(t_cls(j_t(a))) and (j_x0(a) <= p or all(j_Lx(a, i, p) == 0 for i in range(nJP))) for p in range(nJP))
    and psd(nJP, lambda i, j: (real(1) if i == j else 0) - sum(j_Lx(a, i, p) * j_OL(a, j, p) for p in range(nJP))) for a in range(6))

nS = Lsize(23)
nRM = Lsize(24)
nQ = Lsize(25)
Lw = Lpar(10)
LB0 = Lpar(11)
def k_c(s: Nat) -> Real: ...
def k_h(s: Nat) -> Nat: ...
def k_o(s: Nat, k: Nat) -> Nat: ...
def r_q(a: Nat, l: Nat) -> Real: ...
def r_v(a: Nat, l: Nat) -> Real: ...
def r_B(a: Nat) -> Real: ...
def r_mesh(i: Nat) -> Real: ...

def k_poly(r: Real, R: Real, k: Nat) -> Real:
    return qm_below_poles(0, 1, 7, r, R, k) + qm_below_soft(-1, 1 / sqrt(Lw + Lw), 7, r, R, k) + sum(qm_below_gaussian(-k_c(s), t_exp(s) / 2, 7, r, R, k) for s in range(nS)) + sum(qm_below_gaussian(-j_c(s), j_b(s) / 2, 7, r, R, k) for s in range(nJS))

def r_poly(a: Nat, r: Real, R: Real, k: Nat) -> Real:
    return (qm_below_poles(r_y(a), -nuc_Z(a), 7, r, R, k) + sum(qm_below_soft(r_q(a, l), 1 / sqrt(Lw + r_v(a, l)), 7, r, R, k) for l in range(nQ))
        + sum(qm_below_gaussian(r_N(a * nR + j), t_exp(t_cls(nZ + nZ + (a * nR + j))), 7, r, R, k) for j in range(nR)))

def k_theta(s: Nat) -> Real:
    return gs_theta(2 * t_exp(s) * (k_h(s) / 1000000000) ** 2) ** 3

r_const = (nuc_E + 1035 * LB0 + 46 * (sum(r_B(a) for a in range(10)) - 1 / sqrt(2 * pi * Lw)) - sum(z_sw(z) ** 2 / 2 * z_m(z) ** 2 for z in range(nZ))
    - sum(r_q(a, l) * (2 * (1 / sqrt(r_v(a, l) + r_v(b, m))) / sqrt(pi) * boys(0, (1 / sqrt(r_v(a, l) + r_v(b, m))) ** 2 * sum((nuc_X(a, k) - nuc_X(b, k)) ** 2 for k in range(3)))) * r_q(b, m)
        for a in range(10) for l in range(nQ) for b in range(10) for m in range(nQ)) / 2)

assert 0 < Lw and 0 < nRM and r_mesh(0) == 0 and r_mesh(nRM) == 0
assert all(0 < k_h(s) and 0 <= k_c(s) and 0 < k_theta(s) for s in range(nS))
assert all(t_cls(z) < nS and z_sw(z) ** 2 <= k_c(t_cls(z)) / k_theta(t_cls(z)) and all(10 <= t_int(z, k) and t_int(z, k) % k_h(t_cls(z)) == k_o(t_cls(z), k) for k in range(3)) for z in range(nZ))
assert all(z == w or t_cls(z) != t_cls(w) or t_int(z, 0) != t_int(w, 0) or t_int(z, 1) != t_int(w, 1) or t_int(z, 2) != t_int(w, 2) for z in range(nZ) for w in range(nZ))
assert all(LB0 <= k_poly(r_mesh(i), r_mesh(i + 1), 0) + sum(min(0, k_poly(r_mesh(i), r_mesh(i + 1), k + 1)) for k in range(7)) for i in range(nRM))
assert all(0 < r_y(a) and all(0 < r_v(a, l) for l in range(nQ)) for a in range(10))
assert all(r_B(a) <= r_poly(a, r_mesh(i), r_mesh(i + 1), 0) + sum(min(0, r_poly(a, r_mesh(i), r_mesh(i + 1), k + 1)) for k in range(7)) for a in range(10) for i in range(nRM))

nSP = Lsize(9)
nSK = Lsize(10)
nSO = Lsize(11)
nSM = Lsize(12)
def s_idx(a: Nat, p: Nat) -> Nat: ...
def s_inv(a: Nat, p: Nat) -> Nat: ...
def s_L(a: Nat, i: Nat, p: Nat) -> Real: ...
def s_oc(a: Nat, k: Nat) -> Real: ...
def s_oe(a: Nat, k: Nat) -> Real: ...
def s_mesh(i: Nat) -> Real: ...

@table(10, nM)
def s_d(a: Nat, p: Nat) -> Real:
    return sum((p_pos(p, k) - nuc_X(a, k)) ** 2 for k in range(3))

def s_int(a: Nat, p: Nat, q: Nat) -> Real:
    return p_nrm(p_cls(p)) * p_nrm(p_cls(q)) * sum(s_oc(a, k) * gs_tr(p_exp(p_cls(p)), p_exp(p_cls(q)), s_oe(a, k), p_d(p, q), s_d(a, p), s_d(a, q)) for k in range(nSO))

@table(10, nSP, nSP)
def s_O(a: Nat, p: Nat, q: Nat) -> Real:
    return s_int(a, s_idx(a, p), s_idx(a, q)) if q <= p else 0

@table(10, nSK, nSP)
def s_OL(a: Nat, i: Nat, p: Nat) -> Real:
    return sum(s_O(a, max(p, q), min(p, q)) * s_L(a, i, q) for q in range(nSP))

@table(10, nSP, nSP)
def s_X(a: Nat, p: Nat, q: Nat) -> Real:
    return sum(s_L(a, i, p) * s_L(a, i, q) for i in range(nSK))

def s_below(c: Real, e: Real, r: Real, R: Real, k: Nat) -> Real:
    return (c if k == 0 else 0) if e == 0 else qm_below_gaussian(c, e, 7, r, R, k)

def s_poly(a: Nat, r: Real, R: Real, n: Nat) -> Real:
    return sum(s_below(r_W(a * nR + j) * s_oc(a, k), t_exp(t_cls(nZ + nZ + (a * nR + j))) + s_oe(a, k), r, R, n) for j in range(nR) for k in range(nSO))

@table(10, nR, nSO)
def s_ne(a: Nat, j: Nat, k: Nat) -> Real:
    return -(t_exp(t_cls(nZ + nZ + (a * nR + j))) + s_oe(a, k))

@table(10, 8, nR, nSO)
def s_pw(a: Nat, n: Nat, j: Nat, k: Nat) -> Real:
    return r_W(a * nR + j) * s_oc(a, k) * s_ne(a, j, k) ** n

def s_cell(a: Nat, r: Real, R: Real) -> Real:
    r2 = r ** 2
    @table(nR, nSO)
    def E(j: Nat, k: Nat) -> Real:
        return exp(s_ne(a, j, k) * r2)
    def P(n: Nat) -> Real:
        return sum(s_pw(a, n, j, k) * E(j, k) if n < 7 else min(0, s_pw(a, n, j, k) * E(j, k)) for j in range(nR) for k in range(nSO)) * (R ** 2 - r2) ** n / factorial(n) if r < R else s_poly(a, r, R, n)
    return P(0) + sum(min(0, P(k + 1)) for k in range(7))

assert 0 < nSM and s_mesh(0) == 0 and s_mesh(nSM) == 0
assert all(all(s_idx(a, p) < nM and s_inv(a, s_idx(a, p)) == p for p in range(nSP)) and all(nSP <= s_inv(a, p) or s_idx(a, s_inv(a, p)) == p for p in range(nM)) for a in range(10))
assert all(0 <= r_W(a * nR + j) and all(0 <= t_exp(t_cls(nZ + nZ + (a * nR + j))) + s_oe(a, k) for k in range(nSO)) for a in range(10) for j in range(nR))
assert all(0 < 2 * p_exp(p_cls(s_idx(a, p))) + s_oe(a, k) for a in range(10) for p in range(nSP) for k in range(nSO))
assert all(1 <= s_cell(a, s_mesh(i), s_mesh(i + 1)) for i in range(nSM) for a in range(10))
assert all(psd(nSK, lambda i, j: (real(1) if i == j else 0) - sum(s_L(a, i, p) * s_OL(a, j, p) for p in range(nSP))) for a in range(10))

def gr_n(s: Nat) -> Nat: ...
def gr_m(s: Nat) -> Nat: ...
def gr_w0(s: Nat) -> Real: ...
def gr_w(s: Nat, t: Nat) -> Real: ...
def gr_b(s: Nat, t: Nat) -> Real: ...
def gr_mesh(s: Nat, i: Nat) -> Real: ...
def gr_C(a: Nat, p: Nat) -> Real: ...

def gr_poly(s: Nat, r: Real, R: Real, k: Nat) -> Real:
    return qm_below_shell(2 * gr_w0(s), 0.00000000000000000001, 7, r, R, k) + sum(
        qm_below_shell(2 * gr_w(s, t), 1 / gr_b(s, t), 7, r, R, k) + qm_below_gaussian(Lkap * gr_w(s, t), 1 / gr_b(s, t), 7, r, R, k) for t in range(gr_n(s)))

@table(nM, nM)
def gr_CB(a: Nat, q: Nat) -> Real:
    return sum(b_B(q, p) * gr_C(a, p) for p in range(a + 1)) if q <= a else 0

@table(nM, nM)
def gr_CBC(a: Nat, b: Nat) -> Real:
    return sum(gr_C(b, q) * gr_CB(a, q) for q in range(b + 1)) if b <= a else 0

assert all(0 < gr_m(s) and gr_mesh(s, 0) == 0 and 0 < gr_w0(s) and 0 < gr_mesh(s, gr_m(s)) and 1 <= 2 * gr_w0(s) * gr_mesh(s, gr_m(s)) ** 2
    and all(0 < gr_b(s, t) and 0 <= gr_w(s, t) for t in range(gr_n(s))) for s in range(2))
assert all(1 <= gr_poly(s, gr_mesh(s, i), gr_mesh(s, i + 1), 0) + sum(min(0, gr_poly(s, gr_mesh(s, i), gr_mesh(s, i + 1), k + 1)) for k in range(7)) for s in range(2) for i in range(gr_m(s)))
assert psd(nM, lambda a, b: (real(1) if a == b else 0) - gr_CBC(max(a, b), min(a, b)))
assert psd(nM, lambda a, b: b_B(a, b) - (0.00000000000000000001 if a == b else 0))

nN = Lsize(13)
nI = Lsize(14)
nF = Lsize(15)
nD = Lsize(16)
nMs = Lsize(17)
def x_end(k: Nat, e: Nat) -> Real: ...
def i_lo(k: Nat, i: Nat) -> Nat: ...
def i_hi(k: Nat, i: Nat) -> Nat: ...
def n_int(j: Nat, k: Nat) -> Nat: ...
def fa_int(k: Nat, f: Nat) -> Nat: ...
def fa_cls(k: Nat, f: Nat) -> Nat: ...
def t_fac(t: Nat, k: Nat) -> Nat: ...
def pw_lam(m: Nat, j: Nat) -> Real: ...
def pw_fit(j: Nat, m: Nat) -> Real: ...
def pw_node(j: Nat) -> Nat: ...
def pw_lv(k: Nat, i: Nat, f: Nat) -> Nat: ...
def pw_cc(f: Nat, t: Nat) -> Real: ...
def pw_n(f: Nat) -> Nat: ...
def pw_thr(f: Nat) -> Nat: ...
pw_one = Lsize(18)

def i_l(k: Nat, i: Nat) -> Real:
    return x_end(k, i_lo(k, i))

def i_r(k: Nat, i: Nat) -> Real:
    return x_end(k, i_hi(k, i))

@table(3, nF)
def fa_pos(k: Nat, f: Nat) -> Real:
    return t_code(fa_int(k, f), k)

@table(3, nI, nF)
def pw_mx(k: Nat, i: Nat, f: Nat) -> Real:
    return exp(-t_exp(fa_cls(k, f)) * max(0, max(i_l(k, i) - fa_pos(k, f), fa_pos(k, f) - i_r(k, i))) ** 2)

@table(3, nI, nMs + 1)
def pw_x(k: Nat, i: Nat, m: Nat) -> Real:
    return i_l(k, i) + m * ((i_r(k, i) - i_l(k, i)) / nMs)

def pw_u(k: Nat, i: Nat, f: Nat, m: Nat) -> Real:
    return exp(-t_exp(fa_cls(k, f)) * (pw_x(k, i, m) - fa_pos(k, f)) ** 2) if pw_lv(k, i, f) < 56 else 0

@table(3, nI, nF, nD)
def pw_us(k: Nat, i: Nat, f: Nat, j: Nat) -> Real:
    return pw_u(k, i, f, pw_node(j))

@table(3, nI, nF, nD)
def pw_ctl(k: Nat, i: Nat, f: Nat, j: Nat) -> Real:
    return sum(pw_fit(j, m) * pw_us(k, i, f, m) for m in range(nD)) if pw_lv(k, i, f) < 56 else 0

def pw_dev(k: Nat, i: Nat, f: Nat, m: Nat) -> Real:
    return 0 if m == 0 else max(pw_dev(k, i, f, m - 1), abs(pw_u(k, i, f, m - 1) - sum(pw_lam(m - 1, j) * pw_ctl(k, i, f, j) for j in range(nD))))

def pw_curv(a: Real, c: Real, l: Real, r: Real) -> Real:
    return 4 * a ** 2 * max(r - c, c - l) ** 2 + 2 * a

@table(3, nI, nF)
def pw_up(k: Nat, i: Nat, f: Nat) -> Real:
    return pw_mx(k, i, f) + (pw_dev(k, i, f, nMs + 1) + pw_curv(t_exp(fa_cls(k, f)), fa_pos(k, f), i_l(k, i), i_r(k, i)) * pw_mx(k, i, f) * ((i_r(k, i) - i_l(k, i)) / nMs) ** 2 / 8
        if pw_lv(k, i, f) < 56 else pw_mx(k, i, f))

@table(3, nT + nX)
def pw_co(f: Nat, t: Nat) -> Real:
    return (co_d(t) if t < nT else 0) if f == 0 else pw_cc(f, t)

@table(3, nI, nF)
def pw_mxn(k: Nat, i: Nat, f: Nat) -> Nat:
    return 0 if pw_mx(k, i, f) < 0.0000000000000001 else fx_rnd(pw_mx(k, i, f))

@table(3, nI, nF, nD)
def pw_cn(k: Nat, i: Nat, f: Nat, j: Nat) -> Nat:
    return fx_rnd(pw_ctl(k, i, f, j) / 16 + 1) if pw_lv(k, i, f) < 56 else 0

@table(3, nT + nX)
def pw_an(f: Nat, t: Nat) -> Nat:
    return fx_rnd(abs(pw_co(f, t) / Lpar(15)))

@table(3, nT + nX)
def pw_sn(f: Nat, t: Nat) -> Nat:
    return fx_rnd(pw_co(f, t) / Lpar(15) + 1)

def pw_mul(a: Nat, b: Nat) -> Nat:
    return fx_muls(a, b) - pw_one

# The number of failed checks of the bound on a box. The K terms that matter are listed by idx.
def pw_bad(ix: Nat, iy: Nat, iz: Nat, f: Nat, mid: Real, bound: Real) -> Nat:
    n = pw_n(f)
    o = f * nZ
    @table(n)
    def size(t: Nat) -> Nat:
        return fx_mul(fx_mul(fx_mul(pw_an(f, o + t), pw_mxn(0, ix, t_fac(o + t, 0))), pw_mxn(1, iy, t_fac(o + t, 1))), pw_mxn(2, iz, t_fac(o + t, 2)))
    @table(n + 32)
    def keep(t: Nat) -> Nat:
        return 1 if t < n and pw_thr(f) < size(t) and pw_lv(0, ix, t_fac(o + t, 0)) < 56 and pw_lv(1, iy, t_fac(o + t, 1)) < 56 and pw_lv(2, iz, t_fac(o + t, 2)) < 56 else 0
    @table(n // 32 + 1)
    def count(i: Nat) -> Nat:
        return sum(keep(i * 32 + j) for j in range(32))
    @table(n // 32 + 2)
    def before(i: Nat) -> Nat:
        return sum(count(j) for j in range(i))
    K = before(n // 32 + 1)
    @table(n)
    def inv(t: Nat) -> Nat:
        return K if keep(t) == 0 else before(t // 32) + sum(keep(t // 32 * 32 + j) for j in range(t % 32))
    def find(j: Nat, i: Nat) -> Nat:
        return sum(i * 32 + l if keep(i * 32 + l) == 1 and inv(i * 32 + l) == j else 0 for l in range(32))
    @table(K)
    def idx(j: Nat) -> Nat:
        return find(j, sum(1 if before(i + 1) <= j else 0 for i in range(n // 32)))
    def mx(t: Nat) -> Real:
        return pw_mx(0, ix, t_fac(t, 0)) * pw_mx(1, iy, t_fac(t, 1)) * pw_mx(2, iz, t_fac(t, 2))
    def slip(t: Nat) -> Real:
        return abs(pw_co(f, t)) * (pw_up(0, ix, t_fac(t, 0)) * pw_up(1, iy, t_fac(t, 1)) * pw_up(2, iz, t_fac(t, 2)) - mx(t))
    err = sum(slip(o + idx(j)) for j in range(K)) + Lpar(15) * (sum(0 if inv(t) < K else size(t) for t in range(n)) / 4503599627370496 + n * 0.000000000000002 + K * 0.00000000001)
    @table(nD, K)
    def A(a: Nat, j: Nat) -> Nat:
        return pw_mul(pw_sn(f, o + idx(j)), pw_cn(0, ix, t_fac(o + idx(j), 0), a))
    @table(nD, K)
    def Y(b: Nat, j: Nat) -> Nat:
        return pw_cn(1, iy, t_fac(o + idx(j), 1), b)
    @table(nD, K)
    def Z(c: Nat, j: Nat) -> Nat:
        return pw_cn(2, iz, t_fac(o + idx(j), 2), c)
    @table(nD, nD, K)
    def T(a: Nat, b: Nat, j: Nat) -> Nat:
        return pw_mul(A(a, j), Y(b, j))
    return (sum(0 if idx(j) < n and inv(idx(j)) == j and pw_lv(0, ix, t_fac(o + idx(j), 0)) < 56 and pw_lv(1, iy, t_fac(o + idx(j), 1)) < 56 and pw_lv(2, iz, t_fac(o + idx(j), 2)) < 56 else 1 for j in range(K))
        + sum(0 if K <= inv(t) or idx(inv(t)) == t else 1 for t in range(n))
        + sum(0 if abs(4096 * Lpar(15) * (sum(pw_mul(T(a, b, j), Z(c, j)) for j in range(K)) / 4503599627370496 - K) - mid) + err <= bound else 1 for a in range(nD) for b in range(nD) for c in range(nD)))

@table(3)
def pw_out(f: Nat) -> Real:
    return sum(abs(pw_co(f, f * nZ + t)) * exp(-t_exp(t_cls(f * nZ + t)) * 256) for t in range(pw_n(f)))

assert 0 < nMs and pw_n(0) == nT and nZ + pw_n(1) == nT + nX and nZ + nZ + pw_n(2) == nT + nX
assert all(all(0 <= pw_lam(m, j) for j in range(nD)) and sum(pw_lam(m, j) for j in range(nD)) == 1 for m in range(nMs + 1))
assert all(fa_int(k, t_fac(t, k)) == t_int(t, k) and fa_cls(k, t_fac(t, k)) == t_cls(t) and abs(t_pos(t, k)) <= 16 for t in range(nT + nX) for k in range(3))
assert 0 < Lpar(15) and pw_one == 4503599627370496 and all(abs(pw_co(k, t) / Lpar(15)) <= 0.99 and t_fac(t, k) < nF for t in range(nT + nX) for k in range(3))
assert all(56 <= pw_lv(k, i, f) or all(abs(pw_ctl(k, i, f, j)) <= 16 for j in range(nD)) for i in range(nI) for k in range(3) for f in range(nF))
assert all(n_int(j, k) < nI for j in range(nN) for k in range(3))

# The same as fx_rnd, but quicker if n is a little below the result.
def fx_rnd2(x: Real, n: Nat) -> Nat:
    y = x * 4503599627370496 + 0.5
    return fx_search(y, 4, n) if n < 100000000000000000 and real(n) <= y and y < real(n + 8) else fx_rnd(x)

nC = Lsize(19)
nBx = Lsize(21)
Leps = Lpar(6)
Ltau = Lpar(7)
LBC = Lpar(13)
LBY = Lpar(14)
def n_ch(j: Nat) -> Nat: ...
def n_ax(j: Nat) -> Nat: ...
def n_ref(j: Nat, f: Nat) -> Nat: ...
def bx_node(b: Nat) -> Nat: ...
def bx_f(b: Nat) -> Nat: ...
def bx_mid(b: Nat) -> Real: ...
def bx_rad(b: Nat) -> Real: ...
def c_idx(c: Nat) -> Nat: ...
def c_inv(t: Nat) -> Nat: ...
def c_sw(c: Nat) -> Real: ...
def c_pn(p: Nat) -> Real: ...

def n_l(j: Nat, k: Nat) -> Real:
    return i_l(k, n_int(j, k))

def n_r(j: Nat, k: Nat) -> Real:
    return i_r(k, n_int(j, k))

def c_a(c: Nat) -> Real:
    return t_exp(t_cls(c_idx(c)))

def c_co(c: Nat) -> Real:
    return c_sw(c) ** 2 * sqrt(pi / c_a(c)) ** 3

@table(nC, nM)
def c_S(c: Nat, p: Nat) -> Real:
    return c_sw(c) * p_nrm(p_cls(p)) * gs_ov(p_exp(p_cls(p)), c_a(c), sum((p_pos(p, k) - t_pos(c_idx(c), k)) ** 2 for k in range(3))) / c_pn(p)

@table(nC, nM)
def c_Sn(c: Nat, p: Nat) -> Nat:
    return fx_rnd(c_S(c, p) + 1)

@table(nM, nM)
def c_Cn(a: Nat, p: Nat) -> Nat:
    return fx_rnd(gr_C(a, p) * c_pn(p) / LBC + 1)

@table(nC, nM)
def c_Ys(c: Nat, a: Nat) -> Nat:
    return sum(fx_muls(c_Sn(c, p), c_Cn(a, p)) for p in range(a + 1))

@table(nC, nM)
def c_Y(c: Nat, a: Nat) -> Real:
    return LBC * (c_Ys(c, a) / 4503599627370496 - 2 * real(a + 1))

@table(nC, nM)
def c_Yn(c: Nat, a: Nat) -> Nat:
    return fx_rnd2(c_Y(c, a) / LBY + 1, 32 * (140737488355328 + c_Ys(c, a) - 9007199254740992 * (a + 1)) - 4)

def c_red(b: Nat, t: Nat) -> Real:
    return gr_b(1, t) * t_exp(b) / (gr_b(1, t) + t_exp(b))

@table(nTC, nTC, gr_n(1))
def c_hc(a: Nat, b: Nat, t: Nat) -> Real:
    return gr_w(1, t) * sqrt(gr_b(1, t) / pi) ** 3 * sqrt(pi / (gr_b(1, t) + t_exp(b))) ** 3 * sqrt(pi / (t_exp(a) + c_red(b, t))) ** 3

@table(nTC, nTC, gr_n(1))
def c_he(a: Nat, b: Nat, t: Nat) -> Real:
    return -(t_exp(a) * c_red(b, t) / (t_exp(a) + c_red(b, t)))

def c_green(i: Nat, j: Nat) -> Real:
    d = sum((t_pos(i, k) - t_pos(j, k)) ** 2 for k in range(3))
    return gr_w0(1) * gs_ov(t_exp(t_cls(i)), t_exp(t_cls(j)), d) + sum(c_hc(t_cls(i), t_cls(j), t) * exp(c_he(t_cls(i), t_cls(j), t) * d) for t in range(gr_n(1)))

@table(nC, nC)
def c_G(c: Nat, d: Nat) -> Real:
    return c_sw(c) * c_sw(d) * c_green(c_idx(c), c_idx(d)) if d <= c else 0

@table(nC, nC)
def c_YY(c: Nat, d: Nat) -> Real:
    return LBY * (LBY * (sum(fx_muls(c_Yn(c, a), c_Yn(d, a)) for a in range(nM)) / 4503599627370496 - 2 * real(nM))) if d <= c else 0

c_slack = show(0.00001 + real(nC) * nC * (LBY * (nM * (LBY * 0.00000000000000072))) ** 2 / (4 * 0.00001) + nM * (nC * (nM * (LBC * 0.00000000000000072)) ** 2) * 100000)

assert 0 < Leps and 0 < Ltau and 0 < nN and 0 < nC and 0 < LBC and 0 < LBY and pw_out(1) + (pw_out(0) ** 2 / Ld2 + pw_out(0)) <= Leps * Lkap and pw_out(2) <= Leps and all(n_l(0, k) == -32 and n_r(0, k) == 32 for k in range(3))
assert all(n_ch(j) == 0 or (j < n_ch(j) and n_ch(j) + 1 < nN and n_ax(j) < 3 and n_r(n_ch(j), n_ax(j)) == n_l(n_ch(j) + 1, n_ax(j))
    and all(n_l(n_ch(j), k) == n_l(j, k) and n_r(n_ch(j) + 1, k) == n_r(j, k) and (k == n_ax(j) or (n_r(n_ch(j), k) == n_r(j, k) and n_l(n_ch(j) + 1, k) == n_l(j, k))) for k in range(3))) for j in range(nN))
assert all(n_ch(j) != 0 or (all(n_ref(j, f) < nBx and bx_f(n_ref(j, f)) == f and all(n_l(bx_node(n_ref(j, f)), k) <= n_l(j, k) and n_r(j, k) <= n_r(bx_node(n_ref(j, f)), k) for k in range(3)) for f in range(3))
    and bx_mid(n_ref(j, 0)) == 0 and bx_mid(n_ref(j, 1)) + bx_rad(n_ref(j, 1)) + (bx_rad(n_ref(j, 0)) ** 2 / Ld2 + bx_rad(n_ref(j, 0))) <= Leps * Lkap and bx_mid(n_ref(j, 2)) + bx_rad(n_ref(j, 2)) <= Leps) for j in range(nN))
assert all(c_idx(c) < nT + nX and c_inv(c_idx(c)) == c for c in range(nC)) and all(nC <= c_inv(t) or (c_idx(c_inv(t)) == t and nZ + nZ <= t) for t in range(nT + nX))
assert all((co_r(t) if t < nT else 0) - (c_co(c_inv(t)) if c_inv(t) < nC else 0) <= (0 if t < 1 * nZ else pw_cc(1, t))
    and (c_co(c_inv(t)) / c_a(c_inv(t)) if c_inv(t) < nC else 0) <= (0 if t < 2 * nZ else pw_cc(2, t)) for t in range(nT + nX))
assert all(0 < c_pn(p) and all(abs(c_S(c, p)) <= 1 and abs(c_Y(c, p)) <= LBY for c in range(nC)) and all(abs(gr_C(a, p) * c_pn(p)) <= LBC for a in range(nM)) for p in range(nM))
assert psd(nC, lambda c, d: (Ltau - c_slack if c == d else 0) - c_G(max(c, d), min(c, d)) + 0.99999 * c_YY(max(c, d), min(c, d)))
assert all(bx_node(b) < nN and pw_bad(n_int(bx_node(b), 0), n_int(bx_node(b), 1), n_int(bx_node(b), 2), bx_f(b), bx_mid(b), bx_rad(b)) == 0 for b in range(nBx))

nG = Lsize(5)
nP = Lsize(6)
nK = Lsize(7)
nU = Lsize(8)
Lesc = Lpar(3)
LBz = Lpar(4)
Ls1 = Lpar(5)
def g_st(g: Nat) -> Nat: ...
def g_of(z: Nat) -> Nat: ...
def g_idx(g: Nat, p: Nat) -> Nat: ...
def g_inv(g: Nat, p: Nat) -> Nat: ...
def g_e(g: Nat, i: Nat, p: Nat) -> Real: ...
def g_aln(g: Nat, u: Nat, i: Nat) -> Nat: ...
def g_bn(g: Nat, u: Nat, p: Nat) -> Nat: ...
def g_un(z: Nat, u: Nat) -> Nat: ...
def g_wn(g: Nat, u: Nat, v: Nat) -> Nat: ...
def g_sg(g: Nat, u: Nat) -> Real: ...
def g_th(g: Nat, u: Nat) -> Real: ...

def g_cnt(g: Nat) -> Nat:
    return g_st(g + 1) - g_st(g)

@table(nG, nU, nP)
def g_b(g: Nat, u: Nat, p: Nat) -> Real:
    return real(g_bn(g, u, p)) - 2097152

@table(nG, nU, nK)
def g_al(g: Nat, u: Nat, i: Nat) -> Real:
    return Lesc * (real(g_aln(g, u, i)) - 32768)

def g_a(g: Nat, u: Nat, p: Nat) -> Real:
    return sum(Lesc * (real(g_aln(g, u, i)) - 32768) * g_e(g, i, p) for i in range(nK))

def g_U(z: Nat, u: Nat) -> Real:
    return (real(g_un(z, u)) - 32768) / 32768

def g_W(g: Nat, u: Nat, v: Nat) -> Real:
    return (real(g_wn(g, u, v)) - 8388608) / 8388608

def g_V(g: Nat, u: Nat, v: Nat) -> Real:
    return g_sg(g, u) * (g_W(g, u, v) + (real(1) if u == v else 0))

@table(nG, nK, nP)
def g_Se(g: Nat, i: Nat, p: Nat) -> Real:
    return sum(b_S(g_idx(g, p), g_idx(g, q)) * g_e(g, i, q) for q in range(nP))

@table(nG, nU, nP)
def g_Sa(g: Nat, u: Nat, p: Nat) -> Real:
    return sum(g_al(g, u, i) * g_Se(g, i, p) for i in range(nK))

@table(nG, nU, nP)
def g_Sb(g: Nat, u: Nat, p: Nat) -> Real:
    return sum(b_S(g_idx(g, p), g_idx(g, q)) * g_b(g, u, q) for q in range(nP))

@table(nG, nU, nK)
def g_eSa(g: Nat, v: Nat, i: Nat) -> Real:
    return sum(g_e(g, i, p) * g_Sa(g, v, p) for p in range(nP))

@table(nG, nU, nU)
def g_aa(g: Nat, u: Nat, v: Nat) -> Real:
    return sum(g_al(g, u, i) * g_eSa(g, v, i) for i in range(nK))

@table(nG, nU, nK)
def g_eSb(g: Nat, v: Nat, i: Nat) -> Real:
    return sum(g_e(g, i, p) * g_Sb(g, v, p) for p in range(nP))

@table(nG, nU, nU)
def g_ab(g: Nat, u: Nat, v: Nat) -> Real:
    return sum(g_al(g, u, i) * g_eSb(g, v, i) for i in range(nK))

@table(nG, nU, nU)
def g_bb(g: Nat, u: Nat, v: Nat) -> Real:
    return sum(g_b(g, u, p) * g_Sb(g, v, p) for p in range(nP))

@table(nU, nZ)
def g_U1(u: Nat, z: Nat) -> Real:
    return z_sw(z) * g_U(z, u)

@table(nU, nZ)
def g_U2(u: Nat, z: Nat) -> Real:
    return z_t(z) / 2 * g_U1(u, z)

@table(nG, nU, nU)
def g_T0(g: Nat, u: Nat, v: Nat) -> Real:
    o = g_st(g)
    return sum(g_U2(u, o + z) * g_U1(v, o + z) for z in range(g_cnt(g))) if v <= u else 0

def g_T(g: Nat, u: Nat, v: Nat) -> Real:
    return g_T0(g, max(u, v), min(u, v))

def g_Laa(g: Nat, u: Nat, v: Nat) -> Real:
    return (g_V(g, u, v) - ((1 + g_sg(g, u) ** 2) * (1 - 2 * g_th(g, u)) if u == v else 0)) * g_bb(g, u, v)

def g_Lbb(g: Nat, u: Nat, v: Nat) -> Real:
    return (-g_V(g, u, v) - ((1 + g_sg(g, u) ** 2) * (1 - 2 * g_th(g, u)) if u == v else 0)) * g_aa(g, u, v)

def g_Lab(g: Nat, u: Nat, v: Nat) -> Real:
    return (g_V(g, v, u) - g_V(g, u, v) - (2 * (g_sg(g, u) ** 2 - 1) + 4 * (1 + g_sg(g, u) ** 2) * g_th(g, u) if u == v else 0)) * g_ab(g, v, u)

@table(nG, nU, nU)
def g_Maa(g: Nat, u: Nat, v: Nat) -> Real:
    return g_Laa(g, u, v) - g_T(g, u, v) * g_bb(g, u, v)

@table(nG, nU, nU)
def g_Mbb(g: Nat, u: Nat, v: Nat) -> Real:
    return g_Lbb(g, u, v) - g_T(g, u, v) * g_aa(g, u, v)

@table(nG, nU, nU)
def g_Mab(g: Nat, u: Nat, v: Nat) -> Real:
    return g_Lab(g, u, v) + (g_T(g, u, v) * g_ab(g, v, u) + g_T(g, v, u) * g_ab(g, v, u))

@table(nG, nP, nU)
def g_Xbb(g: Nat, q: Nat, u: Nat) -> Real:
    return sum(g_Mbb(g, u, v) * g_b(g, v, q) for v in range(nU))

@table(nG, nU, nP)
def g_at(g: Nat, u: Nat, p: Nat) -> Real:
    return g_a(g, u, p)

@table(nG, nK, nU)
def g_Naa(g: Nat, i: Nat, v: Nat) -> Real:
    return sum(g_al(g, u, i) * g_Maa(g, u, v) for u in range(nU))

@table(nG, nP, nK)
def g_Xaa(g: Nat, q: Nat, i: Nat) -> Real:
    return sum(g_Naa(g, i, v) * g_at(g, v, q) for v in range(nU))

@table(nG, nK, nU)
def g_Nab(g: Nat, i: Nat, v: Nat) -> Real:
    return sum(g_al(g, u, i) * g_Mab(g, u, v) for u in range(nU))

@table(nG, nP, nK)
def g_Xab(g: Nat, q: Nat, i: Nat) -> Real:
    return sum(g_Nab(g, i, v) * g_b(g, v, q) for v in range(nU))

@table(nG, nK, nP, nU)
def g_cn(g: Nat, i: Nat, p: Nat, u: Nat) -> Nat:
    return g_aln(g, u, i) * g_bn(g, u, p) + 137438953472 - (2097152 * g_aln(g, u, i) + 32768 * g_bn(g, u, p))

@table(nG, nK, nP)
def g_cs(g: Nat, i: Nat, p: Nat) -> Nat:
    return sum(g_cn(g, i, p, u) for u in range(nU))

@table(nZ)
def g_us(z: Nat) -> Nat:
    return sum(g_un(z, u) for u in range(nU))

def g_off(ab: Nat, a: Nat, b: Nat, n: Nat, A: Real, B: Real) -> Real:
    return real(ab) - B * a - A * b + n * (A * B)

@table(nZ)
def g_zc(z: Nat) -> Real:
    return (1 + z_t(z) * z_c(z)) * z_sw(z) * Lesc / 32768

@table(nZ, nK, nP)
def g_bzs(z: Nat, i: Nat, p: Nat) -> Nat:
    g = g_of(z)
    return sum(g_un(z, u) * g_cn(g, i, p, u) for u in range(nU))

@table(nZ, nK, nP)
def g_bz(z: Nat, i: Nat, p: Nat) -> Real:
    return g_zc(z) * g_off(g_bzs(z, i, p), g_us(z), g_cs(g_of(z), i, p), nU, 32768, 68719476736)

@table(nZ)
def g_zcn(z: Nat) -> Nat:
    return fx_rnd(g_zc(z) / LBz * 4503599627370496)

@table(nZ, nK, nP)
def g_bzn(z: Nat, i: Nat, p: Nat) -> Nat:
    a = g_bzs(z, i, p) + 2251799813685248 * nU
    b = 68719476736 * g_us(z) + 32768 * g_cs(g_of(z), i, p)
    return fx_rnd2(g_bz(z, i, p) / LBz + 1, 4503599627370492 + fx_mul(a - b, g_zcn(z)) - fx_mul(b - a, g_zcn(z)))

@table(nP, nK, nZ)
def g_bzt(p: Nat, i: Nat, z: Nat) -> Nat:
    return g_bzn(z, i, p)

@table(nG, nK, nP)
def g_en(g: Nat, i: Nat, p: Nat) -> Nat:
    return fx_rnd(g_e(g, i, p) / 1 + 1)

@table(nM, nZ, nP)
def g_F(q: Nat, z: Nat, p: Nat) -> Nat:
    return 4503599627370496 + b_ev(q, g_idx(g_of(z), p), z)

def g_dot1(q: Nat, z: Nat, i: Nat) -> Nat:
    return 9007199254740992 * nP if 166633186212708352 <= t_u(q, z) else sum(fx_muls(g_F(q, z, p), g_bzn(z, i, p)) for p in range(nP))

def g_dot2(q: Nat, z: Nat, g: Nat, i: Nat) -> Nat:
    return 9007199254740992 * nP if 166633186212708352 <= t_u(q, z) else sum(fx_muls(g_F(q, z, p), g_en(g, i, p)) for p in range(nP))

def g_term(a: Nat, p: Nat, i: Nat, z: Nat) -> Nat:
    return 9007199254740992 if a == 4503599627370496 else fx_muls(a, g_bzt(p, i, z))

@table(nG, nM, nK)
def g_G1(g: Nat, q: Nat, i: Nat) -> Real:
    o = g_st(g)
    return sum(LBz * (g_dot1(q, o + z, i) / 4503599627370496 - 2 * real(nP)) for z in range(g_cnt(g)))

@table(nM, nZ, nK)
def g_E(q: Nat, z: Nat, i: Nat) -> Nat:
    return 4503599627370496 + g_dot2(q, z, g_of(z), i) - 9007199254740992 * nP

@table(nG, nM, nP)
def g_Y(g: Nat, q: Nat, p: Nat) -> Real:
    o = g_st(g)
    return sum(g_G1(g, q, i) * g_e(g, i, p) - LBz * (sum(g_term(g_E(q, o + z, i), p, i, o + z) for z in range(g_cnt(g))) / 4503599627370496 - 2 * real(g_cnt(g))) for i in range(nK))

@table(nG, nK)
def g_e1(g: Nat, i: Nat) -> Real:
    return sum(0.00000000000002 * abs(g_bz(g_st(g) + z, i, p)) + LBz * 0.0000000000000006 for z in range(g_cnt(g)) for p in range(nP))

def g_err(g: Nat, p: Nat) -> Real:
    return sum(g_e1(g, i) * abs(g_e(g, i, p)) + sum(0.00000000000025 * abs(g_bz(g_st(g) + z, i, p)) + LBz * 0.0000000000000006 for z in range(g_cnt(g))) for i in range(nK))

@table(nG, nP, nP)
def g_H(g: Nat, p: Nat, q: Nat) -> Real:
    return sum(g_e(g, i, p) * g_Xaa(g, q, i) for i in range(nK)) + sum(g_e(g, i, p) * g_Xab(g, q, i) for i in range(nK)) + sum(g_b(g, u, p) * g_Xbb(g, q, u) for u in range(nU)) - (real(nM) * nP * g_err(g, p) ** 2 / (4 * Ls1) if p == q else 0)

def g_gram(g: Nat, u: Nat, v: Nat) -> Real:
    o = g_st(g)
    n = g_cnt(g)
    return (g_off(sum(g_un(o + z, u) * g_un(o + z, v) for z in range(n)), sum(g_un(o + z, u) for z in range(n)), sum(g_un(o + z, v) for z in range(n)), n, 32768, 32768) / 1073741824
        + g_off(sum(g_wn(g, z, u) * g_wn(g, z, v) for z in range(nU)), sum(g_wn(g, z, u) for z in range(nU)), sum(g_wn(g, z, v) for z in range(nU)), nU, 8388608, 8388608) / 70368744177664)

def g_const(g: Nat) -> Real:
    return sum(4 * (1 + g_sg(g, u) ** 2) * g_th(g, u) * (g_aa(g, u, u) * g_bb(g, u, u) - g_ab(g, u, u) ** 2) for u in range(nU))

assert 0 < LBz and 0 < Ls1 and 0 < nM and 0 < nP and g_st(0) == 0 and g_st(nG) == nZ
assert all(g_st(g) <= g_st(g + 1) and all(g_st(g) + z < nZ and g_of(g_st(g) + z) == g for z in range(g_cnt(g))) for g in range(nG))
assert all(all(g_idx(g, p) < nM and g_inv(g, g_idx(g, p)) == p for p in range(nP)) and all(nP <= g_inv(g, p) or g_idx(g, g_inv(g, p)) == p for p in range(nM)) for g in range(nG))
assert all(real(g_cn(g, i, p, u)) - 68719476736 == (real(g_aln(g, u, i)) - 32768) * g_b(g, u, p) for g in range(nG) for i in range(nK) for p in range(nP) for u in range(nU))
assert all(abs(g_bz(z, i, p)) <= LBz for z in range(nZ) for i in range(nK) for p in range(nP))
assert all(sum(abs(g_e(g, i, p)) for p in range(nP)) <= 0.99 and sum(0.00000000000002 * abs(g_e(g, i, p)) + 1 * 0.0000000000000006 for p in range(nP)) <= 0.00000000000025 for g in range(nG) for i in range(nK))
assert all(0 <= g_th(g, u) and g_th(g, u) <= 1 for g in range(nG) for u in range(nU))
assert all(psd(nU, lambda u, v: (real(1) if u == v else 0) - g_gram(g, u, v)) for g in range(nG))

LBv = Lpar(8)
Lpen = Lpar(9)
Lkin = 1 - 8 * sum(r_y(a) for a in range(10))
Ltau2 = Lkin - (Leps + Ltau)
nO = Lsize(22)
def o_C(i: Nat, p: Nat) -> Real: ...

@table(nZ + nZ)
def f_con(t: Nat) -> Nat:
    return fx_rnd(co_s(t) / LBv + 1)

@table(10 * nR)
def f_cor(j: Nat) -> Real:
    return co_s(nZ + nZ + j) / t_wt(t_cls(nZ + nZ + j))

def f_dot(p: Nat, q: Nat, b: Nat) -> Nat:
    return 9007199254740992 * 100 if 166633186212708352 <= p_u(p, q) else sum(fx_muls(4503599627370496 + b_ev(p, q, b * 100 + j), f_con(b * 100 + j)) for j in range(100))

@table(nM, nM)
def f_P(p: Nat, q: Nat) -> Real:
    return (sum(LBv * (f_dot(p, q, b) / 4503599627370496 - 200) for b in range(nB))
        + sum(f_cor(j) * b_ev(p, q, nZ + nZ + j) for j in range(10 * nR)) / 4503599627370496) if q <= p else 0

f_Perr = sum(0.00000000000002 * abs(co_s(b * 100 + j)) + LBv * 0.0000000000000006 for b in range(nB) for j in range(100)) + sum(abs(f_cor(j)) * 0.00000000000002 for j in range(10 * nR))
f_slack = nG * Ls1 + Ls1 + real(nM) * nM * f_Perr ** 2 / (4 * Ls1)

def f_red(b: Nat, t: Nat) -> Real:
    return gr_b(0, t) * p_exp(b) / (gr_b(0, t) + p_exp(b))

@table(nPC, nPC, gr_n(0))
def f_hc(a: Nat, b: Nat, t: Nat) -> Real:
    return gr_w(0, t) * sqrt(gr_b(0, t) / pi) ** 3 * (p_nrm(a) * p_nrm(b)) * sqrt(pi / (gr_b(0, t) + p_exp(b))) ** 3 * sqrt(pi / (p_exp(a) + f_red(b, t))) ** 3

@table(nPC, nPC, gr_n(0))
def f_he(a: Nat, b: Nat, t: Nat) -> Real:
    return -(p_exp(a) * f_red(b, t) / (p_exp(a) + f_red(b, t)))

@table(nM, nM)
def f_CS(q: Nat, a: Nat) -> Real:
    return sum(gr_C(a, p) * b_S(q, p) for p in range(a + 1))

@table(nM, nM)
def f_YY(p: Nat, q: Nat) -> Real:
    return sum(f_CS(p, a) * f_CS(q, a) for a in range(nM)) if q <= p else 0

@table(nM, nM)
def f_G(p: Nat, q: Nat) -> Real:
    return gr_w0(0) * b_S(p, q) + sum(f_hc(p_cls(p), p_cls(q), t) * exp(f_he(p_cls(p), p_cls(q), t) * p_d(p, q)) for t in range(gr_n(0))) - f_YY(max(p, q), min(p, q))

@table(nM, nM)
def f_Gt(p: Nat, q: Nat) -> Real:
    return f_G(q, p)

@table(nM, nM)
def f_GG(p: Nat, q: Nat) -> Real:
    return sum(f_Gt(p, a) * f_Gt(q, a) for a in range(nM)) if q <= p else 0

@table(nM, nM)
def f_SS(p: Nat, q: Nat) -> Real:
    return sum(b_S(p, a) * b_S(q, a) for a in range(nM)) if q <= p else 0

@table(nM, nM)
def f_H(q: Nat, p: Nat) -> Real:
    return sum((g_H(g, g_inv(g, q), g_inv(g, p)) if g_inv(g, q) < nP else 0) if g_inv(g, p) < nP else 0 for g in range(nG)) + sum(
        (j_H(a, j_inv(a, q), j_inv(a, p)) if j_inv(a, q) < nJP else 0) if j_inv(a, p) < nJP else 0 for a in range(6)) + sum(o_C(i, q) * o_C(i, p) for i in range(nO))

@table(nM, nM)
def f_Y(q: Nat, p: Nat) -> Real:
    return sum(g_Y(g, q, g_inv(g, p)) if g_inv(g, p) < nP else 0 for g in range(nG)) + sum(j_YY(a, q, j_inv(a, p)) if j_inv(a, p) < nJP else 0 for a in range(6))

@table(nM, nM)
def f_X(q: Nat, p: Nat) -> Real:
    return sum((s_X(a, s_inv(a, q), s_inv(a, p)) if s_inv(a, q) < nSP else 0) if s_inv(a, p) < nSP else 0 for a in range(10))

@table(3, nM, nM)
def f_Z(k: Nat, q: Nat, p: Nat) -> Real:
    return sum((j_Z(k, a, j_inv(a, q), j_inv(a, p)) if j_inv(a, q) < nJP else 0) if j_inv(a, p) < nJP else 0 for a in range(6))

def f_K(a: Nat, b: Nat, p: Nat, q: Nat) -> Real:
    return (Lkin * b_B(p, q) + f_P(max(p, q), min(p, q)) - Ld2 * b_S(p, q) - (f_slack if p == q else 0) + Lpen * f_SS(max(p, q), min(p, q)) if a == 0 and b == 0 else
        f_Y(p, q) if a == 0 and (b == 1 or b == 2) else
        -2 * Lpen * b_S(p, q) if a == 1 and b == 0 else
        f_H(p, q) + f_Z(0, p, q) + Ldel * f_X(p, q) + (Lpen if p == q else 0) if a == 1 and b == 1 else
        f_H(p, q) + f_Z(1, p, q) - 2 * f_X(p, q) if a == 1 and b == 2 else
        f_H(p, q) if a == 2 and b == 1 else
        f_H(p, q) + f_Z(2, p, q) + (Lpen if p == q else 0) if a == 2 and b == 2 else
        -2 * Lpen * f_G(p, q) if a == 2 and b == 3 else
        Ltau2 * f_G(p, q) + Lpen * f_GG(max(p, q), min(p, q)) if a == 3 and b == 3 else 0)

o_tr = sum(sum(o_C(i, p) * sum(b_S(p, q) * o_C(i, q) for q in range(nM)) for p in range(nM)) for i in range(nO))

assert 0 < LBv and 0 <= Ltau2 and all(abs(co_s(t)) <= LBv for t in range(nZ + nZ))
assert psd(nM, lambda a, b: f_G(a, b) - (0.00000000000000000001 if a == b else 0))
assert psd(4 * nM, lambda i, j: f_K(i // nM, j // nM, i % nM, j % nM))

Elow = show(r_const - sum(g_const(g) for g in range(nG)) - sum(j_const(a) for a in range(6)) - 46 * (Lkin * Lkap) - 2 * o_tr)

@table(409600)
def e_top(i: Nat) -> Real:
    return boys(2, i / 4096)

@table(409600, 3)
def e_T(i: Nat, n: Nat) -> Nat:
    return fx_rnd(qm_boys_down(n, 2 - n, i / 4096, exp(-(i / 4096)), e_top(i)) / (2 if n == 2 else real(1)))

# Boys's function in fixed point.
def e_F(x: Nat) -> Nat:
    return e_T(x // 1099511627776, 0) + fx_mul(fx_mul(x % 1099511627776, x % 1099511627776), e_T(x // 1099511627776, 2)) - fx_mul(x % 1099511627776, e_T(x // 1099511627776, 1))

def e_go(D: Nat, K: Nat, m: Nat, w: Nat) -> Nat:
    return fx_mul(w, e_F(fx_mul(D, m))) if K == 0 else e_F(D) if 112589990684262400 <= D else 2 * e_go(4 * D, K - 1, m, w)

def e_sq(a: Nat, b: Nat) -> Nat:
    return fx_mul((a - b) + (b - a), (a - b) + (b - a))

def Usize(i: Nat) -> Nat: ...
def Upar(i: Nat) -> Real: ...
uN = Usize(0)
uPC = Usize(1)
uG = Usize(2)
uW = Usize(3)
Ub = Upar(0)
UV = Upar(1)
def u_raw(c: Nat) -> Real: ...
def u_nrm(c: Nat) -> Real: ...
def u_cls(p: Nat) -> Nat: ...
def u_pos(p: Nat, k: Nat) -> Real: ...
def u_C(i: Nat, p: Nat) -> Real: ...
def u_o(g: Nat) -> Nat: ...
def u_col(g: Nat) -> Nat: ...
def u_wt(g: Nat, x: Nat) -> Real: ...
def u_amp(g: Nat, a: Nat, i: Nat, b: Nat, j: Nat) -> Real: ...

@table(uPC)
def u_exp(c: Nat) -> Real:
    return u_raw(c) if 0 < u_raw(c) else 1

def u_a(p: Nat) -> Real:
    return u_exp(u_cls(p))

@table(uN, uN)
def u_d(p: Nat, q: Nat) -> Real:
    return sum((u_pos(p, k) - u_pos(q, k)) ** 2 for k in range(3))

@table(uN, uN)
def u_S(p: Nat, q: Nat) -> Real:
    return u_nrm(u_cls(p)) * u_nrm(u_cls(q)) * gs_ov(u_a(p), u_a(q), u_d(p, q))

@table(uN, uN, 3)
def u_X(p: Nat, q: Nat, k: Nat) -> Real:
    return (u_a(p) * u_pos(p, k) + u_a(q) * u_pos(q, k)) / (u_a(p) + u_a(q))

@table(uN, uN)
def u_h(p: Nat, q: Nat) -> Real:
    s = u_a(p) + u_a(q)
    m = u_a(p) * u_a(q) / s
    return u_S(p, q) * (m * (3 - 2 * m * u_d(p, q)) - sum(nuc_Z(a) * (2 / sqrt(pi) * (sqrt(s) * boys(0, s * sum((u_X(p, q, k) - nuc_X(a, k)) ** 2 for k in range(3))))) for a in range(10))
        + UV * (1 - (gs_E(s, Ub - u_X(p, q, 0)) - gs_E(s, -Ub - u_X(p, q, 0))) / sqrt(pi / s))) if q <= p else 0

@table(uG * uW, uN)
def u_SC(i: Nat, p: Nat) -> Real:
    return sum(u_S(p, q) * u_C(i, q) for q in range(uN))

@table(uG * uW, uG * uW)
def u_CSC(i: Nat, j: Nat) -> Real:
    return sum(u_C(j, p) * u_SC(i, p) for p in range(uN))

@table(uG * uW, uG * uW)
def u_GS(i: Nat, j: Nat) -> Real:
    return u_CSC(i, j) - sum(u_GS(k, j) * u_GS(k, i) / u_GS(k, k) for k in range(i))

@table(uG * uW, uG * uW)
def u_GN(i: Nat, k: Nat) -> Real:
    return u_GS(k, i) / sqrt(u_GS(k, k))

@table(uG * uW, uN)
def u_U(i: Nat, p: Nat) -> Real:
    return (u_C(i, p) - sum(u_GN(i, k) * u_U(k, p) for k in range(i))) / sqrt(u_GS(i, i))

# Each group of electrons is in its reference state plus double excitations.
@table(uG, uW, Usize(8), uW, Usize(8))
def u_t(g: Nat, a: Nat, i: Nat, b: Nat, j: Nat) -> Real:
    return u_amp(g, a, i, b, j) + u_amp(g, b, j, a, i)

@table(uG, uW, Usize(8), uW, Usize(8))
def u_tt(g: Nat, a: Nat, i: Nat, b: Nat, j: Nat) -> Real:
    return 2 * u_t(g, a, i, b, j) - u_t(g, a, j, b, i)

@table(uG)
def u_c2(g: Nat) -> Real:
    o = u_o(g)
    return 1 - 4 * sum(u_t(g, a, i, b, j) * u_tt(g, a, i, b, j) for a in range(uW - o) for i in range(o) for b in range(uW - o) for j in range(o))

@table(uG, uW, uW)
def u_g1(g: Nat, p: Nat, q: Nat) -> Real:
    o = u_o(g)
    return ((-8 * sum(u_t(g, a, p, c, k) * u_tt(g, a, q, c, k) for a in range(uW - o) for c in range(uW - o) for k in range(o)) if q < o else 0) if p < o else
        0 if q < o else 8 * sum(u_t(g, q - o, i, c, j) * u_tt(g, p - o, i, c, j) for i in range(o) for c in range(uW - o) for j in range(o)))

def u_ring1(g: Nat, a: Nat, i: Nat, b: Nat, j: Nat) -> Real:
    return 8 * sum(u_tt(g, a, i, c, k) * u_tt(g, b, j, c, k) for c in range(uW - u_o(g)) for k in range(u_o(g)))

def u_ring2(g: Nat, a: Nat, b: Nat, k: Nat, l: Nat) -> Real:
    return -8 * sum(u_t(g, b, k, c, m) * u_tt(g, a, l, c, m) + u_t(g, c, k, b, m) * u_tt(g, c, l, a, m) for c in range(uW - u_o(g)) for m in range(u_o(g)))

def u_g2(g: Nat, p: Nat, q: Nat, r: Nat, s: Nat) -> Real:
    o = u_o(g)
    k = (0 if p < o else 8) + (0 if q < o else 4) + (0 if r < o else 2) + (0 if s < o else 1)
    return ((u_g1(g, p, s) if q == r else 0) + 8 * sum(u_t(g, s - o, i, q - o, j) * u_tt(g, r - o, i, p - o, j) for i in range(o) for j in range(o)) if k == 15 else
        8 * sum(u_t(g, a, r, b, p) * u_tt(g, a, s, b, q) for a in range(uW - o) for b in range(uW - o)) - (u_g1(g, r, q) if p == s else 0) if k == 0 else
        u_ring2(g, p - o, q - o, r, s) if k == 12 else
        u_ring2(g, r - o, s - o, p, q) if k == 3 else
        u_ring1(g, p - o, q, s - o, r) if k == 9 else
        u_ring1(g, r - o, s, q - o, p) + (u_g1(g, p, s) + (real(2) if p == s else 0) if q == r else 0) - (u_g1(g, r, q) if p == s else 0) if k == 6 else
        4 * sqrt(u_c2(g)) * u_tt(g, s - o, r, q - o, p) if k == 5 else
        4 * sqrt(u_c2(g)) * u_tt(g, p - o, q, r - o, s) if k == 10 else 0)

@table(uG, uW, uW)
def u_P(g: Nat, p: Nat, q: Nat) -> Real:
    return (u_g1(g, p, q) + (real(2) if p < u_o(g) and q < u_o(g) and p == q else 0)) / 2

@table(uG, uW, uW, uW, uW)
def u_L(g: Nat, p: Nat, q: Nat, r: Nat, s: Nat) -> Real:
    return u_g2(g, p, q, r, s) - u_g1(g, p, q) * u_g1(g, r, s) + 2 * u_P(g, p, s) * (u_P(g, r, q) - (real(1) if q == r else 0))

def u_Pm(m: Nat, g: Nat, x: Nat, y: Nat) -> Real:
    return u_P(g, x, y) if m == 0 else (u_wt(g, x) if u_col(g) == m else 0) if x == y else 0

@table(4, uN, uG, uW)
def u_PU(m: Nat, q: Nat, g: Nat, x: Nat) -> Real:
    return sum(u_Pm(m, g, x, y) * u_U(g * uW + y, q) for y in range(uW))

@table(4, uN, uN)
def u_T(m: Nat, p: Nat, q: Nat) -> Real:
    return sum(u_U(g * uW + x, p) * u_PU(m, q, g, x) for g in range(uG) for x in range(uW))

assert all(0 < u_GS(i, i) for i in range(uG * uW))
assert all(u_o(g) <= uW and 0 <= u_c2(g) and (u_col(g) == 1 or u_col(g) == 2 or u_col(g) == 3) and all(0 <= u_wt(g, x) for x in range(uW)) for g in range(uG))
assert sum(u_o(g) for g in range(uG)) == 23
assert all(u_cls(p) < uPC for p in range(uN))

uPP = Usize(4)
Udm = Upar(2)
def u_sd(p: Nat) -> Real: ...
def u_pc(p: Nat, q: Nat) -> Nat: ...
def u_lv(p: Nat, q: Nat) -> Nat: ...
def u_ps(i: Nat) -> Real: ...
def u_sc(i: Nat) -> Nat: ...
def u_K(i: Nat, j: Nat) -> Nat: ...

@table(uPP, uPP)
def u_rho(i: Nat, j: Nat) -> Real:
    return 4 * sqrt(u_ps(i) * u_ps(j) / (u_ps(i) + u_ps(j))) / real(2) ** u_K(i, j)

@table(uPP, uPP)
def u_m(i: Nat, j: Nat) -> Nat:
    return fx_rnd(u_rho(i, j) ** 2)

@table(uPP, uPP)
def u_w(i: Nat, j: Nat) -> Nat:
    return fx_rnd(u_rho(i, j))

@table(uN, uN, 3)
def u_Xn(p: Nat, q: Nat, k: Nat) -> Nat:
    return fx_rnd((u_X(p, q, k) + 8) / 16)

def u_two(p: Nat, q: Nat) -> Real:
    return real(1) if q == p else 2

def u_sig(r: Nat, s: Nat) -> Real:
    return u_two(r, s) * u_S(r, s) * u_sd(s) / Udm

@table(uN, uN)
def u_Sw(r: Nat, s: Nat) -> Nat:
    return fx_rnd(u_sig(r, s))

def u_Th(m: Nat, p: Nat, q: Nat) -> Real:
    return u_T(m, p, q) / (u_sd(p) * u_sd(q))

@table(uN, uN, 4)
def u_Tn(p: Nat, q: Nat, m: Nat) -> Nat:
    return fx_rnd(u_Th(m, p, q) + 1)

@table(uN, uN, 4)
def u_Tk(p: Nat, q: Nat, m: Nat) -> Nat:
    return fx_rnd((-1 / 4 if m == 0 else 1 / 8) * u_Th(m, p, q) + 1)

@table(uPP, uPP)
def u_eg(i: Nat, j: Nat) -> Real:
    return 3 * ((real(8) ** u_K(i, j) * (1.01 * 0.000000000000048) + real(2) ** u_K(i, j) * 0.000000000006) / u_sc(i))

@table(uN, uN)
def u_sgt(r: Nat, s: Nat) -> Real:
    return u_sig(r, s)

@table(uPP, uN)
def u_Er(i: Nat, r: Nat) -> Real:
    return sum(u_sgt(r, s) * u_eg(i, u_pc(r, s)) + 0.000000000000005 for s in range(r + 1))

def u_fin(e: Nat, k: Nat) -> Nat:
    return 4503599627370496 + fx_mul(e, k) - 18 * e

def u_row(p: Nat, q: Nat, r: Nat) -> Real:
    i = u_pc(p, q)
    X = u_Xn(p, q, 0)
    Y = u_Xn(p, q, 1)
    Z = u_Xn(p, q, 2)
    sc = u_sc(i)
    lv = Usize(7) - u_lv(p, q)
    a = u_Tn(p, q, 0)
    b0 = u_Tk(r, q, 0)
    b1 = u_Tk(r, q, 1)
    b2 = u_Tk(r, q, 2)
    b3 = u_Tk(r, q, 3)
    c0 = u_Tk(r, p, 0)
    c1 = u_Tk(r, p, 1)
    c2 = u_Tk(r, p, 2)
    c3 = u_Tk(r, p, 3)
    def term(s: Nat, j: Nat) -> Nat:
        return u_fin(fx_mul(u_Sw(r, s), e_go(16 * (e_sq(X, u_Xn(r, s, 0)) + e_sq(Y, u_Xn(r, s, 1)) + e_sq(Z, u_Xn(r, s, 2))), u_K(i, j), u_m(i, j), u_w(i, j)) // sc),
            fx_muls(a, u_Tn(r, s, 0)) + (fx_muls(b0, u_Tn(p, s, 0)) + fx_muls(b1, u_Tn(p, s, 1)) + fx_muls(b2, u_Tn(p, s, 2)) + fx_muls(b3, u_Tn(p, s, 3)))
            + (fx_muls(c0, u_Tn(q, s, 0)) + fx_muls(c1, u_Tn(q, s, 1)) + fx_muls(c2, u_Tn(q, s, 2)) + fx_muls(c3, u_Tn(q, s, 3))))
    return sum(4503599627370496 + u_Sw(r, s) if lv <= u_lv(r, s) else term(s, u_pc(r, s)) for s in range(r + 1)) / 4503599627370496 - (r + 1) + u_Er(i, r)

@table(uN, uN)
def u_part(p: Nat, q: Nat) -> Real:
    return u_two(p, q) * (u_S(p, q) * u_sd(p) * u_sd(q) * (Udm * u_sc(u_pc(p, q)) / sqrt(pi))) * sum(u_two(p, r) * u_sd(r) * u_row(p, q, r) for r in range(p + 1)) if q <= p else 0

u_pass = show(sum(u_part(p, q) for p in range(uN) for q in range(p + 1)))

assert 0 < Udm and all(0 < u_sd(p) for p in range(uN))
assert all(u_pc(p, q) < uPP and u_ps(u_pc(p, q)) == u_a(p) + u_a(q) and 0 <= u_S(p, q) and u_sig(p, q) <= 1 and all(abs(u_X(p, q, k)) <= 8 for k in range(3))
    and all(abs(u_Th(m, p, q)) <= 1 for m in range(4)) for p in range(uN) for q in range(uN))
assert all(1 / 2 <= u_rho(i, j) and u_rho(i, j) <= 1 and u_K(i, j) <= 10 and 4 * real(2) ** u_K(i, j) <= u_sc(i) for i in range(uPP) for j in range(uPP))

uQ = Usize(5)
uQC = Usize(6)
Ueps = Upar(3)
def q_raw(c: Nat) -> Real: ...
def q_cls(t: Nat) -> Nat: ...
def q_pos(t: Nat, k: Nat) -> Real: ...
def q_L(g: Nat, a: Nat, k: Nat) -> Real: ...
def q_un(i: Nat) -> Real: ...

@table(uQC)
def q_exp(c: Nat) -> Real:
    return q_raw(c) if 0 < q_raw(c) else 1

@table(uN, uN)
def q_u1(p: Nat, q: Nat) -> Nat:
    return fx_clip(u_a(p) * u_a(q) / (u_a(p) + u_a(q)) * u_d(p, q))

@table(uG * uQ, uN)
def q_u2(t: Nat, p: Nat) -> Nat:
    return fx_clip(u_a(p) * q_exp(q_cls(t)) / (u_a(p) + q_exp(q_cls(t))) * sum((u_pos(p, k) - q_pos(t, k)) ** 2 for k in range(3)))

def q_pre(a: Nat, b: Nat, c: Nat) -> Real:
    return u_nrm(a) * u_nrm(b) * sqrt(pi / (u_exp(a) + u_exp(b) + q_exp(c))) ** 3

@table(uQC, uPC, uPC)
def q_pf(c: Nat, a: Nat, b: Nat) -> Nat:
    return fx_rnd(q_pre(a, b, c))

@table(uQC, uPC, uPC)
def q_w1(c: Nat, a: Nat, b: Nat) -> Nat:
    return fx_rnd((u_exp(a) + u_exp(b)) / (u_exp(a) + u_exp(b) + q_exp(c)))

@table(uQC, uPC, uPC)
def q_w2(c: Nat, a: Nat, b: Nat) -> Nat:
    return fx_rnd((u_exp(a) + q_exp(c)) / (u_exp(a) + u_exp(b) + q_exp(c)))

@table(uQC, uPC, uPC)
def q_w3(c: Nat, a: Nat, b: Nat) -> Nat:
    return fx_rnd((u_exp(b) + q_exp(c)) / (u_exp(a) + u_exp(b) + q_exp(c)))

def q_ev2(u1: Nat, u2: Nat, u3: Nat, a: Nat, b: Nat, c: Nat) -> Nat:
    return fx_mul(q_pf(c, a, b), fx_exp(fx_mul(u1, q_w1(c, a, b)) + fx_mul(u2, q_w2(c, a, b)) + fx_mul(u3, q_w3(c, a, b))))

def q_ev(p: Nat, q: Nat, t: Nat) -> Nat:
    u1 = q_u1(p, q)
    u2 = q_u2(t, p)
    u3 = q_u2(t, q)
    return 0 if 166633186212708352 <= u1 or 166633186212708352 <= u2 or 166633186212708352 <= u3 else q_ev2(u1, u2, u3, u_cls(p), u_cls(q), q_cls(t))

@table(uG * uW, uN)
def q_Un(i: Nat, p: Nat) -> Nat:
    return fx_rnd(u_U(i, p) / q_un(i) / 1 + 1)

@table(uG, uQ, uN, uN)
def q_F(g: Nat, k: Nat, p: Nat, q: Nat) -> Nat:
    return 4503599627370496 + q_ev(p, q, g * uQ + k)

def q_dot(g: Nat, k: Nat, p: Nat, i: Nat) -> Nat:
    return 9007199254740992 * uN if 166633186212708352 <= q_u2(g * uQ + k, p) else sum(fx_muls(q_F(g, k, p, q), q_Un(i, q)) for q in range(uN))

@table(uG, uQ, uN, uW)
def q_E(g: Nat, k: Nat, p: Nat, y: Nat) -> Nat:
    return 4503599627370496 + q_dot(g, k, p, g * uW + y) - 9007199254740992 * uN

@table(uG, uW, uW, uQ)
def q_R(g: Nat, x: Nat, y: Nat, k: Nat) -> Real:
    return q_un(g * uW + x) * q_un(g * uW + y) * (sum(fx_muls(q_E(g, k, p, y), q_Un(g * uW + x, p)) for p in range(uN)) / 4503599627370496 - 2 * real(uN)) if y <= x else 0

@table(uG, uW * uW, uQ)
def q_B(g: Nat, j: Nat, a: Nat) -> Real:
    x = j // uW
    y = j % uW
    return sum(q_L(g, a, k) * q_R(g, x, y, k) for k in range(a + 1)) if y <= x else 0

@table(uW * uW)
def q_sort(j: Nat) -> Nat:
    return max(j // uW, j % uW) * uW + min(j // uW, j % uW)

@table(uG, uW * uW, uW * uW)
def q_BB(g: Nat, i: Nat, j: Nat) -> Real:
    return (sum(q_B(g, i, a) * q_B(g, j, a) for a in range(uQ)) if i % uW <= i // uW and j % uW <= j // uW else 0) if j <= i else 0

@table(uG)
def q_eta(g: Nat) -> Real:
    return uQ * sum((q_un(g * uW + j // uW) * q_un(g * uW + j % uW) * 0.0000000000008) ** 2 for j in range(uW * uW)) / Ueps

def q_Ls(g: Nat, p: Nat, q: Nat, r: Nat, s: Nat) -> Real:
    return (u_L(g, p, q, r, s) + u_L(g, q, p, r, s) + (u_L(g, p, q, s, r) + u_L(g, q, p, s, r))) / 4

@table(uG, uW * uW, uW * uW)
def q_M(g: Nat, i: Nat, j: Nat) -> Real:
    return (u_wt(g, i // uW) * u_wt(g, i % uW) if i == j else 0) - q_Ls(g, i // uW, i % uW, j // uW, j % uW)

def q_gain(g: Nat) -> Real:
    return show(sum(q_M(g, i, j) * (q_BB(g, max(q_sort(i), q_sort(j)), min(q_sort(i), q_sort(j))) - (q_eta(g) if i == j else 0)) for i in range(uW * uW) for j in range(uW * uW)))

Eup = show(nuc_E + 2 * sum(u_T(0, p, q) * u_h(max(p, q), min(p, q)) for p in range(uN) for q in range(uN)) + u_pass - sum(q_gain(g) for g in range(uG)) / 2)

assert 0 < Ueps and uN <= 600 and 0 <= Ub
assert all(q_cls(t) < uQC for t in range(uG * uQ))
assert all(0 <= q_pre(a, b, c) and q_pre(a, b, c) <= 1 for a in range(uPC) for b in range(uPC) for c in range(uQC))
assert all(0 < q_un(i) and sum(abs(u_U(i, p) / q_un(i)) for p in range(uN)) <= 0.99 for i in range(uG * uW))
assert all(q_sort(j) // uW == max(j // uW, j % uW) and q_sort(j) % uW == min(j // uW, j % uW) for j in range(uW * uW))

def q_A(s: Nat, t: Nat) -> Real:
    d = sum((q_pos(s, k) - q_pos(t, k)) ** 2 for k in range(3))
    m = q_exp(q_cls(s)) * q_exp(q_cls(t)) / (q_exp(q_cls(s)) + q_exp(q_cls(t)))
    return gs_ov(q_exp(q_cls(s)), q_exp(q_cls(t)), d) * (m * (3 - 2 * m * d)) / (2 * pi)

@table(uG, uQ, uQ)
def q_A2(g: Nat, k: Nat, l: Nat) -> Real:
    return q_A(g * uQ + k, g * uQ + l) + (Ueps if k == l else 0)

@table(uG, uQ, uQ)
def q_AL(g: Nat, b: Nat, k: Nat) -> Real:
    return sum(q_A2(g, k, l) * q_L(g, b, l) for l in range(b + 1))

assert all(psd(uQ, lambda a, b: (real(1) if a == b else 0) - sum(q_L(g, a, k) * q_AL(g, b, k) for k in range(a + 1))) for g in range(uG))
assert all(psd(uW * uW, lambda i, j: q_M(g, i, j)) for g in range(uG))

assert -353.981 <= Elow and Eup < -340.996 and Ub < 3 and (pi / 2 / (3 - Ub)) ** 2 / 2 + (-340.996 - -353.981) <= UV
```

The certificate's arrays, by value or by size: x_end: 3 × 846; i_lo: 3 × 423; i_hi: 3 × 423; n_int: 36845 × 3; fa_int: 3 × 3344; fa_cls: 3 × 3344; t_fac: 9520 × 3; pw_lam: 41 × 6; pw_fit: 6 × 6; pw_node = [1, 6, 15, 25, 34, 39]; pw_lv: 3 × 423 × 3344; pw_cc: 3 × 9520; pw_n = [6660, 6320, 3120]; pw_thr = [40740752, 244444513, 162963009]; n_ch: 36845; n_ax: 36845; n_ref: 36845 × 3; bx_f: 37800; bx_mid: 37800; bx_rad: 37800; bx_node: 37800; p_raw: 77; p_nrm: 77; p_cls: 1040; p_pos: 1040 × 3; t_raw: 107; t_wt: 107; t_cls: 9520; t_int: 9520 × 3; z_sw: 3200; z_m: 3200; z_t: 3200; z_c: 3200; r_y = [8e-07, 8e-07, 8e-07, 8e-07, 8e-07, 8e-07, 1e-07, 1e-07, 1e-07, 1e-07]; r_N: 260; r_W: 260; g_idx: 6 × 240; g_inv: 6 × 1040; r_E: 260; g_st = [0, 553, 976, 1553, 1988, 2579, 3200]; g_of: 3200; g_e: 6 × 12 × 240; g_aln: 6 × 270 × 12; g_bn: 6 × 270 × 240; g_un: 3200 × 270; g_wn: 6 × 270 × 270; g_sg: 6 × 270; g_th: 6 × 270; j_idx: 6 × 130; j_inv: 6 × 1040; j_x0 = [79, 78, 68, 77, 68, 69]; j_Lx: 6 × 130 × 130; j_c = [9.02256054031934, 17.47392940620926, 41.503584595283805]; j_b = [240.0, 1000.0, 4400.0]; j_h = [0.05244044240850758, 0.027202941017470887, 0.013816985594155149]; j_n = [18, 35, 69]; j_off: 6 × 3 × 3; j_k = [9, 9, 9, 9, 9, 9]; j_raw: 6 × 130 × 130; j_A: 6 × 129 × 129; j_f: 6 × 130 × 130; j_th: 6 × 129; j_eps: 6; j_beta: 6 × 3; j_Y: 6 × 3 × 3 × 69; j_u: 6 × 3 × 3 × 69; s_idx: 10 × 330; s_inv: 10 × 1040; s_L: 10 × 200 × 330; s_oc: 10 × 30; s_oe: 10 × 30; s_mesh: 773; gr_n = [33, 23]; gr_m = [650, 714]; gr_w0 = [7.070200223128826e-09, 5.614128517551775e-10]; gr_w: 2 × 33; gr_b: 2 × 33; gr_mesh: 2 × 715; gr_C: 1040 × 1040; k_c = [0.2755716763091654, 0.582156559738248, 1.0724241672303143, 2.091743937339051, 3.9869856839211897]; ….

The calls to `show` printed:

```text
[1.000004479223027968000000e-5 +/- 3e-34]
[0.04585387124320786054836564 +/- 2.70e-27]
[1.296908175663792116241898 +/- 3.80e-25]
[0.04529277050765484934490149 +/- 2.82e-27]
[1.240935272564599160882311 +/- 4.47e-25]
[0.07313727888106133742123737 +/- 9.93e-28]
[3.236356888100076571619215 +/- 1.13e-25]
[0.04518353235844968519289984 +/- 1.13e-27]
[1.223260195312554147363663 +/- 2.56e-25]
[0.07345787444890843978245222 +/- 3.08e-28]
[3.529846722841415282770022 +/- 3.54e-25]
[0.07348662421872325772101211 +/- 4.37e-27]
[3.627284696788181743789469 +/- 1.27e-25]
[-353.9805271150164930205453 +/- 4.85e-23]
[358.6353339136858907510834 +/- 2.82e-23]
[1.989954557918377222051363 +/- 2.81e-25]
[1.910257538409354175781303 +/- 3.28e-25]
[1.783840438733408919325135 +/- 1.56e-25]
[1.562812915325331286245469 +/- 4.56e-25]
[0.4999937172159867757145136 +/- 1.61e-26]
[-340.9966667625494814433364 +/- 1.41e-23]
```

## Proof

Comments that start with `-->` or `/->` are Lean's own output: what is new in the first goal and its hypotheses before the next tactic, apart from very long entries. In them, … is a subterm that hasn't changed since that goal or hypothesis was last shown.

```lean
-- Left out here: 1342 repetitive declarations (quad, quad_add, quad_sub, …, newton_shells).
section
namespace PA
open Finset Numerics Real

noncomputable def fv (n : ℕ) : ℝ := n / 4503599627370496

theorem fv_nonneg (n) : 0 ≤ fv n := by unfold fv; /-> ⊢ 0 ≤ ↑n / 4503599627370496 -/ positivity
theorem fv_add (a b) : fv (a + b) = fv a + fv b := by unfold fv; push_cast; /-> ⊢ (↑a + ↑b) / 4503599627370496 = ↑a / 4503599627370496 + ↑b / 4503599627370496 -/ ring
theorem fv_sum (s : Finset ℕ) (f : ℕ → ℕ) : fv (∑ i ∈ s, f i) = ∑ i ∈ s, fv (f i) := by
  unfold fv; push_cast; /-> ⊢ (∑ x ∈ s, ↑(f x)) / 4503599627370496 = ∑ i ∈ s, ↑(f i) / 4503599627370496 -/ rw [sum_div]
theorem fv_one : fv 4503599627370496 = 1 := by norm_num [fv]
theorem fv_zero : fv 0 = 0 := by norm_num [fv]
theorem fv_le {a b : ℕ} : fv a ≤ fv b ↔ a ≤ b := by
  unfold fv; rw [div_le_div_iff_of_pos_right (by norm_num)]; /-> ⊢ ↑a ≤ ↑b ↔ a ≤ b -/ exact Nat.cast_le
theorem fv_sub {a b : ℕ} (h : fv b ≤ fv a) : fv (a - b) = fv a - fv b := by
  have := fv_le.1 h
  --> this : b ≤ a
  unfold fv; push_cast [this]; /-> ⊢ (↑a - ↑b) / 4503599627370496 = ↑a / 4503599627370496 - ↑b / 4503599627370496 -/ ring

theorem search_spec (x : ℝ) (j : ℕ) : ∀ n : ℕ, (n : ℝ) ≤ x → x < n + 2 ^ j →
    (fx_search x (2 ^ j / 2) n : ℝ) ≤ x ∧ x < fx_search x (2 ^ j / 2) n + 1 := by
  induction j with
  --> ⊢ ∀ (n : ℕ), ↑n ≤ x → x < ↑n + 2 ^ 0 → ↑(fx_search x (2 ^ 0 / 2) n) ≤ x ∧ x < ↑(fx_search x (2 ^ 0 / 2) n) + 1
  | zero => intro n h1 h2; rw [fx_search]; /-> n : ℕ;  h1 : ↑n ≤ x;  h2 : x < ↑n + 2 ^ 0  ⊢ ↑(if 2 ^ 0 / 2 = 0 then n else fx_search x (2 ^ 0 / 2 / 2) (if x < ↑(n + 2 ^ 0 / 2) then n else n + 2 ^ 0 / 2)) ≤ x ∧ x < ↑(if 2 ^ 0 / 2 = 0 then n else fx_search x (2 ^ 0 / 2 / 2) (if x < ↑(n + 2 ^ 0 / 2) then n else n + 2 ^ 0 / 2)) + 1 -/ simpa using ⟨h1, by simpa using h2⟩
  | succ j ih =>
    --> ih : ∀ (n : ℕ), ↑n ≤ x → x < ↑n + 2 ^ j → ↑(fx_search x (2 ^ j / 2) n) ≤ x ∧ x < ↑(fx_search x (2 ^ j / 2) n) + 1
    --> ⊢ ∀ (n : ℕ), ↑n ≤ x → x < ↑n + 2 ^ (j + 1) → ↑(fx_search x (2 ^ (j + 1) / 2) n) ≤ x ∧ x < ↑(fx_search x (2 ^ (j + 1) / 2) n) + 1
    intro n h1 h2
    --> n : ℕ;  h1 : ↑n ≤ x;  h2 : x < ↑n + 2 ^ (j + 1)
    rw [show 2 ^ (j + 1) / 2 = 2 ^ j by omega, fx_search, if_neg (by positivity)]
    --> ⊢ ↑(fx_search x (2 ^ j / 2) (if x < ↑(n + 2 ^ j) then n else n + 2 ^ j)) ≤ x ∧ x < ↑(fx_search x (2 ^ j / 2) (if x < ↑(n + 2 ^ j) then n else n + 2 ^ j)) + 1
    split_ifs with h
    --> h : x < ↑(n + 2 ^ j)  ⊢ ↑(fx_search x (2 ^ j / 2) n) ≤ x ∧ x < ↑(fx_search x (2 ^ j / 2) n) + 1
    · exact ih _ h1 (by simpa using h)
    --> h : ¬x < ↑(n + 2 ^ j)
    --> ⊢ ↑(fx_search x (2 ^ j / 2) (n + 2 ^ j)) ≤ x ∧ x < ↑(fx_search x (2 ^ j / 2) (n + 2 ^ j)) + 1
    · exact ih _ (not_lt.1 h) (by push_cast; rw [pow_succ] at h2; /-> h2 : x < ↑n + 2 ^ j * 2  ⊢ x < ↑n + 2 ^ j + 2 ^ j -/ linarith)

theorem rnd_spec {x : ℝ} (h0 : 0 ≤ x) (h1 : x ≤ 100) : |fv (fx_rnd x) - x| ≤ 1.2e-16 := by
  have := search_spec (x * 4503599627370496 + 0.5) 59 0 (by push_cast; positivity) (by norm_num; /-> ⊢ x * 4503599627370496 + 1 / 2 < 576460752303423488 -/ linarith)
  --> this : ↑(fx_search (x * 4503599627370496 + 0.5) (2 ^ 59 / 2) 0) ≤ x * 4503599627370496 + 0.5 ∧ x * 4503599627370496 + 0.5 < ↑(fx_search (x * 4503599627370496 + 0.5) (2 ^ 59 / 2) 0) + 1
  rw [show 2 ^ 59 / 2 = 288230376151711744 by norm_num] at this
  --> this : ↑(fx_search (x * 4503599627370496 + 0.5) 288230376151711744 0) ≤ x * 4503599627370496 + 0.5 ∧ x * 4503599627370496 + 0.5 < ↑(fx_search (x * 4503599627370496 + 0.5) 288230376151711744 0) + 1
  unfold fv fx_rnd
  --> ⊢ |↑(fx_search (x * 4503599627370496 + 0.5) 288230376151711744 0) / 4503599627370496 - x| ≤ 12e-17
  rw [abs_le]; /-> ⊢ -12e-17 ≤ … ∧ ↑(fx_search (x * 4503599627370496 + 0.5) 288230376151711744 0) / 4503599627370496 - x ≤ 12e-17 -/ constructor <;> linarith [this.1, this.2]

theorem mul_spec (a b : ℕ) : |fv (fx_mul a b) - fv a * fv b| ≤ 4.5e-16 := by
  have key (n : ℕ) : (n : ℝ) = 67108864 * ((n / 67108864 : ℕ) : ℝ) + (n % 67108864 : ℕ) ∧
      ((n % 67108864 : ℕ) : ℝ) ≤ 67108864 ∧ 0 ≤ ((n % 67108864 : ℕ) : ℝ) :=
    ⟨by exact_mod_cast (Nat.div_add_mod n 67108864).symm,
      by exact_mod_cast (Nat.mod_lt n (by norm_num : 0 < 67108864)).le, by positivity⟩
  unfold fv fx_mul
  --> ⊢ |↑(a / 67108864 * (b / 67108864) + (a / 67108864 * (b % 67108864) + a % 67108864 * (b / 67108864)) / 67108864) / 4503599627370496 - ↑a / 4503599627370496 * (↑b / 4503599627370496)| ≤ 45e-17
  obtain ⟨a1, a2, a3⟩ := key a
  --> a1 : ↑a = 67108864 * ↑(a / 67108864) + ↑(a % 67108864);  a2 : ↑(a % 67108864) ≤ 67108864
  --> a3 : 0 ≤ ↑(a % 67108864)
  obtain ⟨b1, b2, b3⟩ := key b
  --> b1 : ↑b = 67108864 * ↑(b / 67108864) + ↑(b % 67108864);  b2 : ↑(b % 67108864) ≤ 67108864
  --> b3 : 0 ≤ ↑(b % 67108864)
  obtain ⟨c1, c2, c3⟩ := key (a / 67108864 * (b % 67108864) + a % 67108864 * (b / 67108864))
  --> c1 : ↑(a / 67108864 * (b % 67108864) + a % 67108864 * (b / 67108864)) = 67108864 * ↑((a / 67108864 * (b % 67108864) + a % 67108864 * (b / 67108864)) / 67108864) + ↑((a / 67108864 * (b % 67108864) + a % 67108864 * (b / 67108864)) % 67108864)
  --> c2 : ↑((a / 67108864 * (b % 67108864) + a % 67108864 * (b / 67108864)) % 67108864) ≤ 67108864
  --> c3 : 0 ≤ ↑((a / 67108864 * (b % 67108864) + a % 67108864 * (b / 67108864)) % 67108864)
  rw [a1, b1]
  --> ⊢ |… - (67108864 * ↑(a / 67108864) + ↑(a % 67108864)) / 4503599627370496 * ((67108864 * ↑(b / 67108864) + ↑(b % 67108864)) / 4503599627370496)| ≤ 45e-17
  push_cast at c1 ⊢
  --> c1 : ↑(a / 67108864) * ↑(b % 67108864) + ↑(a % 67108864) * ↑(b / 67108864) = …
  --> ⊢ |(↑(a / 67108864) * ↑(b / 67108864) + ↑(… / 67108864)) / 4503599627370496 - …| ≤ 45e-17
  have := mul_nonneg a3 b3
  --> this : 0 ≤ ↑(a % 67108864) * ↑(b % 67108864)
  have := mul_le_mul a2 b2 b3 (by norm_num)
  --> this : ↑(a % 67108864) * ↑(b % 67108864) ≤ 67108864 * 67108864
  rw [abs_le]; /-> ⊢ -45e-17 ≤ … ∧ (↑(a / 67108864) * ↑(b / 67108864) + ↑((a / 67108864 * (b % 67108864) + a % 67108864 * (b / 67108864)) / 67108864)) / 4503599627370496 - (67108864 * ↑(a / 67108864) + ↑(a % 67108864)) / 4503599627370496 * ((67108864 * ↑(b / 67108864) + ↑(b % 67108864)) / 4503599627370496) ≤ 45e-17 -/ constructor <;> linarith

theorem near_mul {a b : ℕ} {x y e f X Y : ℝ} (ha : |fv a - x| ≤ e) (hb : |fv b - y| ≤ f) (hx : |x| ≤ X)
    (hy : |y| ≤ Y) : |fv (fx_mul a b) - x * y| ≤ 4.5e-16 + e * Y + X * f + e * f := by
  have m {p q P Q : ℝ} (h : |p| ≤ P) (g : |q| ≤ Q) : |p * q| ≤ P * Q := by
    rw [abs_mul]; /-> ⊢ |p| * |q| ≤ P * Q -/ exact mul_le_mul h g (abs_nonneg _) ((abs_nonneg _).trans h)
  have h0 := mul_spec a b
  --> h0 : |fv (fx_mul a b) - fv a * fv b| ≤ 45e-17
  have h1 := m ha hy
  --> h1 : |(fv a - x) * y| ≤ e * Y
  have h2 := m hx hb
  --> h2 : |x * (fv b - y)| ≤ X * f
  have h3 := m ha hb
  --> h3 : |(fv a - x) * (fv b - y)| ≤ e * f
  rw [abs_le] at h0 h1 h2 h3 ⊢
  --> h0 : -45e-17 ≤ fv (fx_mul a b) - fv a * fv b ∧ fv (fx_mul a b) - fv a * fv b ≤ 45e-17
  --> h1 : -(e * Y) ≤ (fv a - x) * y ∧ (fv a - x) * y ≤ e * Y
  --> h2 : -(X * f) ≤ x * (fv b - y) ∧ x * (fv b - y) ≤ X * f
  --> h3 : -(e * f) ≤ (fv a - x) * (fv b - y) ∧ (fv a - x) * (fv b - y) ≤ e * f
  --> ⊢ -(45e-17 + e * Y + X * f + e * f) ≤ fv (fx_mul a b) - x * y ∧ fv (fx_mul a b) - x * y ≤ 45e-17 + e * Y + X * f + e * f
  constructor <;> linarith [h0.1, h0.2, h1.1, h1.2, h2.1, h2.2, h3.1, h3.2]

theorem exp_small {y : ℝ} (h : 36 ≤ y) : exp (-y) ≤ 3e-16 := by
  have h1 : (2.7 : ℝ) ^ 36 ≤ exp 1 ^ 36 := by gcongr; /-> ⊢ 2.7 ≤ rexp 1 -/ linarith [exp_one_gt_d9]
  rw [← exp_nat_mul] at h1
  --> h1 : 2.7 ^ 36 ≤ rexp (↑36 * 1)
  have h2 := h1.trans (exp_le_exp.2 (by simpa using h))
  --> h2 : 2.7 ^ 36 ≤ rexp y
  rw [exp_neg]
  --> ⊢ (rexp y)⁻¹ ≤ 3e-16
  exact (inv_anti₀ (by positivity) h2).trans (by norm_num)

theorem abs_exp_neg {y : ℝ} (h : 0 ≤ y) : |exp (-y)| ≤ 1 := by
  rw [abs_exp]; exact exp_le_one_iff.2 (by linarith)

theorem exp_spec (y : ℕ) : |fv (fx_exp y) - exp (-fv y)| ≤ 1.5e-15 := by
  unfold fx_exp
  --> ⊢ |fv (if 162129586585337856 ≤ y then 0 else fx_mul (fx_mul (fx_T1 (y / 2199023255552)) (fx_T2 (y / 67108864 % 32768))) (4503599627370496 - y % 67108864)) - rexp (-fv y)| ≤ 15e-16
  split_ifs with h
  --> h : 162129586585337856 ≤ y  ⊢ |fv 0 - rexp (-fv y)| ≤ 15e-16
  · have := exp_small (y := fv y) (le_trans (by norm_num [fv]) (fv_le.2 h))
    --> this : rexp (-fv y) ≤ 3e-16
    rw [fv_zero, zero_sub, abs_neg, abs_exp]; /-> ⊢ rexp (-fv y) ≤ 15e-16 -/ linarith
  --> h : ¬162129586585337856 ≤ y
  --> ⊢ |fv (fx_mul … (4503599627370496 - y % 67108864)) - rexp (-fv y)| ≤ 15e-16
  have r {t : ℝ} (ht : 0 ≤ t) := rnd_spec (exp_pos (-t)).le (by linarith [(abs_le.1 (abs_exp_neg ht)).2])
  --> r : ∀ {t : ℝ}, 0 ≤ t → |fv (fx_rnd (rexp (-t))) - rexp (-t)| ≤ 12e-17
  have p1 : (0 : ℝ) ≤ (y / 2199023255552 : ℕ) / 2048 := by positivity
  have p2 : (0 : ℝ) ≤ (y / 67108864 % 32768 : ℕ) / 67108864 := by positivity
  have h1 := near_mul (r p1) (r p2) (abs_exp_neg p1) (abs_exp_neg p2)
  --> h1 : |fv (fx_mul (fx_rnd (rexp (-(↑(y / 2199023255552) / 2048)))) (fx_rnd (rexp (-(↑(y / 67108864 % 32768) / 67108864))))) - rexp (-(↑(y / 2199023255552) / 2048)) * rexp (-(↑(y / 67108864 % 32768) / 67108864))| ≤ 45e-17 + 12e-17 * 1 + 1 * 12e-17 + 12e-17 * 12e-17
  rw [← exp_add, ← neg_add] at h1
  --> h1 : |… - rexp (-(↑(y / 2199023255552) / 2048 + ↑(y / 67108864 % 32768) / 67108864))| ≤ …
  have s : fv (y % 67108864) ≤ 1.5e-8 :=
    (fv_le.2 (Nat.mod_lt y (by norm_num : 0 < 67108864)).le).trans (by norm_num [fv])
  have s0 := fv_nonneg (y % 67108864)
  --> s0 : 0 ≤ fv (y % 67108864)
  have h3 : |fv (4503599627370496 - y % 67108864) - exp (-fv (y % 67108864))| ≤ 2.3e-16 := by
    rw [fv_sub (by rw [fv_one]; linarith), fv_one, abs_sub_comm]
    --> ⊢ |rexp (-fv (y % 67108864)) - (1 - fv (y % 67108864))| ≤ 23e-17
    have := abs_exp_sub_one_sub_id_le (x := -fv (y % 67108864)) (by rw [abs_le]; /-> ⊢ -1 ≤ -fv (y % 67108864) ∧ -fv (y % 67108864) ≤ 1 -/ constructor <;> linarith)
    --> this : |rexp (-fv (y % 67108864)) - 1 - -fv (y % 67108864)| ≤ (-fv (y % 67108864)) ^ 2
    rw [sub_sub, ← sub_eq_add_neg] at this
    --> this : |rexp (-fv (y % 67108864)) - (1 - fv (y % 67108864))| ≤ (-fv (y % 67108864)) ^ 2
    exact this.trans (by nlinarith)
  have h4 := near_mul h1 h3 (abs_exp_neg (add_nonneg p1 p2)) (abs_exp_neg s0)
  --> h4 : |fv (fx_mul (fx_mul (fx_rnd (rexp (-(↑(y / 2199023255552) / 2048)))) (fx_rnd (rexp (-(↑(y / 67108864 % 32768) / 67108864))))) (4503599627370496 - y % 67108864)) - rexp (-(↑(y / 2199023255552) / 2048 + ↑(y / 67108864 % 32768) / 67108864)) * rexp (-fv (y % 67108864))| ≤ 45e-17 + (45e-17 + 12e-17 * 1 + 1 * 12e-17 + 12e-17 * 12e-17) * 1 + 1 * 23e-17 + (45e-17 + 12e-17 * 1 + 1 * 12e-17 + 12e-17 * 12e-17) * 23e-17
  rw [← exp_add, ← neg_add] at h4
  --> h4 : |… - rexp (-(↑(y / 2199023255552) / 2048 + ↑(y / 67108864 % 32768) / 67108864 + fv (y % 67108864)))| ≤ …
  have e : (y : ℝ) = 2199023255552 * (y / 2199023255552 : ℕ) + 67108864 * (y / 67108864 % 32768 : ℕ) +
      (y % 67108864 : ℕ) := by norm_cast; /-> ⊢ y = 2199023255552 * (y / 2199023255552) + 67108864 * (y / 67108864 % 32768) + y % 67108864 -/ omega
  have e2 : fv y = (y / 2199023255552 : ℕ) / 2048 + (y / 67108864 % 32768 : ℕ) / 67108864 +
      fv (y % 67108864) := by unfold fv; /-> ⊢ ↑y / 4503599627370496 = … + ↑(y % 67108864) / 4503599627370496 -/ linarith
  rw [e2]
  --> ⊢ |… - rexp (-(↑(y / 2199023255552) / 2048 + ↑(y / 67108864 % 32768) / 67108864 + fv (y % 67108864)))| ≤ 15e-16
  exact h4.trans (by norm_num)

theorem exp_lip {x y : ℝ} (hx : 0 ≤ x) (hy : 0 ≤ y) : |exp (-x) - exp (-y)| ≤ |x - y| := by
  wlog h : x ≤ y
  · rw [abs_sub_comm, abs_sub_comm x]; exact this hy hx (by linarith)
  rw [abs_of_nonneg (by simpa using h), abs_of_nonpos (by linarith)]
  have e : exp (-y) = exp (-x) * exp (x - y) := by rw [← exp_add]; ring_nf
  nlinarith [add_one_le_exp (x - y), exp_pos (-x), (abs_le.1 (abs_exp_neg hx)).2]

theorem clip_big {x : ℝ} (h0 : 0 ≤ x) (h : 166633186212708352 ≤ fx_clip x) : 36 ≤ x := by
  unfold fx_clip at h
  --> h : 166633186212708352 ≤ if 38.0001234567 < x then 166633186212708352 else fx_rnd x
  split_ifs at h with g
  --> g : 38.0001234567 < x;  h : 166633186212708352 ≤ 166633186212708352
  · linarith
  --> g : ¬38.0001234567 < x;  h : 166633186212708352 ≤ fx_rnd x
  have := (abs_le.1 (rnd_spec h0 (by linarith))).2
  --> this : fv (fx_rnd x) - x ≤ 12e-17
  have h2 : 37 ≤ fv (fx_rnd x) := le_trans (by norm_num [fv]) (fv_le.2 h)
  linarith

theorem clip_small {x w : ℝ} (h0 : 0 ≤ x) (h : ¬166633186212708352 ≤ fx_clip x) (hw : 0 ≤ w ∧ w ≤ 1) :
    |fv (fx_mul (fx_clip x) (fx_rnd w)) - x * w| ≤ 5.4e-15 := by
  unfold fx_clip at h ⊢
  --> h : ¬166633186212708352 ≤ if 38.0001234567 < x then 166633186212708352 else fx_rnd x
  --> ⊢ |fv (fx_mul (if 38.0001234567 < x then 166633186212708352 else fx_rnd x) (fx_rnd w)) - x * w| ≤ 54e-16
  split_ifs at h ⊢ with g
  --> g : 38.0001234567 < x;  h : ¬166633186212708352 ≤ 166633186212708352
  --> ⊢ |fv (fx_mul 166633186212708352 (fx_rnd w)) - x * w| ≤ 54e-16
  · simp at h
  --> g : ¬38.0001234567 < x;  h : ¬166633186212708352 ≤ fx_rnd x
  --> ⊢ |fv (fx_mul (fx_rnd x) (fx_rnd w)) - x * w| ≤ 54e-16
  exact (near_mul (X := 39) (Y := 1) (rnd_spec h0 (by linarith)) (rnd_spec hw.1 (by linarith))
    (by rw [abs_of_nonneg h0]; linarith) (by rw [abs_of_nonneg hw.1]; exact hw.2)).trans (by norm_num)

theorem trip_spec {x₁ x₂ x₃ w₁ w₂ w₃ p y : ℝ} (h₁ : 0 ≤ x₁ ∧ x₁ ≤ y) (h₂ : 0 ≤ x₂ ∧ x₂ ≤ y)
    (h₃ : 0 ≤ x₃ ∧ x₃ ≤ y) (g₁ : 0 ≤ w₁ ∧ w₁ ≤ 1) (g₂ : 0 ≤ w₂ ∧ w₂ ≤ 1) (g₃ : 0 ≤ w₃ ∧ w₃ ≤ 1)
    (hp : 0 ≤ p ∧ p ≤ 1) (hy : y = x₁ * w₁ + x₂ * w₂ + x₃ * w₃) :
    |fv (if 166633186212708352 ≤ fx_clip x₁ ∨ 166633186212708352 ≤ fx_clip x₂ ∨ 166633186212708352 ≤ fx_clip x₃
      then 0 else fx_mul (fx_rnd p) (fx_exp (fx_mul (fx_clip x₁) (fx_rnd w₁) + fx_mul (fx_clip x₂) (fx_rnd w₂) +
        fx_mul (fx_clip x₃) (fx_rnd w₃)))) - p * exp (-y)| ≤ 2e-14 := by
  split_ifs with h
  --> h : 166633186212708352 ≤ fx_clip x₁ ∨ 166633186212708352 ≤ fx_clip x₂ ∨ 166633186212708352 ≤ fx_clip x₃
  --> ⊢ |fv 0 - p * rexp (-y)| ≤ 2e-14
  · have : 36 ≤ y := by
      rcases h with h | h | h
      --> h : 166633186212708352 ≤ fx_clip x₁
      exacts [(clip_big h₁.1 h).trans h₁.2, (clip_big h₂.1 h).trans h₂.2, (clip_big h₃.1 h).trans h₃.2]
    rw [fv_zero, zero_sub, abs_neg, abs_of_nonneg (mul_nonneg hp.1 (exp_pos _).le)]
    --> ⊢ p * rexp (-y) ≤ 2e-14
    nlinarith [exp_small this, exp_pos (-y)]
  --> h : ¬(166633186212708352 ≤ fx_clip x₁ ∨ 166633186212708352 ≤ fx_clip x₂ ∨ 166633186212708352 ≤ fx_clip x₃)
  --> ⊢ |fv (fx_mul (fx_rnd p) …) - p * rexp (-y)| ≤ 2e-14
  rw [not_or, not_or] at h
  --> h : ¬166633186212708352 ≤ fx_clip x₁ ∧ ¬166633186212708352 ≤ fx_clip x₂ ∧ ¬166633186212708352 ≤ fx_clip x₃
  have a := abs_le.1 (clip_small h₁.1 h.1 g₁)
  --> a : -54e-16 ≤ fv (fx_mul (fx_clip x₁) (fx_rnd w₁)) - x₁ * w₁ ∧ fv (fx_mul (fx_clip x₁) (fx_rnd w₁)) - x₁ * w₁ ≤ 54e-16
  have b := abs_le.1 (clip_small h₂.1 h.2.1 g₂)
  --> b : -54e-16 ≤ fv (fx_mul (fx_clip x₂) (fx_rnd w₂)) - x₂ * w₂ ∧ fv (fx_mul (fx_clip x₂) (fx_rnd w₂)) - x₂ * w₂ ≤ 54e-16
  have c := abs_le.1 (clip_small h₃.1 h.2.2 g₃)
  --> c : -54e-16 ≤ fv (fx_mul (fx_clip x₃) (fx_rnd w₃)) - x₃ * w₃ ∧ fv (fx_mul (fx_clip x₃) (fx_rnd w₃)) - x₃ * w₃ ≤ 54e-16
  set n := fx_mul (fx_clip x₁) (fx_rnd w₁) + fx_mul (fx_clip x₂) (fx_rnd w₂) + fx_mul (fx_clip x₃) (fx_rnd w₃)
  --> ⊢ |fv (fx_mul (fx_rnd p) (fx_exp n)) - p * rexp (-y)| ≤ 2e-14
  have y0 : 0 ≤ y := h₁.1.trans h₁.2
  have d : |fv n - y| ≤ 1.62e-14 := by
    simp only [n, fv_add, abs_le]; /-> ⊢ -162e-16 ≤ fv (fx_mul (fx_clip x₁) (fx_rnd w₁)) + fv (fx_mul (fx_clip x₂) (fx_rnd w₂)) + fv (fx_mul (fx_clip x₃) (fx_rnd w₃)) - y ∧ fv (fx_mul (fx_clip x₁) (fx_rnd w₁)) + fv (fx_mul (fx_clip x₂) (fx_rnd w₂)) + fv (fx_mul (fx_clip x₃) (fx_rnd w₃)) - y ≤ 162e-16 -/ constructor <;> linarith [a.1, a.2, b.1, b.2, c.1, c.2]
  have e := (abs_sub_le _ _ _).trans (add_le_add (exp_spec n) ((exp_lip (fv_nonneg n) y0).trans d))
  --> e : |fv (fx_exp n) - rexp (-y)| ≤ 15e-16 + 162e-16
  exact (near_mul (X := 1) (rnd_spec hp.1 (by linarith)) e (by rw [abs_of_nonneg hp.1]; /-> ⊢ p ≤ 1 -/ exact hp.2)
    (abs_exp_neg y0)).trans (by norm_num)

theorem muls_spec {a : ℕ} {x y e B : ℝ} (ha : |fv a - 1 - x| ≤ e) (he : e ≤ 0.01) (hx : |x| ≤ 1) (hB : 0 < B)
    (hy : |y| ≤ B) : |B * (fv (fx_muls a (fx_rnd (y / B + 1))) - 2) - x * y| ≤ e * |y| + B * 6e-16 := by
  have m {p q P Q : ℝ} (h : |p| ≤ P) (g : |q| ≤ Q) : |p * q| ≤ P * Q := by
    rw [abs_mul]; exact mul_le_mul h g (abs_nonneg _) ((abs_nonneg _).trans h)
  obtain ⟨t, rfl⟩ : ∃ t, y = B * t := ⟨y / B, by field_simp⟩
  --> ⊢ |B * (fv (fx_muls a (fx_rnd (B * t / B + 1))) - 2) - x * (B * t)| ≤ e * |B * t| + B * 6e-16
  rw [abs_mul, abs_of_pos hB] at hy
  --> hy : B * |t| ≤ B
  rw [mul_div_cancel_left₀ _ hB.ne']
  --> ⊢ |B * (fv (fx_muls a (fx_rnd (t + 1))) - 2) - x * (B * t)| ≤ e * |B * t| + B * 6e-16
  have ht := abs_le.1 (show |t| ≤ 1 by nlinarith)
  --> ht : -1 ≤ t ∧ t ≤ 1
  have hb := rnd_spec (x := t + 1) (by linarith) (by linarith)
  --> hb : |fv (fx_rnd (t + 1)) - (t + 1)| ≤ 12e-17
  generalize fx_rnd (t + 1) = b at *
  --> b : ℕ;  hb : |fv b - (t + 1)| ≤ 12e-17
  --> ⊢ |B * (fv (fx_muls a b) - 2) - x * (B * t)| ≤ e * |B * t| + B * 6e-16
  have a1 : |fv a - 1| ≤ 1.01 := by rw [abs_le] at *; /-> ha : -e ≤ fv a - 1 - x ∧ fv a - 1 - x ≤ e;  hx : -1 ≤ x ∧ x ≤ 1;  hb : -12e-17 ≤ fv b - (t + 1) ∧ fv b - (t + 1) ≤ 12e-17  ⊢ -1.01 ≤ fv a - 1 ∧ fv a - 1 ≤ 1.01 -/ constructor <;> linarith [ha.1, ha.2, hx.1, hx.2]
  have b1 : |fv b - 1| ≤ 1.01 := by rw [abs_le] at *; /-> ha : -e ≤ fv a - 1 - x ∧ fv a - 1 - x ≤ e;  hx : -1 ≤ x ∧ x ≤ 1;  hb : -12e-17 ≤ fv b - (t + 1) ∧ fv b - (t + 1) ≤ 12e-17;  a1 : -1.01 ≤ fv a - 1 ∧ fv a - 1 ≤ 1.01  ⊢ -1.01 ≤ fv b - 1 ∧ fv b - 1 ≤ 1.01 -/ constructor <;> linarith [hb.1, hb.2]
  have h0 := abs_le.1 (mul_spec a b)
  --> h0 : -45e-17 ≤ fv (fx_mul a b) - fv a * fv b ∧ fv (fx_mul a b) - fv a * fv b ≤ 45e-17
  have h1 := abs_le.1 (m a1 b1)
  --> h1 : -(1.01 * 1.01) ≤ (fv a - 1) * (fv b - 1) ∧ (fv a - 1) * (fv b - 1) ≤ 1.01 * 1.01
  have h2 := abs_le.1 (m a1 hb)
  --> h2 : -(1.01 * 12e-17) ≤ (fv a - 1) * (fv b - (t + 1)) ∧ (fv a - 1) * (fv b - (t + 1)) ≤ 1.01 * 12e-17
  have h3 := abs_le.1 (m ha (le_refl |t|))
  --> h3 : -(e * |t|) ≤ (fv a - 1 - x) * t ∧ (fv a - 1 - x) * t ≤ e * |t|
  have three : fv 13510798882111488 = 3 := by norm_num [fv]
  have : |fv (fx_muls a b) - 2 - x * t| ≤ e * |t| + 6e-16 := by
    rw [fx_muls, fv_sub (by rw [fv_add, fv_add, three]; linarith), fv_add, fv_add, three, abs_le]
    --> ⊢ -(e * |t| + 6e-16) ≤ fv (fx_mul a b) + 3 - (fv a + fv b) - 2 - x * t ∧ fv (fx_mul a b) + 3 - (fv a + fv b) - 2 - x * t ≤ e * |t| + 6e-16
    constructor <;> linarith
  have := m (abs_of_pos hB).le this
  --> this : |B * (fv (fx_muls a b) - 2 - x * t)| ≤ B * (e * |t| + 6e-16)
  rw [abs_mul B t, abs_of_pos hB]
  --> ⊢ |B * (fv (fx_muls a b) - 2) - x * (B * t)| ≤ e * (B * |t|) + B * 6e-16
  convert this using 1 <;> ring_nf

theorem sum_near {n : ℕ} {f g e : ℕ → ℝ} (h : ∀ k < n, |f k - g k| ≤ e k) :
    |∑ k ∈ range n, f k - ∑ k ∈ range n, g k| ≤ ∑ k ∈ range n, e k := …  -- left out, as it's much like another proof

theorem dot_spec {n : ℕ} {a : ℕ → ℕ} {x y : ℕ → ℝ} {e B : ℝ} (he : e ≤ 0.01) (hB : 0 < B)
    (ha : ∀ k < n, |fv (a k) - 1 - x k| ≤ e ∧ |x k| ≤ 1) (hy : ∀ k < n, |y k| ≤ B) :
    |B * (fv (∑ k ∈ range n, fx_muls (a k) (fx_rnd (y k / B + 1))) - 2 * n) - ∑ k ∈ range n, x k * y k| ≤
      ∑ k ∈ range n, (e * |y k| + B * 6e-16) := by
  convert sum_near fun k hk => muls_spec (ha k hk).1 he (ha k hk).2 hB (hy k hk) using 3
  --> ⊢ … = ∑ k ∈ range n, B * (fv (fx_muls (a k) (fx_rnd (y k / B + 1))) - 2)
  rw [fv_sum, ← mul_sum, sum_sub_distrib]; /-> ⊢ B * (∑ i ∈ range n, fv (fx_muls (a i) (fx_rnd (y i / B + 1))) - 2 * ↑n) = B * (∑ x ∈ range n, fv (fx_muls (a x) (fx_rnd (y x / B + 1))) - ∑ x ∈ range n, 2) -/ simp [mul_comm]

/-! Finite sums. -/

theorem sumc {n : ℕ} {f g : ℕ → ℝ} (h : ∀ k < n, f k = g k) : ∑ k ∈ range n, f k = ∑ k ∈ range n, g k :=
  sum_congr rfl fun k hk => h k (mem_range.1 hk)

theorem suml {n : ℕ} {f g : ℕ → ℝ} (h : ∀ k < n, f k ≤ g k) : ∑ k ∈ range n, f k ≤ ∑ k ∈ range n, g k :=
  sum_le_sum fun k hk => h k (mem_range.1 hk)

theorem sum_runs (st : ℕ → ℕ) (f : ℕ → ℝ) (h0 : st 0 = 0) (n : ℕ) (h : ∀ i < n, st i ≤ st (i + 1)) :
    ∑ t ∈ range (st n), f t = ∑ i ∈ range n, ∑ j ∈ range (st (i + 1) - st i), f (st i + j) := by
  induction n with
  --> h : ∀ i < 0, st i ≤ st (i + 1)
  --> ⊢ ∑ t ∈ range (st 0), f t = ∑ i ∈ range 0, ∑ j ∈ range (st (i + 1) - st i), f (st i + j)
  | zero => simp [h0]
  | succ n ih =>
    --> ih : (∀ i < n, st i ≤ st (i + 1)) → ∑ t ∈ range (st n), f t = ∑ i ∈ range n, ∑ j ∈ range (st (i + 1) - st i), f (st i + j)
    --> h : ∀ i < n + 1, st i ≤ st (i + 1)
    --> ⊢ ∑ t ∈ range (st (n + 1)), f t = ∑ i ∈ range (n + 1), ∑ j ∈ range (st (i + 1) - st i), f (st i + j)
    rw [sum_range_succ, ← ih fun i hi => h i (by omega), ← sum_range_add, Nat.add_sub_cancel' (h n (by omega))]

theorem sum_blocks (n m : ℕ) (f : ℕ → ℝ) :
    ∑ t ∈ range (n * m), f t = ∑ i ∈ range n, ∑ j ∈ range m, f (i * m + j) := by
  simpa [add_mul] using sum_runs (· * m) f (by simp) n (by simp [add_mul])

theorem block_lt {i j n m : ℕ} (hi : i < n) (hj : j < m) : i * m + j < n * m := by nlinarith

def bil (n m : ℕ) (A : ℕ → ℕ → ℝ) (x y : ℕ → ℝ) : ℝ := ∑ i ∈ range n, ∑ j ∈ range m, x i * A i j * y j

theorem bil_add (n m) (A B : ℕ → ℕ → ℝ) (x y) :
    bil n m (fun i j => A i j + B i j) x y = bil n m A x y + bil n m B x y := by
  simp only [bil, mul_add, add_mul, sum_add_distrib]
theorem bil_sub (n m) (A B : ℕ → ℕ → ℝ) (x y) :
    bil n m (fun i j => A i j - B i j) x y = bil n m A x y - bil n m B x y := by
  simp only [bil, mul_sub, sub_mul, sum_sub_distrib]
theorem bil_mul (n m) (t : ℝ) (A : ℕ → ℕ → ℝ) (x y) : bil n m (fun i j => t * A i j) x y = t * bil n m A x y := by
  simp only [bil, mul_sum]; exact sumc fun _ _ => sumc fun _ _ => by ring
theorem bil_zero (n m) (x y) : bil n m (fun _ _ => 0) x y = 0 := by simp [bil]
theorem bil_sum (n m k) (A : ℕ → ℕ → ℕ → ℝ) (x y) :
    bil n m (fun i j => ∑ a ∈ range k, A a i j) x y = ∑ a ∈ range k, bil n m (A a) x y := by
  simp only [bil, mul_sum, sum_mul]
  rw [sum_comm (s := range k)]; exact sumc fun _ _ => sum_comm
theorem bil_outer (n m) (a b x y : ℕ → ℝ) :
    bil n m (fun i j => a i * b j) x y = (∑ i ∈ range n, a i * x i) * ∑ j ∈ range m, b j * y j := by
  rw [sum_mul_sum]; exact sumc fun _ _ => sumc fun _ _ => by ring
theorem bil_diag (n) (d x y : ℕ → ℝ) :
    bil n n (fun i j => if i = j then d i else 0) x y = ∑ i ∈ range n, d i * (x i * y i) :=
  sumc fun i hi => by simp [hi]; ring
theorem bil_congr {n m} {A B : ℕ → ℕ → ℝ} (h : ∀ i < n, ∀ j < m, A i j = B i j) (x y) :
    bil n m A x y = bil n m B x y := sumc fun i hi => sumc fun j hj => by rw [h i hi j hj]
theorem bil_vec {n m} (A : ℕ → ℕ → ℝ) {x y x' y' : ℕ → ℝ} (h : ∀ i < n, x i = x' i) (g : ∀ i < m, y i = y' i) :
    bil n m A x y = bil n m A x' y' := sumc fun i hi => sumc fun j hj => by rw [h i hi, g j hj]
theorem bil_swap (n m) (A : ℕ → ℕ → ℝ) (x y) : bil n m A x y = bil m n (fun i j => A j i) y x := by
  rw [bil, sum_comm]; exact sumc fun _ _ => sumc fun _ _ => by ring
theorem bil_eq (n m) (A : ℕ → ℕ → ℝ) (x y) :
    bil n m A x y = ∑ i ∈ range n, x i * ∑ j ∈ range m, A i j * y j := by
  simp only [bil, mul_sum, mul_assoc]
theorem bil_psd {n A} (h : psd n A) (x) : 0 ≤ bil n n A x x := h x

theorem exists_solve {n : ℕ} {A : ℕ → ℕ → ℝ} {e : ℝ} (he : 0 < e)
    (h : ∀ x : ℕ → ℝ, ∑ i ∈ range n, e * (x i * x i) ≤ bil n n A x x) (y : ℕ → ℝ) :
    ∃ x : ℕ → ℝ, ∀ i < n, ∑ j ∈ range n, A i j * x j = y i := by
  let M : Matrix (Fin n) (Fin n) ℝ := Matrix.of fun i j => A i j
  let ex (v : Fin n → ℝ) (i : ℕ) : ℝ := if h : i < n then v ⟨i, h⟩ else 0
  have key (v : Fin n → ℝ) (i : Fin n) : ∑ j ∈ range n, A i j * ex v j = M.mulVecLin v i := by
    simp [sum_range, ex, M, Matrix.mulVec, dotProduct]
  have inj : Function.Injective M.mulVecLin := by
    rw [injective_iff_map_eq_zero]
    --> ⊢ ∀ (a : Fin n → ℝ), M.mulVecLin a = 0 → a = 0
    intro v hv
    --> v : Fin n → ℝ;  hv : M.mulVecLin v = 0  ⊢ v = 0
    have := h (ex v)
    --> this : ∑ i ∈ range n, e * (ex v i * ex v i) ≤ bil n n A (ex v) (ex v)
    rw [bil_eq, sum_range, sum_range] at this
    --> this : ∑ i, e * (ex v ↑i * ex v ↑i) ≤ ∑ i, ex v ↑i * ∑ j ∈ range n, A (↑i) j * ex v j
    simp only [key, hv, Pi.zero_apply, mul_zero, sum_const_zero] at this
    --> this : ∑ i, e * (ex v ↑i * ex v ↑i) ≤ 0
    have nn (i : Fin n) (_ : i ∈ univ) := mul_nonneg he.le (mul_self_nonneg (ex v i))
    --> nn : ∀ i ∈ univ, 0 ≤ e * (ex v ↑i * ex v ↑i)
    ext i
    --> i : Fin n  ⊢ v i = 0 i
    simpa [he.ne', ex] using (sum_eq_zero_iff_of_nonneg nn).1 (this.antisymm (sum_nonneg nn)) i (mem_univ _)
  obtain ⟨v, hv⟩ := LinearMap.surjective_of_injective inj fun i => y i
  --> v : Fin n → ℝ;  hv : M.mulVecLin v = fun i => y ↑i
  exact ⟨ex v, fun i hi => by rw [key v ⟨i, hi⟩, hv]⟩

end PA
end

-- Module Gs
section
namespace PA
open Finset Numerics Real QM

theorem nuclei_eq : nuclei = nucleiOf 10 nuc_Z nuc_X := rfl
theorem nuc_E_eq : nuclearRepulsion nuclei = nuc_E := by rw [nuclei_eq, nuclearRepulsion_nucleiOf]; /-> ⊢ ∑ a ∈ range 10, ∑ b ∈ range a, nuc_Z a * nuc_Z b / √(∑ k ∈ range 3, (nuc_X a k - nuc_X b k) ^ 2) = nuc_E -/ rfl

def pt (X : ℕ → ℝ) : Space := !₂[X 0, X 1, X 2]
def gd (A B : ℕ → ℝ) : ℝ := ∑ k ∈ range 3, (A k - B k) ^ 2
noncomputable def gs (a : ℝ) (A : Space) (x : Space) : ℝ := exp (-a * ‖x - A‖ ^ 2)
noncomputable def ov (f g : Space → ℝ) : ℝ := ∫ y, f y * g y

theorem ov_comm (f g) : ov f g = ov g f := by simp only [ov, mul_comm]
theorem pt_apply (X : ℕ → ℝ) (k : Fin 3) : pt X k = X k := by fin_cases k <;> rfl
theorem nsq (x y : Space) : ‖x - y‖ ^ 2 = ∑ k, (x k - y k) ^ 2 := by simp [EuclideanSpace.norm_sq_eq]
theorem gd_eq (A B) : ‖pt A - pt B‖ ^ 2 = gd A B := by simp only [nsq, gd, sum_range, pt_apply]

variable {a b c : ℝ} {A B C : Space}

theorem gs_gto : gs a A = gto a A 0 := by ext x; simp [gs, gto]
@[fun_prop] theorem trial_gs (h : 0 < a) : Trial (gs a A) := gs_gto ▸ trial_gto h
@[fun_prop] theorem continuous_gs : Continuous (gs a A) := by unfold gs; fun_prop
theorem gs_pos (x) : 0 < gs a A x := exp_pos _
theorem gs_le (h : 0 < a) (x) : |gs a A x| ≤ 1 := by
  rw [gs, abs_exp, exp_le_one_iff, neg_mul, neg_nonpos]; /-> ⊢ 0 ≤ a * ‖x - A‖ ^ 2 -/ positivity
theorem gs_prod (x) : gs a A x = ∏ k, exp (-a * (x k - A k) ^ 2) := by rw [gs, nsq, mul_sum, exp_sum]

theorem exp000 (h u v : ℝ) : qm_expansion 0 0 0 h u v = 1 := by rw [qm_expansion]; simp

theorem gs_triple (h : 0 < a + b + c) : ∫ x, gs c C x * (gs a A x * gs b B x) =
    gs_tr a b c (‖A - B‖ ^ 2) (‖A - C‖ ^ 2) (‖B - C‖ ^ 2) := by
  simp only [gs_gto]
  --> ⊢ ∫ (x : Space), gto c C 0 x * (gto a A 0 x * gto b B 0 x) = …
  rw [gto_triple h]
  --> ⊢ ∏ k, qm_triple a (A.ofLp k) (0 k) b (B.ofLp k) (0 k) c (C.ofLp k) (0 k) = …
  simp only [qm_triple, Pi.zero_apply, zero_add, sum_range_one, exp000, Nat.choose_self, Nat.cast_one,
    Nat.sub_self, pow_zero, mul_one, prod_mul_distrib, ← exp_sum, prod_const, card_univ, Fintype.card_fin, gs_tr, nsq]
  --> ⊢ rexp (∑ x, -(a * b * (A.ofLp x - B.ofLp x) ^ 2 + a * c * (A.ofLp x - C.ofLp x) ^ 2 + b * c * (B.ofLp x - C.ofLp x) ^ 2) / (a + b + c)) * √(π / (a + b + c)) ^ 3 = √(π / (a + b + c)) ^ 3 * rexp (-((a * b * ∑ x, (A.ofLp x - B.ofLp x) ^ 2 + a * c * ∑ x, (A.ofLp x - C.ofLp x) ^ 2 + b * c * ∑ x, (B.ofLp x - C.ofLp x) ^ 2) / (a + b + c)))
  rw [mul_comm]; congr 2
  --> ⊢ ∑ x, -(a * b * (A.ofLp x - B.ofLp x) ^ 2 + a * c * (A.ofLp x - C.ofLp x) ^ 2 + b * c * (B.ofLp x - C.ofLp x) ^ 2) / (a + b + c) = -((a * b * ∑ x, (A.ofLp x - B.ofLp x) ^ 2 + a * c * ∑ x, (A.ofLp x - C.ofLp x) ^ 2 + b * c * ∑ x, (B.ofLp x - C.ofLp x) ^ 2) / (a + b + c))
  simp only [Fin.sum_univ_three]; ring

theorem gs_overlap (h : 0 < a + b) : ∫ x, gs a A x * gs b B x = gs_ov a b (‖A - B‖ ^ 2) := by
  have := gs_triple (a := a) (b := b) (c := 0) (A := A) (B := B) (C := 0) (by linarith)
  --> this : ∫ (x : Space), gs 0 0 x * (gs a A x * gs b B x) = gs_tr a b 0 (‖A - B‖ ^ 2) (‖A - 0‖ ^ 2) (‖B - 0‖ ^ 2)
  simp only [show ∀ x, gs 0 0 x = 1 by simp [gs], one_mul] at this
  --> this : ∫ (x : Space), gs a A x * gs b B x = gs_tr a b 0 (‖A - B‖ ^ 2) (‖A - 0‖ ^ 2) (‖B - 0‖ ^ 2)
  rw [this, gs_tr, gs_ov, add_zero]; congr 2; /-> ⊢ -((a * b * ‖A - B‖ ^ 2 + a * 0 * ‖A - 0‖ ^ 2 + b * 0 * ‖B - 0‖ ^ 2) / (a + b)) = -(a * b / (a + b)) * ‖A - B‖ ^ 2 -/ ring

theorem gs_form (ha : 0 < a) (hb : 0 < b) (κ : ℝ) : form₁ (fun _ => κ) (gs a A) (gs b B) =
    gs_ov a b (‖A - B‖ ^ 2) * (a * b / (a + b) * (3 - 2 * (a * b / (a + b)) * ‖A - B‖ ^ 2) + κ) := by
  have h : 0 < a + b := by linarith
  have sl (X Y : ℝ) : qm_slopes a X 0 b Y 0 =
      qm_overlap a X 0 b Y 0 * (2 * (a * b / (a + b)) * (1 - 2 * (a * b / (a + b)) * (X - Y) ^ 2)) := by
    simp [qm_slopes, qm_overlap, qm_product, qm_expansion]
    --> ⊢ 2 * a * (2 * b * (rexp (-(a * b / (a + b) * (X - Y) ^ 2)) * (b * (Y - X) / (a + b) * (a * (X - Y) / (a + b)) + (a + b)⁻¹ * 2⁻¹) * √(π / (a + b)))) = rexp (-(a * b / (a + b) * (X - Y) ^ 2)) * √(π / (a + b)) * …
    field_simp; /-> ⊢ 2 * a * b * (X - Y) * (Y - X) + (a + b) = a + b - 2 * a * b * (X - Y) ^ 2 -/ ring
  rw [form₁_eq (by fun_prop) (trial_gs ha) (trial_gs hb), integral_const_mul, ← gs_overlap h]
  --> ⊢ ∑ k, (∫ (x : Space), pd (unit k) (gs a A) x * pd (unit k) (gs b B) x) / 2 + κ * ∫ (a_1 : Space), gs a A a_1 * gs b B a_1 = (∫ (x : Space), gs a A x * gs b B x) * …
  simp only [gs_gto, gto_slopes h, gto_overlap h, nsq]
  --> ⊢ ∑ x, (∏ x_1, if x_1 = x then qm_slopes a (A.ofLp x_1) (0 x_1) b (B.ofLp x_1) (0 x_1) else qm_overlap a (A.ofLp x_1) (0 x_1) b (B.ofLp x_1) (0 x_1)) / 2 + κ * ∏ x, qm_overlap a (A.ofLp x) (0 x) b (B.ofLp x) (0 x) = (∏ x, qm_overlap a (A.ofLp x) (0 x) b (B.ofLp x) (0 x)) * (a * b / (a + b) * (3 - 2 * (a * b / (a + b)) * ∑ x, (A.ofLp x - B.ofLp x) ^ 2) + κ)
  simp [Fin.sum_univ_three, Fin.prod_univ_three, sl]
  ring

theorem pair_le (ha : 0 < a) (hb : 0 < b) (hc : 0 < c) (A B C : Space) : a * b / (a + b) * ‖A - B‖ ^ 2 ≤
    (a * b * ‖A - B‖ ^ 2 + a * c * ‖A - C‖ ^ 2 + b * c * ‖B - C‖ ^ 2) / (a + b + c) := by
  rw [div_mul_eq_mul_div, div_le_div_iff₀ (by positivity) (by positivity)]
  --> ⊢ a * b * ‖A - B‖ ^ 2 * (a + b + c) ≤ … * (a + b)
  have : 0 ≤ c * ∑ k, (a * (A k - C k) + b * (B k - C k)) ^ 2 := by positivity
  simp only [nsq, Fin.sum_univ_three] at *
  --> this : 0 ≤ c * ((a * (A.ofLp 0 - C.ofLp 0) + b * (B.ofLp 0 - C.ofLp 0)) ^ 2 + (a * (A.ofLp 1 - C.ofLp 1) + b * (B.ofLp 1 - C.ofLp 1)) ^ 2 + (a * (A.ofLp 2 - C.ofLp 2) + b * (B.ofLp 2 - C.ofLp 2)) ^ 2)
  --> ⊢ a * b * ((A.ofLp 0 - B.ofLp 0) ^ 2 + (A.ofLp 1 - B.ofLp 1) ^ 2 + (A.ofLp 2 - B.ofLp 2) ^ 2) * (a + b + c) ≤ (a * b * ((A.ofLp 0 - B.ofLp 0) ^ 2 + (A.ofLp 1 - B.ofLp 1) ^ 2 + (A.ofLp 2 - B.ofLp 2) ^ 2) + a * c * ((A.ofLp 0 - C.ofLp 0) ^ 2 + (A.ofLp 1 - C.ofLp 1) ^ 2 + (A.ofLp 2 - C.ofLp 2) ^ 2) + b * c * ((B.ofLp 0 - C.ofLp 0) ^ 2 + (B.ofLp 1 - C.ofLp 1) ^ 2 + (B.ofLp 2 - C.ofLp 2) ^ 2)) * (a + b)
  linarith

theorem deriv_E (hb : 0 < b) (x : ℝ) : HasDerivAt (gs_E b) (exp (-b * x ^ 2)) x := …  -- left out, as it's proved elsewhere

theorem deriv_EE (hb : 0 < b) (x : ℝ) : HasDerivAt (gs_EE b) (gs_E b x) x := by
  have := ((hasDerivAt_id x).mul (deriv_E hb x)).add (((hasDerivAt_pow 2 x).const_mul (-b)).exp.div_const (2 * b))
  refine this.congr_deriv ?_
  simp; field_simp; ring

theorem ftc {f F : ℝ → ℝ} {l r : ℝ} (h : l ≤ r) (hf : Continuous f) (d : ∀ x, HasDerivAt F (f x) x) :
    ∫ x in Set.Ico l r, f x = F r - F l := by
  rw [integral_Ico_eq_integral_Ioo, ← integral_Ioc_eq_integral_Ioo, ← intervalIntegral.integral_of_le h]
  --> ⊢ ∫ (x : ℝ) in l..r, f x = F r - F l
  exact intervalIntegral.integral_eq_sub_of_hasDerivAt (fun x _ => d x) (hf.intervalIntegrable _ _)

theorem gs_cuboid (hb : 0 < b) {l r : Fin 3 → ℝ} (h : ∀ k, l k ≤ r k) :
    ∫ x in cuboid l r, gs b A x = ∏ k, (gs_E b (r k - A k) - gs_E b (l k - A k)) := by
  simp only [gs_prod]
  --> ⊢ ∫ (x : Space) in cuboid l r, ∏ x_1, rexp (-b * (x.ofLp x_1 - A.ofLp x_1) ^ 2) = ∏ x, (gs_E b (r x - A.ofLp x) - gs_E b (l x - A.ofLp x))
  rw [integral_cuboid_prod fun k t => exp (-b * (t - A k) ^ 2)]
  --> ⊢ ∏ k, ∫ (t : ℝ) in Set.Ico (l k) (r k), rexp (-b * (t - A.ofLp k) ^ 2) = …
  exact prod_congr rfl fun k _ => ftc (h k) (by fun_prop) fun x => (deriv_E hb _).comp_sub_const x (A k)

theorem gs_cuboid₂ (hb : 0 < b) {l r l' r' : Fin 3 → ℝ} (h : ∀ k, l k ≤ r k) (h' : ∀ k, l' k ≤ r' k) :
    ∫ x in cuboid l r, ∫ y in cuboid l' r', gs b x y =
      ∏ k, (gs_EE b (l' k - r k) - gs_EE b (r' k - r k) - (gs_EE b (l' k - l k) - gs_EE b (r' k - l k))) := by
  simp only [gs_cuboid hb h']
  --> ⊢ ∫ (x : Space) in cuboid l r, ∏ x_1, (gs_E b (r' x_1 - x.ofLp x_1) - gs_E b (l' x_1 - x.ofLp x_1)) = …
  rw [integral_cuboid_prod fun k t => gs_E b (r' k - t) - gs_E b (l' k - t)]
  --> ⊢ ∏ k, ∫ (t : ℝ) in Set.Ico (l k) (r k), gs_E b (r' k - t) - gs_E b (l' k - t) = …
  have : Continuous (gs_E b) := continuous_iff_continuousAt.2 fun x => (deriv_E hb x).continuousAt
  refine prod_congr rfl fun k _ => ftc (F := fun t => gs_EE b (l' k - t) - gs_EE b (r' k - t)) (h k) (by fun_prop)
    fun x => (((deriv_EE hb _).comp_const_sub (l' k) x).sub ((deriv_EE hb _).comp_const_sub (r' k) x)).congr_deriv ?_
  --> k : Fin 3;  x✝ : k ∈ univ;  x : ℝ
  --> ⊢ -gs_E b (l' k - x) - -gs_E b (r' k - x) = gs_E b (r' k - x) - gs_E b (l' k - x)
  ring

theorem theta_le (hb : 0 < b) (x : ℝ) (s : Finset ℕ) : ∑ n ∈ s, exp (-b * (n - x) ^ 2) ≤ gs_theta b := by
  set q := exp (-(π ^ 2 / b)) with hq
  have q0 : 0 < q := exp_pos _
  have q1 : q < 1 := by rw [hq, exp_lt_one_iff, neg_neg_iff_pos]; /-> ⊢ 0 < π ^ 2 / b -/ positivity
  have geo {q : ℝ} (q0 : 0 < q) (q1 : q < 1) : HasSum (fun n : ℤ => q ^ n.natAbs) ((1 + q) / (1 - q)) := by
    have g := hasSum_geometric_of_lt_one q0.le q1
    --> g : HasSum (fun n => q ^ n) (1 - q)⁻¹
    have := HasSum.of_nat_of_neg (f := fun n : ℤ => q ^ n.natAbs) (by simpa using g) (by simpa using g)
    --> this : HasSum (fun n => q ^ n.natAbs) ((1 - q)⁻¹ + (1 - q)⁻¹ - q ^ Int.natAbs 0)
    rwa [show (1 + q) / (1 - q) = (1 - q)⁻¹ + (1 - q)⁻¹ - q ^ (0 : ℤ).natAbs by
      have : 1 - q ≠ 0 := by linarith
      simp; field_simp; /-> ⊢ 1 + q = 1 + 1 - (1 - q) -/ ring]
  have nn (n : ℤ) : (n.natAbs : ℝ) ≤ (n : ℝ) ^ 2 := by
    have := Int.natAbs_le_self_sq n
    --> this : ↑n.natAbs ≤ n ^ 2
    simpa only [Int.cast_natCast, Int.cast_pow] using (Int.cast_le (R := ℝ)).2 this
  have sm : Summable fun n : ℤ => exp (-b * (n - x) ^ 2) := by
    refine .of_nonneg_of_le (fun _ => (exp_pos _).le) (fun n => ?_)
      ((geo (exp_pos (-(b / 2))) (by simpa using hb)).summable.mul_left (exp (b * x ^ 2)))
    --> n : ℤ  ⊢ rexp (-b * (↑n - x) ^ 2) ≤ rexp (b * x ^ 2) * rexp (-(b / 2)) ^ n.natAbs
    rw [← exp_nat_mul, ← exp_add, exp_le_exp]
    --> ⊢ -b * (↑n - x) ^ 2 ≤ b * x ^ 2 + ↑n.natAbs * -(b / 2)
    nlinarith [mul_le_mul_of_nonneg_left (nn n) hb.le, mul_nonneg hb.le (sq_nonneg (n - 2 * x))]
  have p : 0 < π / b := by positivity
  have P := Complex.tsum_exp_neg_quadratic (a := (π / b : ℝ)) (by rwa [Complex.ofReal_re]) (Complex.I * x)
  --> P : ∑' (n : ℤ), Complex.exp (-↑π * ↑(π / b) * ↑n ^ 2 + 2 * ↑π * (Complex.I * ↑x) * ↑n) = 1 / ↑(π / b) ^ (1 / 2) * ∑' (n : ℤ), Complex.exp (-↑π / ↑(π / b) * (↑n + Complex.I * (Complex.I * ↑x)) ^ 2)
  have e1 : ∑' n : ℤ, Complex.exp (-π / (π / b : ℝ) * (n + Complex.I * (Complex.I * x)) ^ 2) =
      (∑' n : ℤ, exp (-b * (n - x) ^ 2) : ℝ) := by
    rw [Complex.ofReal_tsum]; congr 1; ext n
    --> n : ℤ
    --> ⊢ Complex.exp (-↑π / ↑(π / b) * (↑n + Complex.I * (Complex.I * ↑x)) ^ 2) = ↑(rexp (-b * (↑n - x) ^ 2))
    rw [← mul_assoc Complex.I, Complex.I_mul_I]; push_cast; congr 1
    --> ⊢ -↑π / (↑π / ↑b) * (↑n + -1 * ↑x) ^ 2 = -↑b * (↑n - ↑x) ^ 2
    have : (π : ℂ) ≠ 0 := by simp
    field_simp; /-> ⊢ -(↑b * (↑n + -↑x) ^ 2) = -(↑b * (↑n - ↑x) ^ 2) -/ ring
  have e2 : ((π / b : ℝ) : ℂ) ^ (1 / 2 : ℂ) = (√(π / b) : ℝ) := by
    rw [sqrt_eq_rpow, Complex.ofReal_cpow p.le]; /-> ⊢ ↑(π / b) ^ (1 / 2) = ↑(π / b) ^ ↑(1 / 2) -/ simp
  rw [e1, e2] at P
  --> P : … = 1 / ↑√(π / b) * ↑(∑' (n : ℤ), rexp (-b * (↑n - x) ^ 2))
  have N := tsum_of_norm_bounded (f := fun n : ℤ => Complex.exp (-π * (π / b : ℝ) * n ^ 2 + 2 * π * (Complex.I * x) * n))
    (geo q0 q1) fun n => by
      --> n : ℤ  ⊢ ‖Complex.exp (-↑π * ↑(π / b) * ↑n ^ 2 + 2 * ↑π * (Complex.I * ↑x) * ↑n)‖ ≤ q ^ n.natAbs
      rw [show -π * (π / b : ℝ) * (n : ℂ) ^ 2 + 2 * π * (Complex.I * x) * n =
        ((n : ℝ) ^ 2 * -(π ^ 2 / b) : ℝ) + (2 * π * x * n : ℝ) * Complex.I by push_cast; /-> ⊢ -↑π * (↑π / ↑b) * ↑n ^ 2 + 2 * ↑π * (Complex.I * ↑x) * ↑n = ↑n ^ 2 * -(↑π ^ 2 / ↑b) + 2 * ↑π * ↑x * ↑n * Complex.I -/ ring,
        Complex.exp_add, norm_mul, Complex.norm_exp_ofReal_mul_I, Complex.norm_exp_ofReal, mul_one, hq,
        ← exp_nat_mul, exp_le_exp]
      --> ⊢ ↑n ^ 2 * -(π ^ 2 / b) ≤ ↑n.natAbs * -(π ^ 2 / b)
      exact mul_le_mul_of_nonpos_right (nn n) (neg_nonpos.2 (by positivity))
  --> N : ‖∑' (i : ℤ), Complex.exp (-↑π * ↑(π / b) * ↑i ^ 2 + 2 * ↑π * (Complex.I * ↑x) * ↑i)‖ ≤ (1 + q) / (1 - q)
  rw [P, one_div_mul_eq_div, ← Complex.ofReal_div, Complex.norm_real] at N
  --> N : ‖(∑' (n : ℤ), rexp (-b * (↑n - x) ^ 2)) / √(π / b)‖ ≤ (1 + q) / (1 - q)
  have N2 := (div_le_iff₀' (sqrt_pos.2 p)).1 ((le_abs_self _).trans N)
  --> N2 : ∑' (n : ℤ), rexp (-b * (↑n - x) ^ 2) ≤ √(π / b) * ((1 + q) / (1 - q))
  refine le_trans ?_ N2
  --> ⊢ ∑ n ∈ s, rexp (-b * (↑n - x) ^ 2) ≤ ∑' (n : ℤ), rexp (-b * (↑n - x) ^ 2)
  have := sm.sum_le_tsum (s.map Nat.castEmbedding) fun _ _ => (exp_pos _).le
  --> this : ∑ i ∈ map Nat.castEmbedding s, rexp (-b * (↑i - x) ^ 2) ≤ ∑' (i : ℤ), rexp (-b * (↑i - x) ^ 2)
  simpa using this

/-- Bumps on distinct sites of a cubic lattice lie below a Gaussian kernel. -/
theorem lattice_le (hb : 0 < b) {h : ℝ} (hh : 0 < h) (o : Fin 3 → ℝ) {ι : Type*} (s : Finset ι) (n : ι → Fin 3 → ℕ)
    (Z : ι → Space) (hZ : ∀ z ∈ s, ∀ k, Z z k = h * n z k + o k) (inj : Set.InjOn n s) (x y : Space) :
    ∑ z ∈ s, gs b (Z z) x * gs b (Z z) y ≤ gs_theta (2 * b * h ^ 2) ^ 3 * exp (-(b / 2) * ‖x - y‖ ^ 2) := by
  classical
  let F (k : Fin 3) (m : ℕ) : ℝ := exp (-(2 * b * h ^ 2) * (m - ((x k + y k) / 2 - o k) / h) ^ 2)
  have e (z) (hz : z ∈ s) : gs b (Z z) x * gs b (Z z) y = (∏ k, F k (n z k)) * exp (-(b / 2) * ‖x - y‖ ^ 2) := by
    simp only [gs, F, ← exp_sum, ← exp_add, nsq, hZ z hz, mul_sum, ← sum_add_distrib]
    --> ⊢ rexp (∑ x_1, (-b * (x.ofLp x_1 - (h * ↑(n z x_1) + o x_1)) ^ 2 + -b * (y.ofLp x_1 - (h * ↑(n z x_1) + o x_1)) ^ 2)) = rexp (∑ x_1, (-(2 * b * h ^ 2) * (↑(n z x_1) - ((x.ofLp x_1 + y.ofLp x_1) / 2 - o x_1) / h) ^ 2 + -(b / 2) * (x.ofLp x_1 - y.ofLp x_1) ^ 2))
    congr 1; refine sum_congr rfl fun k _ => ?_
    --> k : Fin 3;  x✝ : k ∈ univ
    --> ⊢ -b * (x.ofLp k - (h * ↑(n z k) + o k)) ^ 2 + -b * (y.ofLp k - (h * ↑(n z k) + o k)) ^ 2 = -(2 * b * h ^ 2) * (↑(n z k) - ((x.ofLp k + y.ofLp k) / 2 - o k) / h) ^ 2 + -(b / 2) * (x.ofLp k - y.ofLp k) ^ 2
    field_simp; /-> ⊢ (-… + -…) * 2 = -(h * ↑(n z k) * 2 - (x.ofLp k + y.ofLp k - o k * 2)) ^ 2 + -(x.ofLp k - y.ofLp k) ^ 2 -/ ring
  rw [sum_congr rfl e, ← sum_mul]
  --> ⊢ (∑ i ∈ s, ∏ k, F k (n i k)) * rexp (-(b / 2) * ‖x - y‖ ^ 2) ≤ …
  gcongr
  --> ⊢ ∑ i ∈ s, ∏ k, F k (n i k) ≤ gs_theta (2 * b * h ^ 2) ^ 3
  rw [← sum_image (f := fun m : Fin 3 → ℕ => ∏ k, F k (m k)) inj]
  --> ⊢ ∑ x ∈ image n s, ∏ k, F k (x k) ≤ gs_theta (2 * b * h ^ 2) ^ 3
  calc _ ≤ ∑ m ∈ Fintype.piFinset fun k => s.image (n · k), ∏ k, F k (m k) :=
        sum_le_sum_of_subset_of_nonneg (by
          --> ⊢ image n s ⊆ Fintype.piFinset fun k => image (fun x => n x k) s
          intro m hm; obtain ⟨z, hz, rfl⟩ := mem_image.1 hm
          --> z : ι;  hz : z ∈ s;  hm : n z ∈ image n s  ⊢ n z ∈ Fintype.piFinset fun k => image (fun x => n x k) s
          exact Fintype.mem_piFinset.2 fun k => mem_image.2 ⟨z, hz, rfl⟩) fun _ _ _ => by positivity
    _ = ∏ k, ∑ m ∈ s.image (n · k), F k m := (prod_univ_sum _ _).symm
    _ ≤ ∏ _k : Fin 3, gs_theta (2 * b * h ^ 2) :=
        prod_le_prod (fun _ _ => by positivity) fun k _ => theta_le (by positivity) _ _
    _ = _ := by simp

end PA
end

-- Module Bas
def Bas.Facts : Prop :=
  (((0 : ℝ) < Numerics.«Lkap») ∧ (((0 : ℝ) < Numerics.«Ldel») ∧ ((0 : ℝ) < Numerics.«Ld2»))) ∧
  (∀ «p» : ℕ, «p» < Numerics.«nM» → ((Numerics.«p_cls» «p») < Numerics.«nPC»)) ∧
  (∀ «t» : ℕ, «t» < Numerics.«nT» → (((Numerics.«t_cls» «t») < Numerics.«nTC») ∧ ((0 : ℝ) < … (the rest restates the numerics in Lean)
section
namespace PA
open Finset Numerics Real QM

theorem p_exp_pos (c) : 0 < p_exp c := by unfold p_exp; /-> ⊢ 0 < if 0 < p_raw c then p_raw c else 1 -/ split_ifs <;> simp [*]
theorem t_exp_pos (c) : 0 < t_exp c := by unfold t_exp; /-> ⊢ 0 < if 0 < t_raw c then t_raw c else 1 -/ split_ifs <;> simp [*]

noncomputable def chi (p : ℕ) (x : Space) : ℝ := p_nrm (p_cls p) * gs (p_exp (p_cls p)) (pt (p_pos p)) x
noncomputable def tg (t : ℕ) (x : Space) : ℝ := gs (t_exp (t_cls t)) (pt (t_pos t)) x
noncomputable def cmb (n : ℕ) (ι : ℕ → ℕ) (c : ℕ → ℝ) (x : Space) : ℝ := ∑ p ∈ range n, c p * chi (ι p) x
noncomputable def I3 (t p q : ℕ) : ℝ := ∫ x, tg t x * (chi p x * chi q x)
noncomputable def It (t : ℕ) (u : Space → ℝ) : ℝ := ∫ x, tg t x * u x ^ 2
noncomputable def el (u : Space → ℝ) (p : ℕ) : ℝ := ∫ x, chi p x * u x
noncomputable def BB (u v : Space → ℝ) : ℝ := form₁ (fun _ => Lkap) u v

@[fun_prop] theorem trial_chi (p) : Trial (chi p) := by
  have := trial_gs (A := pt (p_pos p)) (p_exp_pos (p_cls p))
  --> this : Trial (gs (p_exp (p_cls p)) (pt (p_pos p)))
  unfold chi; /-> ⊢ Trial fun x => p_nrm (p_cls p) * gs (p_exp (p_cls p)) (pt (p_pos p)) x -/ fun_prop
@[fun_prop] theorem trial_tg (t) : Trial (tg t) := trial_gs (t_exp_pos _)
@[fun_prop] theorem trial_cmb (n ι c) : Trial (cmb n ι c) := by unfold cmb; /-> ⊢ Trial fun x => ∑ p ∈ range n, c p * chi (ι p) x -/ fun_prop
@[fun_prop] theorem rapid_chi (p) : Rapid (chi p) := (trial_chi p).rapid
@[fun_prop] theorem rapid_tg (p) : Rapid (tg p) := (trial_tg p).rapid
@[fun_prop] theorem rapid_cmb (n ι c) : Rapid (cmb n ι c) := (trial_cmb n ι c).rapid

theorem S_eq (p q) : ∫ x, chi p x * chi q x = b_S p q := by
  simp only [chi, mul_mul_mul_comm _ (gs _ _ _), integral_const_mul]
  --> ⊢ p_nrm (p_cls p) * p_nrm (p_cls q) * ∫ (a : Space), gs (p_exp (p_cls p)) (pt (p_pos p)) a * gs (p_exp (p_cls q)) (pt (p_pos q)) a = b_S p q
  rw [gs_overlap (add_pos (p_exp_pos _) (p_exp_pos _)), gd_eq]; /-> ⊢ p_nrm (p_cls p) * p_nrm (p_cls q) * gs_ov (p_exp (p_cls p)) (p_exp (p_cls q)) (gd (p_pos p) (p_pos q)) = b_S p q -/ rfl

theorem S_comm (p q) : b_S p q = b_S q p := by simp only [← S_eq, mul_comm]

theorem B_eq (p q) : BB (chi p) (chi q) = b_B p q := by
  unfold BB chi
  --> ⊢ (form₁ (fun x => Lkap) (fun x => p_nrm (p_cls p) * gs (p_exp (p_cls p)) (pt (p_pos p)) x) fun x => p_nrm (p_cls q) * gs (p_exp (p_cls q)) (pt (p_pos q)) x) = b_B p q
  rw [form₁_const_mul, form₁_comm, form₁_const_mul, form₁_comm, gs_form (p_exp_pos _) (p_exp_pos _), gd_eq]
  --> ⊢ p_nrm (p_cls p) * (p_nrm (p_cls q) * (gs_ov (p_exp (p_cls p)) (p_exp (p_cls q)) (gd (p_pos p) (p_pos q)) * (p_exp (p_cls p) * p_exp (p_cls q) / (p_exp (p_cls p) + p_exp (p_cls q)) * (3 - 2 * (p_exp (p_cls p) * p_exp (p_cls q) / (p_exp (p_cls p) + p_exp (p_cls q))) * gd (p_pos p) (p_pos q)) + Lkap))) = b_B p q
  simp only [b_B, b_S, p_d, gd]; ring

theorem tr_eq {c : ℝ} (C : Space) (p q) (h : 0 < p_exp (p_cls p) + p_exp (p_cls q) + c) :
    ∫ x, gs c C x * (chi p x * chi q x) = p_nrm (p_cls p) * p_nrm (p_cls q) * gs_tr (p_exp (p_cls p))
      (p_exp (p_cls q)) c (‖pt (p_pos p) - pt (p_pos q)‖ ^ 2) (‖pt (p_pos p) - C‖ ^ 2) (‖pt (p_pos q) - C‖ ^ 2) := by
  rw [← gs_triple h, ← integral_const_mul]; congr 1; ext x; unfold chi; /-> x : Space  ⊢ gs c C x * (p_nrm (p_cls p) * gs (p_exp (p_cls p)) (pt (p_pos p)) x * (p_nrm (p_cls q) * gs (p_exp (p_cls q)) (pt (p_pos q)) x)) = p_nrm (p_cls p) * p_nrm (p_cls q) * (gs c C x * (gs (p_exp (p_cls p)) (pt (p_pos p)) x * gs (p_exp (p_cls q)) (pt (p_pos q)) x)) -/ ring

theorem I3_comm (t p q) : I3 t p q = I3 t q p := by simp only [I3, mul_comm (chi p _)]

theorem ev_spec (h : Bas.Facts) {p q t : ℕ} (hp : p < nM) (hq : q < nM) (ht : t < nT) :
    |fv (b_ev p q t) - t_wt (t_cls t) * I3 t p q| ≤ 2e-14 ∧ |t_wt (t_cls t) * I3 t p q| ≤ 1 := by
  have ha := p_exp_pos (p_cls p)
  --> ha : 0 < p_exp (p_cls p)
  have hb := p_exp_pos (p_cls q)
  --> hb : 0 < p_exp (p_cls q)
  have hc := t_exp_pos (t_cls t)
  --> hc : 0 < t_exp (t_cls t)
  have pre := h.2.2.2.1 _ (h.2.1 p hp) _ (h.2.1 q hq) _ (h.2.2.1 t ht).1
  --> pre : 0 ≤ b_pre (p_cls p) (p_cls q) (t_cls t) ∧ b_pre (p_cls p) (p_cls q) (t_cls t) ≤ 1
  have e : I3 t p q = _ := tr_eq (pt (t_pos t)) p q (c := t_exp (t_cls t)) (by positivity)
  --> e : I3 t p q = p_nrm (p_cls p) * p_nrm (p_cls q) * gs_tr (p_exp (p_cls p)) (p_exp (p_cls q)) (t_exp (t_cls t)) (‖pt (p_pos p) - pt (p_pos q)‖ ^ 2) (‖pt (p_pos p) - pt (t_pos t)‖ ^ 2) (‖pt (p_pos q) - pt (t_pos t)‖ ^ 2)
  have l1 := pair_le ha hb hc (pt (p_pos p)) (pt (p_pos q)) (pt (t_pos t))
  --> l1 : p_exp (p_cls p) * p_exp (p_cls q) / (p_exp (p_cls p) + p_exp (p_cls q)) * ‖pt (p_pos p) - pt (p_pos q)‖ ^ 2 ≤ (p_exp (p_cls p) * p_exp (p_cls q) * ‖pt (p_pos p) - pt (p_pos q)‖ ^ 2 + p_exp (p_cls p) * t_exp (t_cls t) * ‖pt (p_pos p) - pt (t_pos t)‖ ^ 2 + p_exp (p_cls q) * t_exp (t_cls t) * ‖pt (p_pos q) - pt (t_pos t)‖ ^ 2) / (p_exp (p_cls p) + p_exp (p_cls q) + t_exp (t_cls t))
  have l2 := pair_le ha hc hb (pt (p_pos p)) (pt (t_pos t)) (pt (p_pos q))
  --> l2 : p_exp (p_cls p) * t_exp (t_cls t) / (p_exp (p_cls p) + t_exp (t_cls t)) * ‖pt (p_pos p) - pt (t_pos t)‖ ^ 2 ≤ (p_exp (p_cls p) * t_exp (t_cls t) * ‖pt (p_pos p) - pt (t_pos t)‖ ^ 2 + p_exp (p_cls p) * p_exp (p_cls q) * ‖pt (p_pos p) - pt (p_pos q)‖ ^ 2 + t_exp (t_cls t) * p_exp (p_cls q) * ‖pt (t_pos t) - pt (p_pos q)‖ ^ 2) / (p_exp (p_cls p) + t_exp (t_cls t) + p_exp (p_cls q))
  have l3 := pair_le hb hc ha (pt (p_pos q)) (pt (t_pos t)) (pt (p_pos p))
  --> l3 : p_exp (p_cls q) * t_exp (t_cls t) / (p_exp (p_cls q) + t_exp (t_cls t)) * ‖pt (p_pos q) - pt (t_pos t)‖ ^ 2 ≤ (p_exp (p_cls q) * t_exp (t_cls t) * ‖pt (p_pos q) - pt (t_pos t)‖ ^ 2 + p_exp (p_cls q) * p_exp (p_cls p) * ‖pt (p_pos q) - pt (p_pos p)‖ ^ 2 + t_exp (t_cls t) * p_exp (p_cls p) * ‖pt (t_pos t) - pt (p_pos p)‖ ^ 2) / (p_exp (p_cls q) + t_exp (t_cls t) + p_exp (p_cls p))
  rw [norm_sub_rev (pt (t_pos t))] at l2 l3
  --> l2 : … ≤ (… + t_exp (t_cls t) * p_exp (p_cls q) * ‖pt (p_pos q) - pt (t_pos t)‖ ^ 2) / …
  --> l3 : … ≤ (… + t_exp (t_cls t) * p_exp (p_cls p) * ‖pt (p_pos p) - pt (t_pos t)‖ ^ 2) / …
  rw [norm_sub_rev (pt (p_pos q)) (pt (p_pos p))] at l3
  --> l3 : … ≤ (… + p_exp (p_cls q) * p_exp (p_cls p) * ‖pt (p_pos p) - pt (p_pos q)‖ ^ 2 + …) / …
  rw [e, gs_tr, ← mul_assoc, ← mul_assoc]
  have g (A B : ℕ → ℝ) : ∑ k ∈ range 3, (A k - B k) ^ 2 = ‖pt A - pt B‖ ^ 2 := (gd_eq A B).symm
  constructor
  · simp only [b_ev, b_ev2, p_u, t_u, p_d, g, b_pf, b_w1, b_w2, b_w3]
    refine trip_spec ⟨by positivity, l1⟩ ⟨by positivity, l2.trans_eq (by ring)⟩ ⟨by positivity, l3.trans_eq (by ring)⟩
      ?_ ?_ ?_ pre (by field_simp)
    --> ⊢ 0 ≤ (p_exp (p_cls p) + p_exp (p_cls q)) / (p_exp (p_cls p) + p_exp (p_cls q) + t_exp (t_cls t)) ∧ (p_exp (p_cls p) + p_exp (p_cls q)) / (p_exp (p_cls p) + p_exp (p_cls q) + t_exp (t_cls t)) ≤ 1
    all_goals exact ⟨by positivity, (div_le_one (by positivity)).2 (by linarith)⟩
  --> ⊢ |t_wt (t_cls t) * (p_nrm (p_cls p) * p_nrm (p_cls q)) * √(π / (p_exp (p_cls p) + p_exp (p_cls q) + t_exp (t_cls t))) ^ 3 * rexp (-((p_exp (p_cls p) * p_exp (p_cls q) * ‖pt (p_pos p) - pt (p_pos q)‖ ^ 2 + p_exp (p_cls p) * t_exp (t_cls t) * ‖pt (p_pos p) - pt (t_pos t)‖ ^ 2 + p_exp (p_cls q) * t_exp (t_cls t) * ‖pt (p_pos q) - pt (t_pos t)‖ ^ 2) / (p_exp (p_cls p) + p_exp (p_cls q) + t_exp (t_cls t))))| ≤ 1
  · rw [abs_mul]
    --> ⊢ |…| * |…| ≤ 1
    exact mul_le_one₀ ((abs_of_nonneg pre.1).trans_le pre.2) (abs_nonneg _) (abs_exp_neg (by positivity))

theorem ev_lat (h : Bas.Facts) {p q t : ℕ} (hp : p < nM) (hq : q < nM) (ht : t < nZ + nZ) :
    |fv (b_ev p q t + 4503599627370496) - 1 - I3 t p q| ≤ 0.00000000000002 ∧ |I3 t p q| ≤ 1 := by
  have := ev_spec h hp hq (t := t) (by unfold nT; /-> ⊢ t < nZ + nZ + 10 * nR -/ omega)
  --> this : |fv (b_ev p q t) - t_wt (t_cls t) * I3 t p q| ≤ 2e-14 ∧ |t_wt (t_cls t) * I3 t p q| ≤ 1
  rw [h.2.2.2.2.1 t ht, one_mul] at this
  --> this : |fv (b_ev p q t) - I3 t p q| ≤ 2e-14 ∧ |I3 t p q| ≤ 1
  rwa [fv_add, fv_one, add_sub_cancel_right]

theorem tg_sq (h : Bas.Facts) {z} (hz : z < nZ) (x) : tg (nZ + z) x = tg z x ^ 2 := by
  obtain ⟨-, e, k⟩ := h.2.2.2.2.2.1 z hz
  --> e : t_exp (t_cls (nZ + z)) = 2 * t_exp (t_cls z);  k : ∀ k < 3, t_int (nZ + z) k = t_int z k
  have : pt (t_pos (nZ + z)) = pt (t_pos z) := by simp [pt, t_pos, k]
  rw [tg, tg, e, this, gs, gs, ← exp_nat_mul]; congr 1; push_cast; /-> ⊢ -(2 * t_exp (t_cls z)) * ‖x - pt (t_pos z)‖ ^ 2 = 2 * (-t_exp (t_cls z) * ‖x - pt (t_pos z)‖ ^ 2) -/ ring

theorem tg_rad (h : Bas.Facts) {a j} (ha : a < 10) (hj : j < nR) (x) :
    tg (nZ + nZ + (a * nR + j)) x = exp (-t_exp (t_cls (nZ + nZ + (a * nR + j))) * ‖x - pt (nuc_X a)‖ ^ 2) := by
  have k := h.2.2.2.2.2.2.1 a ha j hj
  --> k : ∀ k < 3, t_int (nZ + nZ + (a * nR + j)) k = a
  have : pt (t_pos (nZ + nZ + (a * nR + j))) = pt (nuc_X a) := by simp [pt, t_pos, k, t_code, ha]
  rw [tg, this, gs]

theorem sum_tri (F G H X : ℕ → ℝ) :
    ∑ t ∈ range nT, (if t < nZ then F t else if t < nZ + nZ then G (t - nZ) else H (t - (nZ + nZ))) * X t =
      ∑ z ∈ range nZ, F z * X z + ∑ z ∈ range nZ, G z * X (nZ + z) +
        ∑ a ∈ range 10, ∑ j ∈ range nR, H (a * nR + j) * X (nZ + nZ + (a * nR + j)) := by
  rw [nT, sum_range_add, sum_range_add, ← sum_blocks 10 nR fun j => H j * X (nZ + nZ + j)]
  refine congr($(sumc fun z hz => ?_) + $(sumc fun z hz => ?_) + $(sumc fun z hz => ?_))
  --> z : ℕ;  hz : z < nZ
  --> ⊢ (if z < nZ then F z else if z < nZ + nZ then G (z - nZ) else H (z - (nZ + nZ))) * X z = F z * X z
  · rw [if_pos hz]
  --> z : ℕ;  hz : z < nZ
  --> ⊢ (if nZ + z < nZ then F (nZ + z) else if nZ + z < nZ + nZ then G (nZ + z - nZ) else H (nZ + z - (nZ + nZ))) * X (nZ + z) = G z * X (nZ + z)
  · rw [if_neg (by omega), if_pos (by omega), Nat.add_sub_cancel_left]
  --> z : ℕ;  hz : z < 10 * nR
  --> ⊢ (if nZ + nZ + z < nZ then F (nZ + nZ + z) else if nZ + nZ + z < nZ + nZ then G (nZ + nZ + z - nZ) else H (nZ + nZ + z - (nZ + nZ))) * X (nZ + nZ + z) = H z * X (nZ + nZ + z)
  · rw [if_neg (by omega), if_neg (by omega), Nat.add_sub_cancel_left]

theorem int_sum {n : ℕ} (c : ℕ → ℝ) {f : ℕ → Space → ℝ} {v : Space → ℝ} (h : ∀ p < n, Integrable fun x => f p x * v x) :
    ∫ x, (∑ p ∈ range n, c p * f p x) * v x = ∑ p ∈ range n, c p * ∫ x, f p x * v x := by
  simp only [sum_mul, mul_assoc]
  --> ⊢ ∫ (x : Space), ∑ x_1 ∈ range n, c x_1 * (f x_1 x * v x) = ∑ p ∈ range n, c p * ∫ (x : Space), f p x * v x
  rw [integral_finsetSum _ fun p hp => (h p (mem_range.1 hp)).const_mul _]
  --> ⊢ ∑ i ∈ range n, ∫ (a : Space), c i * (f i a * v a) ∂volume = ∑ p ∈ range n, c p * ∫ (x : Space), f p x * v x
  simp only [integral_const_mul]

theorem cmb_el (n ι c) {v : Space → ℝ} (hv : Rapid v) : ∫ x, cmb n ι c x * v x = ∑ p ∈ range n, c p * el v (ι p) :=
  int_sum c fun _ _ => by fun_prop

theorem cmb_wt {n m : ℕ} {ι κ : ℕ → ℕ} (c d : ℕ → ℝ) {w : Space → ℝ}
    (h : ∀ p < n, ∀ q < m, Integrable fun x => w x * (chi (ι p) x * chi (κ q) x)) :
    Integrable (fun x => w x * (cmb n ι c x * cmb m κ d x)) ∧
    ∫ x, w x * (cmb n ι c x * cmb m κ d x) = bil n m (fun p q => ∫ x, w x * (chi (ι p) x * chi (κ q) x)) c d := by
  have e (x) : w x * (cmb n ι c x * cmb m κ d x) =
      ∑ p ∈ range n, ∑ q ∈ range m, c p * (w x * (chi (ι p) x * chi (κ q) x)) * d q := by
    rw [cmb, cmb, sum_mul_sum]; simp only [mul_sum]; /-> ⊢ ∑ x_1 ∈ range n, ∑ i ∈ range m, w x * (c x_1 * chi (ι x_1) x * (d i * chi (κ i) x)) = … -/ exact sumc fun _ _ => sumc fun _ _ => by ring
  have i (p) (hp : p ∈ range n) (q) (hq : q ∈ range m) :=
    ((h p (mem_range.1 hp) q (mem_range.1 hq)).const_mul (c p)).mul_const (d q)
  --> i : ∀ p ∈ range n, ∀ q ∈ range m, Integrable (fun x => c p * (w x * (chi (ι p) x * chi (κ q) x)) * d q) volume
  have i2 (p) (hp : p ∈ range n) := integrable_finsetSum _ (i p hp)
  --> i2 : ∀ p ∈ range n, Integrable (fun a => ∑ i ∈ range m, c p * (w a * (chi (ι p) a * chi (κ i) a)) * d i) volume
  simp only [e]
  --> ⊢ Integrable (fun x => ∑ p ∈ range n, ∑ q ∈ range m, c p * (w x * (chi (ι p) x * chi (κ q) x)) * d q) volume ∧ ∫ (x : Space), ∑ p ∈ range n, ∑ q ∈ range m, c p * (w x * (chi (ι p) x * chi (κ q) x)) * d q = …
  refine ⟨integrable_finsetSum _ i2, ?_⟩
  --> ⊢ ∫ (x : Space), ∑ p ∈ range n, ∑ q ∈ range m, c p * (w x * (chi (ι p) x * chi (κ q) x)) * d q = bil n m (fun p q => ∫ (x : Space), w x * (chi (ι p) x * chi (κ q) x)) c d
  rw [integral_finsetSum _ i2]
  --> ⊢ ∑ i ∈ range n, ∫ (a : Space), ∑ i_1 ∈ range m, c i * (w a * (chi (ι i) a * chi (κ i_1) a)) * d i_1 ∂volume = …
  refine sum_congr rfl fun p hp => ?_
  --> p : ℕ;  hp : p ∈ range n
  --> ⊢ ∫ (a : Space), ∑ i ∈ range m, c p * (w a * (chi (ι p) a * chi (κ i) a)) * d i ∂volume = ∑ j ∈ range m, c p * … p j * d j
  rw [integral_finsetSum _ (i p hp)]; /-> ⊢ ∑ i ∈ range m, ∫ (a : Space), … ∂volume = … -/ simp only [integral_mul_const, integral_const_mul]

theorem cmb_ov (n ι c m κ d) : ∫ x, cmb n ι c x * cmb m κ d x = bil n m (fun p q => b_S (ι p) (κ q)) c d := by
  simpa only [one_mul, S_eq] using (cmb_wt (n := n) (m := m) (ι := ι) (κ := κ) c d (w := fun _ => 1)
    fun _ _ _ _ => by fun_prop).2

theorem cmb_It (t n c) : It t (cmb n id c) = bil n n (I3 t) c c := by
  simp only [It, sq]; /-> ⊢ ∫ (x : Space), tg t x * (cmb n id c x * cmb n id c x) = bil n n (I3 t) c c -/ exact (cmb_wt c c fun _ _ _ _ => by fun_prop).2

theorem cmb_BB (n c m d) : BB (cmb n id c) (cmb m id d) = bil n m b_B c d := by
  refine (form₁_sum_sum (.const _) _ _ c d (fun p _ => trial_chi p) fun p _ => trial_chi p).trans ?_
  --> ⊢ ∑ i ∈ range n, ∑ j ∈ range m, c i * form₁ (fun x => Lkap) (chi i) (chi j) * d j = bil n m b_B c d
  exact bil_congr (fun p _ q _ => B_eq p q) c d

theorem el_cmb (n c p) : el (cmb n id c) p = ∑ q ∈ range n, b_S p q * c q := by
  simp only [el, mul_comm (chi p _)]
  --> ⊢ ∫ (x : Space), cmb n id c x * chi p x = ∑ q ∈ range n, b_S p q * c q
  rw [cmb_el _ _ _ (rapid_chi p)]
  --> ⊢ ∑ p_1 ∈ range n, c p_1 * el (chi p) (id p_1) = ∑ q ∈ range n, b_S p q * c q
  exact sumc fun q _ => by rw [el, S_eq, S_comm, mul_comm]; /-> q : ℕ;  x✝ : q < n  ⊢ b_S p (id q) * c q = b_S p q * c q -/ rfl

theorem BB_comm (u v) : BB u v = BB v u := form₁_comm

theorem BB_nonneg (h : Bas.Facts) (u) : 0 ≤ BB u u := integral_nonneg fun x =>
  add_nonneg (sum_nonneg fun _ _ => div_nonneg (mul_self_nonneg _) two_pos.le) (mul_nonneg h.1.1.le (mul_self_nonneg _))

theorem BB_add {s r : Space → ℝ} (hs : Trial s) (hr : Trial r) (h : BB s r = 0) :
    BB (fun x => s x + r x) (fun x => s x + r x) = BB s s + BB r r := by
  unfold BB at *
  --> h : form₁ (fun x => Lkap) s r = 0
  --> ⊢ (form₁ (fun x => Lkap) (fun x => s x + r x) fun x => s x + r x) = form₁ (fun x => Lkap) s s + form₁ (fun x => Lkap) r r
  rw [form₁_add (.const _) hs hr (by fun_prop), form₁_comm, form₁_add (.const _) hs hr hs, form₁_comm (φ := r),
    form₁_comm (φ := r), form₁_add (.const _) hs hr hr, h]; /-> ⊢ form₁ (fun x => Lkap) s s + 0 + (0 + form₁ (fun x => Lkap) r r) = … -/ ring

theorem BB_orth {r : Space → ℝ} (hr : Trial r) (h : ∀ p < nM, BB (chi p) r = 0) {n} (hn : n ≤ nM) (c) :
    BB (cmb n id c) r = 0 :=
  (form₁_sum (.const _) _ c (fun p _ => trial_chi p) hr).trans
    (sum_eq_zero fun p hp => mul_eq_zero_of_right _ (h p ((mem_range.1 hp).trans_le hn)))

theorem sum_It (n : ℕ) (ι : ℕ → ℕ) (c : ℕ → ℝ) {v : Space → ℝ} (hv : Rapid v) :
    ∑ t ∈ range n, c t * It (ι t) v = ∫ x, (∑ t ∈ range n, c t * tg (ι t) x) * v x ^ 2 :=
  (int_sum c fun _ _ => by fun_prop).symm

theorem dot_swap (n m : ℕ) (A : ℕ → ℕ → ℝ) (x y : ℕ → ℝ) :
    ∑ q ∈ range m, (∑ p ∈ range n, x p * A p q) * y q = ∑ p ∈ range n, x p * ∑ q ∈ range m, A p q * y q := by
  simp only [sum_mul, mul_sum, mul_assoc]; exact sum_comm

theorem bil_gram (n m k : ℕ) (a b : ℕ → ℕ → ℝ) (x y : ℕ → ℝ) :
    bil n m (fun p q => ∑ u ∈ range k, a u p * b u q) x y =
      ∑ u ∈ range k, (∑ p ∈ range n, a u p * x p) * ∑ q ∈ range m, b u q * y q := by
  rw [bil_sum]; simp only [bil_outer]

theorem bil_conj (m n : ℕ) (a b L : ℕ → ℕ → ℝ) (x y : ℕ → ℝ) :
    bil m m (fun p q => ∑ u ∈ range n, a u p * ∑ v ∈ range n, L u v * b v q) x y =
      bil n n L (fun u => ∑ p ∈ range m, a u p * x p) fun u => ∑ p ∈ range m, b u p * y p := by
  rw [bil_gram, bil_eq]; /-> ⊢ ∑ u ∈ range n, (∑ p ∈ range m, a u p * x p) * ∑ q ∈ range m, (∑ v ∈ range n, L u v * b v q) * y q = ∑ i ∈ range n, (∑ p ∈ range m, a i p * x p) * ∑ j ∈ range n, L i j * ∑ p ∈ range m, b j p * y p -/ simp only [dot_swap]

def IsList (m : ℕ) (idx inv : ℕ → ℕ) : Prop :=
  (∀ p < m, idx p < nM ∧ inv (idx p) = p) ∧ ∀ p < nM, m ≤ inv p ∨ idx (inv p) = p

theorem IsList.sum {m idx inv} (h : IsList m idx inv) (F : ℕ → ℕ → ℝ) :
    ∑ p ∈ range nM, (if inv p < m then F (inv p) p else 0) = ∑ p ∈ range m, F p (idx p) := by
  rw [← sum_filter]
  --> ⊢ ∑ a ∈ range nM with inv a < m, F (inv a) a = ∑ p ∈ range m, F p (idx p)
  have k (p) (hp : p ∈ (range nM).filter (inv · < m)) : idx (inv p) = p := by
    simp only [mem_filter, mem_range] at hp; have := h.2 p hp.1; /-> hp : p < nM ∧ inv p < m;  this : m ≤ inv p ∨ idx (inv p) = p -/ omega
  refine sum_nbij' inv idx (by simp) (fun p hp => ?_) k (fun p hp => (h.1 p (mem_range.1 hp)).2) fun p hp => by rw [k p hp]
  --> p : ℕ;  hp : p ∈ range m  ⊢ idx p ∈ {a ∈ range nM | inv a < m}
  have := h.1 p (mem_range.1 hp)
  --> this : idx p < nM ∧ inv (idx p) = p
  simp only [mem_filter, mem_range] at hp ⊢; /-> hp : p < m  ⊢ idx p < nM ∧ inv (idx p) < m -/ omega

theorem IsList.right {m idx inv} (h : IsList m idx inv) (n) (A : ℕ → ℕ → ℝ) (x y : ℕ → ℝ) :
    bil n nM (fun q p => if inv p < m then A q (inv p) else 0) x y = bil n m A x fun p => y (idx p) :=
  sumc fun q _ => by simpa only [mul_ite, ite_mul, mul_zero, zero_mul] using h.sum fun i p => x q * A q i * y p

theorem IsList.both {m idx inv} (h : IsList m idx inv) (A : ℕ → ℕ → ℝ) (x y : ℕ → ℝ) :
    bil nM nM (fun q p => if inv p < m then if inv q < m then A (inv q) (inv p) else 0 else 0) x y =
      bil m m A (fun p => x (idx p)) fun p => y (idx p) := by
  rw [h.right nM fun q i => if inv q < m then A (inv q) i else 0, bil_swap, h.right m fun i j => A j i, bil_swap]

theorem sym_eq {T F : ℕ → ℕ → ℝ} (hs : ∀ p q, F p q = F q p) (h : ∀ p q, q ≤ p → T p q = F p q) (p q) :
    T (max p q) (min p q) = F p q := by
  rw [h _ _ min_le_max]
  rcases le_total p q with l | l <;> simp [l, hs p q]

theorem bil_near {n m : ℕ} {A A' : ℕ → ℕ → ℝ} {e : ℕ → ℝ} {s : ℝ} (hn : 0 < n) (hm : 0 < m) (hs : 0 < s)
    (h : ∀ q < n, ∀ p < m, |A' q p - A q p| ≤ e p) (x y : ℕ → ℝ) : bil n m A' x y ≤ bil n m A x y +
      (s * ∑ q ∈ range n, x q * x q + ∑ p ∈ range m, n * m * e p ^ 2 / (4 * s) * (y p * y p)) := by
  have hn : (0 : ℝ) < n := by positivity
  have hm : (0 : ℝ) < m := by positivity
  have : bil n m A' x y ≤ ∑ q ∈ range n, ∑ p ∈ range m,
      (x q * A q p * y p + (s / m * (x q * x q) + m * e p ^ 2 / (4 * s) * (y p * y p))) :=
    suml fun q hq => suml fun p hp => by
      --> q : ℕ;  hq : q < n;  p : ℕ;  hp : p < m
      --> ⊢ x q * A' q p * y p ≤ x q * A q p * y p + (s / ↑m * (x q * x q) + ↑m * e p ^ 2 / (4 * s) * (y p * y p))
      have k : 0 ≤ e p ^ 2 - (A' q p - A q p) ^ 2 := sub_nonneg.2 (sq_le_sq' (abs_le.1 (h q hq p hp)).1 (abs_le.1 (h q hq p hp)).2)
      refine sub_nonneg.1 ((by positivity : 0 ≤ s / m * (x q - m * (A' q p - A q p) * y p / (2 * s)) ^ 2 +
        m / (4 * s) * y p ^ 2 * (e p ^ 2 - (A' q p - A q p) ^ 2)).trans_eq ?_)
      --> ⊢ s / ↑m * (x q - ↑m * (A' q p - A q p) * y p / (2 * s)) ^ 2 + ↑m / (4 * s) * y p ^ 2 * (e p ^ 2 - (A' q p - A q p) ^ 2) = … - x q * A' q p * y p
      field_simp; /-> ⊢ (s * x q * 2 - ↑m * (A' q p - A q p) * y p) ^ 2 * 4 + ↑m ^ 2 * y p ^ 2 * 2 ^ 2 * (e p ^ 2 - (A' q p - A q p) ^ 2) = 2 ^ 2 * (s * ↑m * x q * A q p * y p * 4 + (s ^ 2 * x q ^ 2 * 4 + ↑m ^ 2 * y p ^ 2 * e p ^ 2) - s * ↑m * x q * A' q p * y p * 4) -/ ring
  refine this.trans_eq ?_
  --> ⊢ ∑ q ∈ range n, ∑ p ∈ range m, (x q * A q p * y p + (s / ↑m * (x q * x q) + ↑m * e p ^ 2 / (4 * s) * (y p * y p))) = …
  simp only [sum_add_distrib, sum_const, card_range, nsmul_eq_mul, mul_sum]
  --> ⊢ ∑ x_1 ∈ range n, ∑ x_2 ∈ range m, x x_1 * A x_1 x_2 * y x_2 + (∑ x_1 ∈ range n, ↑m * (s / ↑m * (x x_1 * x x_1)) + ∑ i ∈ range m, ↑n * (↑m * e i ^ 2 / (4 * s) * (y i * y i))) = bil n m A x y + (∑ i ∈ range n, s * (x i * x i) + …)
  exact congr(_ + ($(sumc fun _ _ => by field_simp) + $(sumc fun _ _ => by ring)))

end PA
end

-- Module Many
section
namespace PA
open Finset QM QM.Fock
open scoped RealInnerProductSpace

scoped notation "Fn" => Space → ℝ

variable (Ψ : Fock) {a b a' b' f g f' g' : Fn} (s t : ℕ)

noncomputable def g1 (f g : Fn) : ℝ := ⟪destroy s f Ψ, destroy s g Ψ⟫
noncomputable def gam (f g : Fn) : ℝ := g1 Ψ 0 f g + g1 Ψ 1 f g
noncomputable def ex (f g : Fn) : Fock := create s f (destroy s g Ψ)
noncomputable def t2 (f g f' g' : Fn) : ℝ := ⟪destroy t f' (destroy s g Ψ), destroy s f (destroy t g' Ψ)⟫

theorem g1_comm (f g) : g1 Ψ s f g = g1 Ψ s g f := real_inner_comm _ _
theorem gam_comm (f g) : gam Ψ f g = gam Ψ g f := by simp only [gam, g1_comm Ψ _ f g]

theorem t2_swap (f g f' g') : t2 Ψ s t g f g' f' = t2 Ψ s t f g f' g' := by
  unfold t2
  --> ⊢ ⟪(destroy t g') ((destroy s f) Ψ), (destroy s g) ((destroy t f') Ψ)⟫ = ⟪(destroy t f') ((destroy s g) Ψ), (destroy s f) ((destroy t g') Ψ)⟫
  rw [destroy_destroy t s Ψ (f := g'), destroy_destroy s t Ψ (f := g), inner_neg_neg, real_inner_comm]

theorem ex_ex (hf : Rapid f) (hf' : Rapid f') (g g') : ⟪ex Ψ s f g, ex Ψ t f' g'⟫ =
    (if s = t then (∫ y, f y * f' y) * g1 Ψ s g g' else 0) - t2 Ψ s t f g f' g' := by
  unfold ex t2 g1
  --> ⊢ ⟪(create s f) ((destroy s g) Ψ), (create t f') ((destroy t g') Ψ)⟫ = (if s = t then (∫ (y : Space), f y * f' y) * ⟪(destroy s g) Ψ, (destroy s g') Ψ⟫ else 0) - ⟪(destroy t f') ((destroy s g) Ψ), (destroy s f) ((destroy t g') Ψ)⟫
  rw [inner_create, destroy_create _ _ _ hf hf', inner_sub_right, real_inner_smul_right, ← inner_destroy]
  --> ⊢ (if s = t then ∫ (y : Space), f y * f' y else 0) * ⟪(destroy s g) Ψ, (destroy t g') Ψ⟫ - … = (if s = t then (∫ (y : Space), f y * f' y) * ⟪(destroy s g) Ψ, (destroy s g') Ψ⟫ else 0) - ⟪(destroy t f') ((destroy s g) Ψ), (destroy s f) ((destroy t g') Ψ)⟫
  split_ifs with h
  --> h : s = t  ⊢ (∫ (y : Space), f y * f' y) * ⟪(destroy s g) Ψ, (destroy t g') Ψ⟫ - … = … - …
  · rw [h]
  --> h : ¬s = t  ⊢ 0 * ⟪(destroy s g) Ψ, (destroy t g') Ψ⟫ - … = 0 - …
  · simp

theorem SJ (ha : Rapid a) (hb : Rapid b) (ha' : Rapid a') (hb' : Rapid b') :
    ⟪ex Ψ s b a + ex Ψ s a b, ex Ψ t b' a' - ex Ψ t a' b'⟫ = if s = t then
      (∫ y, a y * b' y) * g1 Ψ s b a' + (∫ y, b y * b' y) * g1 Ψ s a a' - (∫ y, a y * a' y) * g1 Ψ s b b' -
        (∫ y, b y * a' y) * g1 Ψ s a b' else 0 := by
  simp only [inner_add_left, inner_sub_right, ex_ex Ψ s t ha ha', ex_ex Ψ s t ha hb', ex_ex Ψ s t hb ha',
    ex_ex Ψ s t hb hb', t2_swap Ψ s t a b]
  split_ifs <;> ring

theorem t2_zero (a b) : t2 Ψ s s b a a b = 0 := by
  have : t2 Ψ s s b a a b = -t2 Ψ s s b a a b := by
    unfold t2; /-> ⊢ ⟪(destroy s a) ((destroy s a) Ψ), (destroy s b) ((destroy s b) Ψ)⟫ = -⟪(destroy s a) ((destroy s a) Ψ), (destroy s b) ((destroy s b) Ψ)⟫ -/ conv_lhs => rw [destroy_destroy s s Ψ (f := a), inner_neg_left]
  linarith

theorem t2_ge (h1 : ⟪Ψ, Ψ⟫ = 1) (ha : Rapid a) (hb : Rapid b) {θ : ℝ} (h0 : 0 ≤ θ) (hθ : θ ≤ 1) :
    θ * ((∫ y, a y * a y) * g1 Ψ s b b + (∫ y, b y * b y) * g1 Ψ s a a - 2 * (∫ y, a y * b y) * g1 Ψ s a b -
      ((∫ y, a y * a y) * (∫ y, b y * b y) - (∫ y, a y * b y) ^ 2)) ≤ t2 Ψ s s a b a b := by
  have p : 0 ≤ t2 Ψ s s a b a b := real_inner_self_nonneg
  have cc {f g : Fn} (hf : Rapid f) (hg : Rapid g) (Φ Φ' : Fock) : ⟪create s f Φ, create s g Φ'⟫ =
      (∫ y, f y * g y) * ⟪Φ, Φ'⟫ - ⟪destroy s g Φ, destroy s f Φ'⟫ := by
    rw [inner_create, destroy_create _ _ _ hf hg, inner_sub_right, real_inner_smul_right, ← inner_destroy, if_pos rfl]
  have q : 0 ≤ ⟪create s a (create s b Ψ), create s a (create s b Ψ)⟫ := real_inner_self_nonneg
  rw [cc ha ha, cc hb hb, destroy_create _ _ _ ha hb, if_pos rfl, real_inner_sub_sub_self, cc hb hb] at q
  --> q : 0 ≤ (∫ (y : Space), a y * a y) * ((∫ (y : Space), b y * b y) * ⟪Ψ, Ψ⟫ - ⟪(destroy s b) Ψ, (destroy s b) Ψ⟫) - (⟪(∫ (y : Space), a y * b y) • Ψ, (∫ (y : Space), a y * b y) • Ψ⟫ - 2 * ⟪(∫ (y : Space), a y * b y) • Ψ, (create s b) ((destroy s a) Ψ)⟫ + ((∫ (y : Space), b y * b y) * ⟪(destroy s a) Ψ, (destroy s a) Ψ⟫ - ⟪(destroy s b) ((destroy s a) Ψ), (destroy s b) ((destroy s a) Ψ)⟫))
  simp only [real_inner_smul_left, real_inner_smul_right, h1] at q
  --> q : 0 ≤ (∫ (y : Space), a y * a y) * ((∫ (y : Space), b y * b y) * 1 - ⟪(destroy s b) Ψ, (destroy s b) Ψ⟫) - ((∫ (y : Space), a y * b y) * ((∫ (y : Space), a y * b y) * 1) - 2 * ((∫ (y : Space), a y * b y) * ⟪Ψ, (create s b) ((destroy s a) Ψ)⟫) + …)
  rw [← inner_destroy] at q
  --> q : 0 ≤ … - (… - 2 * ((∫ (y : Space), a y * b y) * ⟪(destroy s b) Ψ, (destroy s a) Ψ⟫) + …)
  change 0 ≤ _ * (_ - g1 Ψ s b b) - (_ - 2 * (_ * g1 Ψ s b a) + (_ * g1 Ψ s a a - t2 Ψ s s b a b a)) at q
  --> q : 0 ≤ (∫ (y : Space), a y * a y) * ((∫ (y : Space), b y * b y) * 1 - g1 Ψ s b b) - (… - 2 * ((∫ (y : Space), a y * b y) * g1 Ψ s b a) + ((∫ (y : Space), b y * b y) * g1 Ψ s a a - t2 Ψ s s b a b a))
  rw [t2_swap, g1_comm Ψ s b a] at q
  --> q : 0 ≤ … - (… - 2 * ((∫ (y : Space), a y * b y) * g1 Ψ s a b) + (… - t2 Ψ s s a b a b))
  nlinarith [mul_nonneg h0 q, mul_nonneg (sub_nonneg.2 hθ) p]

noncomputable def opS (a b : Fn) : Fock := (ex Ψ 0 b a + ex Ψ 0 a b) + (ex Ψ 1 b a + ex Ψ 1 a b)
noncomputable def opJ (a b : Fn) : Fock := (ex Ψ 0 b a - ex Ψ 0 a b) + (ex Ψ 1 b a - ex Ψ 1 a b)
noncomputable def opN (f : Fn) (m : ℝ) : Fock := number 0 f Ψ + number 1 f Ψ - m • Ψ

theorem opS_opJ (ha : Rapid a) (hb : Rapid b) (ha' : Rapid a') (hb' : Rapid b') :
    ⟪opS Ψ a b, opJ Ψ a' b'⟫ = (∫ y, a y * b' y) * gam Ψ a' b + (∫ y, b y * b' y) * gam Ψ a a' -
      (∫ y, a y * a' y) * gam Ψ b b' - (∫ y, a' y * b y) * gam Ψ a b' := by
  rw [opS, opJ, inner_add_left, inner_add_right, inner_add_right, gam_comm Ψ a' b]
  --> ⊢ ⟪ex Ψ 0 b a + ex Ψ 0 a b, ex Ψ 0 b' a' - ex Ψ 0 a' b'⟫ + ⟪ex Ψ 0 b a + ex Ψ 0 a b, ex Ψ 1 b' a' - ex Ψ 1 a' b'⟫ + (⟪ex Ψ 1 b a + ex Ψ 1 a b, ex Ψ 0 b' a' - ex Ψ 0 a' b'⟫ + ⟪ex Ψ 1 b a + ex Ψ 1 a b, ex Ψ 1 b' a' - ex Ψ 1 a' b'⟫) = (∫ (y : Space), a y * b' y) * gam Ψ b a' + … - … - …
  simp only [SJ Ψ _ _ ha hb ha' hb', gam, mul_comm (a' _) (b _)]
  simp; ring

theorem cost (h1 : ⟪Ψ, Ψ⟫ = 1) (ha : Rapid a) (hb : Rapid b) {θ : ℝ} (h0 : 0 ≤ θ) (hθ : θ ≤ 1) (σ : ℝ) :
    (σ ^ 2 * ⟪opS Ψ a b, opS Ψ a b⟫ + ⟪opJ Ψ a b, opJ Ψ a b⟫) / 2 + σ * ⟪opS Ψ a b, opJ Ψ a b⟫ ≤
      (1 + σ ^ 2) * (1 - 2 * θ) * ((∫ y, a y * a y) * gam Ψ b b + (∫ y, b y * b y) * gam Ψ a a) +
      (2 * (σ ^ 2 - 1) + 4 * (1 + σ ^ 2) * θ) * (∫ y, a y * b y) * gam Ψ a b +
      4 * (1 + σ ^ 2) * θ * ((∫ y, a y * a y) * (∫ y, b y * b y) - (∫ y, a y * b y) ^ 2) := by
  have par (S S' J J' : Fock) (h : ⟪S, J'⟫ = 0) (h' : ⟪S', J⟫ = 0) :
      (σ ^ 2 * ⟪S + S', S + S'⟫ + ⟪J + J', J + J'⟫) / 2 + σ * ⟪S + S', J + J'⟫ ≤
        (σ ^ 2 * ⟪S, S⟫ + ⟪J, J⟫) + (σ ^ 2 * ⟪S', S'⟫ + ⟪J', J'⟫) := by
    have q : 0 ≤ ⟪σ • (S - S') - (J - J'), σ • (S - S') - (J - J')⟫ := real_inner_self_nonneg
    rw [real_inner_sub_sub_self] at q
    --> q : 0 ≤ ⟪σ • (S - S'), σ • (S - S')⟫ - 2 * ⟪σ • (S - S'), J - J'⟫ + ⟪J - J', J - J'⟫
    simp only [real_inner_smul_left, real_inner_smul_right, inner_sub_left, inner_sub_right, inner_add_left,
      inner_add_right, h, h'] at q ⊢
    --> q : 0 ≤ σ * (σ * (⟪S, S⟫ - ⟪S', S⟫) - σ * (⟪S, S'⟫ - ⟪S', S'⟫)) - 2 * (σ * (⟪S, J⟫ - 0) - σ * (0 - ⟪S', J'⟫)) + (⟪J, J⟫ - ⟪J', J⟫ - (⟪J, J'⟫ - ⟪J', J'⟫))
    --> ⊢ (σ ^ 2 * (⟪S, S⟫ + ⟪S', S⟫ + (⟪S, S'⟫ + ⟪S', S'⟫)) + (⟪J, J⟫ + ⟪J', J⟫ + (⟪J, J'⟫ + ⟪J', J'⟫))) / 2 + σ * (⟪S, J⟫ + 0 + (0 + ⟪S', J'⟫)) ≤ …
    linarith
  have one (s) : σ ^ 2 * ⟪ex Ψ s b a + ex Ψ s a b, ex Ψ s b a + ex Ψ s a b⟫ +
      ⟪ex Ψ s b a - ex Ψ s a b, ex Ψ s b a - ex Ψ s a b⟫ ≤
      (1 + σ ^ 2) * (1 - 2 * θ) * ((∫ y, a y * a y) * g1 Ψ s b b + (∫ y, b y * b y) * g1 Ψ s a a) +
      (2 * (σ ^ 2 - 1) + 4 * (1 + σ ^ 2) * θ) * (∫ y, a y * b y) * g1 Ψ s a b +
      2 * (1 + σ ^ 2) * θ * ((∫ y, a y * a y) * (∫ y, b y * b y) - (∫ y, a y * b y) ^ 2) := by
    rw [real_inner_add_add_self, real_inner_sub_sub_self, ex_ex Ψ s s ha ha, ex_ex Ψ s s hb hb, ex_ex Ψ s s hb ha,
      t2_zero, t2_swap Ψ s s a b a b]
    simp only [if_true, mul_comm (b _) (a _)]
    linarith [mul_le_mul_of_nonneg_left (t2_ge Ψ s h1 ha hb h0 hθ) (by positivity : 0 ≤ 1 + σ ^ 2)]
  refine (par _ _ _ _ (by rw [SJ Ψ _ _ ha hb ha hb]; simp) (by rw [SJ Ψ _ _ ha hb ha hb]; simp)).trans ?_
  --> ⊢ σ ^ 2 * ⟪ex Ψ 0 b a + ex Ψ 0 a b, ex Ψ 0 b a + ex Ψ 0 a b⟫ + ⟪ex Ψ 0 b a - ex Ψ 0 a b, ex Ψ 0 b a - ex Ψ 0 a b⟫ + (σ ^ 2 * ⟪ex Ψ 1 b a + ex Ψ 1 a b, ex Ψ 1 b a + ex Ψ 1 a b⟫ + ⟪ex Ψ 1 b a - ex Ψ 1 a b, ex Ψ 1 b a - ex Ψ 1 a b⟫) ≤ …
  unfold gam
  --> ⊢ … ≤ (1 + σ ^ 2) * (1 - 2 * θ) * ((∫ (y : Space), a y * a y) * (g1 Ψ 0 b b + g1 Ψ 1 b b) + (∫ (y : Space), b y * b y) * (g1 Ψ 0 a a + g1 Ψ 1 a a)) + … * (g1 Ψ 0 a b + g1 Ψ 1 a b) + …
  linarith [one 0, one 1]

theorem opN_opJ (hf : Measurable f) (h1 : ∀ y, |f y| ≤ 1) (m : ℝ) (ha : Rapid a) (hb : Rapid b) :
    ⟪opN Ψ f m, opJ Ψ a b⟫ = gam Ψ (fun y => f y * b y) a - gam Ψ (fun y => f y * a y) b := by
  have k (s t) {a b : Fn} (hb : Rapid b) : ⟪number s f Ψ, ex Ψ t b a⟫ =
      ⟪number s f (destroy t b Ψ), destroy t a Ψ⟫ + if t = s then g1 Ψ t (fun y => f y * b y) a else 0 := by
    rw [ex, ← inner_destroy, number_destroy s t Ψ hb hf h1, inner_sub_left]
    --> ⊢ ⟪(destroy t b) ((number s f) Ψ), (destroy t a) Ψ⟫ = ⟪(destroy t b) ((number s f) Ψ), (destroy t a) Ψ⟫ - ⟪if t = s then (destroy t fun y => f y * b y) Ψ else 0, (destroy t a) Ψ⟫ + …
    split_ifs <;> simp [g1]
  have k2 (s t) : ⟪number s f Ψ, ex Ψ t b a - ex Ψ t a b⟫ =
      if t = s then g1 Ψ t (fun y => f y * b y) a - g1 Ψ t (fun y => f y * a y) b else 0 := by
    rw [inner_sub_right, k s t hb, k s t ha, inner_number s _ _ hf h1, real_inner_comm]
    --> ⊢ (⟪(number s f) ((destroy t a) Ψ), (destroy t b) Ψ⟫ + if t = s then g1 Ψ t (fun y => f y * b y) a else 0) - (⟪(number s f) ((destroy t a) Ψ), (destroy t b) Ψ⟫ + if t = s then g1 Ψ t (fun y => f y * a y) b else 0) = …
    split_ifs <;> ring
  have k3 (t) : ⟪Ψ, ex Ψ t b a - ex Ψ t a b⟫ = 0 := by
    rw [inner_sub_right, ex, ex, ← inner_destroy, ← inner_destroy, real_inner_comm, sub_self]
  simp only [opN, opJ, inner_sub_left, inner_add_left, inner_add_right, real_inner_smul_left, k2, k3, gam]
  simp; /-> ⊢ g1 Ψ 0 (fun y => f y * b y) a - g1 Ψ 0 (fun y => f y * a y) b + (g1 Ψ 1 (fun y => f y * b y) a - g1 Ψ 1 (fun y => f y * a y) b) = g1 Ψ 0 (fun y => f y * b y) a + g1 Ψ 1 (fun y => f y * b y) a - (g1 Ψ 0 (fun y => f y * a y) b + g1 Ψ 1 (fun y => f y * a y) b) -/ ring

theorem contraction {r n : ℕ} {U : ℕ → ℕ → ℝ}
    (h : Numerics.psd n fun μ ν => (if μ = ν then 1 else 0) - ∑ z ∈ range r, U z μ * U z ν) (X J : ℕ → Fock) :
    ∑ z ∈ range r, ∑ ν ∈ range n, U z ν * ⟪X z, J ν⟫ ≤
      ∑ z ∈ range r, ⟪X z, X z⟫ / 2 + ∑ ν ∈ range n, ⟪J ν, J ν⟫ / 2 := by
  have h1 := Fock.sum_inner_nonneg h J
  --> h1 : 0 ≤ ∑ i ∈ range n, ∑ j ∈ range n, ((if i = j then 1 else 0) - ∑ z ∈ range r, U z i * U z j) * ⟪J i, J j⟫
  have h2 (z) (_ : z ∈ range r) : ∑ ν ∈ range n, U z ν * ⟪X z, J ν⟫ ≤
      ⟪X z, X z⟫ / 2 + (∑ μ ∈ range n, ∑ ν ∈ range n, U z μ * ⟪J μ, J ν⟫ * U z ν) / 2 := by
    have q := real_inner_self_nonneg (x := X z - ∑ ν ∈ range n, U z ν • J ν)
    --> q : 0 ≤ ⟪X z - ∑ ν ∈ range n, U z ν • J ν, X z - ∑ ν ∈ range n, U z ν • J ν⟫
    rw [real_inner_sub_sub_self, Fock.inner_sum_sum, inner_sum] at q
    --> q : 0 ≤ ⟪X z, X z⟫ - 2 * ∑ i ∈ range n, ⟪X z, U z i • J i⟫ + ∑ i ∈ range n, ∑ j ∈ range n, U z i * ⟪J i, J j⟫ * U z j
    simp only [real_inner_smul_right] at q
    --> q : 0 ≤ ⟪X z, X z⟫ - 2 * ∑ x ∈ range n, U z x * ⟪X z, J x⟫ + …
    linarith
  refine (sum_le_sum h2).trans ?_
  --> ⊢ ∑ i ∈ range r, (⟪X i, X i⟫ / 2 + (∑ μ ∈ range n, ∑ ν ∈ range n, U i μ * ⟪J μ, J ν⟫ * U i ν) / 2) ≤ …
  rw [sum_add_distrib, add_le_add_iff_left, ← sum_div, ← sum_div, sum_comm]
  --> ⊢ (∑ y ∈ range n, ∑ x ∈ range r, ∑ ν ∈ range n, U x y * ⟪J y, J ν⟫ * U x ν) / 2 ≤ (∑ i ∈ range n, ⟪J i, J i⟫) / 2
  gcongr ?_ / 2
  --> ⊢ ∑ y ∈ range n, ∑ x ∈ range r, ∑ ν ∈ range n, U x y * ⟪J y, J ν⟫ * U x ν ≤ ∑ i ∈ range n, ⟪J i, J i⟫
  rw [← sub_nonneg, ← sum_sub_distrib]
  --> ⊢ 0 ≤ ∑ x ∈ range n, (⟪J x, J x⟫ - ∑ x_1 ∈ range r, ∑ ν ∈ range n, U x_1 x * ⟪J x, J ν⟫ * U x_1 ν)
  refine h1.trans_eq (sum_congr rfl fun μ hμ => ?_)
  --> μ : ℕ;  hμ : μ ∈ range n
  --> ⊢ ∑ j ∈ range n, ((if μ = j then 1 else 0) - ∑ z ∈ range r, U z μ * U z j) * ⟪J μ, J j⟫ = ⟪J μ, J μ⟫ - ∑ x ∈ range r, ∑ ν ∈ range n, U x μ * ⟪J μ, J ν⟫ * U x ν
  rw [sum_comm]
  --> ⊢ … = ⟪J μ, J μ⟫ - ∑ y ∈ range n, ∑ x ∈ range r, U x μ * ⟪J μ, J y⟫ * U x y
  simp only [sub_mul, sum_sub_distrib, ite_mul, one_mul, zero_mul, sum_ite_eq, hμ, if_true, sum_mul]
  --> ⊢ ⟪J μ, J μ⟫ - ∑ x ∈ range n, ∑ i ∈ range r, U i μ * U i x * ⟪J μ, J x⟫ = …
  congr 1; /-> ⊢ ∑ x ∈ range n, ∑ i ∈ range r, U i μ * U i x * ⟪J μ, J x⟫ = ∑ y ∈ range n, ∑ x ∈ range r, U x μ * ⟪J μ, J y⟫ * U x y -/ exact sum_congr rfl fun _ _ => sum_congr rfl fun _ _ => by ring

/-- The commutator with one bump. -/
def comm (γ : Fn → Fn → ℝ) (n : ℕ) (a b : ℕ → Fn) (f : Fn) (U : ℕ → ℝ) : ℝ :=
  ∑ ν ∈ range n, U ν * (γ (fun y => f y * b ν y) (a ν) - γ (fun y => f y * a ν y) (b ν))

def fin (γ : Fn → Fn → ℝ) (n : ℕ) (a b : ℕ → Fn) (L : ℕ → ℕ → ℝ) : ℝ :=
  ∑ μ ∈ range n, ∑ ν ∈ range n, L μ ν * γ (a μ) (b ν)

theorem group_le (h1 : ⟪Ψ, Ψ⟫ = 1) {r n : ℕ} {f a b : ℕ → Fn} (w m σ θ : ℕ → ℝ) {U W V aa ab bb : ℕ → ℕ → ℝ}
    (hf : ∀ z < r, Measurable (f z) ∧ ∀ y, |f z y| ≤ 1) (ha : ∀ μ, Rapid (a μ)) (hb : ∀ μ, Rapid (b μ))
    (hθ : ∀ μ < n, 0 ≤ θ μ ∧ θ μ ≤ 1) (haa : ∀ μ ν, ∫ y, a μ y * a ν y = aa μ ν)
    (hab : ∀ μ ν, ∫ y, a μ y * b ν y = ab μ ν) (hbb : ∀ μ ν, ∫ y, b μ y * b ν y = bb μ ν)
    (hV : ∀ μ ν, V μ ν = σ μ * (W μ ν + if μ = ν then 1 else 0))
    (h : Numerics.psd n fun μ ν => (if μ = ν then 1 else 0) -
      (∑ z ∈ range r, U z μ * U z ν + ∑ z ∈ range n, W z μ * W z ν)) :
    ∑ z ∈ range r, comm (gam Ψ) n a b (f z) (fun ν => w z * U z ν) +
      (fin (gam Ψ) n a a (fun μ ν => (V μ ν - if μ = ν then (1 + σ μ ^ 2) * (1 - 2 * θ μ) else 0) * bb μ ν) +
      fin (gam Ψ) n b b (fun μ ν => (-V μ ν - if μ = ν then (1 + σ μ ^ 2) * (1 - 2 * θ μ) else 0) * aa μ ν) +
      fin (gam Ψ) n a b (fun μ ν =>
        (V ν μ - V μ ν - if μ = ν then 2 * (σ μ ^ 2 - 1) + 4 * (1 + σ μ ^ 2) * θ μ else 0) * ab ν μ)) ≤
    ∑ z ∈ range r, w z ^ 2 / 2 * ⟪opN Ψ (f z) (m z), opN Ψ (f z) (m z)⟫ +
      ∑ μ ∈ range n, 4 * (1 + σ μ ^ 2) * θ μ * (aa μ μ * bb μ μ - ab μ μ ^ 2) := by
  have c := contraction (r := r + n) (n := n) (U := fun z => if z < r then U z else W (z - r))
    (psd_congr h fun μ _ ν _ => by
      --> μ : ℕ;  x✝¹ : μ < n;  ν : ℕ;  x✝ : ν < n
      --> ⊢ (if μ = ν then 1 else 0) - (∑ z ∈ range r, U z μ * U z ν + ∑ z ∈ range n, W z μ * W z ν) = (if μ = ν then 1 else 0) - ∑ z ∈ range (r + n), (if z < r then U z else W (z - r)) μ * (if z < r then U z else W (z - r)) ν
      rw [sum_range_add]; congr 2
      --> ⊢ ∑ z ∈ range r, U z μ * U z ν = ∑ x ∈ range r, (if x < r then U x else W (x - r)) μ * (if x < r then U x else W (x - r)) ν
      · exact sum_congr rfl fun z hz => by simp [mem_range.1 hz]
      --> ⊢ ∑ z ∈ range n, W z μ * W z ν = ∑ x ∈ range n, (if r + x < r then U (r + x) else W (r + x - r)) μ * (if r + x < r then U (r + x) else W (r + x - r)) ν
      · simp)
    (fun z => if z < r then w z • opN Ψ (f z) (m z) else σ (z - r) • opS Ψ (a (z - r)) (b (z - r)))
    fun ν => opJ Ψ (a ν) (b ν)
  rw [sum_range_add, sum_range_add] at c
  simp only [show ∀ x, ¬r + x < r by omega, if_false, Nat.add_sub_cancel_left, real_inner_smul_left,
    real_inner_smul_right] at c
  have e1 : ∑ z ∈ range r, comm (gam Ψ) n a b (f z) (fun ν => w z * U z ν) = ∑ z ∈ range r, ∑ ν ∈ range n,
      (if z < r then U z else W (z - r)) ν * ⟪if z < r then w z • opN Ψ (f z) (m z) else
        σ (z - r) • opS Ψ (a (z - r)) (b (z - r)), opJ Ψ (a ν) (b ν)⟫ :=
    sum_congr rfl fun z hz => sum_congr rfl fun ν _ => by
      --> z : ℕ;  hz : z ∈ range r;  ν : ℕ;  x✝ : ν ∈ range n
      --> ⊢ (fun ν => w z * U z ν) ν * (gam Ψ (fun y => f z y * b ν y) (a ν) - gam Ψ (fun y => f z y * a ν y) (b ν)) = (if z < r then U z else W (z - r)) ν * ⟪if z < r then w z • opN Ψ (f z) (m z) else σ (z - r) • opS Ψ (a (z - r)) (b (z - r)), opJ Ψ (a ν) (b ν)⟫
      have hz := mem_range.1 hz
      --> hz : z < r
      rw [if_pos hz, if_pos hz, real_inner_smul_left, opN_opJ Ψ (hf z hz).1 (hf z hz).2 _ (ha ν) (hb ν)]; /-> ⊢ … = U z ν * (w z * (gam Ψ (fun y => f z y * b ν y) (a ν) - gam Ψ (fun y => f z y * a ν y) (b ν))) -/ ring
  rw [← e1, sum_congr rfl (g := fun z => w z ^ 2 / 2 * ⟪opN Ψ (f z) (m z), opN Ψ (f z) (m z)⟫)
    (s₁ := range r) (f := fun z => ⟪if z < r then _ else _, _⟫ / 2) fun z hz => by
      --> z : ℕ;  hz : z ∈ range r
      --> ⊢ ⟪if z < r then w z • opN Ψ (f z) (m z) else σ (z - r) • opS Ψ (a (z - r)) (b (z - r)), if z < r then w z • opN Ψ (f z) (m z) else σ (z - r) • opS Ψ (a (z - r)) (b (z - r))⟫ / 2 = …
      rw [if_pos (mem_range.1 hz), real_inner_smul_left, real_inner_smul_right]; ring] at c
  --> c : (∑ z ∈ range r, comm (gam Ψ) n a b (f z) fun ν => w z * U z ν) + ∑ x ∈ range n, ∑ x_1 ∈ range n, W x x_1 * (σ x * ⟪opS Ψ (a x) (b x), opJ Ψ (a x_1) (b x_1)⟫) ≤ ∑ z ∈ range r, w z ^ 2 / 2 * ⟪opN Ψ (f z) (m z), opN Ψ (f z) (m z)⟫ + ∑ x ∈ range n, σ x * (σ x * ⟪opS Ψ (a x) (b x), opS Ψ (a x) (b x)⟫) / 2 + ∑ ν ∈ range n, ⟪opJ Ψ (a ν) (b ν), opJ Ψ (a ν) (b ν)⟫ / 2
  have k := sum_le_sum fun μ (hμ : μ ∈ range n) =>
    cost Ψ h1 (ha μ) (hb μ) (hθ μ (mem_range.1 hμ)).1 (hθ μ (mem_range.1 hμ)).2 (σ μ)
  simp only [haa, hab, hbb] at k
  --> k : ∑ i ∈ range n, ((σ i ^ 2 * ⟪opS Ψ (a i) (b i), opS Ψ (a i) (b i)⟫ + ⟪opJ Ψ (a i) (b i), opJ Ψ (a i) (b i)⟫) / 2 + σ i * ⟪opS Ψ (a i) (b i), opJ Ψ (a i) (b i)⟫) ≤ ∑ x ∈ range n, ((1 + σ x ^ 2) * (1 - 2 * θ x) * (aa x x * gam Ψ (b x) (b x) + bb x x * gam Ψ (a x) (a x)) + (2 * (σ x ^ 2 - 1) + 4 * (1 + σ x ^ 2) * θ x) * ab x x * gam Ψ (a x) (b x) + 4 * (1 + σ x ^ 2) * θ x * (aa x x * bb x x - ab x x ^ 2))
  rw [sum_add_distrib, sum_add_distrib] at k
  --> k : ∑ x ∈ range n, (σ x ^ 2 * ⟪opS Ψ (a x) (b x), opS Ψ (a x) (b x)⟫ + ⟪opJ Ψ (a x) (b x), opJ Ψ (a x) (b x)⟫) / 2 + ∑ x ∈ range n, σ x * ⟪opS Ψ (a x) (b x), opJ Ψ (a x) (b x)⟫ ≤ ∑ x ∈ range n, (… + …) + ∑ x ∈ range n, …
  have e2 : ∑ μ ∈ range n, ∑ ν ∈ range n, W μ ν * (σ μ * ⟪opS Ψ (a μ) (b μ), opJ Ψ (a ν) (b ν)⟫) +
      ∑ μ ∈ range n, σ μ * ⟪opS Ψ (a μ) (b μ), opJ Ψ (a μ) (b μ)⟫ =
      ∑ μ ∈ range n, ∑ ν ∈ range n, V μ ν * ⟪opS Ψ (a μ) (b μ), opJ Ψ (a ν) (b ν)⟫ := by
    rw [← sum_add_distrib]; refine sum_congr rfl fun μ hμ => ?_
    --> μ : ℕ;  hμ : μ ∈ range n
    --> ⊢ ∑ ν ∈ range n, W μ ν * (σ μ * ⟪opS Ψ (a μ) (b μ), opJ Ψ (a ν) (b ν)⟫) + σ μ * ⟪opS Ψ (a μ) (b μ), opJ Ψ (a μ) (b μ)⟫ = ∑ ν ∈ range n, V μ ν * ⟪opS Ψ (a μ) (b μ), opJ Ψ (a ν) (b ν)⟫
    simp [hV, mul_add, add_mul, sum_add_distrib, mem_range.1 hμ, mul_left_comm, mul_assoc]
  conv_rhs at e2 =>
    --> | ∑ μ ∈ range n, ∑ ν ∈ range n, V μ ν * ⟪opS Ψ (a μ) (b μ), opJ Ψ (a ν) (b ν)⟫
    simp only [opS_opJ Ψ (ha _) (hb _) (ha _) (hb _), haa, hab, hbb, mul_add, mul_sub, sum_add_distrib,
      sum_sub_distrib, ← mul_assoc]
    --> | ∑ x ∈ range n, ∑ x_1 ∈ range n, V x x_1 * ab x x_1 * gam Ψ (a x_1) (b x) + ∑ x ∈ range n, ∑ x_1 ∈ range n, V x x_1 * bb x x_1 * gam Ψ (a x) (a x_1) - ∑ x ∈ range n, ∑ x_1 ∈ range n, V x x_1 * aa x x_1 * gam Ψ (b x) (b x_1) - ∑ x ∈ range n, ∑ x_1 ∈ range n, V x x_1 * ab x_1 x * gam Ψ (a x) (b x_1)
    rw [sum_comm]
  --> e2 : … = ∑ y ∈ range n, ∑ x ∈ range n, V x y * ab x y * gam Ψ (a y) (b x) + ∑ x ∈ range n, ∑ x_1 ∈ range n, V x x_1 * bb x x_1 * gam Ψ (a x) (a x_1) - ∑ x ∈ range n, ∑ x_1 ∈ range n, V x x_1 * aa x x_1 * gam Ψ (b x) (b x_1) - ∑ x ∈ range n, ∑ x_1 ∈ range n, V x x_1 * ab x_1 x * gam Ψ (a x) (b x_1)
  have e3 (x y : ℕ → Fn) (A B : ℕ → ℕ → ℝ) (d : ℕ → ℝ) :
      fin (gam Ψ) n x y (fun μ ν => (A μ ν - if μ = ν then d μ else 0) * B μ ν) =
      ∑ μ ∈ range n, ∑ ν ∈ range n, A μ ν * B μ ν * gam Ψ (x μ) (y ν) -
        ∑ μ ∈ range n, d μ * B μ μ * gam Ψ (x μ) (y μ) := by
    rw [fin, ← sum_sub_distrib]; refine sum_congr rfl fun μ hμ => ?_
    --> μ : ℕ;  hμ : μ ∈ range n
    --> ⊢ ∑ ν ∈ range n, … * gam Ψ (x μ) (y ν) = … - d μ * B μ μ * gam Ψ (x μ) (y μ)
    simp [sub_mul, mem_range.1 hμ]
  rw [e3, e3, e3]
  simp only [sub_mul (V _ _), sub_mul (V _ _ * _), neg_mul, sum_sub_distrib, sum_neg_distrib]
  simp only [mul_add (_ * (1 - 2 * θ _)), add_div, sum_add_distrib, ← mul_assoc] at k
  --> k : ∑ x ∈ range n, … / 2 + ∑ x ∈ range n, … / 2 + … ≤ ∑ x ∈ range n, (1 + σ x ^ 2) * (1 - 2 * θ x) * aa x x * gam Ψ (b x) (b x) + ∑ x ∈ range n, (1 + σ x ^ 2) * (1 - 2 * θ x) * bb x x * gam Ψ (a x) (a x) + ∑ x ∈ range n, … + …
  --> ⊢ (long)
  simp only [← mul_assoc (σ _) (σ _), ← sq] at c
  --> c : … ≤ … + ∑ x ∈ range n, σ x ^ 2 * … / 2 + …  ⊢ (long)
  linarith

/-! One-particle forms, summed over the particles. -/

variable {N : ℕ} {ψ : Config N → ℝ} {q r : Fn → ℝ} {Q R : ℝ}

def Lf (ψ : Config N → ℝ) (q : Fn → ℝ) (Q : ℝ) : Prop :=
  ∃ P : Fin N → ℝ, (∀ i, (Slice.one i).Lifts ψ q (P i)) ∧ ∑ i, P i = Q

theorem Lf.add (h : Lf ψ q Q) (k : Lf ψ r R) : Lf ψ (fun u => q u + r u) (Q + R) := by
  obtain ⟨P, h, rfl⟩ := h; obtain ⟨P', k, rfl⟩ := k
  exact ⟨_, fun i => (h i).add (k i), sum_add_distrib⟩
theorem Lf.sub (h : Lf ψ q Q) (k : Lf ψ r R) : Lf ψ (fun u => q u - r u) (Q - R) := by
  obtain ⟨P, h, rfl⟩ := h; obtain ⟨P', k, rfl⟩ := k
  exact ⟨_, fun i => (h i).sub (k i), sum_sub_distrib ..⟩
theorem Lf.mul (h : Lf ψ q Q) (c : ℝ) : Lf ψ (fun u => c * q u) (c * Q) := by
  obtain ⟨P, h, rfl⟩ := h
  --> P : Fin N → ℝ;  h : ∀ (i : Fin N), (Slice.one i).Lifts ψ q (P i)
  --> ⊢ Lf ψ (fun u => c * q u) (c * ∑ i, P i)
  exact ⟨_, fun i => (h i).const_mul c, (mul_sum ..).symm⟩
theorem Lf.sum {n : ℕ} {q : ℕ → Fn → ℝ} {Q : ℕ → ℝ} (h : ∀ a < n, Lf ψ (q a) (Q a)) :
    Lf ψ (fun u => ∑ a ∈ range n, q a u) (∑ a ∈ range n, Q a) := by
  induction n with
  --> h : ∀ a < 0, Lf ψ (q a) (Q a)  ⊢ Lf ψ (fun u => ∑ a ∈ range 0, q a u) (∑ a ∈ range 0, Q a)
  | zero => exact ⟨0, fun i => by simp [Slice.Lifts], by simp⟩
  --> ih : (∀ a < n, Lf ψ (q a) (Q a)) → Lf ψ (fun u => ∑ a ∈ range n, q a u) (∑ a ∈ range n, Q a)
  --> h : ∀ a < n + 1, Lf ψ (q a) (Q a)
  --> ⊢ Lf ψ (fun u => ∑ a ∈ range (n + 1), q a u) (∑ a ∈ range (n + 1), Q a)
  | succ n ih => simpa only [sum_range_succ] using (ih fun a ha => h a (by omega)).add (h n (by omega))
theorem Lf.le (h : Lf ψ q Q) (k : Lf ψ r R) (hψ : Test ψ) (l : ∀ u, Test u → q u ≤ r u) : Q ≤ R := by
  obtain ⟨P, h, rfl⟩ := h; obtain ⟨P', k, rfl⟩ := k
  --> P : Fin N → ℝ;  h : ∀ (i : Fin N), (Slice.one i).Lifts ψ q (P i);  P' : Fin N → ℝ
  --> k : ∀ (i : Fin N), (Slice.one i).Lifts ψ r (P' i)  ⊢ ∑ i, P i ≤ ∑ i, P' i
  exact sum_le_sum fun i _ => (h i).le (k i) fun x => l _ (Slice.test _ hψ x)

noncomputable def gu (u f g : Fn) : ℝ := (∫ y, f y * u y) * ∫ y, g y * u y

theorem Lf.gam {up : ℕ} (hP : Pauli up ψ) (hψ : Rapid ψ) (hf : Rapid f) (hg : Rapid g) :
    Lf ψ (fun u => gu u f g) (gam (embed up ψ) f g) := by
  refine ⟨_, fun i => (Slice.one i).lifts_overlaps hψ (.of_integrable hf.integrable) (.of_integrable hg.integrable), ?_⟩
  --> ⊢ ∑ i, (Slice.one i).rdm ψ f g = PA.gam (embed up ψ) f g
  rw [sum_by_spin up, sum_range_succ, sum_range_one]
  --> ⊢ ∑ i with spin up i = 0, (Slice.one i).rdm ψ f g + ∑ i with spin up i = 1, (Slice.one i).rdm ψ f g = PA.gam (embed up ψ) f g
  simp [PA.gam, g1, inner_destroy₁ _ hP hψ hf hg, spinRdm₁]

theorem Lf.mean (hψ : Rapid ψ) (hf : Weight f) :
    Lf ψ (fun u => ∫ y, f y * u y ^ 2) (∑ i, ∫ x, f (x i) * ψ x ^ 2) :=
  ⟨_, fun i => (Slice.one i).lifts_mean hψ hf, rfl⟩

theorem Lf.grad (hψ : Test ψ) : Lf ψ (fun u => ∫ y, gradSq u y) (∑ i, ∫ x, gradSqOf i ψ x) :=
  ⟨_, fun i => by simpa using lifts_gradSq hψ i (Weight.const 1), rfl⟩

theorem gam_le {up : ℕ} (hP : Pauli up ψ) (hψ : Rapid ψ) (h1 : ∫ x, ψ x ^ 2 = 1) (hf : Rapid f) :
    gam (embed up ψ) f f ≤ 2 * ∫ y, f y * f y := by
  have k (s) := spinRdm₁_le s hP hψ hf
  --> k : ∀ (s : ℕ), spinRdm₁ up ψ s f f ≤ (∫ (y : Space), f y ^ 2) * ∫ (x : Config N), ψ x ^ 2
  simp only [h1] at k
  --> k : ∀ (s : ℕ), spinRdm₁ up ψ s f f ≤ (∫ (y : Space), f y ^ 2) * 1
  simp only [gam, g1, inner_destroy₁ _ hP hψ hf hf, ← sq]
  --> ⊢ spinRdm₁ up ψ 0 f f + spinRdm₁ up ψ 1 f f ≤ 2 * ∫ (y : Space), f y ^ 2
  linarith [k 0, k 1]

theorem opN_sq {up : ℕ} (hP : Pauli up ψ) (hψ : Rapid ψ) (hf : Measurable f) (h1 : ∀ y, |f y| ≤ 1) (m : ℝ) :
    ⟪opN (embed up ψ) f m, opN (embed up ψ) f m⟫ = ∫ x, (∑ i, f (x i) - m) ^ 2 * ψ x ^ 2 := by
  have sf : Slow f := .of_bounded hf 1 h1
  let F (j : Fin 3) (x : Config N) : ℝ := if j.val < 2 then ∑ i with spin up i = j.val, f (x i) else -m
  let O (j : Fin 3) (Φ : Fock) : Fock := if j.val < 2 then number j.val f Φ else (-m) • Φ
  have sF (j) : Slow (F j) := by simp only [F]; /-> ⊢ Slow fun x => if ↑j < 2 then ∑ i with spin up i = ↑j, f (x i) else -m -/ split_ifs <;> fun_prop
  have eO (j) {φ : Config N → ℝ} (hφ : Rapid φ) : O j (embed up φ) = embed up fun x => F j x * φ x := by
    simp only [O, F]; split_ifs
    --> h✝ : ↑j < 2
    --> ⊢ (number (↑j) f) (embed up φ) = embed up fun x => (∑ i with spin up i = ↑j, f (x i)) * φ x
    exacts [number_embed _ hφ hf h1, (embed_smul hφ _).symm]
  have sO (j Φ Φ') : ⟪O j Φ, Φ'⟫ = ⟪Φ, O j Φ'⟫ := by
    simp only [O]; split_ifs
    --> h✝ : ↑j < 2  ⊢ ⟪(number (↑j) f) Φ, Φ'⟫ = ⟪Φ, (number (↑j) f) Φ'⟫
    exacts [inner_number _ _ _ hf h1, by rw [real_inner_smul_left, real_inner_smul_right]]
  have e1 : opN (embed up ψ) f m = ∑ j, O j (embed up ψ) := by simp [opN, Fin.sum_univ_three, O, sub_eq_add_neg]
  have e2 (x : Config N) : ∑ i, f (x i) - m = ∑ j, F j x := by
    rw [sum_by_spin up]; /-> ⊢ ∑ s ∈ range 2, ∑ i with spin up i = s, f (x i) - m = ∑ j, F j x -/ simp [Fin.sum_univ_three, F, sum_range_succ, sub_eq_add_neg]
  clear_value F O
  have e3 (i j) : ⟪O i (embed up ψ), O j (embed up ψ)⟫ = ∫ x, F i x * F j x * ψ x ^ 2 := by
    rw [sO, eO j hψ, eO i (by fun_prop), inner_embed hP hψ (by fun_prop)]
    --> ⊢ ∫ (x : Config N), ψ x * (F i x * (F j x * ψ x)) = ∫ (x : Config N), F i x * F j x * ψ x ^ 2
    congr 1; ext x; /-> x : Config N  ⊢ ψ x * (F i x * (F j x * ψ x)) = F i x * F j x * ψ x ^ 2 -/ ring
  rw [e1, sum_inner]
  --> ⊢ ∑ i, ⟪O i (embed up ψ), ∑ j, O j (embed up ψ)⟫ = ∫ (x : Config N), (∑ i, f (x i) - m) ^ 2 * ψ x ^ 2
  simp only [inner_sum, e3, e2, sq (∑ j, F j _), sum_mul_sum]
  --> ⊢ ∑ x, ∑ x_1, ∫ (x_2 : Config N), F x x_2 * F x_1 x_2 * ψ x_2 ^ 2 = ∫ (x : Config N), (∑ i, ∑ j, F i x * F j x) * ψ x ^ 2
  simp only [sum_mul]
  --> ⊢ … = ∫ (x : Config N), ∑ x_1, ∑ i, F x_1 x * F i x * ψ x ^ 2
  simp (disch := intros; fun_prop) only [integral_finsetSum]

end PA
end

-- Module Pair
section
namespace PA
open Finset QM QM.Fock
open scoped RealInnerProductSpace

variable (Ψ : Fock) {φ f g : Fn} {s t : ℕ} {ι : Type*}

/-- The amplitude to move a pair of electrons from `f` and `g` into `φ`. -/
noncomputable def amp (φ : Fn) (s t : ℕ) (f g : Fn) : ℝ := ⟪destroy t φ (destroy s φ Ψ), destroy t g (destroy s f Ψ)⟫

theorem amp_swap (φ s t f g) : amp Ψ φ t s g f = amp Ψ φ s t f g := by
  unfold amp; /-> ⊢ ⟪(destroy s φ) ((destroy t φ) Ψ), (destroy s f) ((destroy t g) Ψ)⟫ = ⟪(destroy t φ) ((destroy s φ) Ψ), (destroy t g) ((destroy s f) Ψ)⟫ -/ rw [destroy_destroy s t Ψ (f := φ), destroy_destroy s t Ψ (f := f), inner_neg_neg]

theorem amp_eq (h : s ≠ t) (hφ : Rapid φ) (hg : Rapid g) (f) : amp Ψ φ s t f g = ⟪ex Ψ s φ f, ex Ψ t g φ⟫ := by
  rw [ex_ex Ψ s t hφ hg, if_neg h, t2, amp, destroy_destroy s t Ψ (f := φ), inner_neg_right, real_inner_comm]; /-> ⊢ ⟪(destroy t g) ((destroy s f) Ψ), (destroy t φ) ((destroy s φ) Ψ)⟫ = 0 - -⟪(destroy t g) ((destroy s f) Ψ), (destroy t φ) ((destroy s φ) Ψ)⟫ -/ ring

theorem amp_sum_left (I : Finset ι) (c : ι → ℝ) {F : ι → Fn} (hF : ∀ k ∈ I, Rapid (F k)) (φ s t g) :
    amp Ψ φ s t (fun y => ∑ k ∈ I, c k * F k y) g = ∑ k ∈ I, c k * amp Ψ φ s t (F k) g := by
  unfold amp; rw [destroy_sum s Ψ hF]; /-> ⊢ ⟪(destroy t φ) ((destroy s φ) Ψ), (destroy t g) (∑ a ∈ I, c a • (destroy s (F a)) Ψ)⟫ = ∑ k ∈ I, c k * ⟪(destroy t φ) ((destroy s φ) Ψ), (destroy t g) ((destroy s (F k)) Ψ)⟫ -/ simp only [map_sum, map_smul, inner_sum, real_inner_smul_right]

theorem amp_sum_right (I : Finset ι) (c : ι → ℝ) {F : ι → Fn} (hF : ∀ k ∈ I, Rapid (F k)) (φ s t g) :
    amp Ψ φ s t g (fun y => ∑ k ∈ I, c k * F k y) = ∑ k ∈ I, c k * amp Ψ φ s t g (F k) := by
  rw [← amp_swap, amp_sum_left Ψ I c hF]; /-> ⊢ ∑ k ∈ I, c k * amp Ψ φ t s (F k) g = ∑ k ∈ I, c k * amp Ψ φ s t g (F k) -/ simp only [amp_swap Ψ φ s t]

theorem amp_lin (hf : Rapid f) (hg : Rapid g) (c : ℝ) (φ s t k) :
    amp Ψ φ s t (fun y => f y + c * g y) k = amp Ψ φ s t f k + c * amp Ψ φ s t g k := by
  simpa using amp_sum_left Ψ univ ![1, c] (F := ![f, g]) (by simp [Fin.forall_fin_two, hf, hg]) φ s t k

theorem car (hf : Rapid f) (s) (Φ : Fock) :
    ⟪create s f Φ, create s f Φ⟫ + ⟪destroy s f Φ, destroy s f Φ⟫ = (∫ y, f y * f y) * ⟪Φ, Φ⟫ := by
  rw [inner_create, destroy_create _ _ _ hf hf, inner_sub_right, real_inner_smul_right, ← inner_destroy, if_pos rfl]; /-> ⊢ (∫ (y : Space), f y * f y) * ⟪Φ, Φ⟫ - ⟪(destroy s f) Φ, (destroy s f) Φ⟫ + ⟪(destroy s f) Φ, (destroy s f) Φ⟫ = (∫ (y : Space), f y * f y) * ⟪Φ, Φ⟫ -/ ring

theorem destroy_le (hφ : Rapid φ) (n : ∫ y, φ y * φ y = 1) (s) (Φ : Fock) : ⟪destroy s φ Φ, destroy s φ Φ⟫ ≤ ⟪Φ, Φ⟫ := by
  have := car hφ s Φ
  --> this : ⟪(create s φ) Φ, (create s φ) Φ⟫ + ⟪(destroy s φ) Φ, (destroy s φ) Φ⟫ = (∫ (y : Space), φ y * φ y) * ⟪Φ, Φ⟫
  rw [n] at this; /-> this : ⟪(create s φ) Φ, (create s φ) Φ⟫ + ⟪(destroy s φ) Φ, (destroy s φ) Φ⟫ = 1 * ⟪Φ, Φ⟫ -/ linarith [real_inner_self_nonneg (x := create s φ Φ)]

theorem create_le (hf : Rapid f) (s) {Φ : Fock} (h : ⟪Φ, Φ⟫ ≤ 1) : ⟪create s f Φ, create s f Φ⟫ ≤ ∫ y, f y * f y := by
  linarith [car hf s Φ, real_inner_self_nonneg (x := destroy s f Φ),
    mul_le_mul_of_nonneg_left h (integral_nonneg (μ := volume) fun y => mul_self_nonneg (f y))]

theorem g1_sum (I : Finset ι) (c : ι → ℝ) {F : ι → Fn} (hF : ∀ k ∈ I, Rapid (F k)) (s g) :
    g1 Ψ s g (fun y => ∑ k ∈ I, c k * F k y) = ∑ k ∈ I, c k * g1 Ψ s g (F k) := by
  unfold g1; rw [destroy_sum s Ψ hF]; /-> ⊢ ⟪(destroy s g) Ψ, ∑ a ∈ I, c a • (destroy s (F a)) Ψ⟫ = ∑ k ∈ I, c k * ⟪(destroy s g) Ψ, (destroy s (F k)) Ψ⟫ -/ simp only [inner_sum, real_inner_smul_right]

theorem amp_in (h1 : ⟪Ψ, Ψ⟫ = 1) {n : ℕ} {e : ℕ → Fn} (he : ∀ j, Rapid (e j)) {S K KA L : ℕ → ℕ → ℝ} (A : ℕ → ℕ → ℝ)
    {θ : ℕ → ℝ} {ε : ℝ} (hS : ∀ j l, ∫ y, e j y * e l y = S j l) (n0 : S 0 0 = 1) (hK : ∀ j l, K j l = K l j)
    (K0 : 0 ≤ K 0 0) (hε : 0 < ε) (hθ : ∀ j < n, 0 ≤ θ j ∧ θ j ≤ 1) (hA : ∀ j l, KA j l = K (j + 1) (l + 1) + (A j l - A l j))
    (hL : ∀ j l, L j l = if j = 0 then if l = 0 then 2 * K 0 0 + ε + (∑ i ∈ range n, θ i * S (i + 1) (i + 1)) / 2 else
      2 * K 0 l - θ (l - 1) * S 0 l else if l = 0 then 0 else -(K 0 j * K 0 l / ε) - if j = l then (1 - θ (j - 1)) / 2 else 0) :
    fin (gam Ψ) (n + 1) e e L ≤ 2 * ∑ j ∈ range (n + 1), ∑ l ∈ range (n + 1), K j l * amp Ψ (e 0) 0 1 (e j) (e l) +
      (2 * K 0 0 + 2 * ε + ∑ j ∈ range n, ∑ l ∈ range n, KA j l * ∑ m ∈ range n, S (l + 1) (m + 1) * KA j m +
        ∑ j ∈ range n, θ j * (S (j + 1) (j + 1) - S 0 (j + 1) ^ 2)) := by
  have nφ := (hS 0 0).trans n0
  --> nφ : ∫ (y : Space), e 0 y * e 0 y = 1
  have one (s f g) : ⟪Ψ, ex Ψ s f g⟫ = g1 Ψ s f g := (inner_destroy ..).symm
  have xx (s f) : ⟪ex Ψ s (e 0) f, ex Ψ s (e 0) f⟫ = g1 Ψ s f f - t2 Ψ s s (e 0) f (e 0) f := by
    rw [ex_ex Ψ s s (he 0) (he 0), if_pos rfl, nφ, one_mul]
  have t0 (s f) : 0 ≤ t2 Ψ s s (e 0) f (e 0) f := real_inner_self_nonneg
  have p1 : gam Ψ (e 0) (e 0) - 1 ≤ amp Ψ (e 0) 0 1 (e 0) (e 0) := by
    have a := destroy_le (he 0) nφ 0 (create 1 (e 0) Ψ)
    --> a : ⟪(destroy 0 (e 0)) ((create 1 (e 0)) Ψ), (destroy 0 (e 0)) ((create 1 (e 0)) Ψ)⟫ ≤ ⟪(create 1 (e 0)) Ψ, (create 1 (e 0)) Ψ⟫
    have b := car (he 0) 1 Ψ
    --> b : ⟪(create 1 (e 0)) Ψ, (create 1 (e 0)) Ψ⟫ + ⟪(destroy 1 (e 0)) Ψ, (destroy 1 (e 0)) Ψ⟫ = (∫ (y : Space), e 0 y * e 0 y) * ⟪Ψ, Ψ⟫
    have c := car (he 0) 1 (destroy 0 (e 0) Ψ)
    --> c : ⟪(create 1 (e 0)) ((destroy 0 (e 0)) Ψ), (create 1 (e 0)) ((destroy 0 (e 0)) Ψ)⟫ + ⟪(destroy 1 (e 0)) ((destroy 0 (e 0)) Ψ), (destroy 1 (e 0)) ((destroy 0 (e 0)) Ψ)⟫ = (∫ (y : Space), e 0 y * e 0 y) * ⟪(destroy 0 (e 0)) Ψ, (destroy 0 (e 0)) Ψ⟫
    rw [destroy_create _ _ _ (he 0) (he 0), if_neg zero_ne_one, zero_smul, zero_sub, inner_neg_neg] at a
    --> a : ⟪(create 1 (e 0)) ((destroy 0 (e 0)) Ψ), (create 1 (e 0)) ((destroy 0 (e 0)) Ψ)⟫ ≤ …
    rw [nφ] at b c
    --> b : ⟪(create 1 (e 0)) Ψ, (create 1 (e 0)) Ψ⟫ + ⟪(destroy 1 (e 0)) Ψ, (destroy 1 (e 0)) Ψ⟫ = 1 * ⟪Ψ, Ψ⟫
    --> c : ⟪(create 1 (e 0)) ((destroy 0 (e 0)) Ψ), (create 1 (e 0)) ((destroy 0 (e 0)) Ψ)⟫ + ⟪(destroy 1 (e 0)) ((destroy 0 (e 0)) Ψ), (destroy 1 (e 0)) ((destroy 0 (e 0)) Ψ)⟫ = 1 * ⟪(destroy 0 (e 0)) Ψ, (destroy 0 (e 0)) Ψ⟫
    unfold gam g1 amp; /-> ⊢ ⟪(destroy 0 (e 0)) Ψ, (destroy 0 (e 0)) Ψ⟫ + ⟪(destroy 1 (e 0)) Ψ, (destroy 1 (e 0)) Ψ⟫ - 1 ≤ ⟪(destroy 1 (e 0)) ((destroy 0 (e 0)) Ψ), (destroy 1 (e 0)) ((destroy 0 (e 0)) Ψ)⟫ -/ linarith
  have p2 {s t : ℕ} (h : s ≠ t) : 2 * ∑ j ∈ range n, K 0 (j + 1) * g1 Ψ s (e 0) (e (j + 1)) - ε * (1 - g1 Ψ t (e 0) (e 0)) -
      ∑ j ∈ range n, ∑ l ∈ range n, K 0 (j + 1) * K 0 (l + 1) / ε * g1 Ψ s (e (j + 1)) (e (l + 1)) ≤
      2 * ∑ j ∈ range n, K 0 (j + 1) * amp Ψ (e 0) s t (e (j + 1)) (e 0) := by
    have e2 : ∑ j ∈ range n, ∑ l ∈ range n, K 0 (j + 1) * K 0 (l + 1) / ε * g1 Ψ s (e (j + 1)) (e (l + 1)) =
        g1 Ψ s (fun y => ∑ j ∈ range n, K 0 (j + 1) * e (j + 1) y) (fun y => ∑ j ∈ range n, K 0 (j + 1) * e (j + 1) y) / ε := by
      rw [g1_sum Ψ _ _ fun j _ => he (j + 1), sum_div]
      --> ⊢ … = ∑ i ∈ range n, K 0 (i + 1) * g1 Ψ s … (e (i + 1)) / ε
      refine sumc fun j _ => ?_
      --> j : ℕ;  x✝ : j < n  ⊢ … = K 0 (j + 1) * g1 Ψ s … (e (j + 1)) / ε
      rw [g1_comm, g1_sum Ψ _ _ fun j _ => he (j + 1), mul_sum, sum_div]; /-> ⊢ … = ∑ i ∈ range n, K 0 (j + 1) * (K 0 (i + 1) * g1 Ψ s (e (j + 1)) (e (i + 1))) / ε -/ exact sumc fun _ _ => by ring
    rw [e2, ← g1_sum Ψ _ _ fun j _ => he (j + 1), ← amp_sum_left Ψ _ _ fun j _ => he (j + 1), amp_eq Ψ h (he 0) (he 0)]
    --> ⊢ (2 * g1 Ψ s (e 0) fun y => ∑ k ∈ range n, K 0 (k + 1) * e (k + 1) y) - ε * (1 - g1 Ψ t (e 0) (e 0)) - (g1 Ψ s (fun y => ∑ j ∈ range n, K 0 (j + 1) * e (j + 1) y) fun y => ∑ j ∈ range n, K 0 (j + 1) * e (j + 1) y) / ε ≤ 2 * ⟪ex Ψ s (e 0) fun y => ∑ k ∈ range n, K 0 (k + 1) * e (k + 1) y, ex Ψ t (e 0) (e 0)⟫
    generalize (fun y => ∑ j ∈ range n, K 0 (j + 1) * e (j + 1) y) = η
    --> η : Space → ℝ
    --> ⊢ 2 * g1 Ψ s (e 0) η - ε * (1 - g1 Ψ t (e 0) (e 0)) - g1 Ψ s η η / ε ≤ 2 * ⟪ex Ψ s (e 0) η, ex Ψ t (e 0) (e 0)⟫
    have q := real_inner_self_nonneg (x := ε • (Ψ - ex Ψ t (e 0) (e 0)) - ex Ψ s (e 0) η)
    --> q : 0 ≤ ⟪ε • (Ψ - ex Ψ t (e 0) (e 0)) - ex Ψ s (e 0) η, ε • (Ψ - ex Ψ t (e 0) (e 0)) - ex Ψ s (e 0) η⟫
    rw [real_inner_sub_sub_self] at q
    --> q : 0 ≤ ⟪ε • (Ψ - ex Ψ t (e 0) (e 0)), ε • (Ψ - ex Ψ t (e 0) (e 0))⟫ - 2 * ⟪ε • (Ψ - ex Ψ t (e 0) (e 0)), ex Ψ s (e 0) η⟫ + ⟪ex Ψ s (e 0) η, ex Ψ s (e 0) η⟫
    simp only [real_inner_smul_left, real_inner_smul_right] at q
    --> q : 0 ≤ ε * (ε * ⟪Ψ - ex Ψ t (e 0) (e 0), Ψ - ex Ψ t (e 0) (e 0)⟫) - 2 * (ε * ⟪Ψ - ex Ψ t (e 0) (e 0), ex Ψ s (e 0) η⟫) + ⟪ex Ψ s (e 0) η, ex Ψ s (e 0) η⟫
    rw [real_inner_sub_sub_self, inner_sub_left, xx, xx, one, one, h1, real_inner_comm] at q
    --> q : 0 ≤ ε * (ε * (1 - 2 * g1 Ψ t (e 0) (e 0) + (g1 Ψ t (e 0) (e 0) - t2 Ψ t t (e 0) (e 0) (e 0) (e 0)))) - 2 * (ε * (g1 Ψ s (e 0) η - ⟪ex Ψ s (e 0) η, ex Ψ t (e 0) (e 0)⟫)) + (g1 Ψ s η η - t2 Ψ s s (e 0) η (e 0) η)
    refine le_of_mul_le_mul_left ?_ hε
    --> ⊢ ε * (… - g1 Ψ s η η / ε) ≤ ε * (2 * …)
    rw [mul_sub, mul_div_cancel₀ _ hε.ne']
    --> ⊢ ε * (2 * g1 Ψ s (e 0) η - ε * (1 - g1 Ψ t (e 0) (e 0))) - g1 Ψ s η η ≤ …
    linarith [t0 s η, mul_nonneg (sq_nonneg ε) (t0 t (e 0))]
  have p3 {s t : ℕ} (h : s ≠ t) (j) (hj : j < n) : θ j * S (j + 1) (j + 1) / 2 * g1 Ψ s (e 0) (e 0) -
      θ j * S 0 (j + 1) * g1 Ψ s (e 0) (e (j + 1)) - (1 - θ j) / 2 * g1 Ψ s (e (j + 1)) (e (j + 1)) ≤
      ∑ l ∈ range n, KA j l * amp Ψ (e 0) s t (e (j + 1)) (e (l + 1)) +
      (∑ l ∈ range n, KA j l * ∑ m ∈ range n, S (l + 1) (m + 1) * KA j m) / 2 + θ j * (S (j + 1) (j + 1) - S 0 (j + 1) ^ 2) / 2 := by
    have rb : Rapid fun y => ∑ l ∈ range n, KA j l * e (l + 1) y := by fun_prop
    have c := create_le rb t ((destroy_le (he 0) nφ t Ψ).trans h1.le)
    --> c : ⟪(create t fun y => ∑ l ∈ range n, KA j l * e (l + 1) y) ((destroy t (e 0)) Ψ), (create t fun y => ∑ l ∈ range n, KA j l * e (l + 1) y) ((destroy t (e 0)) Ψ)⟫ ≤ ∫ (y : Space), (∑ l ∈ range n, KA j l * e (l + 1) y) * ∑ l ∈ range n, KA j l * e (l + 1) y
    rw [integral_sum_mul_sum _ _ _ _ fun _ _ _ _ => by fun_prop, ← ex] at c
    --> c : ⟪ex Ψ t (fun y => ∑ l ∈ range n, KA j l * e (l + 1) y) (e 0), ex Ψ t (fun y => ∑ l ∈ range n, KA j l * e (l + 1) y) (e 0)⟫ ≤ ∑ i ∈ range n, ∑ j_1 ∈ range n, (KA j i * ∫ (x : Space), e (i + 1) x * e (j_1 + 1) x) * KA j j_1
    simp only [hS, mul_assoc, ← mul_sum] at c
    --> c : … ≤ ∑ x ∈ range n, KA j x * ∑ i ∈ range n, S (x + 1) (i + 1) * KA j i
    rw [← amp_sum_right Ψ _ _ fun j _ => he (j + 1), amp_eq Ψ h (he 0) rb]
    --> ⊢ … ≤ ⟪ex Ψ s (e 0) (e (j + 1)), ex Ψ t (fun y => ∑ l ∈ range n, KA j l * e (l + 1) y) (e 0)⟫ + … + …
    have q := real_inner_self_nonneg (x := ex Ψ s (e 0) (e (j + 1)) + ex Ψ t (fun y => ∑ l ∈ range n, KA j l * e (l + 1) y) (e 0))
    --> q : 0 ≤ ⟪ex Ψ s (e 0) (e (j + 1)) + ex Ψ t (fun y => ∑ l ∈ range n, KA j l * e (l + 1) y) (e 0), ex Ψ s (e 0) (e (j + 1)) + ex Ψ t (fun y => ∑ l ∈ range n, KA j l * e (l + 1) y) (e 0)⟫
    have k := t2_ge Ψ s h1 (he 0) (he (j + 1)) (hθ j hj).1 (hθ j hj).2
    --> k : θ j * ((∫ (y : Space), e 0 y * e 0 y) * g1 Ψ s (e (j + 1)) (e (j + 1)) + (∫ (y : Space), e (j + 1) y * e (j + 1) y) * g1 Ψ s (e 0) (e 0) - (2 * ∫ (y : Space), e 0 y * e (j + 1) y) * g1 Ψ s (e 0) (e (j + 1)) - (((∫ (y : Space), e 0 y * e 0 y) * ∫ (y : Space), e (j + 1) y * e (j + 1) y) - (∫ (y : Space), e 0 y * e (j + 1) y) ^ 2)) ≤ t2 Ψ s s (e 0) (e (j + 1)) (e 0) (e (j + 1))
    rw [real_inner_add_add_self, xx] at q
    --> q : 0 ≤ g1 Ψ s (e (j + 1)) (e (j + 1)) - t2 Ψ s s (e 0) (e (j + 1)) (e 0) (e (j + 1)) + 2 * ⟪ex Ψ s (e 0) (e (j + 1)), …⟫ + ⟪…, ex Ψ t (fun y => ∑ l ∈ range n, KA j l * e (l + 1) y) (e 0)⟫
    simp only [hS, n0] at k
    --> k : θ j * (1 * g1 Ψ s (e (j + 1)) (e (j + 1)) + S (j + 1) (j + 1) * g1 Ψ s (e 0) (e 0) - 2 * S 0 (j + 1) * g1 Ψ s (e 0) (e (j + 1)) - (1 * S (j + 1) (j + 1) - S 0 (j + 1) ^ 2)) ≤ …
    linarith
  have a := suml (p3 zero_ne_one)
  --> a : ∑ k ∈ range n, (θ k * S (k + 1) (k + 1) / 2 * g1 Ψ 0 (e 0) (e 0) - θ k * S 0 (k + 1) * g1 Ψ 0 (e 0) (e (k + 1)) - (1 - θ k) / 2 * g1 Ψ 0 (e (k + 1)) (e (k + 1))) ≤ ∑ k ∈ range n, (∑ l ∈ range n, KA k l * amp Ψ (e 0) 0 1 (e (k + 1)) (e (l + 1)) + (∑ l ∈ range n, KA k l * ∑ m ∈ range n, S (l + 1) (m + 1) * KA k m) / 2 + θ k * (S (k + 1) (k + 1) - S 0 (k + 1) ^ 2) / 2)
  have b := suml (p3 one_ne_zero)
  --> b : ∑ k ∈ range n, (θ k * S (k + 1) (k + 1) / 2 * g1 Ψ 1 (e 0) (e 0) - θ k * S 0 (k + 1) * g1 Ψ 1 (e 0) (e (k + 1)) - (1 - θ k) / 2 * g1 Ψ 1 (e (k + 1)) (e (k + 1))) ≤ ∑ k ∈ range n, (∑ l ∈ range n, KA k l * amp Ψ (e 0) 1 0 (e (k + 1)) (e (l + 1)) + (∑ l ∈ range n, KA k l * ∑ m ∈ range n, S (l + 1) (m + 1) * KA k m) / 2 + θ k * (S (k + 1) (k + 1) - S 0 (k + 1) ^ 2) / 2)
  have c := p2 zero_ne_one
  --> c : 2 * ∑ j ∈ range n, K 0 (j + 1) * g1 Ψ 0 (e 0) (e (j + 1)) - ε * (1 - g1 Ψ 1 (e 0) (e 0)) - ∑ j ∈ range n, ∑ l ∈ range n, K 0 (j + 1) * K 0 (l + 1) / ε * g1 Ψ 0 (e (j + 1)) (e (l + 1)) ≤ 2 * ∑ j ∈ range n, K 0 (j + 1) * amp Ψ (e 0) 0 1 (e (j + 1)) (e 0)
  have d := p2 one_ne_zero
  --> d : 2 * ∑ j ∈ range n, K 0 (j + 1) * g1 Ψ 1 (e 0) (e (j + 1)) - ε * (1 - g1 Ψ 0 (e 0) (e 0)) - ∑ j ∈ range n, ∑ l ∈ range n, K 0 (j + 1) * K 0 (l + 1) / ε * g1 Ψ 1 (e (j + 1)) (e (l + 1)) ≤ 2 * ∑ j ∈ range n, K 0 (j + 1) * amp Ψ (e 0) 1 0 (e (j + 1)) (e 0)
  simp only [amp_swap Ψ _ 0 1] at b d
  --> b : … ≤ ∑ x ∈ range n, (∑ x_1 ∈ range n, KA x x_1 * amp Ψ (e 0) 0 1 (e (x_1 + 1)) (e (x + 1)) + (∑ l ∈ range n, KA x l * ∑ m ∈ range n, S (l + 1) (m + 1) * KA x m) / 2 + θ x * (S (x + 1) (x + 1) - S 0 (x + 1) ^ 2) / 2)
  --> d : … ≤ 2 * ∑ x ∈ range n, K 0 (x + 1) * amp Ψ (e 0) 0 1 (e 0) (e (x + 1))
  simp only [sum_add_distrib, sum_sub_distrib, ← sum_mul, ← sum_div] at a b
  --> b : (∑ i ∈ range n, θ i * S (i + 1) (i + 1)) / 2 * g1 Ψ 1 (e 0) (e 0) - ∑ x ∈ range n, θ x * S 0 (x + 1) * g1 Ψ 1 (e 0) (e (x + 1)) - ∑ x ∈ range n, (1 - θ x) / 2 * g1 Ψ 1 (e (x + 1)) (e (x + 1)) ≤ ∑ x ∈ range n, … + (∑ i ∈ range n, ∑ l ∈ range n, KA i l * ∑ m ∈ range n, S (l + 1) (m + 1) * KA i m) / 2 + (∑ i ∈ range n, θ i * (S (i + 1) (i + 1) - S 0 (i + 1) ^ 2)) / 2
  have f : ∑ j ∈ range n, ∑ l ∈ range n, KA j l * amp Ψ (e 0) 0 1 (e (l + 1)) (e (j + 1)) +
      ∑ j ∈ range n, ∑ l ∈ range n, KA j l * amp Ψ (e 0) 0 1 (e (j + 1)) (e (l + 1)) =
      2 * ∑ j ∈ range n, ∑ l ∈ range n, K (j + 1) (l + 1) * amp Ψ (e 0) 0 1 (e (j + 1)) (e (l + 1)) := by
    rw [sum_comm]; simp only [← sum_add_distrib, mul_sum]
    --> ⊢ ∑ x ∈ range n, ∑ x_1 ∈ range n, (KA x_1 x * amp Ψ (e 0) 0 1 (e (x + 1)) (e (x_1 + 1)) + KA x x_1 * amp Ψ (e 0) 0 1 (e (x + 1)) (e (x_1 + 1))) = ∑ x ∈ range n, ∑ i ∈ range n, 2 * (K (x + 1) (i + 1) * amp Ψ (e 0) 0 1 (e (x + 1)) (e (i + 1)))
    exact sumc fun j _ => sumc fun l _ => by rw [hA, hA, hK]; /-> j : ℕ;  x✝¹ : j < n;  l : ℕ;  x✝ : l < n  ⊢ (K (j + 1) (l + 1) + (A l j - A j l)) * amp Ψ (e 0) 0 1 (e (j + 1)) (e (l + 1)) + (K (j + 1) (l + 1) + (A j l - A l j)) * amp Ψ (e 0) 0 1 (e (j + 1)) (e (l + 1)) = 2 * (K (j + 1) (l + 1) * amp Ψ (e 0) 0 1 (e (j + 1)) (e (l + 1))) -/ ring
  have eL (γ : Fn → Fn → ℝ) : fin γ (n + 1) e e L = (2 * K 0 0 + ε + (∑ i ∈ range n, θ i * S (i + 1) (i + 1)) / 2) * γ (e 0) (e 0) +
      2 * ∑ j ∈ range n, K 0 (j + 1) * γ (e 0) (e (j + 1)) - ∑ j ∈ range n, θ j * S 0 (j + 1) * γ (e 0) (e (j + 1)) -
      ∑ j ∈ range n, ∑ l ∈ range n, K 0 (j + 1) * K 0 (l + 1) / ε * γ (e (j + 1)) (e (l + 1)) -
      ∑ j ∈ range n, (1 - θ j) / 2 * γ (e (j + 1)) (e (j + 1)) := by
    have dg : ∑ j ∈ range n, ∑ l ∈ range n, (if j = l then (1 - θ j) / 2 else 0) * γ (e (j + 1)) (e (l + 1)) =
        ∑ j ∈ range n, (1 - θ j) / 2 * γ (e (j + 1)) (e (j + 1)) := sumc fun j hj => by simp [hj]
    simp only [fin, sum_range_succ', hL, Nat.succ_ne_zero, if_false, if_true, Nat.add_sub_cancel, zero_mul, add_zero,
      Nat.add_right_cancel_iff, sub_mul, neg_mul, sum_sub_distrib, sum_neg_distrib, dg, mul_assoc (2 : ℝ), ← mul_sum]
    ring
  have eg : fin (gam Ψ) (n + 1) e e L = fin (g1 Ψ 0) (n + 1) e e L + fin (g1 Ψ 1) (n + 1) e e L := by
    simp only [fin, gam, mul_add, sum_add_distrib]
  rw [eg, eL, eL]
  simp only [sum_range_succ', sum_add_distrib, hK (_ + 1) 0]
  have := mul_le_mul_of_nonneg_left p1 K0
  --> this : K 0 0 * (gam Ψ (e 0) (e 0) - 1) ≤ K 0 0 * amp Ψ (e 0) 0 1 (e 0) (e 0)  ⊢ (long)
  unfold gam at this
  --> this : K 0 0 * (g1 Ψ 0 (e 0) (e 0) + g1 Ψ 1 (e 0) (e 0) - 1) ≤ K 0 0 * amp Ψ (e 0) 0 1 (e 0) (e 0)
  --> ⊢ (long)
  linarith only [a, b, c, d, f, this]

variable {N up : ℕ} {ψ : Config N → ℝ}

theorem Lf.finsetSum {I : Finset ι} {q : ι → (Fn) → ℝ} {Q : ι → ℝ} (h : ∀ a, Lf ψ (q a) (Q a)) :
    Lf ψ (fun u => ∑ a ∈ I, q a u) (∑ a ∈ I, Q a) := by
  classical
  induction I using Finset.induction with
  --> ⊢ Lf ψ (fun u => ∑ a ∈ ∅, q a u) (∑ a ∈ ∅, Q a)
  | empty => exact ⟨0, fun i => by simp [Slice.Lifts], by simp⟩
  --> a : ι;  n : a ∉ I;  ih : Lf ψ (fun u => ∑ a ∈ I, q a u) (∑ a ∈ I, Q a)
  --> ⊢ Lf ψ (fun u => ∑ a ∈ insert a I, q a u) (∑ a ∈ insert a I, Q a)
  | insert a I n ih => simpa only [sum_insert n] using (h a).add ih

/-- A one-body bound with numbers as coefficients holds with vectors as coefficients. -/
theorem vector_le [Fintype ι] (hP : Pauli up ψ) (hψ : Test ψ) {h : ι → Fn} (hh : ∀ k, Rapid (h k)) {M : ι → ι → ℝ}
    (sy : ∀ k l, M k l = M l k) (pos : ∀ z : ι → ℝ, 0 ≤ ∑ k, ∑ l, z k * M k l * z l) {q : (Fn) → ℝ} {Q : ℝ} (hq : Lf ψ q Q)
    (le : ∀ u, Test u → ∀ z : ι → ℝ, 2 * ∑ k, z k * ∫ y, h k y * u y ≤ q u + ∑ k, ∑ l, z k * M k l * z l) (Z Z' : ι → Fock) :
    2 * ∑ k, ⟪Z k, destroy 0 (h k) (embed up ψ)⟫ + 2 * ∑ k, ⟪Z' k, destroy 1 (h k) (embed up ψ)⟫ ≤
      Q + (∑ k, ∑ l, M k l * ⟪Z k, Z l⟫ + ∑ k, ∑ l, M k l * ⟪Z' k, Z' l⟫) := by
  classical
  refine le_of_forall_pos_le_add fun δ hδ => ?_
  --> δ : ℝ;  hδ : 0 < δ
  --> ⊢ 2 * ∑ k, ⟪Z k, (destroy 0 (h k)) (embed up ψ)⟫ + 2 * ∑ k, ⟪Z' k, (destroy 1 (h k)) (embed up ψ)⟫ ≤ Q + (∑ k, ∑ l, M k l * ⟪Z k, Z l⟫ + ∑ k, ∑ l, M k l * ⟪Z' k, Z' l⟫) + δ
  obtain ⟨ε, hε, small⟩ := exists_pos_mul_lt hδ (∑ k, ⟪Z k, Z k⟫ + ∑ k, ⟪Z' k, Z' k⟫)
  --> ε : ℝ;  hε : 0 < ε;  small : (∑ k, ⟪Z k, Z k⟫ + ∑ k, ⟪Z' k, Z' k⟫) * ε < δ
  have ps : (Matrix.of M).PosSemidef := .of_dotProduct_mulVec_nonneg (by ext k l; exact sy l k) fun z => by
    --> z : ι → ℝ  ⊢ 0 ≤ star z ⬝ᵥ (Matrix.of M).mulVec z
    simpa [dotProduct, Matrix.mulVec, mul_sum, mul_assoc] using pos z
  have pd := Matrix.PosDef.posSemidef_add ps (Matrix.PosDef.one.smul hε)
  --> pd : (Matrix.of M + ε • 1).PosDef
  obtain ⟨V, hV⟩ := pd.isUnit.exists_right_inv
  --> V : Matrix ι ι ℝ;  hV : (Matrix.of M + ε • 1) * V = 1
  have inv {E : Type} [AddCommGroup E] [Module ℝ E] (X : ι → E) (k) :
      X k = ∑ l, M k l • ∑ m, V l m • X m + ε • ∑ m, V k m • X m := by
    have : ∑ m, ((Matrix.of M + ε • (1 : Matrix ι ι ℝ)) * V) k m • X m = X k := by rw [hV]; /-> ⊢ ∑ m, 1 k m • X m = X k -/ simp [Matrix.one_apply]
    rw [← this, Matrix.add_mul, Matrix.smul_mul, Matrix.one_mul]
    --> ⊢ ∑ m, (Matrix.of M * V + ε • V) k m • X m = ∑ l, M k l • ∑ m, V l m • X m + ε • ∑ m, V k m • X m
    simp only [Matrix.add_apply, Matrix.smul_apply, Matrix.mul_apply, Matrix.of_apply, add_smul, sum_add_distrib, smul_sum,
      sum_smul, smul_smul, smul_eq_mul]
    --> ⊢ ∑ x, ∑ i, (M k i * V i x) • X x + ∑ x, (ε * V k x) • X x = ∑ x, ∑ x_1, (M k x * V x x_1) • X x_1 + ∑ x, (ε * V k x) • X x
    rw [sum_comm]
  have L := (Lf.finsetSum (I := univ) fun k => Lf.finsetSum (I := univ) fun l =>
    (Lf.gam hP hψ.trial.rapid (hh l) (hh k)).mul (V k l)).le hq hψ fun u hu => by
      --> u : Space → ℝ;  hu : Test u  ⊢ ∑ a, ∑ a_1, V a a_1 * gu u (h a_1) (h a) ≤ q u
      have a := le u hu fun k => ∑ m, V k m * ∫ y, h m y * u y
      --> a : 2 * ∑ k, (∑ m, V k m * ∫ (y : Space), h m y * u y) * ∫ (y : Space), h k y * u y ≤ q u + ∑ k, ∑ l, (∑ m, V k m * ∫ (y : Space), h m y * u y) * M k l * ∑ m, V l m * ∫ (y : Space), h m y * u y
      have i := inv fun k => ∫ y, h k y * u y
      --> i : ∀ (k : ι), ∫ (y : Space), h k y * u y = (∑ l, M k l • ∑ m, V l m • ∫ (y : Space), h m y * u y) + ε • ∑ m, V k m • ∫ (y : Space), h m y * u y
      simp only [gu, ← mul_assoc, ← sum_mul]
      --> ⊢ ∑ x, (∑ i, V x i * ∫ (y : Space), h i y * u y) * ∫ (y : Space), h x y * u y ≤ q u
      simp only [smul_eq_mul] at i
      --> i : ∀ (k : ι), ∫ (y : Space), h k y * u y = (∑ x, M k x * ∑ x_1, V x x_1 * ∫ (y : Space), h x_1 y * u y) + ε * ∑ x, V k x * ∫ (y : Space), h x y * u y
      obtain ⟨z, hz⟩ : ∃ z : ι → ℝ, ∀ k, ∑ m, V k m * ∫ y, h m y * u y = z k := ⟨_, fun _ => rfl⟩
      simp only [hz] at a i ⊢
      --> a : 2 * ∑ x, z x * ∫ (y : Space), h x y * u y ≤ q u + ∑ x, ∑ x_1, z x * M x x_1 * z x_1
      --> i : ∀ (k : ι), ∫ (y : Space), h k y * u y = ∑ x, M k x * z x + ε * z k
      --> ⊢ ∑ x, z x * ∫ (y : Space), h x y * u y ≤ q u
      have b : ∑ k, ∑ l, z k * M k l * z l ≤ ∑ k, z k * ∫ y, h k y * u y := sum_le_sum fun k _ => by
        --> k : ι;  x✝ : k ∈ univ  ⊢ ∑ l, z k * M k l * z l ≤ z k * ∫ (y : Space), h k y * u y
        rw [i k]; simp only [mul_assoc, ← mul_sum]; /-> ⊢ z k * ∑ i, M k i * z i ≤ z k * (∑ x, M k x * z x + ε * z k) -/ linarith [mul_nonneg hε.le (sq_nonneg (z k))]
      linarith
  --> L : ∑ a, ∑ a_1, V a a_1 * gam (embed up ψ) (h a_1) (h a) ≤ Q
  have key (Z X : ι → Fock) : 2 * ∑ k, ⟪Z k, X k⟫ ≤
      ∑ k, ∑ l, V k l * ⟪X l, X k⟫ + ∑ k, ∑ l, M k l * ⟪Z k, Z l⟫ + ε * ∑ k, ⟪Z k, Z k⟫ := by
    have i := inv X
    --> i : ∀ (k : ι), X k = ∑ l, M k l • ∑ m, V l m • X m + ε • ∑ m, V k m • X m
    simp only [← real_inner_smul_left _ (X _) (V _ _), ← sum_inner]
    --> ⊢ 2 * ∑ k, ⟪Z k, X k⟫ ≤ ∑ x, ⟪∑ i, V x i • X i, X x⟫ + ∑ k, ∑ l, M k l * ⟪Z k, Z l⟫ + ε * ∑ k, ⟪Z k, Z k⟫
    obtain ⟨W, hW⟩ : ∃ W : ι → Fock, ∀ k, ∑ m, V k m • X m = W k := ⟨_, fun _ => rfl⟩
    simp only [hW] at i ⊢
    --> i : ∀ (k : ι), X k = ∑ x, M k x • W x + ε • W k
    --> ⊢ 2 * ∑ k, ⟪Z k, X k⟫ ≤ ∑ x, ⟪W x, X x⟫ + ∑ k, ∑ l, M k l * ⟪Z k, Z l⟫ + ε * ∑ k, ⟪Z k, Z k⟫
    have a := (ps.hadamard (Matrix.posSemidef_gram ℝ fun k => Z k - W k)).dotProduct_mulVec_nonneg fun _ => 1
    --> a : 0 ≤ (star fun x => 1) ⬝ᵥ ((Matrix.of M).hadamard (Matrix.gram ℝ fun k => Z k - W k)).mulVec fun x => 1
    have b := mul_nonneg hε.le (sum_nonneg (s := univ) fun k _ => real_inner_self_nonneg (x := Z k - W k))
    --> b : 0 ≤ ε * ∑ i, ⟪Z i - W i, Z i - W i⟫
    have c : ∑ k, ∑ l, M k l * ⟪W k, Z l⟫ = ∑ k, ∑ l, M k l * ⟪Z k, W l⟫ := by
      rw [sum_comm]; /-> ⊢ ∑ y, ∑ x, M x y * ⟪W x, Z y⟫ = ∑ k, ∑ l, M k l * ⟪Z k, W l⟫ -/ exact sum_congr rfl fun k _ => sum_congr rfl fun l _ => by rw [sy, real_inner_comm]
    simp only [dotProduct, Matrix.mulVec, star_trivial, one_mul, mul_one, Matrix.hadamard_apply, Matrix.of_apply,
      Matrix.gram_apply, inner_sub_left, inner_sub_right, mul_sub, sum_sub_distrib] at a
    --> a : 0 ≤ ∑ x, ∑ x_1, M x x_1 * ⟪Z x, Z x_1⟫ - ∑ x, ∑ x_1, M x x_1 * ⟪W x, Z x_1⟫ - (∑ x, ∑ x_1, M x x_1 * ⟪Z x, W x_1⟫ - ∑ x, ∑ x_1, M x x_1 * ⟪W x, W x_1⟫)
    simp only [real_inner_sub_sub_self, sum_add_distrib, sum_sub_distrib, ← mul_sum] at b
    --> b : 0 ≤ ε * (∑ x, ⟪Z x, Z x⟫ - 2 * ∑ i, ⟪Z i, W i⟫ + ∑ x, ⟪W x, W x⟫)
    simp only [i, inner_add_right, inner_sum, real_inner_smul_right, sum_add_distrib, ← mul_sum]
    --> ⊢ 2 * (∑ x, ∑ x_1, M x x_1 * ⟪Z x, W x_1⟫ + ε * ∑ i, ⟪Z i, W i⟫) ≤ ∑ x, ∑ x_1, M x x_1 * ⟪W x, W x_1⟫ + ε * ∑ i, ⟪W i, W i⟫ + ∑ k, ∑ l, M k l * ⟪Z k, Z l⟫ + ε * ∑ k, ⟪Z k, Z k⟫
    linarith
  simp only [gam, g1, mul_add, sum_add_distrib] at L
  --> L : ∑ x, ∑ x_1, V x x_1 * ⟪(destroy 0 (h x_1)) (embed up ψ), (destroy 0 (h x)) (embed up ψ)⟫ + ∑ x, ∑ x_1, V x x_1 * ⟪(destroy 1 (h x_1)) (embed up ψ), (destroy 1 (h x)) (embed up ψ)⟫ ≤ Q
  linarith [key Z fun k => destroy 0 (h k) (embed up ψ), key Z' fun k => destroy 1 (h k) (embed up ψ)]

theorem gram_le [Fintype ι] {D : ι → Fn} (hD : ∀ k, Rapid (D k)) {M : ι → ι → ℝ}
    (sy : ∀ k l, M k l = M l k) (pos : ∀ z : ι → ℝ, 0 ≤ ∑ k, ∑ l, z k * M k l * z l) (s) {Φ : Fock} (h : ⟪Φ, Φ⟫ ≤ 1) (ν : ι → ℝ) :
    ∑ k, ∑ l, M k l * ⟪ν k • create s (D k) Φ, ν l • create s (D l) Φ⟫ ≤ ∑ k, ∑ l, ν k * M k l * ν l * ∫ y, D k y * D l y := by
  have mk {M : ι → ι → ℝ} (sy : ∀ k l, M k l = M l k) (pos : ∀ z : ι → ℝ, 0 ≤ ∑ k, ∑ l, z k * M k l * z l) :
      (Matrix.of M).PosSemidef := .of_dotProduct_mulVec_nonneg (by ext k l; exact sy l k) fun z => by
    --> sy✝ : ∀ (k l : ι), M✝ k l = M✝ l k;  pos✝ : ∀ (z : ι → ℝ), 0 ≤ ∑ k, ∑ l, z k * M✝ k l * z l
    --> z : ι → ℝ  ⊢ 0 ≤ star z ⬝ᵥ (Matrix.of M).mulVec z
    simpa [dotProduct, Matrix.mulVec, mul_sum, mul_assoc] using pos z
  have a := ((mk sy pos).hadamard (mk (M := fun k l => (∫ y, D k y * D l y) - ⟪create s (D k) Φ, create s (D l) Φ⟫)
    (fun k l => by rw [real_inner_comm]; simp only [mul_comm]) fun z => by
      --> z : ι → ℝ
      --> ⊢ 0 ≤ ∑ k, ∑ l, z k * ((∫ (y : Space), D k y * D l y) - ⟪(create s (D k)) Φ, (create s (D l)) Φ⟫) * z l
      have c := create_le (f := fun y => ∑ k, z k * D k y) (by fun_prop) s h
      --> c : ⟪(create s fun y => ∑ k, z k * D k y) Φ, (create s fun y => ∑ k, z k * D k y) Φ⟫ ≤ ∫ (y : Space), (∑ k, z k * D k y) * ∑ k, z k * D k y
      rw [create_sum s Φ fun k _ => hD k, integral_sum_mul_sum _ _ _ _ fun _ _ _ _ => by fun_prop, sum_inner, ← sub_nonneg] at c
      --> c : 0 ≤ ∑ i, ∑ j, (z i * ∫ (x : Space), D i x * D j x) * z j - ∑ i, ⟪z i • (create s (D i)) Φ, ∑ a, z a • (create s (D a)) Φ⟫
      simp only [inner_sum, real_inner_smul_left, real_inner_smul_right, ← sum_sub_distrib] at c
      --> c : 0 ≤ ∑ x, ∑ x_1, ((z x * ∫ (x_2 : Space), D x x_2 * D x_1 x_2) * z x_1 - z x_1 * (z x * ⟪(create s (D x)) Φ, (create s (D x_1)) Φ⟫))
      exact c.trans_eq (sum_congr rfl fun _ _ => sum_congr rfl fun _ _ => by ring))).dotProduct_mulVec_nonneg ν
  --> a : 0 ≤ star ν ⬝ᵥ ((Matrix.of M).hadamard (Matrix.of fun k l => (∫ (y : Space), D k y * D l y) - ⟪(create s (D k)) Φ, (create s (D l)) Φ⟫)).mulVec ν
  rw [← sub_nonneg]
  --> ⊢ 0 ≤ (∑ k, …) - ∑ k, ∑ l, M k l * ⟪ν k • (create s (D k)) Φ, ν l • (create s (D l)) Φ⟫
  simp only [dotProduct, Matrix.mulVec, star_trivial, Matrix.hadamard_apply, Matrix.of_apply, mul_sum, ← sum_sub_distrib,
    real_inner_smul_left, real_inner_smul_right] at a ⊢
  --> a : 0 ≤ ∑ i, ∑ i_1, ν i * (M i i_1 * ((∫ (y : Space), D i y * D i_1 y) - ⟪(create s (D i)) Φ, (create s (D i_1)) Φ⟫) * ν i_1)
  --> ⊢ 0 ≤ ∑ x, ∑ x_1, ((ν x * M x x_1 * ν x_1 * ∫ (y : Space), D x y * D x_1 y) - M x x_1 * (ν x_1 * (ν x * ⟪(create s (D x)) Φ, (create s (D x_1)) Φ⟫)))
  exact a.trans_eq (sum_congr rfl fun _ _ => sum_congr rfl fun _ _ => by ring)

/-- One bump, on pairs of opposite spins, is above a pair amplitude. -/
theorem bump_pair (hP : Pauli up ψ) (hψ : Test ψ) {k : Fn} (hf : Rapid f) (hg : Rapid g) (f0 : ∀ y, 0 < f y)
    (e : ∀ y, k y = g y ^ 2 / f y) (m0 : 0 < ∫ y, k y) {Φ : Fock} (h : ⟪Φ, Φ⟫ ≤ 1) {w : ℝ} (hw : 0 < w) (ν : ℝ) :
    2 * (ν * ⟪Φ, destroy 1 g (destroy 0 g (embed up ψ))⟫) ≤ 1 / w * (ν * ∫ y, k y) ^ 2 +
      ∑ i with spin up i = 0, ∑ j with spin up j = 1 ∧ j ≠ i, ∫ x, w * (f (x i) * f (x j)) * ψ x ^ 2 := by
  have I : ∫ y : Config 2, k (y 0) * k (y 1) = (∫ y, k y) ^ 2 := by
    simpa using integral_fintype_prod_volume_eq_pow (ι := Fin 2) k
  generalize ∫ y, k y = m at *
  --> m : ℝ;  m0 : 0 < m;  I : ∫ (y : Config 2), k (y 0) * k (y 1) = m ^ 2  ⊢ … ≤ 1 / w * (ν * m) ^ 2 + …
  have ik := Integrable.of_integral_ne_zero (I.trans_ne (by positivity))
  --> ik : Integrable (fun a => k (a 0) * k (a 1)) volume
  have L := lift_pairs (I := {()}) (M := fun _ _ => w / m ^ 2) (f := fun _ => g) (g := fun _ => g)
    (w := fun y => w * (f (y 0) * f (y 1))) 0 1 hP hψ (by fun_prop) (fun _ _ => ⟨hg, hg⟩) fun u hu _ => by
      --> u : (Fin 2 → Space) → ℝ;  hu : Test u;  x✝ : 0 = 1 → Pauli 2 u
      --> ⊢ ∑ a ∈ {()}, ∑ b ∈ {()}, w / m ^ 2 * ((∫ (y : Fin 2 → Space), g (y 0) * g (y 1) * u y) * ∫ (y : Fin 2 → Space), g (y 0) * g (y 1) * u y) ≤ ∫ (y : Config 2), w * (f (y 0) * f (y 1)) * u y ^ 2
      simp only [sum_singleton]
      --> ⊢ w / m ^ 2 * ((∫ (y : Fin 2 → Space), g (y 0) * g (y 1) * u y) * ∫ (y : Fin 2 → Space), g (y 0) * g (y 1) * u y) ≤ ∫ (y : Config 2), w * (f (y 0) * f (y 1)) * u y ^ 2
      obtain ⟨c, hc⟩ : ∃ c, ∫ y, g (y 0) * g (y 1) * u y = c * m ^ 2 := ⟨_, (div_mul_cancel₀ _ (by positivity)).symm⟩
      have : ∫ y, 2 * w * c * (g (y 0) * g (y 1) * u y) ≤
          ∫ y : Config 2, (w * (f (y 0) * f (y 1)) * u y ^ 2 + w * c ^ 2 * (k (y 0) * k (y 1))) :=
        integral_mono (by fun_prop) (Integrable.add (by fun_prop) (ik.const_mul _)) fun y => by
          --> y : Fin 2 → Space
          --> ⊢ 2 * w * c * (g (y 0) * g (y 1) * u y) ≤ w * (f (y 0) * f (y 1)) * u y ^ 2 + w * c ^ 2 * (k (y 0) * k (y 1))
          have := f0 (y 0)
          --> this : 0 < f (y 0)
          have := f0 (y 1)
          --> this : 0 < f (y 1)
          refine sub_nonneg.1 ((by positivity : 0 ≤ w * (f (y 0) * f (y 1) * u y - c * (g (y 0) * g (y 1))) ^ 2 / (f (y 0) * f (y 1))).trans_eq ?_)
          --> ⊢ w * (f (y 0) * f (y 1) * u y - c * (g (y 0) * g (y 1))) ^ 2 / (f (y 0) * f (y 1)) = … - 2 * w * c * (g (y 0) * g (y 1) * u y)
          simp only [e]; field_simp; /-> ⊢ (f (y 0) * f (y 1) * u y - c * g (y 0) * g (y 1)) ^ 2 = f (y 0) ^ 2 * f (y 1) ^ 2 * u y ^ 2 + c ^ 2 * g (y 0) ^ 2 * g (y 1) ^ 2 - f (y 0) * f (y 1) * u y * c * g (y 0) * g (y 1) * 2 -/ ring
      rw [integral_add (by fun_prop) (ik.const_mul _), integral_const_mul, integral_const_mul, I, hc] at this
      --> this : 2 * w * c * (c * m ^ 2) ≤ (∫ (a : Config 2), w * (f (a 0) * f (a 1)) * u a ^ 2) + w * c ^ 2 * m ^ 2
      rw [hc, show w / m ^ 2 * (c * m ^ 2 * (c * m ^ 2)) = w * c ^ 2 * m ^ 2 by field_simp]
      --> ⊢ w * c ^ 2 * m ^ 2 ≤ ∫ (y : Config 2), w * (f (y 0) * f (y 1)) * u y ^ 2
      linarith
  --> L : ∑ a ∈ {()}, ∑ b ∈ {()}, w / m ^ 2 * spinRdm₂ up ψ 0 1 g g g g ≤ ∑ i with spin up i = 0, ∑ j with spin up j = 1 ∧ j ≠ i, ∫ (x : Config N), w * (f (![x i, x j] 0) * f (![x i, x j] 1)) * ψ x ^ 2
  simp only [sum_singleton, Matrix.cons_val_zero, Matrix.cons_val_one] at L
  --> L : … ≤ ∑ i with spin up i = 0, ∑ j with spin up j = 1 ∧ j ≠ i, ∫ (x : Config N), w * (f (x i) * f (x j)) * ψ x ^ 2
  rw [← inner_destroy₂ 0 1 hP hψ.trial.rapid hg hg hg hg] at L
  --> L : w / m ^ 2 * ⟪(destroy 1 g) ((destroy 0 g) (embed up ψ)), (destroy 1 g) ((destroy 0 g) (embed up ψ))⟫ ≤ …
  refine le_trans ?_ (add_le_add le_rfl L)
  --> ⊢ … ≤ 1 / w * (ν * m) ^ 2 + w / m ^ 2 * ⟪(destroy 1 g) ((destroy 0 g) (embed up ψ)), (destroy 1 g) ((destroy 0 g) (embed up ψ))⟫
  generalize destroy 1 g (destroy 0 g (embed up ψ)) = X
  --> X : Fock  ⊢ 2 * (ν * ⟪Φ, X⟫) ≤ 1 / w * (ν * m) ^ 2 + w / m ^ 2 * ⟪X, X⟫
  have q := real_inner_self_nonneg (x := (ν * m ^ 2) • Φ - w • X)
  --> q : 0 ≤ ⟪(ν * m ^ 2) • Φ - w • X, (ν * m ^ 2) • Φ - w • X⟫
  have := sub_nonneg.2 h
  --> this : 0 ≤ 1 - ⟪Φ, Φ⟫
  refine sub_nonneg.1 ((by positivity : 0 ≤ ⟪(ν * m ^ 2) • Φ - w • X, (ν * m ^ 2) • Φ - w • X⟫ / (w * m ^ 2) +
    (ν * m) ^ 2 / w * (1 - ⟪Φ, Φ⟫)).trans_eq ?_)
  --> ⊢ ⟪(ν * m ^ 2) • Φ - w • X, (ν * m ^ 2) • Φ - w • X⟫ / (w * m ^ 2) + (ν * m) ^ 2 / w * (1 - ⟪Φ, Φ⟫) = … - 2 * (ν * ⟪Φ, X⟫)
  rw [real_inner_sub_sub_self]; simp only [real_inner_smul_left, real_inner_smul_right]; field_simp; /-> ⊢ ν * m ^ 2 * (ν * m ^ 2 * ⟪Φ, Φ⟫ - 2 * w * ⟪Φ, X⟫) + w ^ 2 * ⟪X, X⟫ + ν ^ 2 * m ^ 4 * (1 - ⟪Φ, Φ⟫) = ν ^ 2 * m ^ 4 + w ^ 2 * ⟪X, X⟫ - ν * m ^ 2 * 2 * w * ⟪Φ, X⟫ -/ ring

end PA
end

-- Module Gem
def Gem.Facts : Prop :=
  (((0 : ℝ) < Numerics.«Ljt») ∧ ((∀ «s» : ℕ, «s» < Numerics.«nJS» → (((0 : ℝ) < (Numerics.«j_b» «s»)) ∧ (((0 : ℝ) < (Numerics.«j_h» «s»)) ∧ ((0 : ℝ) < (Numerics.«j_w» «s»))))) ∧ (∀ «j» : ℕ, «j» < ((10 : ℕ) * Numerics.«nR») → ((0 : ℝ) ≤ (Numerics.«r_E» «j»))))) ∧
  (∀ «a» : … (the rest restates the numerics in Lean)
section
namespace PA
open Finset Numerics Real QM QM.Fock
open scoped RealInnerProductSpace

noncomputable def KS (x y : Space) : ℝ := ∑ s ∈ range nJS, j_c s * exp (-(j_b s / 2) * ‖x - y‖ ^ 2)
noncomputable def VS (x : Config 46) : ℝ := ∑ i, ∑ j ∈ Iio i, KS (x i) (x j)

theorem slow_KS (h : Gem.Facts) (i j : Fin 46) : Slow fun x : Config 46 => KS (x i) (x j) :=
  Slow.sum _ fun s hs => (Slow.const _).mul (.of_bounded (by fun_prop) 1 fun x =>
    gs_le (half_pos (h.1.2.1 s (mem_range.1 hs)).1) _)

theorem slow_VS (h : Gem.Facts) : Slow VS := Slow.sum _ fun i _ => Slow.sum _ fun j _ => slow_KS h i j

noncomputable def fe (a j : ℕ) (x : Space) : ℝ := cmb nJP (j_idx a) (j_e a j) x
noncomputable def ff (a j : ℕ) (x : Space) : ℝ := cmb nJP (j_idx a) (j_f a j) x
@[fun_prop] theorem rapid_fe (a j) : Rapid (fe a j) := rapid_cmb _ _ _
@[fun_prop] theorem rapid_ff (a j) : Rapid (ff a j) := rapid_cmb _ _ _

noncomputable def jrem (γ : (Fn) → (Fn) → ℝ) (m : ℝ) (a : ℕ) : ℝ :=
  j_E a * (m - 2 * ∑ j ∈ range (nJE + 1), γ (fe a j) (fun x => tg (j_t a) x * ff a j x) +
    fin γ (nJE + 1) (fe a) (fe a) fun j l => ∫ x, tg (j_t a) x * ff a j x * ff a l x)

noncomputable def jform (γ : (Fn) → (Fn) → ℝ) (m : ℝ) (a : ℕ) : ℝ := fin γ (nJE + 1) (fe a) (fe a) (j_L a) - jrem γ m a

noncomputable def jy (a : ℕ) (u : Fn) (x : Space) : ℝ := ∑ j ∈ range (nJE + 1), (∫ y, fe a j y * u y) * ff a j x
@[fun_prop] theorem rapid_jy (a u) : Rapid (jy a u) := by unfold jy; /-> ⊢ Rapid fun x => ∑ j ∈ range (nJE + 1), (∫ (y : Space), fe a j y * u y) * ff a j x -/ fun_prop

theorem jy_mul (a u) {v : Fn} (hv : Rapid v) :
    ∫ x, jy a u x * v x = ∑ j ∈ range (nJE + 1), (∫ y, fe a j y * u y) * ∫ x, ff a j x * v x :=
  int_sum _ fun _ _ => by fun_prop

theorem jy_sq (a u) {v : Fn} (hv : Rapid v) : It (j_t a) (fun x => v x - jy a u x) = It (j_t a) v -
    2 * ∑ j ∈ range (nJE + 1), (∫ y, fe a j y * u y) * (∫ x, tg (j_t a) x * ff a j x * v x) +
    fin (gu u) (nJE + 1) (fe a) (fe a) fun j l => ∫ x, tg (j_t a) x * ff a j x * ff a l x := by
  have e (x : Space) : tg (j_t a) x * (v x - jy a u x) ^ 2 =
      tg (j_t a) x * v x ^ 2 - 2 * (jy a u x * (tg (j_t a) x * v x)) + jy a u x * (tg (j_t a) x * jy a u x) := by ring
  simp only [It, e]
  --> ⊢ ∫ (x : Space), tg (j_t a) x * v x ^ 2 - 2 * (jy a u x * (tg (j_t a) x * v x)) + jy a u x * (tg (j_t a) x * jy a u x) = ((∫ (x : Space), tg (j_t a) x * v x ^ 2) - …) + …
  rw [integral_add (by fun_prop) (by fun_prop), integral_sub (by fun_prop) (by fun_prop), integral_const_mul,
    jy_mul _ _ (by fun_prop), jy_mul _ _ (by fun_prop)]
  --> ⊢ ((∫ (a_1 : Space), tg (j_t a) a_1 * v a_1 ^ 2) - 2 * ∑ j ∈ range (nJE + 1), (∫ (y : Space), fe a j y * u y) * ∫ (x : Space), ff a j x * (tg (j_t a) x * v x)) + ∑ j ∈ range (nJE + 1), (∫ (y : Space), fe a j y * u y) * ∫ (x : Space), ff a j x * (tg (j_t a) x * jy a u x) = …
  simp only [← mul_assoc, mul_comm (ff a _ _) (tg _ _)]
  --> ⊢ (… - 2 * ∑ x ∈ range (nJE + 1), (∫ (y : Space), fe a x y * u y) * ∫ (x_1 : Space), tg (j_t a) x_1 * ff a x x_1 * v x_1) + ∑ x ∈ range (nJE + 1), (∫ (y : Space), fe a x y * u y) * ∫ (x_1 : Space), tg (j_t a) x_1 * ff a x x_1 * jy a u x_1 = ((∫ (a_1 : Space), tg (j_t a) a_1 * v a_1 ^ 2) - …) + …
  congr 1
  --> ⊢ ∑ x ∈ range (nJE + 1), (∫ (y : Space), fe a x y * u y) * ∫ (x_1 : Space), tg (j_t a) x_1 * ff a x x_1 * jy a u x_1 = fin (gu u) (nJE + 1) (fe a) (fe a) fun j l => ∫ (x : Space), tg (j_t a) x * ff a j x * ff a l x
  refine sumc fun j _ => ?_
  --> j : ℕ;  x✝ : j < nJE + 1
  --> ⊢ (∫ (y : Space), fe a j y * u y) * ∫ (x : Space), tg (j_t a) x * ff a j x * jy a u x = ∑ ν ∈ range (nJE + 1), (fun j l => …) j ν * gu u (fe a j) (fe a ν)
  simp only [mul_comm _ (jy a u _)]
  --> ⊢ (∫ (y : Space), fe a j y * u y) * ∫ (x : Space), jy a u x * (tg (j_t a) x * ff a j x) = ∑ x ∈ range (nJE + 1), (∫ (x_1 : Space), tg (j_t a) x_1 * ff a j x_1 * ff a x x_1) * gu u (fe a j) (fe a x)
  rw [jy_mul _ _ (by fun_prop), mul_sum]
  --> ⊢ ∑ i ∈ range (nJE + 1), (∫ (y : Space), fe a j y * u y) * ((∫ (y : Space), fe a i y * u y) * ∫ (x : Space), ff a i x * (tg (j_t a) x * ff a j x)) = …
  exact sumc fun l _ => by simp only [gu, mul_comm (ff a l _)]; /-> l : ℕ;  x✝ : l < nJE + 1  ⊢ (∫ (y : Space), fe a j y * u y) * ((∫ (y : Space), fe a l y * u y) * ∫ (x : Space), tg (j_t a) x * ff a j x * ff a l x) = (∫ (x : Space), tg (j_t a) x * ff a j x * ff a l x) * ((∫ (y : Space), fe a j y * u y) * ∫ (y : Space), fe a l y * u y) -/ ring

theorem jrem_eq (a) {u : Fn} (hu : Rapid u) : jrem (gu u) (It (j_t a) u) a = j_E a * It (j_t a) fun x => u x - jy a u x := by
  rw [jy_sq a u hu]; /-> ⊢ jrem (gu u) (It (j_t a) u) a = j_E a * ((It (j_t a) u - 2 * ∑ j ∈ range (nJE + 1), (∫ (y : Space), fe a j y * u y) * ∫ (x : Space), tg (j_t a) x * ff a j x * u x) + fin (gu u) (nJE + 1) (fe a) (fe a) fun j l => ∫ (x : Space), tg (j_t a) x * ff a j x * ff a l x) -/ rfl

section
variable {N up : ℕ} {ψ : Config N → ℝ} (hP : Pauli up ψ) (hψ : Rapid ψ) (a : ℕ)
include hP hψ

theorem fin_lift (L) : Lf ψ (fun u => fin (gu u) (nJE + 1) (fe a) (fe a) L) (fin (gam (embed up ψ)) (nJE + 1) (fe a) (fe a) L) :=
  Lf.sum fun u _ => Lf.sum fun v _ => (Lf.gam hP hψ (rapid_fe a u) (rapid_fe a v)).mul _

theorem jrem_lift : Lf ψ (fun u => jrem (gu u) (It (j_t a) u) a) (jrem (gam (embed up ψ)) (∑ i, ∫ x, tg (j_t a) (x i) * ψ x ^ 2) a) :=
  (((Lf.mean hψ (by fun_prop)).sub ((Lf.sum fun j _ => Lf.gam hP hψ (rapid_fe a j) (by fun_prop)).mul 2)).add
    (fin_lift hP hψ a _)).mul _

theorem jform_lift : Lf ψ (fun u => jform (gu u) (It (j_t a) u) a) (jform (gam (embed up ψ)) (∑ i, ∫ x, tg (j_t a) (x i) * ψ x ^ 2) a) :=
  (fin_lift hP hψ a _).sub (jrem_lift hP hψ a)
end

noncomputable def EI (u : Fn) : ℝ := ∑ a ∈ range 10, ∑ j ∈ range nR, r_E (a * nR + j) * It (nZ + nZ + (a * nR + j)) u

theorem EI_ge (h : Gem.Facts) (u : Fn) : ∑ a ∈ range 6, j_E a * It (j_t a) u ≤ EI u := by
  have p (a) (ha : a < 10) (j) (hj : j ∈ range nR) : 0 ≤ r_E (a * nR + j) * It (nZ + nZ + (a * nR + j)) u :=
    mul_nonneg (h.1.2.2 _ (block_lt ha (mem_range.1 hj))) (integral_nonneg fun x => mul_nonneg (gs_pos _).le (sq_nonneg _))
  refine (suml fun a ha => ?_).trans (sum_le_sum_of_subset_of_nonneg (range_subset_range.2 (by norm_num : 6 ≤ 10))
    fun a ha _ => sum_nonneg (p a (mem_range.1 ha)))
  --> a : ℕ;  ha : a < 6
  --> ⊢ j_E a * It (j_t a) u ≤ ∑ j ∈ range nR, r_E (a * nR + j) * It (nZ + nZ + (a * nR + j)) u
  exact single_le_sum (p a (by omega)) (mem_range.2 (h.2.1 a ha).2.2.2.1)

theorem I_eq (t p q) : ∫ x, tg t x * (chi p x * chi q x) = j_I t p q := by
  refine (tr_eq _ p q (add_pos (add_pos (p_exp_pos _) (p_exp_pos _)) (t_exp_pos _))).trans ?_
  --> ⊢ p_nrm (p_cls p) * p_nrm (p_cls q) * gs_tr (p_exp (p_cls p)) (p_exp (p_cls q)) (t_exp (t_cls t)) (‖pt (p_pos p) - pt (p_pos q)‖ ^ 2) (‖pt (p_pos p) - pt (t_pos t)‖ ^ 2) (‖pt (p_pos q) - pt (t_pos t)‖ ^ 2) = j_I t p q
  rw [gd_eq, gd_eq, gd_eq]; /-> ⊢ p_nrm (p_cls p) * p_nrm (p_cls q) * gs_tr (p_exp (p_cls p)) (p_exp (p_cls q)) (t_exp (t_cls t)) (gd (p_pos p) (p_pos q)) (gd (p_pos p) (t_pos t)) (gd (p_pos q) (t_pos t)) = j_I t p q -/ rfl

noncomputable def jX (a : ℕ) (s v : Fn) : ℝ :=
  ∑ i ∈ range nJP, (∑ p ∈ range nJP, j_Lx a i p * el s (j_idx a p)) * ∑ p ∈ range nJP, j_Lx a i p * el v (j_idx a p)

theorem jrem_le (h : Gem.Facts) {a} (ha : a < 6) {u s r : Fn} (hu : Rapid u) (hs : Rapid s) (hr : Rapid r) (e : ∀ x, u x = s x + r x) :
    It (j_t a) u + Ljt * jX a s s ≤ (1 + Ljt) * It (j_t a) s + (1 + 1 / Ljt) * It (j_t a) r + 2 * jX a s r := by
  have t0 := h.1.1
  --> t0 : 0 < Ljt
  obtain ⟨hp, ps⟩ := h.2.2.2.2.1 a ha
  --> hp : ∀ p < nJP, 0 < 2 * p_exp (p_cls (j_ix a p)) - t_exp (t_cls (j_t a)) ∧ (j_x0 a ≤ p ∨ ∀ i < nJP, j_Lx a i p = 0)
  --> ps : psd nJP fun i j => (if i = j then 1 else 0) - ∑ p ∈ range nJP, j_Lx a i p * j_OL a j p
  let ω := gs (-t_exp (t_cls (j_t a))) (pt (t_pos (j_t a)))
  have pos (p) (hP : p < nJP) (q) (hQ : q < nJP) : 0 < p_exp (p_cls (j_ix a p)) + p_exp (p_cls (j_ix a q)) + -t_exp (t_cls (j_t a)) := by
    linarith only [(hp p hP).1, (hp q hQ).1]
  let η (i : ℕ) := ∑ p ∈ range nJP, j_Lx a i p * el s (j_idx a p)
  let d (p : ℕ) := ∑ i ∈ range nJP, η i * j_Lx a i p
  obtain ⟨iO, eO⟩ := cmb_wt (n := nJP) (m := nJP) (ι := j_ix a) (κ := j_ix a) (w := ω) d d fun p hP q hQ => by
    --> p : ℕ;  hP : p < nJP;  q : ℕ;  hQ : q < nJP
    --> ⊢ Integrable (fun x => ω x * (chi (j_ix a p) x * chi (j_ix a q) x)) volume
    have := Integrable.of_integral_ne_zero ((gs_triple (A := pt (p_pos (j_ix a p))) (B := pt (p_pos (j_ix a q))) (C := pt (t_pos (j_t a)))
      (pos p hP q hQ)).trans_ne (by have := pos p hP q hQ; unfold gs_tr; /-> this : 0 < p_exp (p_cls (j_ix a p)) + p_exp (p_cls (j_ix a q)) + -t_exp (t_cls (j_t a))  ⊢ (long) -/ positivity))
    --> this : Integrable (fun a_1 => gs (-t_exp (t_cls (j_t a))) (pt (t_pos (j_t a))) a_1 * (gs (p_exp (p_cls (j_ix a p))) (pt (p_pos (j_ix a p))) a_1 * gs (p_exp (p_cls (j_ix a q))) (pt (p_pos (j_ix a q))) a_1)) volume
    exact (this.const_mul (p_nrm (p_cls (j_ix a p)) * p_nrm (p_cls (j_ix a q)))).congr (.of_forall fun x => by simp only [chi, ω]; /-> x : Space  ⊢ (long) -/ ring)
  --> iO : Integrable (fun x => ω x * (cmb nJP (j_ix a) d x * cmb nJP (j_ix a) d x)) volume
  --> eO : ∫ (x : Space), ω x * (cmb nJP (j_ix a) d x * cmb nJP (j_ix a) d x) = bil nJP nJP (fun p q => ∫ (x : Space), ω x * (chi (j_ix a p) x * chi (j_ix a q) x)) d d
  have X {v : Fn} (hv : Rapid v) : jX a s v = ∫ x, cmb nJP (j_ix a) d x * v x := by
    rw [cmb_el _ _ _ hv]
    --> ⊢ jX a s v = ∑ p ∈ range nJP, d p * el v (j_ix a p)
    refine Eq.trans (sumc fun i hi => congrArg (η i * ·) (sumc fun p hP => ?_)) (dot_swap ..).symm
    --> i : ℕ;  hi : i < nJP;  p : ℕ;  hP : p < nJP
    --> ⊢ j_Lx a i p * el v (j_idx a p) = j_Lx a i p * el v (j_ix a p)
    rcases (hp p hP).2 with l | z
    --> l : j_x0 a ≤ p
    · rw [j_ix, max_eq_left l]
    --> z : ∀ i < nJP, j_Lx a i p = 0
    · rw [z i hi, zero_mul, zero_mul]
  have le : ∫ x, ω x * (cmb nJP (j_ix a) d x * cmb nJP (j_ix a) d x) ≤ ∫ x, cmb nJP (j_ix a) d x * s x := by
    have k := bil_psd ps η
    --> k : 0 ≤ bil nJP nJP (fun i j => (if i = j then 1 else 0) - ∑ p ∈ range nJP, j_Lx a i p * j_OL a j p) η η
    rw [bil_sub, bil_diag, sub_nonneg] at k
    --> k : bil nJP nJP (fun i j => ∑ p ∈ range nJP, j_Lx a i p * j_OL a j p) η η ≤ ∑ i ∈ range nJP, 1 * (η i * η i)
    simp only [j_OL, one_mul] at k
    --> k : bil nJP nJP (fun i j => ∑ p ∈ range nJP, j_Lx a i p * ∑ q ∈ range nJP, j_Om a p q * j_Lx a j q) η η ≤ ∑ x ∈ range nJP, η x * η x
    rw [bil_conj nJP nJP (fun p i => j_Lx a i p) (fun p i => j_Lx a i p)] at k
    --> k : (bil nJP nJP (j_Om a) (fun u => ∑ p ∈ range nJP, j_Lx a p u * η p) fun u => ∑ p ∈ range nJP, j_Lx a p u * η p) ≤ ∑ x ∈ range nJP, η x * η x
    simp only [mul_comm (j_Lx _ _ _) (η _)] at k
    --> k : (bil nJP nJP (j_Om a) (fun u => ∑ x ∈ range nJP, η x * j_Lx a x u) fun u => ∑ x ∈ range nJP, η x * j_Lx a x u) ≤ ∑ x ∈ range nJP, η x * η x
    rw [← X hs, eO]
    --> ⊢ bil nJP nJP (fun p q => ∫ (x : Space), ω x * (chi (j_ix a p) x * chi (j_ix a q) x)) d d ≤ jX a s s
    refine le_of_eq_of_le (bil_congr (fun p hP q hQ => (tr_eq _ _ _ (pos p hP q hQ)).trans ?_) _ _) k
    --> p : ℕ;  hP : p < nJP;  q : ℕ;  hQ : q < nJP
    --> ⊢ p_nrm (p_cls (j_ix a p)) * p_nrm (p_cls (j_ix a q)) * gs_tr (p_exp (p_cls (j_ix a p))) (p_exp (p_cls (j_ix a q))) (-t_exp (t_cls (j_t a))) (‖pt (p_pos (j_ix a p)) - pt (p_pos (j_ix a q))‖ ^ 2) (‖pt (p_pos (j_ix a p)) - pt (t_pos (j_t a))‖ ^ 2) (‖pt (p_pos (j_ix a q)) - pt (t_pos (j_t a))‖ ^ 2) = j_Om a p q
    rw [gd_eq, gd_eq, gd_eq]; /-> ⊢ … * gs_tr (p_exp (p_cls (j_ix a p))) (p_exp (p_cls (j_ix a q))) (-t_exp (t_cls (j_t a))) (gd (p_pos (j_ix a p)) (p_pos (j_ix a q))) (gd (p_pos (j_ix a p)) (t_pos (j_t a))) (gd (p_pos (j_ix a q)) (t_pos (j_t a))) = j_Om a p q -/ rfl
  rw [X hs, X hr]
  --> ⊢ It (j_t a) u + Ljt * ∫ (x : Space), cmb nJP (j_ix a) d x * s x ≤ … + 2 * ∫ (x : Space), cmb nJP (j_ix a) d x * r x
  have rξ := rapid_cmb nJP (j_ix a) d
  --> rξ : Rapid (cmb nJP (j_ix a) d)
  generalize cmb nJP (j_ix a) d = ξ at *
  --> ξ : Space → ℝ;  iO : Integrable (fun x => ω x * (ξ x * ξ x)) volume
  --> eO : ∫ (x : Space), ω x * (ξ x * ξ x) = …
  --> X : ∀ {v : Space → ℝ}, Rapid v → jX a s v = ∫ (x : Space), ξ x * v x
  --> le : ∫ (x : Space), ω x * (ξ x * ξ x) ≤ ∫ (x : Space), ξ x * s x;  rξ : Rapid ξ
  --> ⊢ It (j_t a) u + Ljt * ∫ (x : Space), ξ x * s x ≤ … + 2 * ∫ (x : Space), ξ x * r x
  have key : ∫ x, (tg (j_t a) x * u x ^ 2 + 2 * Ljt * (ξ x * s x) - (1 + Ljt) * (tg (j_t a) x * s x ^ 2) -
      (1 + 1 / Ljt) * (tg (j_t a) x * r x ^ 2) - 2 * (ξ x * r x)) ≤ ∫ x, Ljt * (ω x * (ξ x * ξ x)) := by
    refine integral_mono (by fun_prop) (iO.const_mul _) fun x => ?_
    --> x : Space  ⊢ … ≤ Ljt * (ω x * (ξ x * ξ x))
    have h2 : 0 < tg (j_t a) x := gs_pos _
    have w : ω x = (tg (j_t a) x)⁻¹ := by simp only [ω, tg, gs, ← exp_neg, neg_mul]
    refine sub_nonneg.1 ((by positivity : 0 ≤ Ljt / tg (j_t a) x * (tg (j_t a) x * s x - ξ x - tg (j_t a) x * r x / Ljt) ^ 2).trans_eq ?_)
    --> ⊢ Ljt / tg (j_t a) x * (tg (j_t a) x * s x - ξ x - tg (j_t a) x * r x / Ljt) ^ 2 = Ljt * (ω x * (ξ x * ξ x)) - (… - 2 * (ξ x * r x))
    simp only [e, w]; field_simp; /-> ⊢ (Ljt * (tg (j_t a) x * s x - ξ x) - tg (j_t a) x * r x) ^ 2 = Ljt ^ 2 * ξ x ^ 2 - tg (j_t a) x * (Ljt * (tg (j_t a) x * (s x + r x) ^ 2 + Ljt * s x * ξ x * 2 - tg (j_t a) x * s x ^ 2 * (1 + Ljt)) - tg (j_t a) x * r x ^ 2 * (Ljt + 1) - Ljt * ξ x * r x * 2) -/ ring
  rw [integral_sub (by fun_prop) (by fun_prop), integral_sub (by fun_prop) (by fun_prop),
    integral_sub (by fun_prop) (by fun_prop), integral_add (by fun_prop) (by fun_prop)] at key
  --> key : ((((∫ (a_1 : Space), tg (j_t a) a_1 * u a_1 ^ 2) + ∫ (a : Space), 2 * Ljt * (ξ a * s a)) - ∫ (a_1 : Space), (1 + Ljt) * (tg (j_t a) a_1 * s a_1 ^ 2)) - ∫ (a_1 : Space), (1 + 1 / Ljt) * (tg (j_t a) a_1 * r a_1 ^ 2)) - ∫ (a : Space), 2 * (ξ a * r a) ≤ …
  simp only [integral_const_mul] at key
  --> key : (((… + 2 * Ljt * ∫ (a : Space), ξ a * s a) - (1 + Ljt) * ∫ (a_1 : Space), tg (j_t a) a_1 * s a_1 ^ 2) - (1 + 1 / Ljt) * ∫ (a_1 : Space), tg (j_t a) a_1 * r a_1 ^ 2) - 2 * ∫ (a : Space), ξ a * r a ≤ Ljt * ∫ (a : Space), ω a * (ξ a * ξ a)
  unfold It
  --> ⊢ (∫ (x : Space), tg (j_t a) x * u x ^ 2) + Ljt * ∫ (x : Space), ξ x * s x ≤ (((1 + Ljt) * ∫ (x : Space), tg (j_t a) x * s x ^ 2) + (1 + 1 / Ljt) * ∫ (x : Space), tg (j_t a) x * r x ^ 2) + 2 * ∫ (x : Space), ξ x * r x
  linarith only [key, mul_le_mul_of_nonneg_left le t0.le]

theorem jform_one (h : Gem.Facts) {a} (ha : a < 6) {u r : Fn} (c : ℕ → ℝ) (hu : Rapid u) (hr : Rapid r)
    (e : ∀ x, u x = cmb nM id c x + r x) :
    bil nM nJP (j_YY a) c (fun p => el u (j_idx a p)) + bil nJP nJP (j_H a) (fun p => el u (j_idx a p)) (fun p => el u (j_idx a p)) +
      (bil nJP nJP (j_Z 0 a) (fun p => el (cmb nM id c) (j_idx a p)) (fun p => el (cmb nM id c) (j_idx a p)) +
      bil nJP nJP (j_Z 1 a) (fun p => el (cmb nM id c) (j_idx a p)) (fun p => el r (j_idx a p)) +
      bil nJP nJP (j_Z 2 a) (fun p => el r (j_idx a p)) (fun p => el r (j_idx a p))) ≤
      jform (gu u) (It (j_t a) u) a + (1 + Ljt) * (j_E a * It (j_t a) (cmb nM id c)) + (1 + 1 / Ljt) * (j_E a * It (j_t a) r) := by
  have t0 := h.1.1
  --> t0 : 0 < Ljt
  have k := jrem_le h ha (u := fun x => u x - jy a u x) (s := fun x => cmb nM id c x - jy a u x) (by fun_prop) (by fun_prop) hr
    fun x => by simp only [e x]; /-> x : Space  ⊢ cmb nM id c x + r x - jy a u x = cmb nM id c x - jy a u x + r x -/ ring
  --> k : ((It (j_t a) fun x => u x - jy a u x) + Ljt * jX a (fun x => cmb nM id c x - jy a u x) fun x => cmb nM id c x - jy a u x) ≤ ((1 + Ljt) * It (j_t a) fun x => cmb nM id c x - jy a u x) + (1 + 1 / Ljt) * It (j_t a) r + 2 * jX a (fun x => cmb nM id c x - jy a u x) r
  have eZ : bil nJP nJP (j_Z 0 a) (fun p => el (cmb nM id c) (j_idx a p)) (fun p => el (cmb nM id c) (j_idx a p)) +
      bil nJP nJP (j_Z 1 a) (fun p => el (cmb nM id c) (j_idx a p)) (fun p => el r (j_idx a p)) +
      bil nJP nJP (j_Z 2 a) (fun p => el r (j_idx a p)) (fun p => el r (j_idx a p)) =
      j_E a * (Ljt * jX a (fun x => cmb nM id c x - jy a u x) (fun x => cmb nM id c x - jy a u x) - 2 * jX a (fun x => cmb nM id c x - jy a u x) r) := by
    have rs := rapid_cmb nM id c
    --> rs : Rapid (cmb nM id c)
    clear k
    generalize cmb nM id c = s at *
    --> s : Space → ℝ;  e : ∀ (x : Space), u x = s x + r x;  rs : Rapid s
    --> ⊢ (((bil nJP nJP (j_Z 0 a) (fun p => el s (j_idx a p)) fun p => el s (j_idx a p)) + bil nJP nJP (j_Z 1 a) (fun p => el s (j_idx a p)) fun p => el r (j_idx a p)) + …) = j_E a * ((Ljt * jX a (fun x => s x - jy a u x) fun x => s x - jy a u x) - 2 * jX a (fun x => s x - jy a u x) r)
    have e0 (p) : el u p = el s p + el r p := by simp only [el, e, mul_add]; /-> ⊢ ∫ (x : Space), chi p x * s x + chi p x * r x = (∫ (x : Space), chi p x * s x) + ∫ (x : Space), chi p x * r x -/ exact integral_add (by fun_prop) (by fun_prop)
    have e1 (p) : el (fun x => s x - jy a u x) (j_idx a p) = el s (j_idx a p) -
        ∑ j ∈ range (nJE + 1), j_Sf a j p * ∑ q ∈ range nJP, j_e a j q * el u (j_idx a q) := by
      rw [el]; simp only [mul_sub, mul_comm _ (jy a u _)]
      --> ⊢ ∫ (x : Space), chi (j_idx a p) x * s x - jy a u x * chi (j_idx a p) x = …
      rw [integral_sub (by fun_prop) (by fun_prop), jy_mul _ _ (rapid_chi _)]
      --> ⊢ (∫ (a_1 : Space), chi (j_idx a p) a_1 * s a_1) - ∑ j ∈ range (nJE + 1), (∫ (y : Space), fe a j y * u y) * ∫ (x : Space), ff a j x * chi (j_idx a p) x = …
      refine congrArg _ (sumc fun j _ => ?_)
      --> j : ℕ;  x✝ : j < nJE + 1
      --> ⊢ (∫ (y : Space), fe a j y * u y) * ∫ (x : Space), ff a j x * chi (j_idx a p) x = j_Sf a j p * ∑ q ∈ range nJP, j_e a j q * el u (j_idx a q)
      simp only [fe, ff, cmb_el _ _ _ hu, cmb_el _ _ _ (rapid_chi _)]
      --> ⊢ (∑ p ∈ range nJP, j_e a j p * el u (j_idx a p)) * ∑ p_1 ∈ range nJP, j_f a j p_1 * el (chi (j_idx a p)) (j_idx a p_1) = j_Sf a j p * ∑ p ∈ range nJP, j_e a j p * el u (j_idx a p)
      rw [mul_comm]; simp only [el, S_eq]; /-> ⊢ (∑ x ∈ range nJP, j_f a j x * b_S (j_idx a x) (j_idx a p)) * ∑ p ∈ range nJP, j_e a j p * ∫ (x : Space), chi (j_idx a p) x * u x = j_Sf a j p * ∑ p ∈ range nJP, j_e a j p * ∫ (x : Space), chi (j_idx a p) x * u x -/ rfl
    have e2 (i) : ∑ p ∈ range nJP, j_Lx a i p * el (fun x => s x - jy a u x) (j_idx a p) =
        ∑ p ∈ range nJP, j_Lx a i p * el s (j_idx a p) - ∑ p ∈ range nJP, j_N a i p * el u (j_idx a p) := by
      simp only [e1, mul_sub, sum_sub_distrib, j_N, j_LSf, dot_swap]
    unfold j_Z jX
    simp only [if_true, one_ne_zero, if_false, two_ne_zero, show (2 : ℕ) ≠ 1 by decide, bil_mul, bil_gram, e2, ← mul_add]
    congr 1
    rw [mul_sum, mul_sum, mul_sum, mul_sum, ← sum_add_distrib, ← sum_add_distrib, ← sum_sub_distrib]
    refine sumc fun i _ => ?_
    --> i : ℕ;  x✝ : i < nJP  ⊢ (long)
    simp only [e0, sub_mul (j_Lx _ _ _), add_mul (Ljt * _), mul_add (j_N _ _ _), mul_assoc Ljt, mul_assoc (2 : ℝ), sum_add_distrib, sum_sub_distrib, ← mul_sum]
    ring
  rw [eZ]
  --> ⊢ … + j_E a * ((Ljt * jX a (fun x => cmb nM id c x - jy a u x) fun x => cmb nM id c x - jy a u x) - 2 * jX a (fun x => cmb nM id c x - jy a u x) r) ≤ …
  clear eZ
  rw [jy_sq a u (rapid_cmb nM id c)] at k
  --> k : … ≤ (1 + Ljt) * ((It (j_t a) (cmb nM id c) - 2 * ∑ j ∈ range (nJE + 1), (∫ (y : Space), fe a j y * u y) * ∫ (x : Space), tg (j_t a) x * ff a j x * cmb nM id c x) + fin (gu u) (nJE + 1) (fe a) (fe a) fun j l => ∫ (x : Space), tg (j_t a) x * ff a j x * ff a l x) + (1 + 1 / Ljt) * It (j_t a) r + …
  obtain ⟨α, hα⟩ : ∃ α : ℕ → ℝ, ∀ j, ∑ p ∈ range nJP, j_e a j p * el u (j_idx a p) = α j := ⟨_, fun _ => rfl⟩
  have eα (j) : ∫ x, fe a j x * u x = α j := (cmb_el _ _ _ hu).trans (hα j)
  have ef (L) : fin (gu u) (nJE + 1) (fe a) (fe a) L = bil (nJE + 1) (nJE + 1) L α α :=
    sumc fun _ _ => sumc fun _ _ => by rw [gu, eα, eα]; /-> L : ℕ → ℕ → ℝ;  x✝² : x✝³ < nJE + 1;  x✝ : x✝¹ < nJE + 1  ⊢ L x✝³ x✝¹ * (α x✝³ * α x✝¹) = α x✝³ * L x✝³ x✝¹ * α x✝¹ -/ ring
  have i (n ι d j) : ∫ x, tg (j_t a) x * cmb n ι d x * ff a j x = ∑ p ∈ range n, d p * j_I2 a (ι p) j := by
    simp only [mul_assoc, ff]
    --> ⊢ ∫ (x : Space), tg (j_t a) x * (cmb n ι d x * cmb nJP (j_idx a) (j_f a j) x) = ∑ p ∈ range n, d p * j_I2 a (ι p) j
    rw [(cmb_wt _ _ fun _ _ _ _ => by fun_prop).2, bil_eq]; simp only [I_eq]; /-> ⊢ ∑ x ∈ range n, d x * ∑ x_1 ∈ range nJP, j_I (j_t a) (ι x) (j_idx a x_1) * j_f a j x_1 = ∑ p ∈ range n, d p * j_I2 a (ι p) j -/ rfl
  have i2 (j l) : ∫ x, tg (j_t a) x * ff a j x * ff a l x = _ := i nJP (j_idx a) (j_f a j) l
  --> i2 : ∀ (j l : ℕ), ∫ (x : Space), tg (j_t a) x * ff a j x * ff a l x = ∑ p ∈ range nJP, j_f a j p * j_I2 a (j_idx a p) l
  simp only [mul_right_comm _ _ (cmb nM id c _), i, i2, ef, eα, id, mul_comm (c _)] at k
  --> k : … ≤ (1 + Ljt) * (It (j_t a) (cmb nM id c) - 2 * ∑ x ∈ range (nJE + 1), α x * ∑ x_1 ∈ range nM, j_I2 a x_1 x * c x_1 + bil (nJE + 1) (nJE + 1) (fun j l => ∑ p ∈ range nJP, j_f a j p * j_I2 a (j_idx a p) l) α α) + (1 + 1 / Ljt) * It (j_t a) r + …
  rw [jform, jrem_eq a hu, ef]
  --> ⊢ … ≤ (bil (nJE + 1) (nJE + 1) (j_L a) α α - j_E a * It (j_t a) fun x => u x - jy a u x) + … + …
  unfold j_YY j_H
  --> ⊢ ((bil nM nJP (fun q p => 2 * ((1 + Ljt) * j_E a) * ∑ j ∈ range (nJE + 1), j_I2 a q j * j_e a j p) c fun p => el u (j_idx a p)) + bil nJP nJP (fun p q => ∑ j ∈ range (nJE + 1), j_e a j p * j_L3 a q j) (fun p => el u (j_idx a p)) fun p => el u (j_idx a p)) + … ≤ …
  simp only [j_L3, bil_mul, bil_conj, hα]
  --> ⊢ ((2 * ((1 + Ljt) * j_E a) * bil nM nJP (fun i j => ∑ j_1 ∈ range (nJE + 1), j_I2 a i j_1 * j_e a j_1 j) c fun p => el u (j_idx a p)) + bil (nJE + 1) (nJE + 1) (j_L2 a) (fun u => α u) fun u => α u) + … ≤ …
  rw [bil_gram nM nJP _ fun j q => j_I2 a q j]
  --> ⊢ (2 * ((1 + Ljt) * j_E a) * ∑ u_1 ∈ range (nJE + 1), (∑ p ∈ range nM, j_I2 a p u_1 * c p) * ∑ q ∈ range nJP, j_e a u_1 q * el u (j_idx a q) + …) + … ≤ …
  unfold j_L2
  --> ⊢ (… + bil (nJE + 1) (nJE + 1) (fun j l => j_L a j l - (1 + Ljt) * j_E a * ∑ p ∈ range nJP, j_f a j p * j_I2 a (j_idx a p) l) (fun u => α u) fun u => α u) + … ≤ …
  simp only [hα, bil_sub, bil_mul, mul_comm _ (α _)]
  --> ⊢ 2 * ((1 + Ljt) * j_E a) * ∑ x ∈ range (nJE + 1), α x * ∑ p ∈ range nM, j_I2 a p x * c p + ((bil (nJE + 1) (nJE + 1) (j_L a) (fun u => α u) fun u => α u) - (1 + Ljt) * j_E a * bil (nJE + 1) (nJE + 1) (fun i j => ∑ p ∈ range nJP, j_f a i p * j_I2 a (j_idx a p) j) (fun u => α u) fun u => α u) + … ≤ …
  linarith [mul_le_mul_of_nonneg_left k (h.2.1 a ha).2.2.1.le]

abbrev JI := (s : Fin nJS) × (Fin 3 → Fin (j_n s))

theorem sep1 (F : ℕ → ℕ → ℕ → ℝ) (c : ℕ → ℝ) : ∑ k : JI, c k.1 * ∏ d : Fin 3, F k.1 d (k.2 d) =
    ∑ s ∈ range nJS, c s * ∏ d ∈ range 3, ∑ i ∈ range (j_n s), F s d i := by
  simp only [sum_range, prod_range, Fintype.sum_sigma, Fintype.prod_sum, mul_sum]

theorem sep2 (F : ℕ → ℕ → ℕ → ℕ → ℕ → ℝ) : ∑ k : JI, ∑ l : JI, ∏ d : Fin 3, F k.1 l.1 d (k.2 d) (l.2 d) =
    ∑ s ∈ range nJS, ∑ t ∈ range nJS, ∏ d ∈ range 3, ∑ i ∈ range (j_n s), ∑ l ∈ range (j_n t), F s t d i l := by
  simp only [sum_range, prod_range, Fintype.sum_sigma, Fintype.prod_sum]
  --> ⊢ ∑ x, ∑ x_1, ∑ x_2, ∑ x_3, ∏ x_4, F ↑x ↑x_2 ↑x_4 ↑(x_1 x_4) ↑(x_3 x_4) = ∑ i, ∑ i_1, ∑ x, ∑ x_1, ∏ i_2, F ↑i ↑i_1 ↑i_2 ↑(x i_2) ↑(x_1 i_2)
  exact sum_congr rfl fun _ _ => sum_comm

theorem ov_prod (a b : ℝ) (A B : Space) : gs_ov a b (‖A - B‖ ^ 2) = ∏ d, j_ov a b (A d - B d) := by
  simp only [j_ov, prod_mul_distrib, ← exp_sum, prod_const, card_univ, Fintype.card_fin, gs_ov, nsq, mul_sum]

theorem tr_prod (a b c : ℝ) (A B C : Space) :
    gs_tr a b c (‖A - B‖ ^ 2) (‖A - C‖ ^ 2) (‖B - C‖ ^ 2) = ∏ d, j_tr a b c (A d - B d) (A d - C d) (B d - C d) := by
  simp only [j_tr, prod_mul_distrib, ← exp_sum, prod_const, card_univ, Fintype.card_fin, gs_tr, nsq]
  --> ⊢ √(π / (a + b + c)) ^ 3 * rexp (-((a * b * ∑ x, (A.ofLp x - B.ofLp x) ^ 2 + a * c * ∑ x, (A.ofLp x - C.ofLp x) ^ 2 + b * c * ∑ x, (B.ofLp x - C.ofLp x) ^ 2) / (a + b + c))) = √(π / (a + b + c)) ^ 3 * rexp (∑ x, -((a * b * (A.ofLp x - B.ofLp x) ^ 2 + a * c * (A.ofLp x - C.ofLp x) ^ 2 + b * c * (B.ofLp x - C.ofLp x) ^ 2) / (a + b + c)))
  congr 2; simp only [Fin.sum_univ_three]; ring

noncomputable def pX (a s : ℕ) (k : Fin 3 → Fin (j_n s)) : Space := .toLp 2 fun d => j_h s * (j_off a s d + k d : ℕ) + -100
noncomputable def pY (a : ℕ) (k : JI) : Space := .toLp 2 fun d => j_Y a k.1 d (k.2 d)
noncomputable def jg (a : ℕ) (k : JI) (x : Space) : ℝ := gs (j_beta a k.1) (pY a k) x
noncomputable def jf (a : ℕ) (k : JI) (x : Space) : ℝ := gs (j_b k.1) (pX a k.1 k.2) x
noncomputable def jν (a : ℕ) (k : JI) : ℝ := ∏ d : Fin 3, j_u a k.1 d (k.2 d)

theorem gem_amp (h : Gem.Facts) {a} (ha : a < 6) {N up : ℕ} {ψ : Config N → ℝ} (hP : Pauli up ψ) (hψ : Test ψ)
    (h1 : ⟪embed up ψ, embed up ψ⟫ = 1) :
    jform (gam (embed up ψ)) (∑ i, ∫ x, tg (j_t a) (x i) * ψ x ^ 2) a + j_self a ≤
      2 * ∑ k : JI, jν a k * amp (embed up ψ) (fe a 0) 0 1 (jg a k) (jg a k) + j_const a ∧ ∫ x, fe a 0 x * fe a 0 x = 1 := by
  obtain ⟨nn, ⟨K0, ε0⟩, E0, -, hθ, hβ⟩ := h.2.1 a ha
  --> nn : 0 < j_nn a;  K0 : 0 ≤ j_K a 0 0;  ε0 : 0 < j_eps a;  E0 : 0 < j_E a
  --> hθ : ∀ j < nJE, 0 ≤ j_th a j ∧ j_th a j ≤ 1
  --> hβ : ∀ s < nJS, j_b s < 2 * j_beta a s ∧ t_exp (t_cls (j_t a)) < j_beta a s
  have t0 := t_exp_pos (t_cls (j_t a))
  --> t0 : 0 < t_exp (t_cls (j_t a))
  have β1 (k : JI) := (hβ k.1 k.1.2).2
  --> β1 : ∀ (k : JI), t_exp (t_cls (j_t a)) < j_beta a ↑k.fst
  have β0 (k : JI) := t0.trans (β1 k)
  --> β0 : ∀ (k : JI), 0 < j_beta a ↑k.fst
  have rg (k : JI) : Rapid (jg a k) := (trial_gs (β0 k)).rapid
  have ee (j l) : ∫ x, fe a j x * fe a l x = j_ee a j l := (cmb_ov ..).trans (bil_eq ..)
  have nφ : ∫ x, fe a 0 x * fe a 0 x = 1 := by
    refine (cmb_ov ..).trans (Eq.trans ?_ (div_self nn.ne'))
    --> ⊢ bil nJP nJP (fun p q => b_S (j_idx a p) (j_idx a q)) (j_e a 0) (j_e a 0) = j_nn a / j_nn a
    nth_rw 1 [j_nn]
    --> ⊢ … = (∑ p ∈ range nJP, ∑ q ∈ range nJP, j_raw a 0 p * j_S a p q * j_raw a 0 q) / j_nn a
    simp only [sum_div]
    --> ⊢ … = ∑ x ∈ range nJP, ∑ i ∈ range nJP, j_raw a 0 x * j_S a x i * j_raw a 0 i / j_nn a
    refine sumc fun p _ => sumc fun q _ => ?_
    --> p : ℕ;  x✝¹ : p < nJP;  q : ℕ;  x✝ : q < nJP
    --> ⊢ j_e a 0 p * … p q * j_e a 0 q = j_raw a 0 p * j_S a p q * j_raw a 0 q / j_nn a
    rw [j_e, j_e, div_mul_eq_mul_div, div_mul_div_comm, mul_self_sqrt nn.le]; /-> ⊢ j_raw a 0 p * … * j_raw a 0 q / j_nn a = … -/ rfl
  refine ⟨?_, nφ⟩
  --> ⊢ jform (gam (embed up ψ)) (∑ i, ∫ (x : Config N), tg (j_t a) (x i) * ψ x ^ 2) a + j_self a ≤ 2 * ∑ k, jν a k * amp (embed up ψ) (fe a 0) 0 1 (jg a k) (jg a k) + j_const a
  have o (k : JI) (p) : el (jg a k) (j_idx a p) = j_nr a p * ∏ d : Fin 3, j_o a k.1 d p (k.2 d) := by
    simp only [el, chi, jg, mul_assoc, integral_const_mul]
    --> ⊢ p_nrm (p_cls (j_idx a p)) * ∫ (a_1 : Space), gs (p_exp (p_cls (j_idx a p))) (pt (p_pos (j_idx a p))) a_1 * gs (j_beta a ↑k.fst) (pY a k) a_1 = …
    rw [gs_overlap (add_pos (p_exp_pos _) (β0 k)), ov_prod]; simp only [pt_apply]; /-> ⊢ p_nrm (p_cls (j_idx a p)) * ∏ x, j_ov (p_exp (p_cls (j_idx a p))) (j_beta a ↑k.fst) (p_pos (j_idx a p) ↑x - (pY a k).ofLp x) = … -/ rfl
  let ω := gs (-t_exp (t_cls (j_t a))) (pt (t_pos (j_t a)))
  obtain ⟨M, hM⟩ : ∃ M : JI → JI → ℝ, ∀ k l, ∫ x, ω x * (jg a k x * jg a l x) = M k l := ⟨_, fun _ _ => rfl⟩
  have pp (k l : JI) : 0 < j_beta a k.1 + j_beta a l.1 + -t_exp (t_cls (j_t a)) := by linarith [β0 k, β1 l]
  have eM (k l : JI) : M k l = _ := (hM k l).symm.trans (gs_triple (A := pY a k) (B := pY a l) (C := pt (t_pos (j_t a))) (pp k l))
  --> eM : ∀ (k l : JI), M k l = gs_tr (j_beta a ↑k.fst) (j_beta a ↑l.fst) (-t_exp (t_cls (j_t a))) (‖pY a k - pY a l‖ ^ 2) (‖pY a k - pt (t_pos (j_t a))‖ ^ 2) (‖pY a l - pt (t_pos (j_t a))‖ ^ 2)
  have iM (k l : JI) : Integrable fun x => ω x * (jg a k x * jg a l x) :=
    .of_integral_ne_zero (by have := pp k l; rw [hM, eM]; unfold gs_tr; positivity)
  have νM (k l : JI) : jν a k * M k l * jν a l = ∏ d : Fin 3, j_M a k.1 l.1 d (k.2 d) (l.2 d) := by
    rw [eM, tr_prod, mul_right_comm]; simp only [jν, ← prod_mul_distrib, pt_apply]; /-> ⊢ ∏ x, j_u a ↑k.fst ↑x ↑(k.snd x) * j_u a ↑l.fst ↑x ↑(l.snd x) * j_tr (j_beta a ↑k.fst) (j_beta a ↑l.fst) (-t_exp (t_cls (j_t a))) ((pY a k).ofLp x - (pY a l).ofLp x) ((pY a k).ofLp x - t_pos (j_t a) ↑x) ((pY a l).ofLp x - t_pos (j_t a) ↑x) = … -/ rfl
  have qM (z : JI → ℝ) : Integrable (fun x => ω x * (∑ k, z k * jg a k x) ^ 2 / j_E a) ∧
      ∫ x, ω x * (∑ k, z k * jg a k x) ^ 2 / j_E a = ∑ k, ∑ l, z k * (M k l / j_E a) * z l := by
    have e (x) : ω x * (∑ k, z k * jg a k x) ^ 2 / j_E a = ∑ k, ∑ l, z k * (ω x * (jg a k x * jg a l x) / j_E a) * z l := by
      rw [sq, sum_mul_sum]; simp only [mul_sum, sum_div]; /-> ⊢ ∑ x_1, ∑ i, ω x * (z x_1 * jg a x_1 x * (z i * jg a i x)) / j_E a = … -/ exact sum_congr rfl fun _ _ => sum_congr rfl fun _ _ => by ring
    have i (k l) (_ : l ∈ univ) := (((iM k l).div_const (j_E a)).const_mul (z k)).mul_const (z l)
    --> i : ∀ (k l : JI), l ∈ univ → Integrable (fun x => z k * (ω x * (jg a k x * jg a l x) / j_E a) * z l) volume
    have i2 (k) (_ : k ∈ univ) := integrable_finsetSum _ (i k)
    --> i2 : ∀ k ∈ univ, Integrable (fun a_1 => ∑ i, z k * (ω a_1 * (jg a k a_1 * jg a i a_1) / j_E a) * z i) volume
    simp only [e]
    --> ⊢ Integrable (fun x => ∑ k, ∑ l, z k * (ω x * (jg a k x * jg a l x) / j_E a) * z l) volume ∧ ∫ (x : Space), ∑ k, ∑ l, z k * (ω x * (jg a k x * jg a l x) / j_E a) * z l = …
    refine ⟨integrable_finsetSum _ i2, ?_⟩
    --> ⊢ ∫ (x : Space), ∑ k, ∑ l, z k * (ω x * (jg a k x * jg a l x) / j_E a) * z l = ∑ k, ∑ l, z k * (M k l / j_E a) * z l
    rw [integral_finsetSum _ i2]
    --> ⊢ ∑ i, ∫ (a_1 : Space), ∑ i_1, z i * (ω a_1 * (jg a i a_1 * jg a i_1 a_1) / j_E a) * z i_1 = …
    simp only [integral_finsetSum _ (i _), integral_mul_const, integral_const_mul, integral_div, hM]
  have sy0 (k l) : M k l = M l k := by simp only [← hM, mul_comm (jg a k _)]
  have sy (k l) : M k l / j_E a = M l k / j_E a := by rw [sy0]
  have pos (z : JI → ℝ) : 0 ≤ ∑ k, ∑ l, z k * (M k l / j_E a) * z l :=
    (qM z).2 ▸ integral_nonneg fun x => div_nonneg (mul_nonneg (gs_pos _).le (sq_nonneg _)) E0.le
  obtain ⟨c, hc⟩ : ∃ c : JI → ℕ → ℝ, ∀ k j, ∫ x, ff a j x * jg a k x = c k j := ⟨_, fun _ _ => rfl⟩
  obtain ⟨d, hd⟩ : ∃ d : JI → Fn, ∀ k, d k = fun x => ∑ j ∈ range (nJE + 1), c k j * fe a j x := ⟨_, fun _ => rfl⟩
  have rd (k) : Rapid (d k) := by rw [hd]; /-> ⊢ Rapid fun x => ∑ j ∈ range (nJE + 1), c k j * fe a j x -/ fun_prop
  have dv (k) {v : Fn} (hv : Rapid v) : ∫ x, d k x * v x = ∑ j ∈ range (nJE + 1), c k j * ∫ x, fe a j x * v x := by
    rw [hd]; /-> ⊢ ∫ (x : Space), (fun x => ∑ j ∈ range (nJE + 1), c k j * fe a j x) x * v x = … -/ exact int_sum _ fun _ _ => by fun_prop
  have conj {κ : Type} [Fintype κ] (w : κ → ℝ) (k l : κ → JI) (T : ℕ → ℕ → ℝ)
      (hT : ∀ p q, ∑ i, w i * (el (jg a (k i)) (j_idx a p) * el (jg a (l i)) (j_idx a q)) = T p q) (x y : ℕ → ℝ) :
      ∑ i, w i * ((∫ t, cmb nJP (j_idx a) x t * jg a (k i) t) * ∫ t, cmb nJP (j_idx a) y t * jg a (l i) t) =
        ∑ p ∈ range nJP, x p * ∑ q ∈ range nJP, T p q * y q := by
    simp only [cmb_el _ _ _ (rg _), sum_mul_sum, ← hT]
    --> ⊢ ∑ x_1, w x_1 * ∑ i ∈ range nJP, ∑ j ∈ range nJP, x i * el (jg a (k x_1)) (j_idx a i) * (y j * el (jg a (l x_1)) (j_idx a j)) = ∑ x_1 ∈ range nJP, x x_1 * ∑ x ∈ range nJP, (∑ i, w i * (el (jg a (k i)) (j_idx a x_1) * el (jg a (l i)) (j_idx a x))) * y x
    simp only [mul_sum, sum_mul]
    --> ⊢ ∑ x_1, ∑ x_2 ∈ range nJP, ∑ i ∈ range nJP, w x_1 * (x x_2 * el (jg a (k x_1)) (j_idx a x_2) * (y i * el (jg a (l x_1)) (j_idx a i))) = ∑ x_1 ∈ range nJP, ∑ x_2 ∈ range nJP, ∑ i, x x_1 * (w i * (el (jg a (k i)) (j_idx a x_1) * el (jg a (l i)) (j_idx a x_2)) * y x_2)
    rw [sum_comm]; refine sumc fun p _ => ?_
    --> p : ℕ;  x✝ : p < nJP
    --> ⊢ ∑ x_1, ∑ i ∈ range nJP, w x_1 * (x p * el (jg a (k x_1)) (j_idx a p) * …) = ∑ x_1 ∈ range nJP, ∑ i, x p * (w i * (el (jg a (k i)) (j_idx a p) * el (jg a (l i)) (j_idx a x_1)) * y x_1)
    rw [sum_comm]; /-> ⊢ ∑ y_1 ∈ range nJP, ∑ x_1, w x_1 * (x p * el (jg a (k x_1)) (j_idx a p) * (y y_1 * el (jg a (l x_1)) (j_idx a y_1))) = … -/ exact sumc fun q _ => sum_congr rfl fun _ _ => by ring
  have eK (j l) : ∑ k, jν a k * (c k j * c k l) = j_K a j l := by
    simp only [← hc]
    --> ⊢ ∑ x, jν a x * ((∫ (x_1 : Space), ff a j x_1 * jg a x x_1) * ∫ (x_1 : Space), ff a l x_1 * jg a x x_1) = j_K a j l
    refine conj (jν a) id id (j_K0 a) (fun p q => ?_) _ _
    --> p q : ℕ  ⊢ ∑ i, jν a i * (el (jg a (id i)) (j_idx a p) * el (jg a (id i)) (j_idx a q)) = j_K0 a p q
    rw [j_K0, mul_sum, ← sep1 (fun s k i => j_u a s k i * j_o a s k p i * j_o a s k q i) fun _ => j_nr a p * j_nr a q]
    --> ⊢ … = ∑ k, j_nr a p * j_nr a q * ∏ d, j_u a ↑k.fst ↑d ↑(k.snd d) * j_o a (↑k.fst) (↑d) p ↑(k.snd d) * j_o a (↑k.fst) (↑d) q ↑(k.snd d)
    exact sum_congr rfl fun k _ => by simp only [id, o, jν, prod_mul_distrib]; /-> k : JI;  x✝ : k ∈ univ  ⊢ (∏ d, j_u a ↑k.fst ↑d ↑(k.snd d)) * ((j_nr a p * ∏ d, j_o a (↑k.fst) (↑d) p ↑(k.snd d)) * (j_nr a q * ∏ d, j_o a (↑k.fst) (↑d) q ↑(k.snd d))) = j_nr a p * j_nr a q * (((∏ d, j_u a ↑k.fst ↑d ↑(k.snd d)) * ∏ d, j_o a (↑k.fst) (↑d) p ↑(k.snd d)) * ∏ d, j_o a (↑k.fst) (↑d) q ↑(k.snd d)) -/ ring
  have eD := conj (fun i : JI × JI => jν a i.1 * M i.1 i.2 * jν a i.2) Prod.fst Prod.snd (j_D0 a) fun p q => by
    --> p q : ℕ
    --> ⊢ ∑ i, jν a i.1 * M i.1 i.2 * jν a i.2 * (el (jg a i.1) (j_idx a p) * el (jg a i.2) (j_idx a q)) = j_D0 a p q
    simp only [j_D0, j_Mo, mul_sum _ _ (j_o _ _ _ _ _)]
    --> ⊢ … = j_nr a p * j_nr a q * ∑ x ∈ range nJS, ∑ x_1 ∈ range nJS, ∏ x_2 ∈ range 3, ∑ i ∈ range (j_n x), ∑ i_1 ∈ range (j_n x_1), j_o a x x_2 p i * (j_M a x x_1 x_2 i i_1 * j_o a x_1 x_2 q i_1)
    rw [← sep2 fun s t k i l => j_o a s k p i * (j_M a s t k i l * j_o a t k q l), Fintype.sum_prod_type]
    --> ⊢ ∑ x, ∑ y, jν a (x, y).1 * M (x, y).1 (x, y).2 * jν a (x, y).2 * (el (jg a (x, y).1) (j_idx a p) * el (jg a (x, y).2) (j_idx a q)) = j_nr a p * j_nr a q * ∑ k, ∑ l, ∏ d, j_o a (↑k.fst) (↑d) p ↑(k.snd d) * (j_M a ↑k.fst ↑l.fst ↑d ↑(k.snd d) ↑(l.snd d) * j_o a (↑l.fst) (↑d) q ↑(l.snd d))
    simp only [mul_sum]
    --> ⊢ ∑ x, ∑ x_1, jν a x * M x x_1 * jν a x_1 * (el (jg a x) (j_idx a p) * el (jg a x_1) (j_idx a q)) = ∑ x, ∑ i, j_nr a p * j_nr a q * ∏ d, j_o a (↑x.fst) (↑d) p ↑(x.snd d) * (j_M a ↑x.fst ↑i.fst ↑d ↑(x.snd d) ↑(i.snd d) * j_o a (↑i.fst) (↑d) q ↑(i.snd d))
    exact sum_congr rfl fun k _ => sum_congr rfl fun l _ => by simp only [νM, o, prod_mul_distrib]; /-> k : JI;  x✝¹ : k ∈ univ;  l : JI;  x✝ : l ∈ univ  ⊢ (∏ d, j_M a ↑k.fst ↑l.fst ↑d ↑(k.snd d) ↑(l.snd d)) * ((j_nr a p * ∏ d, j_o a (↑k.fst) (↑d) p ↑(k.snd d)) * (j_nr a q * ∏ d, j_o a (↑l.fst) (↑d) q ↑(l.snd d))) = j_nr a p * j_nr a q * ((∏ d, j_o a (↑k.fst) (↑d) p ↑(k.snd d)) * ((∏ d, j_M a ↑k.fst ↑l.fst ↑d ↑(k.snd d) ↑(l.snd d)) * ∏ d, j_o a (↑l.fst) (↑d) q ↑(l.snd d))) -/ ring
  --> eD : ∀ (x y : ℕ → ℝ), ∑ i, jν a i.1 * M i.1 i.2 * jν a i.2 * ((∫ (t : Space), cmb nJP (j_idx a) x t * jg a i.1 t) * ∫ (t : Space), cmb nJP (j_idx a) y t * jg a i.2 t) = ∑ p ∈ range nJP, x p * ∑ q ∈ range nJP, j_D0 a p q * y q
  simp only [Fintype.sum_prod_type] at eD
  --> eD : ∀ (x y : ℕ → ℝ), ∑ x_1, ∑ x_2, jν a x_1 * M x_1 x_2 * jν a x_2 * ((∫ (t : Space), cmb nJP (j_idx a) x t * jg a x_1 t) * ∫ (t : Space), cmb nJP (j_idx a) y t * jg a x_2 t) = …
  have rest : ∑ k, ∑ l, jν a k * M k l * jν a l * ∫ x, (jg a k x + 1 * d k x) * (jg a l x + 1 * d l x) = j_rest a := by
    have e (k l) : ∫ x, (jg a k x + 1 * d k x) * (jg a l x + 1 * d l x) =
        (∫ x, jg a k x * jg a l x) + (∫ x, d l x * jg a k x) + (∫ x, d k x * jg a l x) + ∫ x, d k x * d l x := by
      rw [← integral_add (by fun_prop) (by fun_prop), ← integral_add (by fun_prop) (by fun_prop),
        ← integral_add (by fun_prop) (by fun_prop)]
      --> ⊢ … = ∫ (a_1 : Space), jg a k a_1 * jg a l a_1 + d l a_1 * jg a k a_1 + d k a_1 * jg a l a_1 + d k a_1 * d l a_1
      congr 1; ext x; /-> x : Space  ⊢ … = jg a k x * jg a l x + d l x * jg a k x + d k x * jg a l x + d k x * d l x -/ ring
    have s : ∑ k, ∑ l, jν a k * M k l * jν a l * (∫ x, d k x * jg a l x) = ∑ k, ∑ l, jν a k * M k l * jν a l * ∫ x, d l x * jg a k x := by
      rw [sum_comm]; /-> ⊢ ∑ y, ∑ x, jν a x * M x y * jν a y * ∫ (x_1 : Space), d x x_1 * jg a y x_1 = … -/ exact sum_congr rfl fun k _ => sum_congr rfl fun l _ => by rw [sy0]; /-> k : JI;  x✝¹ : k ∈ univ;  l : JI;  x✝ : l ∈ univ  ⊢ jν a l * M k l * jν a k * ∫ (x : Space), d l x * jg a k x = … -/ ring
    simp only [e]
    --> ⊢ ∑ x, ∑ x_1, jν a x * M x x_1 * jν a x_1 * ((((∫ (x_2 : Space), jg a x x_2 * jg a x_1 x_2) + ∫ (x_2 : Space), d x_1 x_2 * jg a x x_2) + ∫ (x_2 : Space), d x x_2 * jg a x_1 x_2) + ∫ (x_2 : Space), d x x_2 * d x_1 x_2) = j_rest a
    simp only [mul_add, sum_add_distrib]
    --> ⊢ (((∑ x, ∑ x_1, jν a x * M x x_1 * jν a x_1 * ∫ (x_2 : Space), jg a x x_2 * jg a x_1 x_2) + ∑ x, ∑ x_1, jν a x * M x x_1 * jν a x_1 * …) + ∑ x, ∑ x_1, jν a x * M x x_1 * jν a x_1 * …) + ∑ x, ∑ x_1, jν a x * M x x_1 * jν a x_1 * … = j_rest a
    rw [s, add_assoc _ (∑ k, ∑ l, _ * ∫ x, d l x * jg a k x) (∑ k, ∑ l, _ * ∫ x, d l x * jg a k x), ← two_mul, j_rest]
    --> ⊢ (… + 2 * ∑ k, ∑ l, jν a k * M k l * jν a l * ∫ (x : Space), d l x * jg a k x) + … = ∑ s ∈ range nJS, ∑ t ∈ range nJS, ∏ k ∈ range 3, ∑ i ∈ range (j_n s), ∑ l ∈ range (j_n t), j_M a s t k i l * j_ov (j_beta a s) (j_beta a t) (j_Y a s k i - j_Y a t k l) + 2 * ∑ j ∈ range (nJE + 1), ∑ p ∈ range nJP, j_e a j p * j_D1 a j p + ∑ j ∈ range (nJE + 1), ∑ l ∈ range (nJE + 1), j_ee a j l * j_D a j l
    refine congr($(?_) + 2 * $(?_) + $(?_))
    --> ⊢ ∑ x, ∑ x_1, jν a x * M x x_1 * jν a x_1 * ∫ (x_2 : Space), jg a x x_2 * jg a x_1 x_2 = ∑ s ∈ range nJS, ∑ t ∈ range nJS, ∏ k ∈ range 3, ∑ i ∈ range (j_n s), ∑ l ∈ range (j_n t), j_M a s t k i l * j_ov (j_beta a s) (j_beta a t) (j_Y a s k i - j_Y a t k l)
    · rw [← sep2 fun s t k i l => j_M a s t k i l * j_ov (j_beta a s) (j_beta a t) (j_Y a s k i - j_Y a t k l)]
      --> ⊢ … = ∑ k, ∑ l, ∏ d, j_M a ↑k.fst ↑l.fst ↑d ↑(k.snd d) ↑(l.snd d) * j_ov (j_beta a ↑k.fst) (j_beta a ↑l.fst) (j_Y a ↑k.fst ↑d ↑(k.snd d) - j_Y a ↑l.fst ↑d ↑(l.snd d))
      refine sum_congr rfl fun k _ => sum_congr rfl fun l _ => ?_
      --> k : JI;  x✝¹ : k ∈ univ;  l : JI;  x✝ : l ∈ univ
      --> ⊢ jν a k * M k l * jν a l * ∫ (x : Space), jg a k x * jg a l x = …
      simp only [νM, jg, gs_overlap (add_pos (β0 k) (β0 l)), ov_prod, prod_mul_distrib]; /-> ⊢ (∏ d, …) * ∏ x, j_ov (j_beta a ↑k.fst) (j_beta a ↑l.fst) ((pY a k).ofLp x - (pY a l).ofLp x) = (∏ d, j_M a ↑k.fst ↑l.fst ↑d ↑(k.snd d) ↑(l.snd d)) * ∏ x, j_ov (j_beta a ↑k.fst) (j_beta a ↑l.fst) (j_Y a ↑k.fst ↑x ↑(k.snd x) - j_Y a ↑l.fst ↑x ↑(l.snd x)) -/ rfl
    --> ⊢ ∑ k, ∑ l, jν a k * M k l * jν a l * ∫ (x : Space), d l x * jg a k x = ∑ j ∈ range (nJE + 1), ∑ p ∈ range nJP, j_e a j p * j_D1 a j p
    · simp only [dv _ (rg _), mul_sum, sum_comm (t := range (nJE + 1))]
      --> ⊢ ∑ y ∈ range (nJE + 1), ∑ x, ∑ x_1, jν a x * M x x_1 * jν a x_1 * (c x_1 y * ∫ (x_2 : Space), fe a y x_2 * jg a x x_2) = …
      refine sumc fun j _ => Eq.trans ?_ (eD (j_e a j) (j_f a j))
      --> j : ℕ;  x✝ : j < nJE + 1
      --> ⊢ ∑ x, ∑ x_1, jν a x * M x x_1 * jν a x_1 * (c x_1 j * ∫ (x_2 : Space), fe a j x_2 * jg a x x_2) = ∑ x, ∑ x_1, jν a x * M x x_1 * jν a x_1 * ((∫ (t : Space), cmb nJP (j_idx a) (j_e a j) t * jg a x t) * ∫ (t : Space), cmb nJP (j_idx a) (j_f a j) t * jg a x_1 t)
      simp only [mul_comm (c _ _)]; simp only [← hc]; /-> ⊢ ∑ x, ∑ x_1, jν a x * M x x_1 * jν a x_1 * ((∫ (x_2 : Space), fe a j x_2 * jg a x x_2) * ∫ (x : Space), ff a j x * jg a x_1 x) = … -/ rfl
    --> ⊢ ∑ x, ∑ x_1, jν a x * M x x_1 * jν a x_1 * ∫ (x_2 : Space), d x x_2 * d x_1 x_2 = ∑ j ∈ range (nJE + 1), ∑ l ∈ range (nJE + 1), j_ee a j l * j_D a j l
    · have e2 (k l) : ∫ x, d k x * d l x = ∑ j ∈ range (nJE + 1), ∑ i ∈ range (nJE + 1), j_ee a j i * (c k j * c l i) := by
        rw [hd, hd, integral_sum_mul_sum _ _ _ _ fun _ _ _ _ => by fun_prop]
        --> ⊢ ∑ i ∈ range (nJE + 1), ∑ j ∈ range (nJE + 1), (c k i * ∫ (x : Space), fe a i x * fe a j x) * c l j = …
        exact sumc fun _ _ => sumc fun _ _ => by rw [ee]; /-> x✝² : x✝³ < nJE + 1;  x✝ : x✝¹ < nJE + 1  ⊢ c k x✝³ * j_ee a x✝³ x✝¹ * c l x✝¹ = j_ee a x✝³ x✝¹ * (c k x✝³ * c l x✝¹) -/ ring
      simp only [e2, mul_sum, sum_comm (s := univ) (t := range (nJE + 1))]
      --> ⊢ ∑ x ∈ range (nJE + 1), ∑ y ∈ range (nJE + 1), ∑ x_1, ∑ x_2, jν a x_1 * M x_1 x_2 * jν a x_2 * (j_ee a x y * (c x_1 x * c x_2 y)) = …
      refine sumc fun j _ => sumc fun i _ => ?_
      --> j : ℕ;  x✝¹ : j < nJE + 1;  i : ℕ;  x✝ : i < nJE + 1
      --> ⊢ ∑ x, ∑ x_1, jν a x * M x x_1 * jν a x_1 * (j_ee a j i * (c x j * c x_1 i)) = j_ee a j i * j_D a j i
      simp only [mul_left_comm _ (j_ee _ _ _), ← mul_sum, ← hc]
      --> ⊢ j_ee a j i * ∑ i_1, ∑ i_2, jν a i_1 * M i_1 i_2 * jν a i_2 * ((∫ (x : Space), ff a j x * jg a i_1 x) * ∫ (x : Space), ff a i x * jg a i_2 x) = j_ee a j i * j_D a j i
      exact congrArg _ (eD (j_f a j) (j_f a i))
  have Φ1 (s t) := ((destroy_le (rapid_fe a 0) nφ t _).trans (destroy_le (rapid_fe a 0) nφ s (embed up ψ))).trans h1.le
  --> Φ1 : ∀ (s t : ℕ), ⟪(destroy t (fe a 0)) ((destroy s (fe a 0)) (embed up ψ)), (destroy t (fe a 0)) ((destroy s (fe a 0)) (embed up ψ))⟫ ≤ 1
  have V := vector_le hP hψ (h := fun k x => jg a k x + -1 * d k x) (fun k => by fun_prop) sy pos (jrem_lift hP hψ.trial.rapid a)
    (fun u hu z => by
      --> u : Space → ℝ;  hu : Test u;  z : JI → ℝ
      --> ⊢ 2 * ∑ k, z k * ∫ (y : Space), (jg a k y + -1 * d k y) * u y ≤ jrem (gu u) (It (j_t a) u) a + ∑ k, ∑ l, z k * (M k l / j_E a) * z l
      have ru := hu.trial.rapid
      --> ru : Rapid u
      have e (k) : ∫ x, (jg a k x + -1 * d k x) * u x = ∫ x, jg a k x * (u x - jy a u x) := by
        simp only [add_mul, mul_sub, mul_assoc, mul_comm _ (jy a u _)]
        --> ⊢ ∫ (x : Space), jg a k x * u x + -1 * (d k x * u x) = ∫ (x : Space), jg a k x * u x - jy a u x * jg a k x
        rw [integral_add (by fun_prop) (by fun_prop), integral_sub (by fun_prop) (by fun_prop), integral_const_mul,
          dv k ru, jy_mul _ _ (rg k)]
        --> ⊢ (∫ (a_1 : Space), jg a k a_1 * u a_1) + -1 * ∑ j ∈ range (nJE + 1), c k j * ∫ (x : Space), fe a j x * u x = (∫ (a_1 : Space), jg a k a_1 * u a_1) - ∑ j ∈ range (nJE + 1), (∫ (y : Space), fe a j y * u y) * ∫ (x : Space), ff a j x * jg a k x
        simp only [hc, mul_comm (c k _)]; /-> ⊢ … + -1 * ∑ x ∈ range (nJE + 1), (∫ (x_1 : Space), fe a x x_1 * u x_1) * c k x = … - ∑ x ∈ range (nJE + 1), (∫ (y : Space), fe a x y * u y) * c k x -/ ring
      simp only [e, ← integral_const_mul]
      --> ⊢ 2 * ∑ x, ∫ (a_1 : Space), z x * (jg a x a_1 * (u a_1 - jy a u a_1)) ≤ …
      rw [jrem_eq a ru, ← (qM z).2, It, ← integral_const_mul, ← integral_add (by fun_prop) (qM z).1,
        ← integral_finsetSum _ fun _ _ => by fun_prop, ← integral_const_mul]
      --> ⊢ ∫ (a_1 : Space), 2 * ∑ i, z i * (jg a i a_1 * (u a_1 - jy a u a_1)) ≤ ∫ (a_1 : Space), j_E a * (tg (j_t a) a_1 * (u a_1 - jy a u a_1) ^ 2) + ω a_1 * (∑ k, z k * jg a k a_1) ^ 2 / j_E a
      refine integral_mono (by fun_prop) (Integrable.add (by fun_prop) (qM z).1) fun x => sub_nonneg.1 ?_
      --> x : Space
      --> ⊢ 0 ≤ j_E a * (tg (j_t a) x * (u x - jy a u x) ^ 2) + ω x * (∑ k, z k * jg a k x) ^ 2 / j_E a - 2 * ∑ i, z i * (jg a i x * (u x - jy a u x))
      have : 0 < tg (j_t a) x := gs_pos _
      have w : ω x = (tg (j_t a) x)⁻¹ := by simp only [ω, tg, gs, ← exp_neg, neg_mul]
      simp only [← mul_assoc (z _), ← sum_mul, w]
      --> ⊢ 0 ≤ … + (tg (j_t a) x)⁻¹ * (∑ k, z k * jg a k x) ^ 2 / j_E a - 2 * ((∑ i, z i * jg a i x) * (u x - jy a u x))
      generalize ∑ k, z k * jg a k x = G
      --> G : ℝ  ⊢ 0 ≤ … + (tg (j_t a) x)⁻¹ * G ^ 2 / j_E a - 2 * (G * (u x - jy a u x))
      refine (by positivity : 0 ≤ (j_E a * tg (j_t a) x * (u x - jy a u x) - G) ^ 2 / (j_E a * tg (j_t a) x)).trans_eq ?_
      --> ⊢ (j_E a * tg (j_t a) x * (u x - jy a u x) - G) ^ 2 / (j_E a * tg (j_t a) x) = …
      field_simp; /-> ⊢ … = j_E a ^ 2 * tg (j_t a) x ^ 2 * (u x - jy a u x) ^ 2 + G ^ 2 - j_E a * tg (j_t a) x * (u x - jy a u x) * G * 2 -/ ring)
    (fun k => (-jν a k / 2) • create 1 (fun x => jg a k x + 1 * d k x) (destroy 1 (fe a 0) (destroy 0 (fe a 0) (embed up ψ))))
    (fun k => (-jν a k / 2) • create 0 (fun x => jg a k x + 1 * d k x) (destroy 0 (fe a 0) (destroy 1 (fe a 0) (embed up ψ))))
  have G (s t) := (gram_le (D := fun k x => jg a k x + 1 * d k x) (fun k => by fun_prop) sy pos t (Φ1 s t) (-jν a · / 2)).trans_eq
    (c := j_rest a / j_E a / 4) (by
      --> s t : ℕ
      --> ⊢ ∑ k, ∑ l, -jν a k / 2 * (M k l / j_E a) * (-jν a l / 2) * ∫ (y : Space), (jg a k y + 1 * d k y) * (jg a l y + 1 * d l y) = j_rest a / j_E a / 4
      rw [← rest]; simp only [sum_div]; /-> ⊢ … = ∑ x, ∑ i, (jν a x * M x i * jν a i * ∫ (x_1 : Space), (jg a x x_1 + 1 * d x x_1) * (jg a i x_1 + 1 * d i x_1)) / j_E a / 4 -/ exact sum_congr rfl fun _ _ => sum_congr rfl fun _ _ => by ring)
  --> G : ∀ (s t : ℕ), ∑ k, ∑ l, M k l / j_E a * ⟪(-jν a k / 2) • (create t fun x => jg a k x + 1 * d k x) ((destroy t (fe a 0)) ((destroy s (fe a 0)) (embed up ψ))), (-jν a l / 2) • (create t fun x => jg a l x + 1 * d l x) ((destroy t (fe a 0)) ((destroy s (fe a 0)) (embed up ψ)))⟫ ≤ j_rest a / j_E a / 4
  have V2 := V.trans (add_le_add le_rfl (add_le_add (G 0 1) (G 1 0)))
  have I := amp_in (embed up ψ) h1 (n := nJE) (rapid_fe a) (K := j_K a) (KA := j_KA a) (L := j_L a) (j_A a) ee ((ee 0 0).symm.trans nφ)
    (fun j l => by simp only [← eK, mul_comm (c _ j)]) K0 ε0 hθ (fun _ _ => rfl) fun _ _ => rfl
  --> I : fin (gam (embed up ψ)) (nJE + 1) (fe a) (fe a) (j_L a) ≤ 2 * ∑ j ∈ range (nJE + 1), ∑ l ∈ range (nJE + 1), j_K a j l * amp (embed up ψ) (fe a 0) 0 1 (fe a j) (fe a l) + (2 * j_K a 0 0 + 2 * j_eps a + ∑ j ∈ range nJE, ∑ l ∈ range nJE, j_KA a j l * ∑ m ∈ range nJE, j_ee a (l + 1) (m + 1) * j_KA a j m + ∑ j ∈ range nJE, j_th a j * (j_ee a (j + 1) (j + 1) - j_ee a 0 (j + 1) ^ 2))
  have dd : ∑ j ∈ range (nJE + 1), ∑ l ∈ range (nJE + 1), j_K a j l * amp (embed up ψ) (fe a 0) 0 1 (fe a j) (fe a l) =
      ∑ k, jν a k * amp (embed up ψ) (fe a 0) 0 1 (d k) (d k) := by
    simp only [hd, amp_sum_left _ _ _ fun j _ => rapid_fe a j]
    --> ⊢ … = ∑ x, jν a x * ∑ k ∈ range (nJE + 1), c x k * amp (embed up ψ) (fe a 0) 0 1 (fe a k) fun x_1 => ∑ j ∈ range (nJE + 1), c x j * fe a j x_1
    simp only [amp_sum_right _ _ _ fun j _ => rapid_fe a j, ← eK, mul_sum, sum_mul, sum_comm (s := univ) (t := range (nJE + 1)), mul_assoc]
  rw [dd] at I
  --> I : … ≤ 2 * ∑ k, jν a k * amp (embed up ψ) (fe a 0) 0 1 (d k) (d k) + …
  rw [← mul_add, ← sum_add_distrib, sum_congr rfl (g := fun k => jν a k * amp (embed up ψ) (fe a 0) 0 1 (d k) (d k) -
    jν a k * amp (embed up ψ) (fe a 0) 0 1 (jg a k) (jg a k)) fun k _ => by
      --> k : JI;  x✝ : k ∈ univ
      --> ⊢ ⟪(-jν a k / 2) • (create 1 fun x => jg a k x + 1 * d k x) ((destroy 1 (fe a 0)) ((destroy 0 (fe a 0)) (embed up ψ))), (destroy 0 fun x => jg a k x + -1 * d k x) (embed up ψ)⟫ + ⟪(-jν a k / 2) • (create 0 fun x => jg a k x + 1 * d k x) ((destroy 0 (fe a 0)) ((destroy 1 (fe a 0)) (embed up ψ))), (destroy 1 fun x => jg a k x + -1 * d k x) (embed up ψ)⟫ = jν a k * amp (embed up ψ) (fe a 0) 0 1 (d k) (d k) - …
      simp only [real_inner_smul_left, inner_create]
      --> ⊢ -jν a k / 2 * ⟪(destroy 1 (fe a 0)) ((destroy 0 (fe a 0)) (embed up ψ)), (destroy 1 fun x => jg a k x + 1 * d k x) (… (embed up ψ))⟫ + -jν a k / 2 * ⟪(destroy 0 (fe a 0)) ((destroy 1 (fe a 0)) (embed up ψ)), (destroy 0 fun x => jg a k x + 1 * d k x) (… (embed up ψ))⟫ = …
      rw [← amp, ← amp, amp_lin _ (rg k) (rd k), amp_lin _ (rg k) (rd k)]
      --> ⊢ -jν a k / 2 * ((amp (embed up ψ) (fe a 0) 0 1 (jg a k) fun x => jg a k x + 1 * d k x) + -1 * amp (embed up ψ) (fe a 0) 0 1 (d k) fun x => jg a k x + 1 * d k x) + -jν a k / 2 * ((amp (embed up ψ) (fe a 0) 1 0 (jg a k) fun x => jg a k x + 1 * d k x) + -1 * amp (embed up ψ) (fe a 0) 1 0 (d k) fun x => jg a k x + 1 * d k x) = …
      simp only [amp_swap _ _ _ _ fun x => jg a k x + 1 * d k x, amp_lin _ (rg k) (rd k)]
      simp only [amp_swap _ _ 0 1]; ring, sum_sub_distrib] at V2
  --> V2 : 2 * (∑ x, jν a x * amp (embed up ψ) (fe a 0) 0 1 (d x) (d x) - ∑ x, jν a x * amp (embed up ψ) (fe a 0) 0 1 (jg a x) (jg a x)) ≤ jrem (gam (embed up ψ)) (∑ i, ∫ (x : Config N), tg (j_t a) (x i) * ψ x ^ 2) a + (j_rest a / j_E a / 4 + j_rest a / j_E a / 4)
  rw [jform, j_const]
  --> ⊢ fin (gam (embed up ψ)) (nJE + 1) (fe a) (fe a) (j_L a) - jrem (gam (embed up ψ)) … a + j_self a ≤ … + (j_self a + j_rest a / j_E a / 2 + (2 * j_K a 0 0 + 2 * j_eps a + ∑ j ∈ range nJE, ∑ l ∈ range nJE, j_KA a j l * ∑ m ∈ range nJE, j_ee a (l + 1) (m + 1) * j_KA a j m + ∑ j ∈ range nJE, j_th a j * (j_ee a (j + 1) (j + 1) - j_ee a 0 (j + 1) ^ 2)))
  linarith only [V2, I]

theorem KS_ge (h : Gem.Facts) (x y : Space) : ∑ a ∈ range 6, ∑ k : JI, j_w k.1 * (jf a k x * jf a k y) ≤ KS x y := by
  simp only [Fintype.sum_sigma]
  --> ⊢ ∑ x_1 ∈ range 6, ∑ x_2, ∑ x_3, j_w ↑x_2 * (jf x_1 ⟨x_2, x_3⟩ x * jf x_1 ⟨x_2, x_3⟩ y) ≤ KS x y
  rw [sum_comm, KS, sum_range (n := nJS)]
  --> ⊢ ∑ y_1, ∑ x_1 ∈ range 6, ∑ x_2, j_w ↑y_1 * (jf x_1 ⟨y_1, x_2⟩ x * jf x_1 ⟨y_1, x_2⟩ y) ≤ ∑ i, j_c ↑i * rexp (-(j_b ↑i / 2) * ‖x - y‖ ^ 2)
  refine sum_le_sum fun s _ => ?_
  --> s : Fin nJS;  x✝ : s ∈ univ
  --> ⊢ ∑ x_1 ∈ range 6, ∑ x_2, j_w ↑s * (jf x_1 ⟨s, x_2⟩ x * jf x_1 ⟨s, x_2⟩ y) ≤ j_c ↑s * rexp (-(j_b ↑s / 2) * ‖x - y‖ ^ 2)
  obtain ⟨b0, h0, w0⟩ := h.1.2.1 s s.2
  --> b0 : 0 < j_b ↑s;  h0 : 0 < j_h ↑s;  w0 : 0 < j_w ↑s
  have L := lattice_le b0 h0 (fun _ => -100) (range 6 ×ˢ (univ : Finset (Fin 3 → Fin (j_n s))))
    (fun z d => j_off z.1 s d + z.2 d) (fun z => pX z.1 s z.2) (fun _ _ _ => rfl) (by
      --> ⊢ Set.InjOn (fun z d => j_off z.1 ↑s ↑d + ↑(z.2 d)) ↑(range 6 ×ˢ univ)
      rintro ⟨a, k⟩ m ⟨b, l⟩ n e
      --> a : ℕ;  k : Fin 3 → Fin (j_n ↑s);  m : (a, k) ∈ ↑(range 6 ×ˢ univ);  b : ℕ;  l : Fin 3 → Fin (j_n ↑s)
      --> n : (b, l) ∈ ↑(range 6 ×ˢ univ)
      --> e : (fun z d => j_off z.1 ↑s ↑d + ↑(z.2 d)) (a, k) = (fun z d => j_off z.1 ↑s ↑d + ↑(z.2 d)) (b, l)
      --> ⊢ (a, k) = (b, l)
      have e' (d : Fin 3) : j_off a s d + k d = j_off b s d + l d := congrFun e d
      obtain rfl : a = b := by
        have := h.2.2.2.1 s s.2 a (by simpa using m) b (by simpa using n)
        --> this : a = b ∨ j_off a (↑s) 1 + j_n ↑s ≤ j_off b (↑s) 1 ∨ j_off b (↑s) 1 + j_n ↑s ≤ j_off a (↑s) 1 ∨ j_off a (↑s) 2 + j_n ↑s ≤ j_off b (↑s) 2 ∨ j_off b (↑s) 2 + j_n ↑s ≤ j_off a (↑s) 2
        have e1 : j_off a s 1 + k 1 = j_off b s 1 + l 1 := e' 1
        have e2 : j_off a s 2 + k 2 = j_off b s 2 + l 2 := e' 2
        omega
      --> ⊢ (a, k) = (a, l)
      congr; ext d; have := e' d; omega) x y
  --> L : ∑ z ∈ range 6 ×ˢ univ, gs (j_b ↑s) (pX z.1 (↑s) z.2) x * gs (j_b ↑s) (pX z.1 (↑s) z.2) y ≤ gs_theta (2 * j_b ↑s * j_h ↑s ^ 2) ^ 3 * rexp (-(j_b ↑s / 2) * ‖x - y‖ ^ 2)
  have t : gs_theta (2 * j_b s * j_h s ^ 2) ^ 3 ≠ 0 := fun z => by rw [j_w, z] at w0; /-> w0 : 0 < j_c ↑s / 0;  z : gs_theta (2 * j_b ↑s * j_h ↑s ^ 2) ^ 3 = 0  ⊢ False -/ simp at w0
  have L2 := mul_le_mul_of_nonneg_left L w0.le
  --> L2 : j_w ↑s * ∑ z ∈ range 6 ×ˢ univ, gs (j_b ↑s) (pX z.1 (↑s) z.2) x * gs (j_b ↑s) (pX z.1 (↑s) z.2) y ≤ j_w ↑s * (gs_theta (2 * j_b ↑s * j_h ↑s ^ 2) ^ 3 * rexp (-(j_b ↑s / 2) * ‖x - y‖ ^ 2))
  rw [← mul_assoc, show j_w s * gs_theta (2 * j_b s * j_h s ^ 2) ^ 3 = j_c s from div_mul_cancel₀ _ t, mul_sum, sum_product] at L2
  --> L2 : ∑ x_1 ∈ range 6, ∑ y_1, j_w ↑s * (gs (j_b ↑s) (pX (x_1, y_1).1 ↑s (x_1, y_1).2) x * gs (j_b ↑s) (pX (x_1, y_1).1 ↑s (x_1, y_1).2) y) ≤ j_c ↑s * rexp (-(j_b ↑s / 2) * ‖x - y‖ ^ 2)
  exact L2

theorem gem_many (h : Gem.Facts) {ψ : Config 46 → ℝ} (hP : Pauli 23 ψ) (hψ : Test ψ) (h1 : ⟪embed 23 ψ, embed 23 ψ⟫ = 1) :
    ∑ a ∈ range 6, jform (gam (embed 23 ψ)) (∑ i, ∫ x, tg (j_t a) (x i) * ψ x ^ 2) a ≤
      (∫ x, VS x * ψ x ^ 2) + ∑ a ∈ range 6, j_const a := by
  have rf (a) (k : JI) : Rapid (jf a k) := (trial_gs (h.1.2.1 k.1 k.1.2).1).rapid
  have one (a) (ha : a < 6) : jform (gam (embed 23 ψ)) (∑ i, ∫ x, tg (j_t a) (x i) * ψ x ^ 2) a ≤ ∑ k : JI,
      ∑ i with spin 23 i = 0, ∑ j with spin 23 j = 1 ∧ j ≠ i, (∫ x, j_w k.1 * (jf a k (x i) * jf a k (x j)) * ψ x ^ 2) + j_const a := by
    obtain ⟨A, nφ⟩ := gem_amp h ha hP hψ h1
    --> A : jform (gam (embed 23 ψ)) (∑ i, ∫ (x : Config 46), tg (j_t a) (x i) * ψ x ^ 2) a + j_self a ≤ 2 * ∑ k, jν a k * amp (embed 23 ψ) (fe a 0) 0 1 (jg a k) (jg a k) + j_const a
    --> nφ : ∫ (x : Space), fe a 0 x * fe a 0 x = 1
    have B (k : JI) (_ : k ∈ univ) : 2 * (jν a k * amp (embed 23 ψ) (fe a 0) 0 1 (jg a k) (jg a k)) ≤
        1 / j_w k.1 * ∏ d : Fin 3, (j_u a k.1 d (k.2 d) * j_ov (2 * j_beta a k.1) (-j_b k.1) (pY a k d - pX a k.1 k.2 d)) ^ 2 +
        ∑ i with spin 23 i = 0, ∑ j with spin 23 j = 1 ∧ j ≠ i, (∫ x, j_w k.1 * (jf a k (x i) * jf a k (x j)) * ψ x ^ 2) := by
      obtain ⟨b0, -, w0⟩ := h.1.2.1 k.1 k.1.2
      --> b0 : 0 < j_b ↑k.fst;  w0 : 0 < j_w ↑k.fst
      have β := ((h.2.1 a ha).2.2.2.2.2 k.1 k.1.2).1
      --> β : j_b ↑k.fst < 2 * j_beta a ↑k.fst
      have p : 0 < 2 * j_beta a k.1 + -j_b k.1 := by linarith
      have I := gs_overlap (A := pY a k) (B := pX a k.1 k.2) p
      --> I : ∫ (x : Space), gs (2 * j_beta a ↑k.fst) (pY a k) x * gs (-j_b ↑k.fst) (pX a (↑k.fst) k.snd) x = gs_ov (2 * j_beta a ↑k.fst) (-j_b ↑k.fst) (‖pY a k - pX a (↑k.fst) k.snd‖ ^ 2)
      have := bump_pair (g := jg a k) hP hψ (rf a k) (trial_gs (by linarith)).rapid (fun _ => gs_pos _)
        (fun y => by simp only [jg, jf, gs, sq (exp _), ← exp_add, ← exp_sub]; congr 1; /-> y : Space  ⊢ -(2 * j_beta a ↑k.fst) * ‖y - pY a k‖ ^ 2 + - -j_b ↑k.fst * ‖y - pX a (↑k.fst) k.snd‖ ^ 2 = -j_beta a ↑k.fst * ‖y - pY a k‖ ^ 2 + -j_beta a ↑k.fst * ‖y - pY a k‖ ^ 2 - -j_b ↑k.fst * ‖y - pX a (↑k.fst) k.snd‖ ^ 2 -/ ring)
        (I.symm ▸ (by unfold gs_ov; positivity) : 0 < ∫ x, gs (2 * j_beta a k.1) (pY a k) x * gs (-j_b k.1) (pX a k.1 k.2) x)
        (((destroy_le (rapid_fe a 0) nφ 1 _).trans (destroy_le (rapid_fe a 0) nφ 0 _)).trans h1.le) w0 (jν a k)
      --> this : 2 * (jν a k * ⟪(destroy 1 (fe a 0)) ((destroy 0 (fe a 0)) (embed 23 ψ)), (destroy 1 (jg a k)) ((destroy 0 (jg a k)) (embed 23 ψ))⟫) ≤ 1 / j_w ↑k.fst * (jν a k * ∫ (y : Space), gs (2 * j_beta a ↑k.fst) (pY a k) y * gs (-j_b ↑k.fst) (pX a (↑k.fst) k.snd) y) ^ 2 + ∑ i with spin 23 i = 0, ∑ j with spin 23 j = 1 ∧ j ≠ i, ∫ (x : Config 46), j_w ↑k.fst * (jf a k (x i) * jf a k (x j)) * ψ x ^ 2
      rw [I, ov_prod] at this
      --> this : … ≤ 1 / j_w ↑k.fst * (jν a k * ∏ d, j_ov (2 * j_beta a ↑k.fst) (-j_b ↑k.fst) ((pY a k).ofLp d - (pX a (↑k.fst) k.snd).ofLp d)) ^ 2 + …
      rwa [prod_pow, prod_mul_distrib]
    have C := sum_le_sum B
    --> C : ∑ i, 2 * (jν a i * amp (embed 23 ψ) (fe a 0) 0 1 (jg a i) (jg a i)) ≤ ∑ i, (1 / j_w ↑i.fst * ∏ d, (j_u a ↑i.fst ↑d ↑(i.snd d) * j_ov (2 * j_beta a ↑i.fst) (-j_b ↑i.fst) ((pY a i).ofLp d - (pX a (↑i.fst) i.snd).ofLp d)) ^ 2 + ∑ i_1 with spin 23 i_1 = 0, ∑ j with spin 23 j = 1 ∧ j ≠ i_1, ∫ (x : Config 46), j_w ↑i.fst * (jf a i (x i_1) * jf a i (x j)) * ψ x ^ 2)
    have S := sep1 (fun s k i => (j_u a s k i * j_ov (2 * j_beta a s) (-j_b s) (j_Y a s k i - (j_h s * (j_off a s k + i : ℕ) + -100))) ^ 2) (1 / j_w ·)
    --> S : ∑ k, 1 / j_w ↑k.fst * ∏ d, (j_u a ↑k.fst ↑d ↑(k.snd d) * j_ov (2 * j_beta a ↑k.fst) (-j_b ↑k.fst) (j_Y a ↑k.fst ↑d ↑(k.snd d) - (j_h ↑k.fst * ↑(j_off a ↑k.fst ↑d + ↑(k.snd d)) + -100))) ^ 2 = ∑ s ∈ range nJS, 1 / j_w s * ∏ d ∈ range 3, ∑ i ∈ range (j_n s), (j_u a s d i * j_ov (2 * j_beta a s) (-j_b s) (j_Y a s d i - (j_h s * ↑(j_off a s d + i) + -100))) ^ 2
    rw [← mul_sum, sum_add_distrib] at C
    --> C : 2 * ∑ i, jν a i * … ≤ ∑ x, 1 / j_w ↑x.fst * ∏ d, (j_u a ↑x.fst ↑d ↑(x.snd d) * j_ov (2 * j_beta a ↑x.fst) (-j_b ↑x.fst) ((pY a x).ofLp d - (pX a (↑x.fst) x.snd).ofLp d)) ^ 2 + ∑ x, ∑ i with spin 23 i = 0, ∑ j with spin 23 j = 1 ∧ j ≠ i, ∫ (x_1 : Config 46), j_w ↑x.fst * (jf a x (x_1 i) * jf a x (x_1 j)) * ψ x_1 ^ 2
    have C2 := C.trans (add_le_add (S.le.trans (le_refl (j_self a))) le_rfl)
    --> C2 : 2 * ∑ i, jν a i * amp (embed 23 ψ) (fe a 0) 0 1 (jg a i) (jg a i) ≤ j_self a + ∑ x, ∑ i with spin 23 i = 0, ∑ j with spin 23 j = 1 ∧ j ≠ i, ∫ (x_1 : Config 46), j_w ↑x.fst * (jf a x (x_1 i) * jf a x (x_1 j)) * ψ x_1 ^ 2
    linarith only [A, C2]
  refine (suml one).trans ?_
  --> ⊢ ∑ k ∈ range 6, ((∑ k_1, ∑ i with spin 23 i = 0, ∑ j with spin 23 j = 1 ∧ j ≠ i, ∫ (x : Config 46), j_w ↑k_1.fst * (jf k k_1 (x i) * jf k k_1 (x j)) * ψ x ^ 2) + j_const k) ≤ …
  rw [sum_add_distrib, add_le_add_iff_right]
  --> ⊢ ∑ x ∈ range 6, ∑ k, ∑ i with spin 23 i = 0, ∑ j with spin 23 j = 1 ∧ j ≠ i, ∫ (x_1 : Config 46), j_w ↑k.fst * (jf x k (x_1 i) * jf x k (x_1 j)) * ψ x_1 ^ 2 ≤ ∫ (x : Config 46), VS x * ψ x ^ 2
  have sk := slow_KS h
  --> sk : ∀ (i j : Fin 46), Slow fun x => KS (x i) (x j)
  let F (i j : Fin 46) := ∫ x, KS (x i) (x j) * ψ x ^ 2
  have le (i j) : ∑ a ∈ range 6, ∑ k : JI, (∫ x, j_w k.1 * (jf a k (x i) * jf a k (x j)) * ψ x ^ 2) ≤ F i j := by
    rw [← sum_product', ← integral_finsetSum _ fun _ _ => by fun_prop]
    --> ⊢ ∫ (a : Config 46), ∑ i_1 ∈ range 6 ×ˢ univ, j_w ↑i_1.2.fst * (jf i_1.1 i_1.2 (a i) * jf i_1.1 i_1.2 (a j)) * ψ a ^ 2 ≤ F i j
    refine integral_mono (by fun_prop) (by have := sk i j; fun_prop) fun x => ?_
    --> x : Config 46
    --> ⊢ ∑ i_1 ∈ range 6 ×ˢ univ, j_w ↑i_1.2.fst * (jf i_1.1 i_1.2 (x i) * jf i_1.1 i_1.2 (x j)) * ψ x ^ 2 ≤ KS (x i) (x j) * ψ x ^ 2
    simp only [← sum_mul, sum_product]
    --> ⊢ (∑ x_1 ∈ range 6, ∑ x_2, j_w ↑x_2.fst * (jf x_1 x_2 (x i) * jf x_1 x_2 (x j))) * ψ x ^ 2 ≤ KS (x i) (x j) * ψ x ^ 2
    exact mul_le_mul_of_nonneg_right (KS_ge h _ _) (sq_nonneg _)
  have F0 (i j) : 0 ≤ F i j := le_trans (sum_nonneg fun a _ => sum_nonneg fun k _ => integral_nonneg fun x =>
    mul_nonneg (mul_pos (h.1.2.1 k.1 k.1.2).2.2 (mul_pos (gs_pos _) (gs_pos _))).le (sq_nonneg _)) (le i j)
  have e : ∫ x, VS x * ψ x ^ 2 = ∑ j, ∑ i ∈ Iio j, F i j := by
    have i (j i : Fin 46) (_ : i ∈ Iio j) : Integrable fun x => KS (x j) (x i) * ψ x ^ 2 := by have := sk j i; /-> this : Slow fun x => KS (x j) (x i) -/ fun_prop
    simp only [VS, sum_mul]
    --> ⊢ ∫ (x : Config 46), ∑ x_1, ∑ i < x_1, KS (x x_1) (x i) * ψ x ^ 2 = ∑ j, ∑ i < j, F i j
    rw [integral_finsetSum _ fun j _ => integrable_finsetSum _ (i j)]
    --> ⊢ ∑ i, ∫ (a : Config 46), ∑ i_1 < i, KS (a i) (a i_1) * ψ a ^ 2 = ∑ j, ∑ i < j, F i j
    simp only [integral_finsetSum _ (i _)]
    --> ⊢ ∑ x, ∑ i < x, ∫ (a : Config 46), KS (a x) (a i) * ψ a ^ 2 = ∑ j, ∑ i < j, F i j
    exact sum_congr rfl fun j _ => sum_congr rfl fun i _ => by
      --> j : Fin 46;  x✝¹ : j ∈ univ;  i : Fin 46;  x✝ : i ∈ Iio j
      --> ⊢ ∫ (a : Config 46), KS (a j) (a i) * ψ a ^ 2 = F i j
      simp only [F, KS]; congr 1; ext x; /-> x : Config 46  ⊢ (∑ s ∈ range nJS, j_c s * rexp (-(j_b s / 2) * ‖x j - x i‖ ^ 2)) * ψ x ^ 2 = (∑ s ∈ range nJS, j_c s * rexp (-(j_b s / 2) * ‖x i - x j‖ ^ 2)) * ψ x ^ 2 -/ rw [norm_sub_rev]
  clear_value F
  rw [e, ← sum_product', sum_comm]
  --> ⊢ ∑ y with spin 23 y = 0, ∑ x ∈ range 6 ×ˢ univ, ∑ j with spin 23 j = 1 ∧ j ≠ y, ∫ (x_1 : Config 46), j_w ↑x.2.fst * (jf x.1 x.2 (x_1 y) * jf x.1 x.2 (x_1 j)) * ψ x_1 ^ 2 ≤ ∑ j, ∑ i < j, F i j
  refine (sum_le_sum fun i _ => sum_comm.le.trans (sum_le_sum fun j _ => (sum_product ..).le.trans (le i j))).trans ?_
  --> ⊢ ∑ i with spin 23 i = 0, ∑ i_1 with spin 23 i_1 = 1 ∧ i_1 ≠ i, F i i_1 ≤ ∑ j, ∑ i < j, F i j
  simp only [← filter_gt_eq_Iio, sum_filter]
  --> ⊢ (∑ a, if spin 23 a = 0 then ∑ a_1, if spin 23 a_1 = 1 ∧ a_1 ≠ a then F a a_1 else 0 else 0) ≤ ∑ x, ∑ a, if a < x then F a x else 0
  rw [sum_comm]
  --> ⊢ … ≤ ∑ y, ∑ x, if y < x then F y x else 0
  refine sum_le_sum fun i _ => ?_
  --> i : Fin 46;  x✝ : i ∈ univ
  --> ⊢ (if spin 23 i = 0 then ∑ a, if spin 23 a = 1 ∧ a ≠ i then F i a else 0 else 0) ≤ ∑ x, if i < x then F i x else 0
  split_ifs with hi
  --> hi : spin 23 i = 0
  --> ⊢ (∑ a, if spin 23 a = 1 ∧ a ≠ i then F i a else 0) ≤ ∑ x, if i < x then F i x else 0
  · refine sum_le_sum fun j _ => ?_
    --> j : Fin 46;  x✝ : j ∈ univ
    --> ⊢ (if spin 23 j = 1 ∧ j ≠ i then F i j else 0) ≤ if i < j then F i j else 0
    split_ifs with a b
    --> a : spin 23 j = 1 ∧ j ≠ i;  b : i < j  ⊢ F i j ≤ F i j
    · rfl
    --> a : spin 23 j = 1 ∧ j ≠ i;  b : ¬i < j  ⊢ F i j ≤ 0
    · exfalso; simp [spin] at hi a; /-> hi : ↑i < 23;  a : 23 ≤ ↑j ∧ ¬j = i  ⊢ False -/ omega
    --> a : ¬(spin 23 j = 1 ∧ j ≠ i);  h✝ : i < j  ⊢ 0 ≤ F i j
    · exact F0 _ _
    --> a : ¬(spin 23 j = 1 ∧ j ≠ i);  h✝ : ¬i < j  ⊢ 0 ≤ 0
    · rfl
  --> hi : ¬spin 23 i = 0  ⊢ 0 ≤ ∑ x, if i < x then F i x else 0
  · exact sum_nonneg fun j _ => by split_ifs; /-> j : Fin 46;  x✝ : j ∈ univ;  h✝ : i < j  ⊢ 0 ≤ F i j -/ exacts [F0 _ _, le_rfl]

end PA
end

-- Module Rad
def Rad.Facts : Prop :=
  (((0 : ℝ) < Numerics.«Lw») ∧ (((0 : ℕ) < Numerics.«nRM») ∧ (((Numerics.«r_mesh» (0 : ℕ)) = (0 : ℝ)) ∧ ((Numerics.«r_mesh» Numerics.«nRM») = (0 : ℝ))))) ∧
  (∀ «s» : ℕ, «s» < Numerics.«nS» → (((0 : ℕ) < (Numerics.«k_h» «s»)) ∧ (((0 : ℝ) ≤ (Numerics.«k_c» «s»)) ∧ ((0 : ℝ) < … (the rest restates the numerics in Lean)
section
namespace PA
open Finset Numerics Real QM

theorem bumps_le (h : Rad.Facts) (x y : Space) : ∑ z ∈ range nZ, z_sw z ^ 2 * (tg z x * tg z y) ≤
    ∑ s ∈ range nS, k_c s * exp (-(t_exp s / 2) * ‖x - y‖ ^ 2) := by
  obtain ⟨-, hs, hz, inj, -⟩ := h
  --> hs : ∀ s < nS, 0 < k_h s ∧ 0 ≤ k_c s ∧ 0 < k_theta s
  --> hz : ∀ z < nZ, t_cls z < nS ∧ z_sw z ^ 2 ≤ k_c (t_cls z) / k_theta (t_cls z) ∧ ∀ k < 3, 10 ≤ t_int z k ∧ t_int z k % k_h (t_cls z) = k_o (t_cls z) k
  --> inj : ∀ z < nZ, ∀ w < nZ, z = w ∨ t_cls z ≠ t_cls w ∨ t_int z 0 ≠ t_int w 0 ∨ t_int z 1 ≠ t_int w 1 ∨ t_int z 2 ≠ t_int w 2
  rw [← sum_fiberwise_of_maps_to (g := t_cls) (t := range nS) fun z l => mem_range.2 (hz z (mem_range.1 l)).1]
  --> ⊢ ∑ j ∈ range nS, ∑ i ∈ range nZ with t_cls i = j, z_sw i ^ 2 * (tg i x * tg i y) ≤ …
  refine suml fun s l => ?_
  --> s : ℕ;  l : s < nS
  --> ⊢ ∑ i ∈ range nZ with t_cls i = s, z_sw i ^ 2 * (tg i x * tg i y) ≤ k_c s * rexp (-(t_exp s / 2) * ‖x - y‖ ^ 2)
  obtain ⟨h0, c0, t0⟩ := hs s l
  --> h0 : 0 < k_h s;  c0 : 0 ≤ k_c s;  t0 : 0 < k_theta s
  set I := (range nZ).filter (t_cls · = s)
  --> ⊢ ∑ i ∈ I, z_sw i ^ 2 * (tg i x * tg i y) ≤ k_c s * rexp (-(t_exp s / 2) * ‖x - y‖ ^ 2)
  have mem {z} (m : z ∈ I) : z < nZ ∧ t_cls z = s := by simpa [I] using m
  have dm {z} (m : z ∈ I) (k : Fin 3) : t_int z k = k_h s * (t_int z k / k_h s) + k_o s k := by
    rw [← (mem m).2, ← ((hz z (mem m).1).2.2 k k.2).2, Nat.div_add_mod]
  have L := lattice_le (t_exp_pos s) (h := k_h s / 1000000000) (by positivity) (fun k => k_o s k / 1000000000 - 100) I
    (fun z k => t_int z k / k_h s) (fun z => pt (t_pos z)) (fun z m k => by
      --> z : ℕ;  m : z ∈ I;  k : Fin 3
      --> ⊢ (pt (t_pos z)).ofLp k = ↑(k_h s) / 1000000000 * ↑(t_int z ↑k / k_h s) + (↑(k_o s ↑k) / 1000000000 - 100)
      rw [pt_apply, t_pos, t_code, if_neg (not_lt.2 ((hz z (mem m).1).2.2 k k.2).1)]
      --> ⊢ ↑(t_int z ↑k) / 1000000000 - 100 = …
      have := congrArg (Nat.cast (R := ℝ)) (dm m k)
      --> this : ↑(t_int z ↑k) = ↑(k_h s * (t_int z ↑k / k_h s) + k_o s ↑k)
      rw [Nat.cast_add, Nat.cast_mul] at this; /-> this : ↑(t_int z ↑k) = ↑(k_h s) * ↑(t_int z ↑k / k_h s) + ↑(k_o s ↑k) -/ linarith)
    (fun z m w n e => by
      --> z : ℕ;  m : z ∈ ↑I;  w : ℕ;  n : w ∈ ↑I
      --> e : (fun z k => t_int z ↑k / k_h s) z = (fun z k => t_int z ↑k / k_h s) w  ⊢ z = w
      have (k : Fin 3) : t_int z k = t_int w k := by
        rw [dm m k, dm n k]; congr 2; /-> ⊢ t_int z ↑k / k_h s = t_int w ↑k / k_h s -/ exact congrFun e k
      rcases inj z (mem m).1 w (mem n).1 with a | a | a | a | a
      --> a : z = w
      exacts [a, (a ((mem m).2.trans (mem n).2.symm)).elim, (a (this 0)).elim, (a (this 1)).elim, (a (this 2)).elim]) x y
  --> L : ∑ z ∈ I, gs (t_exp s) (pt (t_pos z)) x * gs (t_exp s) (pt (t_pos z)) y ≤ gs_theta (2 * t_exp s * (↑(k_h s) / 1000000000) ^ 2) ^ 3 * rexp (-(t_exp s / 2) * ‖x - y‖ ^ 2)
  have L2 := mul_le_mul_of_nonneg_left L (div_nonneg c0 t0.le)
  --> L2 : k_c s / k_theta s * ∑ z ∈ I, gs (t_exp s) (pt (t_pos z)) x * gs (t_exp s) (pt (t_pos z)) y ≤ k_c s / k_theta s * (gs_theta (2 * t_exp s * (↑(k_h s) / 1000000000) ^ 2) ^ 3 * rexp (-(t_exp s / 2) * ‖x - y‖ ^ 2))
  rw [← k_theta, ← mul_assoc, div_mul_cancel₀ _ t0.ne', mul_sum] at L2
  --> L2 : ∑ i ∈ I, k_c s / k_theta s * (gs (t_exp s) (pt (t_pos i)) x * gs (t_exp s) (pt (t_pos i)) y) ≤ k_c s * rexp (-(t_exp s / 2) * ‖x - y‖ ^ 2)
  refine (sum_le_sum fun z m => ?_).trans L2
  --> z : ℕ;  m : z ∈ I
  --> ⊢ z_sw z ^ 2 * (tg z x * tg z y) ≤ k_c s / k_theta s * (gs (t_exp s) (pt (t_pos z)) x * gs (t_exp s) (pt (t_pos z)) y)
  rw [← (mem m).2]
  --> ⊢ z_sw z ^ 2 * (tg z x * tg z y) ≤ k_c (t_cls z) / k_theta (t_cls z) * (gs (t_exp (t_cls z)) (pt (t_pos z)) x * gs (t_exp (t_cls z)) (pt (t_pos z)) y)
  exact mul_le_mul_of_nonneg_right (hz z (mem m).1).2.1 (mul_pos (gs_pos _) (gs_pos _)).le

theorem pair_ge (hj : Gem.Facts) (h : Rad.Facts) {x y : Space} (hxy : x ≠ y) :
    LB0 + softCoulomb (1 / √(Lw + Lw)) ‖x - y‖ + ∑ z ∈ range nZ, z_sw z ^ 2 * (tg z x * tg z y) + KS x y ≤ 1 / ‖x - y‖ := by
  obtain ⟨-, m0, m1, m2⟩ := h.1
  --> m0 : 0 < nRM;  m1 : r_mesh 0 = 0;  m2 : r_mesh nRM = 0
  have := ((((minorant_poles (r₀ := r_mesh 0) (n := 7) 0 1 (by simp)).add (minorant_soft (-1) (1 / √(Lw + Lw)))).add
    (Minorant.sum (J := nS) fun s _ => minorant_gaussian (-k_c s) (half_pos (t_exp_pos s)).le)).add
    (Minorant.sum (J := nJS) fun s l => minorant_gaussian (-j_c s) (half_pos (hj.1.2.1 s l).1).le)).le h.2.2.2.2.1 m0 m1.ge
    (norm_sub_pos_iff.2 hxy) (m1.trans_le (norm_nonneg _)) (.inl m2)
  --> this : LB0 ≤ 0 / ‖x - y‖ ^ 2 + 1 / ‖x - y‖ + -1 * softCoulomb (1 / √(Lw + Lw)) ‖x - y‖ + ∑ j ∈ range nS, -k_c j * rexp (-(t_exp j / 2) * ‖x - y‖ ^ 2) + ∑ j ∈ range nJS, -j_c j * rexp (-(j_b j / 2) * ‖x - y‖ ^ 2)
  simp only [neg_mul (k_c _), neg_mul (j_c _), sum_neg_distrib, zero_div] at this
  --> this : LB0 ≤ 0 + 1 / ‖x - y‖ + … + -∑ x_1 ∈ range nS, k_c x_1 * rexp (-(t_exp x_1 / 2) * ‖x - y‖ ^ 2) + -∑ x_1 ∈ range nJS, j_c x_1 * rexp (-(j_b x_1 / 2) * ‖x - y‖ ^ 2)
  unfold KS
  --> ⊢ … + ∑ s ∈ range nJS, j_c s * rexp (-(j_b s / 2) * ‖x - y‖ ^ 2) ≤ 1 / ‖x - y‖
  linarith [bumps_le h x y]

theorem nuc_ge (hb : Bas.Facts) (h : Rad.Facts) {a} (ha : a < 10) {x : Space} (hx : x ≠ pt (nuc_X a)) :
    r_B a + nuc_Z a / ‖x - pt (nuc_X a)‖ + ∑ j ∈ range nR, -r_N (a * nR + j) * tg (nZ + nZ + (a * nR + j)) x ≤
      r_y a * (1 / ‖x - pt (nuc_X a)‖ ^ 2) + ∑ l ∈ range nQ, r_q a l * softCoulomb (1 / √(Lw + r_v a l)) ‖x - pt (nuc_X a)‖ := by
  obtain ⟨⟨-, m0, m1, m2⟩, -, -, -, -, hy, chk, -⟩ := h
  --> m0 : 0 < nRM;  m1 : r_mesh 0 = 0;  m2 : r_mesh nRM = 0
  --> hy : ∀ a < 10, 0 < r_y a ∧ ∀ l < nQ, 0 < r_v a l
  --> chk : ∀ a < 10, ∀ i < nRM, r_B a ≤ r_poly a (r_mesh i) (r_mesh (i + 1)) 0 + ∑ k ∈ range 7, min 0 (r_poly a (r_mesh i) (r_mesh (i + 1)) (k + 1))
  have := (((minorant_poles (r₀ := r_mesh 0) (n := 7) (r_y a) (-nuc_Z a) (.inl (hy a ha).1)).add
    (Minorant.sum (J := nQ) fun l _ => minorant_soft (r_q a l) (1 / √(Lw + r_v a l)))).add
    (Minorant.sum (J := nR) fun j _ => minorant_gaussian (r_N (a * nR + j)) (t_exp_pos (t_cls (nZ + nZ + (a * nR + j)))).le)).le
    (chk a ha) m0 m1.ge (norm_sub_pos_iff.2 hx) (m1.trans_le (norm_nonneg _)) (.inl m2)
  --> this : r_B a ≤ r_y a / ‖x - pt (nuc_X a)‖ ^ 2 + -nuc_Z a / ‖x - pt (nuc_X a)‖ + ∑ j ∈ range nQ, r_q a j * softCoulomb (1 / √(Lw + r_v a j)) ‖x - pt (nuc_X a)‖ + ∑ j ∈ range nR, r_N (a * nR + j) * rexp (-t_exp (t_cls (nZ + nZ + (a * nR + j))) * ‖x - pt (nuc_X a)‖ ^ 2)
  rw [sumc (n := nR) fun j hj => congrArg (-r_N (a * nR + j) * ·) (tg_rad hb ha hj x)]
  --> ⊢ … + ∑ k ∈ range nR, -r_N (a * nR + k) * rexp (-t_exp (t_cls (nZ + nZ + (a * nR + k))) * ‖x - pt (nuc_X a)‖ ^ 2) ≤ …
  simp only [neg_mul (r_N _), sum_neg_distrib, neg_div, mul_one_div] at this ⊢
  --> this : r_B a ≤ r_y a / ‖x - pt (nuc_X a)‖ ^ 2 + -(nuc_Z a / ‖x - pt (nuc_X a)‖) + … + …
  --> ⊢ … + -∑ x_1 ∈ range nR, r_N (a * nR + x_1) * rexp (-t_exp (t_cls (nZ + nZ + (a * nR + x_1))) * ‖x - pt (nuc_X a)‖ ^ 2) ≤ r_y a / ‖x - pt (nuc_X a)‖ ^ 2 + …
  linarith

theorem potential_ge (hb : Bas.Facts) (hJ : Gem.Facts) (h : Rad.Facts) : ∀ᵐ x : Config 46,
    r_const + ∑ i, (∑ t ∈ range nT, co_v t * tg t (x i) - ∑ a ∈ range 10, r_y a * (1 / ‖x i - pt (nuc_X a)‖ ^ 2)) +
      ∑ z ∈ range nZ, z_sw z ^ 2 / 2 * (∑ i, tg z (x i) - z_m z) ^ 2 +
      ∑ i, ∑ j ∈ Iio i, KS (x i) (x j) ≤ (molecule 46 23 nuclei).potential x := by
  have off : ∀ᵐ x : Config 46, ∀ i, ∀ a : ℕ, x i ≠ pt (nuc_X a) :=
    ae_all_iff.2 fun i => ae_all_iff.2 fun a => ae_particle (volume.ae_ne _) i
  filter_upwards [ae_distinct, off] with x hd ho
  --> x : Config 46;  hd : ∀ (i j : Fin 46), i ≠ j → x i ≠ x j
  --> ho : ∀ (i : Fin 46) (a : ℕ), x i ≠ pt (nuc_X a)
  have p := sum_le_sum fun i (_ : i ∈ univ) => sum_le_sum fun j (hj : j ∈ Iio i) => pair_ge hJ h (hd i j (mem_Iio.1 hj).ne')
  --> p : ∑ i, ∑ i_1 < i, (LB0 + softCoulomb (1 / √(Lw + Lw)) ‖x i - x i_1‖ + ∑ z ∈ range nZ, z_sw z ^ 2 * (tg z (x i) * tg z (x i_1)) + KS (x i) (x i_1)) ≤ ∑ i, ∑ i_1 < i, 1 / ‖x i - x i_1‖
  have n := sum_le_sum fun i (_ : i ∈ univ) => suml fun a ha => nuc_ge hb h ha (ho i a)
  --> n : ∑ i, ∑ k ∈ range 10, (r_B k + nuc_Z k / ‖x i - pt (nuc_X k)‖ + ∑ j ∈ range nR, -r_N (k * nR + j) * tg (nZ + nZ + (k * nR + j)) (x i)) ≤ ∑ i, ∑ k ∈ range 10, (r_y k * (1 / ‖x i - pt (nuc_X k)‖ ^ 2) + ∑ l ∈ range nQ, r_q k l * softCoulomb (1 / √(Lw + r_v k l)) ‖x i - pt (nuc_X k)‖)
  have o := onsager_clouds x (w := fun _ => Lw) (fun _ => h.1.1) (range 10 ×ˢ range nQ) (fun a => r_q a.1 a.2)
    (fun a => pt (nuc_X a.1)) (v := fun a => r_v a.1 a.2) fun a ha =>
      (h.2.2.2.2.2.1 _ (mem_range.1 (mem_product.1 ha).1)).2 _ (mem_range.1 (mem_product.1 ha).2)
  --> o : ∑ i, (∑ a ∈ range 10 ×ˢ range nQ, r_q a.1 a.2 * softCoulomb (1 / √(Lw + r_v a.1 a.2)) ‖x i - pt (nuc_X a.1)‖ - 1 / √(2 * π * Lw)) - (∑ a ∈ range 10 ×ˢ range nQ, ∑ b ∈ range 10 ×ˢ range nQ, r_q a.1 a.2 * softCoulomb (1 / √(r_v a.1 a.2 + r_v b.1 b.2)) ‖pt (nuc_X a.1) - pt (nuc_X b.1)‖ * r_q b.1 b.2) / 2 ≤ ∑ i, ∑ j < i, softCoulomb (1 / √(Lw + Lw)) ‖x i - x j‖
  simp only [sum_product, softCoulomb_eq_boys _ ‖pt _ - pt _‖, gd_eq, gd] at o
  --> o : ∑ x_1, (∑ x_2 ∈ range 10, ∑ x_3 ∈ range nQ, r_q x_2 x_3 * softCoulomb (1 / √(Lw + r_v x_2 x_3)) ‖x x_1 - pt (nuc_X x_2)‖ - 1 / √(2 * π * Lw)) - (∑ x ∈ range 10, ∑ x_1 ∈ range nQ, ∑ x_2 ∈ range 10, ∑ x_3 ∈ range nQ, r_q x x_1 * (2 * (1 / √(r_v x x_1 + r_v x_2 x_3)) / √π * boys 0 ((1 / √(r_v x x_1 + r_v x_2 x_3)) ^ 2 * ∑ x_4 ∈ range 3, (nuc_X x x_4 - nuc_X x_2 x_4) ^ 2)) * r_q x_2 x_3) / 2 ≤ …
  have c : ∑ i : Fin 46, ∑ j ∈ Iio i, LB0 = 1035 * LB0 := by
    simp only [sum_const, Fin.card_Iio, ← sum_smul]
    --> ⊢ (∑ i, ↑i) • LB0 = 1035 * LB0
    rw [show ∑ i : Fin 46, i.val = 1035 by decide]; /-> ⊢ 1035 • LB0 = 1035 * LB0 -/ simp
  have l : ∑ i, ∑ j ∈ Iio i, ∑ z ∈ range nZ, z_sw z ^ 2 * (tg z (x i) * tg z (x j)) =
      ∑ z ∈ range nZ, z_sw z ^ 2 / 2 * (∑ i, tg z (x i) - z_m z) ^ 2 + ∑ i, ∑ z ∈ range nZ, z_sw z ^ 2 * z_m z * tg z (x i) +
      ∑ i, ∑ z ∈ range nZ, -(z_sw z ^ 2 / 2) * tg (nZ + z) (x i) - ∑ z ∈ range nZ, z_sw z ^ 2 / 2 * z_m z ^ 2 := by
    simp only [sum_comm (t := range nZ), ← sum_add_distrib (s := range nZ), ← sum_sub_distrib]
    --> ⊢ ∑ y ∈ range nZ, ∑ x_1, ∑ x_2 < x_1, z_sw y ^ 2 * (tg y (x x_1) * tg y (x x_2)) = ∑ x_1 ∈ range nZ, (z_sw x_1 ^ 2 / 2 * (∑ i, tg x_1 (x i) - z_m x_1) ^ 2 + ∑ x_2, z_sw x_1 ^ 2 * z_m x_1 * tg x_1 (x x_2) + ∑ x_2, -(z_sw x_1 ^ 2 / 2) * tg (nZ + x_1) (x x_2) - z_sw x_1 ^ 2 / 2 * z_m x_1 ^ 2)
    refine sumc fun z hz => ?_
    --> z : ℕ;  hz : z < nZ
    --> ⊢ ∑ x_1, ∑ x_2 < x_1, z_sw z ^ 2 * (tg z (x x_1) * tg z (x x_2)) = z_sw z ^ 2 / 2 * (∑ i, tg z (x i) - z_m z) ^ 2 + ∑ x_1, z_sw z ^ 2 * z_m z * tg z (x x_1) + ∑ x_1, -(z_sw z ^ 2 / 2) * tg (nZ + z) (x x_1) - z_sw z ^ 2 / 2 * z_m z ^ 2
    have := Kernel.sum_pairs (fun i j => tg z (x i) * tg z (x j)) fun _ _ => mul_comm _ _
    --> this : ∑ i, ∑ j, tg z (x i) * tg z (x j) = 2 * ∑ i, ∑ j < i, tg z (x i) * tg z (x j) + ∑ i, tg z (x i) * tg z (x i)
    rw [← sum_mul_sum] at this
    --> this : (∑ i, tg z (x i)) * ∑ j, tg z (x j) = 2 * ∑ i, ∑ j < i, tg z (x i) * tg z (x j) + ∑ i, tg z (x i) * tg z (x i)
    simp only [tg_sq hb hz, ← mul_sum, sq (tg _ _)] at this ⊢
    --> this : (∑ i, tg z (x i)) * ∑ i, tg z (x i) = 2 * ∑ x_1, tg z (x x_1) * ∑ i < x_1, tg z (x i) + ∑ i, tg z (x i) * tg z (x i)
    --> ⊢ z_sw z ^ 2 * ∑ i, tg z (x i) * ∑ i < i, tg z (x i) = … + z_sw z ^ 2 * z_m z * ∑ i, tg z (x i) + -(z_sw z ^ 2 / 2) * ∑ i, tg z (x i) * tg z (x i) - z_sw z ^ 2 / 2 * z_m z ^ 2
    linear_combination (-z_sw z ^ 2 / 2) * this
  have v (y : Space) : ∑ t ∈ range nT, co_v t * tg t y = _ :=
    sum_tri (fun z => z_sw z ^ 2 * z_m z) (fun z => -(z_sw z ^ 2 / 2)) (-r_N ·) (tg · y)
  --> v : ∀ (y : Space), ∑ t ∈ range nT, co_v t * tg t y = ∑ z ∈ range nZ, z_sw z ^ 2 * z_m z * tg z y + ∑ z ∈ range nZ, -(z_sw z ^ 2 / 2) * tg (nZ + z) y + ∑ a ∈ range 10, ∑ j ∈ range nR, -r_N (a * nR + j) * tg (nZ + nZ + (a * nR + j)) y
  have e : (molecule 46 23 nuclei).potential x =
      ∑ i, (∑ j ∈ Iio i, 1 / ‖x i - x j‖ - ∑ a ∈ range 10, nuc_Z a / ‖x i - pt (nuc_X a)‖) + nuc_E := by
    simp only [molecule, nuc_E_eq, coulomb]
    --> ⊢ ∑ i, (∑ j < i, 1 / ‖x i - x j‖ - (List.map (fun n => n.1 / ‖x i - n.2‖) nuclei).sum) + nuc_E = …
    simp only [nuclei_eq, sum_nucleiOf, pt]
  rw [e, r_const]
  simp only [sum_add_distrib, c, l] at p
  --> p : 1035 * LB0 + ∑ x_1, ∑ x_2 < x_1, softCoulomb (1 / √(Lw + Lw)) ‖x x_1 - x x_2‖ + (∑ z ∈ range nZ, z_sw z ^ 2 / 2 * (∑ i, tg z (x i) - z_m z) ^ 2 + ∑ i, ∑ z ∈ range nZ, z_sw z ^ 2 * z_m z * tg z (x i) + ∑ i, ∑ z ∈ range nZ, -(z_sw z ^ 2 / 2) * tg (nZ + z) (x i) - ∑ z ∈ range nZ, z_sw z ^ 2 / 2 * z_m z ^ 2) + ∑ x_1, ∑ x_2 < x_1, KS (x x_1) (x x_2) ≤ ∑ i, ∑ i_1 < i, 1 / ‖x i - x i_1‖
  --> ⊢ (long)
  simp only [v, sum_add_distrib, sum_sub_distrib, sum_const, card_univ, Fintype.card_fin, nsmul_eq_mul, Nat.cast_ofNat] at n o ⊢
  --> n : 46 * ∑ x ∈ range 10, r_B x + ∑ x_1, ∑ x_2 ∈ range 10, nuc_Z x_2 / ‖x x_1 - pt (nuc_X x_2)‖ + ∑ x_1, ∑ x_2 ∈ range 10, ∑ j ∈ range nR, -r_N (x_2 * nR + j) * tg (nZ + nZ + (x_2 * nR + j)) (x x_1) ≤ ∑ x_1, ∑ x_2 ∈ range 10, r_y x_2 * (1 / ‖x x_1 - pt (nuc_X x_2)‖ ^ 2) + ∑ x_1, ∑ x_2 ∈ range 10, ∑ l ∈ range nQ, r_q x_2 l * softCoulomb (1 / √(Lw + r_v x_2 l)) ‖x x_1 - pt (nuc_X x_2)‖
  --> o : ∑ x_1, … - 46 * (1 / √(2 * π * Lw)) - … ≤ …  ⊢ (long)
  linarith

end PA
end

-- Module Site
def Site.Facts : Prop :=
  (((0 : ℕ) < Numerics.«nSM») ∧ (((Numerics.«s_mesh» (0 : ℕ)) = (0 : ℝ)) ∧ ((Numerics.«s_mesh» Numerics.«nSM») = (0 : ℝ)))) ∧
  (∀ «a» : ℕ, «a» < (10 : ℕ) → ((∀ «p» : ℕ, «p» < Numerics.«nSP» → (((Numerics.«s_idx» «a» «p») < Numerics.«nM») ∧ ((Numerics.«s_inv» «a» … (the rest restates the numerics in Lean)
section
namespace PA
open Finset Numerics Real QM

theorem minorant_below (r₀ c : ℝ) {e : ℝ} (he : 0 ≤ e) : Minorant r₀ 7 (fun x => c * exp (-e * x ^ 2)) (s_below c e) := by
  unfold s_below
  --> ⊢ Minorant r₀ 7 (fun x => c * rexp (-e * x ^ 2)) fun r R k => if e = 0 then if k = 0 then c else 0 else qm_below_gaussian c e 7 r R k
  by_cases h : e = 0
  --> h : e = 0
  · intro r R x _ _ _ _ _; simp only [if_pos h]; /-> r R x : ℝ;  a✝⁴ : 0 ≤ r₀;  a✝³ : r₀ ≤ r;  a✝² : 0 < x;  a✝¹ : r ≤ x;  a✝ : r < R → x ≤ R  ⊢ ∑ x_1 ∈ range (7 + 1), (if x_1 = 0 then c else 0) * (if r < R then (x ^ 2 - r ^ 2) / (R ^ 2 - r ^ 2) else 0) ^ x_1 ≤ c * rexp (-e * x ^ 2) -/ rw [sum_eq_single 0] <;> simp +contextual [h]
  --> h : ¬e = 0
  · simpa only [if_neg h] using minorant_gaussian c he

theorem s_cell_eq (a r R) : s_cell a r R = s_poly a r R 0 + ∑ k ∈ range 7, min 0 (s_poly a r R (k + 1)) := by
  unfold s_cell
  --> ⊢ (have r2 := r ^ 2; have E := fun j k => rexp (s_ne a j k * r2); have P := fun n => if r < R then (∑ j ∈ range nR, ∑ k ∈ range nSO, if n < 7 then s_pw a n j k * E j k else min 0 (s_pw a n j k * E j k)) * (R ^ 2 - r2) ^ n / ↑n.factorial else s_poly a r R n; P 0 + ∑ k ∈ range 7, min 0 (P (k + 1))) = …
  extract_lets r2 E P
  --> r2 : ℝ;  E : ℕ → ℕ → ℝ;  P : ℕ → ℝ
  --> ⊢ P 0 + ∑ k ∈ range 7, min 0 (P (k + 1)) = s_poly a r R 0 + ∑ k ∈ range 7, min 0 (s_poly a r R (k + 1))
  have e (n : ℕ) : P n = s_poly a r R n := ite_eq_right_iff.2 fun l => by
    --> n : ℕ;  l : r < R
    --> ⊢ (∑ j ∈ range nR, ∑ k ∈ range nSO, if n < 7 then s_pw a n j k * E j k else min 0 (s_pw a n j k * E j k)) * (R ^ 2 - r2) ^ n / ↑n.factorial = s_poly a r R n
    simp only [sum_mul, sum_div]
    --> ⊢ ∑ x ∈ range nR, ∑ i ∈ range nSO, (if n < 7 then s_pw a n x i * E x i else min 0 (s_pw a n x i * E x i)) * (R ^ 2 - r2) ^ n / ↑n.factorial = s_poly a r R n
    refine sumc fun j _ => sumc fun k _ => ?_
    --> j : ℕ;  x✝¹ : j < nR;  k : ℕ;  x✝ : k < nSO
    --> ⊢ (if n < 7 then s_pw a n j k * E j k else min 0 (s_pw a n j k * E j k)) * (R ^ 2 - r2) ^ n / ↑n.factorial = s_below (r_W (a * nR + j) * s_oc a k) (t_exp (t_cls (nZ + nZ + (a * nR + j))) + s_oe a k) r R n
    simp only [s_below, qm_below_gaussian, qm_cell, if_pos l, s_pw, E, s_ne, r2]
    refine (ite_eq_right_iff.2 fun z => ?_).symm
    --> z : t_exp (t_cls (nZ + nZ + (a * nR + j))) + s_oe a k = 0
    --> ⊢ (if n = 0 then r_W (a * nR + j) * s_oc a k else 0) = (if n < 7 then r_W (a * nR + j) * s_oc a k * (-…) ^ n * rexp (-(t_exp (t_cls (nZ + nZ + (a * nR + j))) + s_oe a k) * r ^ 2) else min 0 (r_W (a * nR + j) * s_oc a k * (-(t_exp (t_cls (nZ + nZ + (a * nR + j))) + s_oe a k)) ^ n * rexp (-(t_exp (t_cls (nZ + nZ + (a * nR + j))) + s_oe a k) * r ^ 2))) * (R ^ 2 - r ^ 2) ^ n / ↑n.factorial
    rw [z]; /-> ⊢ … = (if n < 7 then r_W (a * nR + j) * s_oc a k * (-0) ^ n * rexp (-0 * r ^ 2) else min 0 (r_W (a * nR + j) * s_oc a k * (-0) ^ n * rexp (-0 * r ^ 2))) * (R ^ 2 - r ^ 2) ^ n / ↑n.factorial -/ rcases n with _ | n <;> simp
  simp only [e]

noncomputable def WI (a : ℕ) (u : Space → ℝ) : ℝ := ∑ j ∈ range nR, r_W (a * nR + j) * It (nZ + nZ + (a * nR + j)) u

theorem site_le (hb : Bas.Facts) (h : Site.Facts) {a} (ha : a < 10) {u s r : Space → ℝ} (hu : Rapid u) (hs : Rapid s)
    (hr : Rapid r) (e : ∀ x, u x = s x + r x) :
    WI a u + Ldel * bil nSP nSP (s_X a) (fun p => el s (s_idx a p)) (fun p => el s (s_idx a p)) ≤
      (1 + Ldel) * WI a s + (1 + 1 / Ldel) * WI a r +
        2 * bil nSP nSP (s_X a) (fun p => el s (s_idx a p)) (fun p => el r (s_idx a p)) := by
  obtain ⟨⟨m0, m1, m2⟩, -, hW, hp, chk, ps, -⟩ := h
  --> m0 : 0 < nSM;  m1 : s_mesh 0 = 0;  m2 : s_mesh nSM = 0
  --> hW : ∀ a < 10, ∀ j < nR, 0 ≤ r_W (a * nR + j) ∧ ∀ k < nSO, 0 ≤ t_exp (t_cls (nZ + nZ + (a * nR + j))) + s_oe a k
  --> hp : ∀ a < 10, ∀ p < nSP, ∀ k < nSO, 0 < 2 * p_exp (p_cls (s_idx a p)) + s_oe a k
  --> chk : ∀ i < nSM, ∀ a < 10, 1 ≤ s_cell a (s_mesh i) (s_mesh (i + 1))
  --> ps : ∀ a < 10, psd nSK fun i j => (if i = j then 1 else 0) - ∑ p ∈ range nSP, s_L a i p * s_OL a j p
  have hδ := hb.1.2.1
  --> hδ : 0 < Ldel
  let ω (x : Space) := ∑ k ∈ range nSO, s_oc a k * gs (s_oe a k) (pt (nuc_X a)) x
  obtain ⟨W, eW⟩ : ∃ W : Space → ℝ, W = fun x => ∑ j ∈ range nR, r_W (a * nR + j) * tg (nZ + nZ + (a * nR + j)) x := ⟨_, rfl⟩
  have rW : Rapid W := by rw [eW]; /-> ⊢ Rapid fun x => ∑ j ∈ range nR, r_W (a * nR + j) * tg (nZ + nZ + (a * nR + j)) x -/ fun_prop
  have W0 (x) : 0 ≤ W x := by
    rw [eW]; /-> ⊢ 0 ≤ (fun x => ∑ j ∈ range nR, r_W (a * nR + j) * tg (nZ + nZ + (a * nR + j)) x) x -/ exact sum_nonneg fun j hj => mul_nonneg (hW a ha j (mem_range.1 hj)).1 (gs_pos _).le
  have Wω (x) (hx : x ≠ pt (nuc_X a)) : 1 ≤ W x * ω x := by
    refine ((Minorant.sum fun j hj => Minorant.sum fun k hk => minorant_below (s_mesh 0) (r_W (a * nR + j) * s_oc a k)
      ((hW a ha j hj).2 k hk)).le (fun i hi => (chk i hi a ha).trans_eq (s_cell_eq ..)) m0 m1.ge (norm_sub_pos_iff.2 hx) (m1.trans_le (norm_nonneg _))
      (.inl m2)).trans_eq ?_
    --> ⊢ ∑ j ∈ range nR, ∑ j_1 ∈ range nSO, r_W (a * nR + j) * s_oc a j_1 * rexp (-(t_exp (t_cls (nZ + nZ + (a * nR + j))) + s_oe a j_1) * ‖x - pt (nuc_X a)‖ ^ 2) = W x * ω x
    simp only [eW, ω]; rw [sum_mul_sum]
    --> ⊢ … = ∑ i ∈ range nR, ∑ j ∈ range nSO, r_W (a * nR + i) * tg (nZ + nZ + (a * nR + i)) x * (s_oc a j * gs (s_oe a j) (pt (nuc_X a)) x)
    refine sumc fun j hj => sumc fun k _ => ?_
    --> j : ℕ;  hj : j < nR;  k : ℕ;  x✝ : k < nSO
    --> ⊢ r_W (a * nR + j) * s_oc a k * rexp (-(… + s_oe a k) * ‖x - pt (nuc_X a)‖ ^ 2) = r_W (a * nR + j) * tg (nZ + nZ + (a * nR + j)) x * (s_oc a k * gs (s_oe a k) (pt (nuc_X a)) x)
    rw [tg_rad hb ha hj, gs, neg_add, add_mul, exp_add]; /-> ⊢ r_W (a * nR + j) * s_oc a k * (rexp (-… * ‖x - pt (nuc_X a)‖ ^ 2) * rexp (-s_oe a k * ‖x - pt (nuc_X a)‖ ^ 2)) = r_W (a * nR + j) * rexp (-t_exp (t_cls (nZ + nZ + (a * nR + j))) * ‖x - pt (nuc_X a)‖ ^ 2) * (s_oc a k * rexp (-s_oe a k * ‖x - pt (nuc_X a)‖ ^ 2)) -/ ring
  have O (p) (hP : p < nSP) (q) (hQ : q < nSP) : Integrable (fun x => ω x * (chi (s_idx a p) x * chi (s_idx a q) x)) ∧
      ∫ x, ω x * (chi (s_idx a p) x * chi (s_idx a q) x) = s_int a (s_idx a p) (s_idx a q) := by
    have pos (k) (hk : k < nSO) : 0 < p_exp (p_cls (s_idx a p)) + p_exp (p_cls (s_idx a q)) + s_oe a k := by
      linarith [hp a ha p hP k hk, hp a ha q hQ k hk]
    generalize s_idx a p = p at *
    --> hP : p✝ < nSP;  pos : ∀ k < nSO, 0 < p_exp (p_cls p) + p_exp (p_cls (s_idx a q)) + s_oe a k
    --> ⊢ Integrable (fun x => ω x * (chi p x * chi (s_idx a q) x)) volume ∧ ∫ (x : Space), ω x * (chi p x * chi (s_idx a q) x) = s_int a p (s_idx a q)
    generalize s_idx a q = q at *
    --> hQ : q✝ < nSP;  pos : ∀ k < nSO, 0 < p_exp (p_cls p) + p_exp (p_cls q) + s_oe a k
    --> ⊢ Integrable (fun x => ω x * (chi p x * chi q x)) volume ∧ ∫ (x : Space), ω x * (chi p x * chi q x) = s_int a p q
    have i (k) (hk : k < nSO) : Integrable fun x => gs (s_oe a k) (pt (nuc_X a)) x * (chi p x * chi q x) := by
      have := Integrable.of_integral_ne_zero ((gs_triple (A := pt (p_pos p)) (B := pt (p_pos q)) (C := pt (nuc_X a))
        (pos k hk)).trans_ne (by have := pos k hk; unfold gs_tr; /-> this : 0 < p_exp (p_cls p) + p_exp (p_cls q) + s_oe a k  ⊢ √(π / (p_exp (p_cls p) + p_exp (p_cls q) + s_oe a k)) ^ 3 * rexp (-((p_exp (p_cls p) * p_exp (p_cls q) * ‖pt (p_pos p) - pt (p_pos q)‖ ^ 2 + p_exp (p_cls p) * s_oe a k * ‖pt (p_pos p) - pt (nuc_X a)‖ ^ 2 + p_exp (p_cls q) * s_oe a k * ‖pt (p_pos q) - pt (nuc_X a)‖ ^ 2) / (p_exp (p_cls p) + p_exp (p_cls q) + s_oe a k))) ≠ 0 -/ positivity))
      --> this : Integrable (fun a_1 => gs (s_oe a k) (pt (nuc_X a)) a_1 * (gs (p_exp (p_cls p)) (pt (p_pos p)) a_1 * gs (p_exp (p_cls q)) (pt (p_pos q)) a_1)) volume
      exact (this.const_mul (p_nrm (p_cls p) * p_nrm (p_cls q))).congr (.of_forall fun x => by simp only [chi]; /-> x : Space  ⊢ p_nrm (p_cls p) * p_nrm (p_cls q) * (gs (s_oe a k) (pt (nuc_X a)) x * (gs (p_exp (p_cls p)) (pt (p_pos p)) x * gs (p_exp (p_cls q)) (pt (p_pos q)) x)) = gs (s_oe a k) (pt (nuc_X a)) x * (p_nrm (p_cls p) * gs (p_exp (p_cls p)) (pt (p_pos p)) x * (p_nrm (p_cls q) * gs (p_exp (p_cls q)) (pt (p_pos q)) x)) -/ ring)
    constructor
    --> ⊢ Integrable (fun x => ω x * (chi p x * chi q x)) volume
    · simp only [ω, sum_mul, mul_assoc]
      --> ⊢ Integrable (fun x => ∑ x_1 ∈ range nSO, s_oc a x_1 * (gs (s_oe a x_1) (pt (nuc_X a)) x * (chi p x * chi q x))) volume
      exact integrable_finsetSum _ fun k hk => (i k (mem_range.1 hk)).const_mul _
    --> ⊢ ∫ (x : Space), ω x * (chi p x * chi q x) = s_int a p q
    · rw [int_sum _ i, s_int, mul_sum]
      --> ⊢ ∑ p_1 ∈ range nSO, s_oc a p_1 * ∫ (x : Space), gs (s_oe a p_1) (pt (nuc_X a)) x * (chi p x * chi q x) = ∑ i ∈ range nSO, p_nrm (p_cls p) * p_nrm (p_cls q) * (s_oc a i * gs_tr (p_exp (p_cls p)) (p_exp (p_cls q)) (s_oe a i) (p_d p q) (s_d a p) (s_d a q))
      refine sumc fun k hk => ?_
      --> k : ℕ;  hk : k < nSO
      --> ⊢ s_oc a k * ∫ (x : Space), gs (s_oe a k) (pt (nuc_X a)) x * (chi p x * chi q x) = p_nrm (p_cls p) * p_nrm (p_cls q) * (s_oc a k * gs_tr (p_exp (p_cls p)) (p_exp (p_cls q)) (s_oe a k) (p_d p q) (s_d a p) (s_d a q))
      rw [tr_eq _ _ _ (pos k hk), gd_eq, gd_eq, gd_eq, mul_left_comm]; /-> ⊢ p_nrm (p_cls p) * p_nrm (p_cls q) * (s_oc a k * gs_tr (p_exp (p_cls p)) (p_exp (p_cls q)) (s_oe a k) (gd (p_pos p) (p_pos q)) (gd (p_pos p) (nuc_X a)) (gd (p_pos q) (nuc_X a))) = … -/ rfl
  let η (i : ℕ) := ∑ p ∈ range nSP, s_L a i p * el s (s_idx a p)
  let d (p : ℕ) := ∑ i ∈ range nSK, η i * s_L a i p
  obtain ⟨iO, eO⟩ := cmb_wt d d fun p hP q hQ => (O p hP q hQ).1
  --> iO : Integrable (fun x => ω x * (cmb nSP (s_idx a) d x * cmb nSP (s_idx a) d x)) volume
  --> eO : ∫ (x : Space), ω x * (cmb nSP (s_idx a) d x * cmb nSP (s_idx a) d x) = bil nSP nSP (fun p q => ∫ (x : Space), ω x * (chi (s_idx a p) x * chi (s_idx a q) x)) d d
  have X {v : Space → ℝ} (hv : Rapid v) : bil nSP nSP (s_X a) (fun p => el s (s_idx a p)) (fun p => el v (s_idx a p)) =
      ∫ x, cmb nSP (s_idx a) d x * v x := by
    rw [cmb_el _ _ _ hv]; /-> ⊢ … = ∑ p ∈ range nSP, d p * el v (s_idx a p) -/ exact (bil_gram ..).trans (dot_swap ..).symm
  have le : ∫ x, ω x * (cmb nSP (s_idx a) d x * cmb nSP (s_idx a) d x) ≤ ∫ x, cmb nSP (s_idx a) d x * s x := by
    have k := bil_psd (ps a ha) η
    --> k : 0 ≤ bil nSK nSK (fun i j => (if i = j then 1 else 0) - ∑ p ∈ range nSP, s_L a i p * s_OL a j p) η η
    rw [bil_sub, bil_diag, sub_nonneg] at k
    --> k : bil nSK nSK (fun i j => ∑ p ∈ range nSP, s_L a i p * s_OL a j p) η η ≤ ∑ i ∈ range nSK, 1 * (η i * η i)
    simp only [s_OL, one_mul] at k
    --> k : bil nSK nSK (fun i j => ∑ p ∈ range nSP, s_L a i p * ∑ q ∈ range nSP, s_O a (max p q) (min p q) * s_L a j q) η η ≤ ∑ x ∈ range nSK, η x * η x
    rw [bil_conj nSK nSP (fun p i => s_L a i p) (fun p i => s_L a i p)] at k
    --> k : (bil nSP nSP (fun p q => s_O a (max p q) (min p q)) (fun u => ∑ p ∈ range nSK, s_L a p u * η p) fun u => ∑ p ∈ range nSK, s_L a p u * η p) ≤ ∑ x ∈ range nSK, η x * η x
    simp only [mul_comm (s_L _ _ _) (η _)] at k
    --> k : (bil nSP nSP … (fun u => ∑ x ∈ range nSK, η x * s_L a x u) fun u => ∑ x ∈ range nSK, η x * s_L a x u) ≤ ∑ x ∈ range nSK, η x * η x
    rw [← X hs, eO]
    --> ⊢ bil nSP nSP (fun p q => ∫ (x : Space), ω x * (chi (s_idx a p) x * chi (s_idx a q) x)) d d ≤ bil nSP nSP (s_X a) (fun p => el s (s_idx a p)) fun p => el s (s_idx a p)
    refine le_of_eq_of_le (bil_congr (fun p hP q hQ => ?_) _ _) (k.trans_eq (bil_gram ..).symm)
    --> p : ℕ;  hP : p < nSP;  q : ℕ;  hQ : q < nSP
    --> ⊢ ∫ (x : Space), ω x * (chi (s_idx a p) x * chi (s_idx a q) x) = s_O a (max p q) (min p q)
    rw [s_O, if_pos min_le_max, ← (O _ (max_lt hP hQ) _ (min_lt_of_left_lt hP)).2]
    --> ⊢ … = ∫ (x : Space), ω x * (chi (s_idx a (max p q)) x * chi (s_idx a (min p q)) x)
    rcases le_total p q with l | l <;> simp [l, mul_comm]
  have I {v : Space → ℝ} (hv : Rapid v) : WI a v = ∫ x, W x * v x ^ 2 := by rw [eW]; /-> ⊢ WI a v = ∫ (x : Space), (fun x => ∑ j ∈ range nR, r_W (a * nR + j) * tg (nZ + nZ + (a * nR + j)) x) x * v x ^ 2 -/ exact sum_It _ _ _ hv
  rw [X hs, X hr, I hu, I hs, I hr]
  --> ⊢ (∫ (x : Space), W x * u x ^ 2) + Ldel * ∫ (x : Space), cmb nSP (s_idx a) d x * s x ≤ (((1 + Ldel) * ∫ (x : Space), W x * s x ^ 2) + (1 + 1 / Ldel) * ∫ (x : Space), W x * r x ^ 2) + 2 * ∫ (x : Space), cmb nSP (s_idx a) d x * r x
  have rξ := rapid_cmb nSP (s_idx a) d
  --> rξ : Rapid (cmb nSP (s_idx a) d)
  generalize cmb nSP (s_idx a) d = ξ at *
  --> ξ : Space → ℝ;  iO : Integrable (fun x => ω x * (ξ x * ξ x)) volume
  --> eO : ∫ (x : Space), ω x * (ξ x * ξ x) = …
  --> X : ∀ {v : Space → ℝ}, Rapid v → … = ∫ (x : Space), ξ x * v x
  --> le : ∫ (x : Space), ω x * (ξ x * ξ x) ≤ ∫ (x : Space), ξ x * s x;  rξ : Rapid ξ
  --> ⊢ (∫ (x : Space), W x * u x ^ 2) + Ldel * ∫ (x : Space), ξ x * s x ≤ … + 2 * ∫ (x : Space), ξ x * r x
  have key : ∫ x, (W x * u x ^ 2 + 2 * Ldel * (ξ x * s x) - (1 + Ldel) * (W x * s x ^ 2) -
      (1 + 1 / Ldel) * (W x * r x ^ 2) - 2 * (ξ x * r x)) ≤ ∫ x, Ldel * (ω x * (ξ x * ξ x)) := by
    refine integral_mono_ae (by fun_prop) (iO.const_mul _) ?_
    --> ⊢ (fun x => …) ≤ᵐ[volume] fun x => Ldel * (ω x * (ξ x * ξ x))
    filter_upwards [volume.ae_ne (pt (nuc_X a))] with x hx
    --> x : Space;  hx : x ≠ pt (nuc_X a)  ⊢ … ≤ Ldel * (ω x * (ξ x * ξ x))
    have h1 := sub_nonneg.2 (Wω x hx)
    --> h1 : 0 ≤ W x * ω x - 1
    have h2 : 0 < W x := (W0 x).lt_of_ne' fun z => by rw [z] at h1; /-> h1 : 0 ≤ 0 * ω x - 1;  z : W x = 0  ⊢ False -/ linarith
    refine sub_nonneg.1 ((by positivity : 0 ≤ Ldel / W x * ((W x * ω x - 1) * ξ x ^ 2 +
      (W x * s x - ξ x - W x * r x / Ldel) ^ 2)).trans_eq ?_)
    --> ⊢ Ldel / W x * ((W x * ω x - 1) * ξ x ^ 2 + (W x * s x - ξ x - W x * r x / Ldel) ^ 2) = Ldel * (ω x * (ξ x * ξ x)) - (… - 2 * (ξ x * r x))
    rw [e]; field_simp; /-> ⊢ Ldel ^ 2 * (W x * ω x - 1) * ξ x ^ 2 + (Ldel * (W x * s x - ξ x) - W x * r x) ^ 2 = W x * (Ldel ^ 2 * ω x * ξ x ^ 2 - (Ldel * (W x * (s x + r x) ^ 2 + Ldel * ξ x * s x * 2 - W x * s x ^ 2 * (1 + Ldel)) - W x * r x ^ 2 * (Ldel + 1) - Ldel * ξ x * r x * 2)) -/ ring
  rw [integral_sub (by fun_prop) (by fun_prop), integral_sub (by fun_prop) (by fun_prop),
    integral_sub (by fun_prop) (by fun_prop), integral_add (by fun_prop) (by fun_prop)] at key
  --> key : ((((∫ (a : Space), W a * u a ^ 2) + ∫ (a : Space), 2 * Ldel * (ξ a * s a)) - ∫ (a : Space), (1 + Ldel) * (W a * s a ^ 2)) - ∫ (a : Space), (1 + 1 / Ldel) * (W a * r a ^ 2)) - ∫ (a : Space), 2 * (ξ a * r a) ≤ …
  simp only [integral_const_mul] at key
  --> key : ((((∫ (a : Space), W a * u a ^ 2) + 2 * Ldel * ∫ (a : Space), ξ a * s a) - (1 + Ldel) * ∫ (a : Space), W a * s a ^ 2) - (1 + 1 / Ldel) * ∫ (a : Space), W a * r a ^ 2) - 2 * ∫ (a : Space), ξ a * r a ≤ Ldel * ∫ (a : Space), ω a * (ξ a * ξ a)
  linarith [mul_le_mul_of_nonneg_left le hδ.le]

end PA
end

-- Module Four
section
namespace PA
open Finset QM Real
open scoped FourierTransform ComplexConjugate LineDeriv SchwartzMap

noncomputable def ft (y : Space → ℝ) : Space → ℂ := 𝓕 fun x => (y x : ℂ)

noncomputable def heat (b : ℝ) (y z : Space → ℝ) : ℝ := ∫ x, y x * ∫ x', exp (-b * ‖x' - x‖ ^ 2) * z x'

variable {y z v : Space → ℝ} {b : ℝ}

theorem ft_cont (hy : Integrable y) : Continuous (ft y) :=
  VectorFourier.fourierIntegral_continuous continuous_fourierChar continuous_inner hy.ofReal

theorem ft_bdd (y : Space → ℝ) (ξ) : ‖ft y ξ‖ ≤ ∫ x, ‖(y x : ℂ)‖ :=
  VectorFourier.norm_fourierIntegral_le_integral_norm _ _ _ _ _

theorem ft_flip (hy : Integrable y) {g : Space → ℂ} (hg : Integrable g) :
    ∫ ξ, g ξ * conj (ft y ξ) = ∫ x, 𝓕⁻ g x * y x := by
  have := VectorFourier.integral_sesq_fourierIntegral_eq_neg_flip (L := innerₗ Space) (μ := volume) (ν := volume)
    (f := fun x => (y x : ℂ)) (innerSL ℂ) continuous_fourierChar continuous_inner hy.ofReal hg
  simpa using! this

theorem int_gauss (hb : 0 < b) : Integrable fun x : Space => exp (-b * ‖x‖ ^ 2) := by
  have : Integrable fun x : Space => exp (-b * ‖x - 0‖ ^ 2) := by fun_prop (disch := positivity)
  simpa using this

theorem rpow_three {x : ℝ} (h : 0 ≤ x) : x ^ ((Module.finrank ℝ Space : ℝ) / 2) = √x ^ 3 := by
  rw [sqrt_eq_rpow, ← rpow_natCast, ← rpow_mul h]; /-> ⊢ x ^ (↑(Module.finrank ℝ Space) / 2) = x ^ (1 / 2 * ↑3) -/ norm_num

theorem ft_heat (hy : Integrable y) (hb : 0 < b) :
    Integrable (fun ξ => exp (-(π ^ 2 / b) * ‖ξ‖ ^ 2) * ‖ft y ξ‖ ^ 2) ∧
    ∫ ξ, exp (-(π ^ 2 / b) * ‖ξ‖ ^ 2) * ‖ft y ξ‖ ^ 2 = √(b / π) ^ 3 * heat b y y := by
  have hc : 0 < π ^ 2 / b := by positivity
  have c := ft_cont hy
  --> c : Continuous (ft y)
  refine ⟨(int_gauss hc).mul_bdd (c := (∫ x, ‖(y x : ℂ)‖) ^ 2) (by fun_prop) (.of_forall fun ξ => by
    --> ξ : Space  ⊢ ‖‖ft y ξ‖ ^ 2‖ ≤ (∫ (x : Space), ‖↑(y x)‖) ^ 2
    rw [norm_pow, norm_norm]; gcongr; exact ft_bdd y ξ), ?_⟩
  --> ⊢ ∫ (ξ : Space), rexp (-(π ^ 2 / b) * ‖ξ‖ ^ 2) * ‖ft y ξ‖ ^ 2 = √(b / π) ^ 3 * heat b y y
  have hg : Integrable fun ξ => (exp (-(π ^ 2 / b) * ‖ξ‖ ^ 2) : ℂ) * ft y ξ :=
    (int_gauss hc).ofReal.mul_bdd c.aestronglyMeasurable (.of_forall (ft_bdd y))
  have hc' : 0 < ((π ^ 2 / b : ℝ) : ℂ).re := by rwa [Complex.ofReal_re]
  have inv (x : Space) : 𝓕⁻ (fun ξ => (exp (-(π ^ 2 / b) * ‖ξ‖ ^ 2) : ℂ) * ft y ξ) x =
      (√(b / π) ^ 3 * ∫ x', exp (-b * ‖x' - x‖ ^ 2) * y x' : ℝ) := by
    have k := VectorFourier.integral_fourierIntegral_smul_eq_flip (L := innerₗ Space) (μ := volume) (ν := volume)
      (f := fun x => (y x : ℂ)) continuous_fourierChar continuous_inner hy.ofReal
      (GaussianFourier.integrable_cexp_neg_mul_sq_norm_add hc' (2 * π * Complex.I) x)
    --> k : ∫ (ξ : Space), VectorFourier.fourierIntegral 𝐞 volume (innerₗ Space) (fun x => ↑(y x)) ξ • Complex.exp (-↑(π ^ 2 / b) * ↑‖ξ‖ ^ 2 + 2 * ↑π * Complex.I * ↑(inner ℝ x ξ)) = ∫ (x_1 : Space), ↑(y x_1) • VectorFourier.fourierIntegral 𝐞 volume (innerₗ Space).flip (fun v => Complex.exp (-↑(π ^ 2 / b) * ↑‖v‖ ^ 2 + 2 * ↑π * Complex.I * ↑(inner ℝ x v))) x_1
    rw [flip_innerₗ] at k
    --> k : … = ∫ (x_1 : Space), ↑(y x_1) • VectorFourier.fourierIntegral 𝐞 volume (innerₗ Space) … x_1
    refine Eq.trans ?_ (k.trans ?_)
    --> ⊢ … = ∫ (ξ : Space), VectorFourier.fourierIntegral 𝐞 volume (innerₗ Space) (fun x => ↑(y x)) ξ • Complex.exp (-↑(π ^ 2 / b) * ↑‖ξ‖ ^ 2 + 2 * ↑π * Complex.I * ↑(inner ℝ x ξ))
    · rw [fourierInv_eq']; congr 1; ext ξ
      --> ξ : Space
      --> ⊢ Complex.exp (↑(2 * π * inner ℝ ξ x) * Complex.I) • (↑(rexp (-(π ^ 2 / b) * ‖ξ‖ ^ 2)) * ft y ξ) = …
      change _ = ft y ξ • _
      --> ⊢ … = ft y ξ • …
      rw [Complex.exp_add, real_inner_comm]; simp only [smul_eq_mul]; push_cast; /-> ⊢ Complex.exp (2 * ↑π * ↑(inner ℝ x ξ) * Complex.I) * (Complex.exp (-(↑π ^ 2 / ↑b) * ↑‖ξ‖ ^ 2) * ft y ξ) = ft y ξ * (Complex.exp (-(↑π ^ 2 / ↑b) * ↑‖ξ‖ ^ 2) * Complex.exp (2 * ↑π * Complex.I * ↑(inner ℝ x ξ))) -/ ring_nf
    --> ⊢ ∫ (x_1 : Space), ↑(y x_1) • VectorFourier.fourierIntegral 𝐞 volume (innerₗ Space) (fun v => Complex.exp (-↑(π ^ 2 / b) * ↑‖v‖ ^ 2 + 2 * ↑π * Complex.I * ↑(inner ℝ x v))) x_1 = …
    · rw [← integral_const_mul, ← integral_complex_ofReal]; congr 1; ext x'
      --> x' : Space
      --> ⊢ ↑(y x') • VectorFourier.fourierIntegral 𝐞 volume (innerₗ Space) … x' = ↑(√(b / π) ^ 3 * (rexp (-b * ‖x' - x‖ ^ 2) * y x'))
      change _ • 𝓕 (_ : Space → ℂ) x' = _
      --> ⊢ ↑(y x') • 𝓕 … x' = …
      rw [fourier_gaussian_innerProductSpace' hc', ← rpow_three (by positivity), norm_sub_rev x]
      --> ⊢ ↑(y x') • ((↑π / ↑(π ^ 2 / b)) ^ (↑(Module.finrank ℝ Space) / 2) * Complex.exp (-↑π ^ 2 * ↑‖x' - x‖ ^ 2 / ↑(π ^ 2 / b))) = ↑((b / π) ^ (↑(Module.finrank ℝ Space) / 2) * (rexp (-b * ‖x' - x‖ ^ 2) * y x'))
      have : (π : ℂ) ≠ 0 := by simp
      rw [Complex.ofReal_mul, Complex.ofReal_cpow (by positivity), smul_eq_mul, mul_comm, mul_assoc]
      --> ⊢ … * (… * ↑(y x')) = ↑(b / π) ^ ↑(↑(Module.finrank ℝ Space) / 2) * ↑(rexp (-b * ‖x' - x‖ ^ 2) * y x')
      push_cast
      --> ⊢ (↑π / (↑π ^ 2 / ↑b)) ^ (↑(Module.finrank ℝ Space) / 2) * (Complex.exp (-↑π ^ 2 * ↑‖x' - x‖ ^ 2 / (↑π ^ 2 / ↑b)) * ↑(y x')) = (↑b / ↑π) ^ (↑(Module.finrank ℝ Space) / 2) * (Complex.exp (-↑b * ↑‖x' - x‖ ^ 2) * ↑(y x'))
      congr 1
      --> ⊢ (↑π / (↑π ^ 2 / ↑b)) ^ (↑(Module.finrank ℝ Space) / 2) = (↑b / ↑π) ^ (↑(Module.finrank ℝ Space) / 2)
      · congr 1; /-> ⊢ ↑π / (↑π ^ 2 / ↑b) = ↑b / ↑π -/ field_simp
      --> ⊢ Complex.exp (-↑π ^ 2 * ↑‖x' - x‖ ^ 2 / (↑π ^ 2 / ↑b)) * ↑(y x') = Complex.exp (-↑b * ↑‖x' - x‖ ^ 2) * ↑(y x')
      · congr 2; /-> ⊢ -↑π ^ 2 * ↑‖x' - x‖ ^ 2 / (↑π ^ 2 / ↑b) = -↑b * ↑‖x' - x‖ ^ 2 -/ field_simp
  have k := ft_flip hy hg
  --> k : ∫ (ξ : Space), ↑(rexp (-(π ^ 2 / b) * ‖ξ‖ ^ 2)) * ft y ξ * (starRingEnd ℂ) (ft y ξ) = ∫ (x : Space), 𝓕⁻ (fun ξ => ↑(rexp (-(π ^ 2 / b) * ‖ξ‖ ^ 2)) * ft y ξ) x * ↑(y x)
  simp only [inv, mul_assoc, Complex.mul_conj'] at k
  --> k : ∫ (ξ : Space), ↑(rexp (-(π ^ 2 / b) * ‖ξ‖ ^ 2)) * ↑‖ft y ξ‖ ^ 2 = ∫ (x : Space), ↑(√(b / π) ^ 3 * ∫ (x' : Space), rexp (-b * ‖x' - x‖ ^ 2) * y x') * ↑(y x)
  rw [heat, ← integral_const_mul]
  --> ⊢ … = ∫ (a : Space), √(b / π) ^ 3 * (y a * ∫ (x' : Space), rexp (-b * ‖x' - a‖ ^ 2) * y x')
  apply Complex.ofReal_injective
  --> ⊢ ↑(∫ (ξ : Space), …) = ↑(∫ (a : Space), …)
  rw [← integral_complex_ofReal, ← integral_complex_ofReal]
  --> ⊢ ∫ (x : Space), ↑(rexp (-(π ^ 2 / b) * ‖x‖ ^ 2) * ‖ft y x‖ ^ 2) = ∫ (x : Space), ↑(√(b / π) ^ 3 * (y x * ∫ (x' : Space), rexp (-b * ‖x' - x‖ ^ 2) * y x'))
  refine Eq.trans ?_ (k.trans ?_) <;> congr 1 <;> ext x <;> push_cast <;> ring

theorem heat_le (hy : Integrable y) (h2 : Integrable fun x => y x * y x) (hb : 0 < b) :
    √(b / π) ^ 3 * heat b y y ≤ ∫ x, y x * y x := by
  have I (x : Space) : ∫ x', exp (-b * ‖x' - x‖ ^ 2) = √(π / b) ^ 3 := by
    rw [integral_sub_right_eq_self (fun x : Space => exp (-b * ‖x‖ ^ 2)),
      GaussianFourier.integral_rexp_neg_mul_sq_norm hb, rpow_three (by positivity)]
  let F (p : Space × Space) := y p.1 * y p.1 * exp (-b * ‖p.2 - p.1‖ ^ 2)
  have hF : Integrable F (volume.prod volume) :=
    (h2.convolution_integrand (ContinuousLinearMap.mul ℝ ℝ) (int_gauss hb) (μ := volume)).swap
  have eF : ∫ p, F p ∂volume.prod volume = (∫ x, y x * y x) * √(π / b) ^ 3 := by
    rw [integral_prod _ hF]; /-> ⊢ ∫ (x : Space) (y : Space), F (x, y) = (∫ (x : Space), y x * y x) * √(π / b) ^ 3 -/ simp only [F, integral_const_mul, I, integral_mul_const]
  have hG : Integrable (fun p : Space × Space => y p.1 * y p.2 * exp (-b * ‖p.2 - p.1‖ ^ 2)) (volume.prod volume) :=
    (hy.mul_prod hy).mul_bdd (c := 1) (by fun_prop) (.of_forall fun p => by
      --> p : Space × Space  ⊢ ‖rexp (-b * ‖p.2 - p.1‖ ^ 2)‖ ≤ 1
      rw [norm_eq_abs, abs_exp, exp_le_one_iff, neg_mul, neg_nonpos]; /-> ⊢ 0 ≤ b * ‖p.2 - p.1‖ ^ 2 -/ positivity)
  have le := integral_mono (hG.const_mul 2) (hF.add hF.swap) fun p => by
    --> p : Space × Space  ⊢ 2 * (y p.1 * y p.2 * rexp (-b * ‖p.2 - p.1‖ ^ 2)) ≤ (F + F ∘ Prod.swap) p
    simp only [Pi.add_apply, Function.comp, F, Prod.fst_swap, Prod.snd_swap, norm_sub_rev p.1]
    --> ⊢ … ≤ y p.1 * y p.1 * rexp (-b * ‖p.2 - p.1‖ ^ 2) + y p.2 * y p.2 * rexp (-b * ‖p.2 - p.1‖ ^ 2)
    nlinarith [mul_nonneg (sq_nonneg (y p.1 - y p.2)) (exp_pos (-b * ‖p.2 - p.1‖ ^ 2)).le]
  --> le : ∫ (x : Space × Space), 2 * (y x.1 * y x.2 * rexp (-b * ‖x.2 - x.1‖ ^ 2)) ∂volume.prod volume ≤ ∫ (x : Space × Space), (F + F ∘ Prod.swap) x ∂volume.prod volume
  rw [integral_add' hF hF.swap, Function.comp_def, integral_prod_swap F, eF, integral_const_mul,
    integral_prod _ hG] at le
  --> le : 2 * ∫ (x : Space) (y_1 : Space), y (x, y_1).1 * y (x, y_1).2 * rexp (-b * ‖(x, y_1).2 - (x, y_1).1‖ ^ 2) ≤ (∫ (x : Space), y x * y x) * √(π / b) ^ 3 + (∫ (x : Space), y x * y x) * √(π / b) ^ 3
  have e : heat b y y = ∫ x, ∫ x', y x * y x' * exp (-b * ‖x' - x‖ ^ 2) := by
    simp only [heat, ← integral_const_mul]; congr 1; ext; congr 1; ext; /-> x✝¹ x✝ : Space  ⊢ y x✝¹ * (rexp (-b * ‖x✝ - x✝¹‖ ^ 2) * y x✝) = y x✝¹ * y x✝ * rexp (-b * ‖x✝ - x✝¹‖ ^ 2) -/ ring
  have one : √(b / π) ^ 3 * √(π / b) ^ 3 = 1 := by
    rw [← mul_pow, ← sqrt_mul (by positivity), show b / π * (π / b) = 1 by field_simp]; /-> ⊢ √1 ^ 3 = 1 -/ simp
  calc _ ≤ √(b / π) ^ 3 * ((∫ x, y x * y x) * √(π / b) ^ 3) := by gcongr; rw [e]; /-> ⊢ ∫ (x : Space) (x' : Space), y x * y x' * rexp (-b * ‖x' - x‖ ^ 2) ≤ (∫ (x : Space), y x * y x) * √(π / b) ^ 3 -/ linarith
    _ = _ := by rw [mul_left_comm, one, mul_one]

theorem ft_test (hv : Test v) (κ : ℝ) : Integrable (ft v) ∧ (𝓕⁻ (ft v) = fun x => (v x : ℂ)) ∧
    Integrable (fun ξ => (2 * (π * ‖ξ‖) ^ 2 + κ) * ‖ft v ξ‖ ^ 2) ∧
    ∫ ξ, (2 * (π * ‖ξ‖) ^ 2 + κ) * ‖ft v ξ‖ ^ 2 = form₁ (fun _ => κ) v v := by
  let V : 𝓢(Space, ℂ) := HasCompactSupport.toSchwartzMap (f := fun x => (v x : ℂ))
    (hv.compact.comp_left Complex.ofReal_zero) (Complex.ofRealCLM.contDiff.comp hv.smooth)
  have e : ft v = ⇑(𝓕 V : 𝓢(Space, ℂ)) := rfl
  have sq (W : 𝓢(Space, ℂ)) : Integrable fun ξ => ‖W ξ‖ ^ 2 := (W.memLp 2).norm.integrable_sq
  have d (k : Fin 3) (x : Space) : (∂_{unit k} V : 𝓢(Space, ℂ)) x = (pd (unit k) v x : ℂ) := by
    rw [SchwartzMap.lineDerivOp_apply_eq_fderiv]
    --> ⊢ (fderiv ℝ (⇑V) x) (unit k) = ↑(pd (unit k) v x)
    have := (Complex.ofRealCLM.hasFDerivAt.comp x (hv.smooth.differentiable (by simp) x).hasFDerivAt).fderiv
    --> this : fderiv ℝ (⇑Complex.ofRealCLM ∘ v) x = Complex.ofRealCLM ∘SL fderiv ℝ v x
    exact congr($this (unit k))
  --> d : ∀ (k : Fin 3) (x : Space), (∂_{unit k} V) x = ↑(pd (unit k) v x)
  have p (ξ : Space) : (2 * (π * ‖ξ‖) ^ 2 + κ) * ‖ft v ξ‖ ^ 2 =
      ∑ k, ‖𝓕 (∂_{unit k} V) ξ‖ ^ 2 / 2 + κ * ‖𝓕 V ξ‖ ^ 2 := by
    have t (m : Space) : (inner ℝ · m).HasTemperateGrowth := by fun_prop
    simp only [SchwartzMap.fourier_lineDerivOp_eq, e]
    --> ⊢ (2 * (π * ‖ξ‖) ^ 2 + κ) * ‖(𝓕 V) ξ‖ ^ 2 = ∑ x, ‖((2 * ↑π * Complex.I) • (SchwartzMap.smulLeftCLM ℂ fun x_1 => inner ℝ x_1 (unit x)) (𝓕 V)) ξ‖ ^ 2 / 2 + κ * ‖(𝓕 V) ξ‖ ^ 2
    simp only [smul_apply, SchwartzMap.smulLeftCLM_apply_apply (t _)]
    --> ⊢ … = ∑ x, ‖(2 * ↑π * Complex.I) • inner ℝ ξ (unit x) • (𝓕 V) ξ‖ ^ 2 / 2 + κ * ‖(𝓕 V) ξ‖ ^ 2
    simp [unit, EuclideanSpace.inner_single_right, mul_pow, EuclideanSpace.norm_sq_eq, Fin.sum_univ_three]
    --> ⊢ (2 * (π ^ 2 * (ξ.ofLp 0 ^ 2 + ξ.ofLp 1 ^ 2 + ξ.ofLp 2 ^ 2)) + κ) * ‖(𝓕 V) ξ‖ ^ 2 = 2 ^ 2 * π ^ 2 * (ξ.ofLp 0 ^ 2 * ‖(𝓕 V) ξ‖ ^ 2) / 2 + 2 ^ 2 * π ^ 2 * (ξ.ofLp 1 ^ 2 * ‖(𝓕 V) ξ‖ ^ 2) / 2 + 2 ^ 2 * π ^ 2 * (ξ.ofLp 2 ^ 2 * ‖(𝓕 V) ξ‖ ^ 2) / 2 + κ * ‖(𝓕 V) ξ‖ ^ 2
    ring
  --> p : ∀ (ξ : Space), (2 * (π * ‖ξ‖) ^ 2 + κ) * ‖ft v ξ‖ ^ 2 = ∑ k, ‖(𝓕 (∂_{unit k} V)) ξ‖ ^ 2 / 2 + κ * ‖(𝓕 V) ξ‖ ^ 2
  have i1 : Integrable fun ξ => ∑ k, ‖𝓕 (∂_{unit k} V) ξ‖ ^ 2 / 2 :=
    integrable_finsetSum _ fun k _ => (sq _).div_const 2
  --> i1 : Integrable (fun ξ => ∑ k, ‖(𝓕 (∂_{unit k} V)) ξ‖ ^ 2 / 2) volume
  refine ⟨e ▸ (𝓕 V).integrable, ?_, ?_, ?_⟩
  --> ⊢ 𝓕⁻ (ft v) = fun x => ↑(v x)
  · rw [e, ← SchwartzMap.fourierInv_coe, FourierTransform.fourierInv_fourier_eq]; /-> ⊢ ⇑V = fun x => ↑(v x) -/ rfl
  --> ⊢ Integrable (fun ξ => (2 * (π * ‖ξ‖) ^ 2 + κ) * ‖ft v ξ‖ ^ 2) volume
  · simp only [p]; /-> ⊢ Integrable (fun ξ => ∑ k, ‖(𝓕 (∂_{unit k} V)) ξ‖ ^ 2 / 2 + κ * ‖(𝓕 V) ξ‖ ^ 2) volume -/ exact i1.add ((sq _).const_mul κ)
  --> ⊢ ∫ (ξ : Space), (2 * (π * ‖ξ‖) ^ 2 + κ) * ‖ft v ξ‖ ^ 2 = form₁ (fun x => κ) v v
  · simp only [p]
    --> ⊢ ∫ (ξ : Space), ∑ k, ‖(𝓕 (∂_{unit k} V)) ξ‖ ^ 2 / 2 + κ * ‖(𝓕 V) ξ‖ ^ 2 = form₁ (fun x => κ) v v
    rw [integral_add i1 ((sq _).const_mul κ), integral_finsetSum _ fun k _ => (sq _).div_const 2,
      form₁_eq (by fun_prop) hv.trial hv.trial]
    --> ⊢ (∑ i, ∫ (a : Space), ‖(𝓕 (∂_{unit i} V)) a‖ ^ 2 / 2) + ∫ (a : Space), κ * ‖(𝓕 V) a‖ ^ 2 = ∑ k, (∫ (x : Space), pd (unit k) v x * pd (unit k) v x) / 2 + ∫ (x : Space), κ * (v x * v x)
    simp only [integral_div, integral_const_mul, SchwartzMap.integral_norm_sq_fourier, d]
    --> ⊢ ∑ x, (∫ (x_1 : Space), ‖↑(pd (unit x) v x_1)‖ ^ 2) / 2 + κ * ∫ (x : Space), ‖V x‖ ^ 2 = … + κ * ∫ (a : Space), v a * v a
    have this (x : Space) : V x = v x := rfl
    simp [this, ← pow_two, sum_div]

theorem amgm_aux {K E w S r p q : ℝ} (hK : 0 < K) (E0 : 0 ≤ E) (E1 : E ≤ 1) (hw : 0 ≤ w) (hS : 0 ≤ S)
    (hr : r ≤ p * q) (h : 1 ≤ K * (w + S)) : 2 * (E * r) ≤ K * p ^ 2 + (w * (E * q ^ 2) + S * q ^ 2) := by
  have h1 : 2 * (E * (p * q)) ≤ K * p ^ 2 + (w + S) * (E * q) ^ 2 :=
    le_of_mul_le_mul_left (by nlinarith [sq_nonneg (K * p - E * q), mul_le_mul_of_nonneg_right h (sq_nonneg (E * q))]) hK
  have := sub_nonneg.2 E1
  --> this : 0 ≤ 1 - E
  have h2 : 0 ≤ (w * E + S * (1 + E)) * (1 - E) * q ^ 2 := by positivity
  linarith [mul_le_mul_of_nonneg_left hr E0]

/-- The Green's function of `-Δ / 2 + κ` lies below a sum of heat kernels. -/
theorem green_le (hy : Integrable y) (h2 : Integrable fun x => y x * y x) (hv : Trial v) {κ w₀ : ℝ} {n : ℕ}
    {w b : ℕ → ℝ} (hκ : 0 < κ) (h₀ : 0 ≤ w₀) (hb : ∀ t < n, 0 < b t) (hw : ∀ t < n, 0 ≤ w t)
    (h : ∀ k : ℝ, 0 < k → 1 ≤ (2 * k ^ 2 + κ) * (w₀ + ∑ t ∈ range n, w t * exp (-(1 / b t) * k ^ 2))) :
    2 * ∫ x, y x * v x ≤ form₁ (fun _ => κ) v v +
      (w₀ * (∫ x, y x * y x) + ∑ t ∈ range n, w t * (√(b t / π) ^ 3 * heat (b t) y y)) := by
  wlog ht : Test v generalizing v
  --> this : ∀ {v : Space → ℝ}, Trial v → Test v → 2 * ∫ (x : Space), y x * v x ≤ form₁ (fun x => κ) v v + ((w₀ * ∫ (x : Space), y x * y x) + ∑ t ∈ range n, w t * (√(b t / π) ^ 3 * heat (b t) y y))
  --> ht : ¬Test v
  · obtain ⟨F, hF⟩ := hv.exists_approximates
    --> F : ℕ → Space → ℝ;  hF : Approximates F v
    exact le_of_tendsto_of_tendsto' ((hF.value.integral_mul (.of_integrable hy)).const_mul 2)
      ((hF.tendsto_form₁ hF (.const κ)).add_const _) fun m => this (hF.test m).trial (hF.test m)
  --> ht : Test v
  obtain ⟨v1, v2, v3, v4⟩ := ft_test ht κ
  --> v1 : Integrable (ft v) volume;  v2 : 𝓕⁻ (ft v) = fun x => ↑(v x)
  --> v3 : Integrable (fun ξ => (2 * (π * ‖ξ‖) ^ 2 + κ) * ‖ft v ξ‖ ^ 2) volume
  --> v4 : ∫ (ξ : Space), (2 * (π * ‖ξ‖) ^ 2 + κ) * ‖ft v ξ‖ ^ 2 = form₁ (fun x => κ) v v
  have c := ft_cont hy
  --> c : Continuous (ft y)
  have i0 : Integrable fun ξ => ft v ξ * conj (ft y ξ) :=
    v1.mul_bdd (by fun_prop) (.of_forall fun ξ => (Complex.norm_conj _).trans_le (ft_bdd y ξ))
  have e : ∫ x, y x * v x = ∫ ξ, (ft v ξ * conj (ft y ξ)).re := by
    refine Eq.trans ?_ (integral_re i0).symm
    --> ⊢ ∫ (x : Space), y x * v x = RCLike.re (∫ (x : Space), ft v x * (starRingEnd ℂ) (ft y x))
    rw [ft_flip hy v1, v2]; simp only [← Complex.ofReal_mul, integral_complex_ofReal, mul_comm (v _)]; /-> ⊢ ∫ (x : Space), y x * v x = RCLike.re ↑(∫ (x : Space), y x * v x) -/ rfl
  have E1 (m : ℕ) (ξ : Space) : exp (-(π ^ 2 / (m + 1)) * ‖ξ‖ ^ 2) ≤ 1 := by
    rw [exp_le_one_iff, neg_mul, neg_nonpos]; /-> ⊢ 0 ≤ π ^ 2 / (↑m + 1) * ‖ξ‖ ^ 2 -/ positivity
  have i1 (m : ℕ) : Integrable fun ξ => exp (-(π ^ 2 / (m + 1)) * ‖ξ‖ ^ 2) * (ft v ξ * conj (ft y ξ)).re :=
    i0.re.bdd_mul (c := 1) (by fun_prop) (.of_forall fun ξ => by rw [norm_eq_abs, abs_exp]; /-> m : ℕ;  ξ : Space  ⊢ rexp (-(π ^ 2 / (↑m + 1)) * ‖ξ‖ ^ 2) ≤ 1 -/ exact E1 m ξ)
  have lim := tendsto_integral_of_dominated_convergence (f := fun ξ => (ft v ξ * conj (ft y ξ)).re) _
    (fun m => (i1 m).1) i0.re.norm
    (fun m => .of_forall fun ξ => by
      --> m : ℕ;  ξ : Space
      --> ⊢ ‖rexp (-(π ^ 2 / (↑m + 1)) * ‖ξ‖ ^ 2) * (ft v ξ * (starRingEnd ℂ) (ft y ξ)).re‖ ≤ ‖RCLike.re (ft v ξ * (starRingEnd ℂ) (ft y ξ))‖
      rw [norm_mul, norm_eq_abs, abs_exp]; /-> ⊢ rexp (-(π ^ 2 / (↑m + 1)) * ‖ξ‖ ^ 2) * ‖(ft v ξ * (starRingEnd ℂ) (ft y ξ)).re‖ ≤ ‖RCLike.re (ft v ξ * (starRingEnd ℂ) (ft y ξ))‖ -/ exact mul_le_of_le_one_left (norm_nonneg _) (E1 m ξ))
    (.of_forall fun ξ => by
      --> ξ : Space
      --> ⊢ Filter.Tendsto (fun n => rexp (-(π ^ 2 / (↑n + 1)) * ‖ξ‖ ^ 2) * (ft v ξ * (starRingEnd ℂ) (ft y ξ)).re) Filter.atTop (nhds (ft v ξ * (starRingEnd ℂ) (ft y ξ)).re)
      have := ((((tendsto_one_div_add_atTop_nhds_zero_nat (𝕜 := ℝ)).const_mul (π ^ 2)).neg.mul_const
        (‖ξ‖ ^ 2)).rexp).mul_const (ft v ξ * conj (ft y ξ)).re
      --> this : Filter.Tendsto (fun x => rexp (-(π ^ 2 * (1 / (↑x + 1))) * ‖ξ‖ ^ 2) * (ft v ξ * (starRingEnd ℂ) (ft y ξ)).re) Filter.atTop (nhds (rexp (-(π ^ 2 * 0) * ‖ξ‖ ^ 2) * (ft v ξ * (starRingEnd ℂ) (ft y ξ)).re))
      simpa only [mul_one_div, mul_zero, neg_zero, zero_mul, exp_zero, one_mul] using this)
  --> lim : Filter.Tendsto (fun n => ∫ (a : Space), rexp (-(π ^ 2 / (↑n + 1)) * ‖a‖ ^ 2) * (ft v a * (starRingEnd ℂ) (ft y a)).re) Filter.atTop (nhds (∫ (a : Space), (ft v a * (starRingEnd ℂ) (ft y a)).re))
  rw [e]
  --> ⊢ 2 * ∫ (ξ : Space), (ft v ξ * (starRingEnd ℂ) (ft y ξ)).re ≤ …
  refine le_of_tendsto' (lim.const_mul 2) fun m => ?_
  --> m : ℕ
  --> ⊢ 2 * ∫ (a : Space), rexp (-(π ^ 2 / (↑m + 1)) * ‖a‖ ^ 2) * (ft v a * (starRingEnd ℂ) (ft y a)).re ≤ …
  have hm : (0 : ℝ) < m + 1 := by positivity
  have H (t) (ht : t ∈ range n) := ft_heat hy (hb t (mem_range.1 ht))
  --> H : ∀ t ∈ range n, Integrable (fun ξ => rexp (-(π ^ 2 / b t) * ‖ξ‖ ^ 2) * ‖ft y ξ‖ ^ 2) volume ∧ ∫ (ξ : Space), rexp (-(π ^ 2 / b t) * ‖ξ‖ ^ 2) * ‖ft y ξ‖ ^ 2 = √(b t / π) ^ 3 * heat (b t) y y
  have i2 := (ft_heat hy hm).1.const_mul w₀
  --> i2 : Integrable (fun x => w₀ * (rexp (-(π ^ 2 / (↑m + 1)) * ‖x‖ ^ 2) * ‖ft y x‖ ^ 2)) volume
  have i3 := integrable_finsetSum (range n) fun t ht => (H t ht).1.const_mul (w t)
  --> i3 : Integrable (fun a => ∑ i ∈ range n, w i * (rexp (-(π ^ 2 / b i) * ‖a‖ ^ 2) * ‖ft y a‖ ^ 2)) volume
  rw [← integral_const_mul]
  --> ⊢ ∫ (a : Space), 2 * (… * …) ≤ …
  refine (integral_mono_ae ((i1 m).const_mul 2) (v3.add (i2.add i3)) ?_).trans ?_
  --> ⊢ (fun x => 2 * (rexp (-(π ^ 2 / (↑m + 1)) * ‖x‖ ^ 2) * (ft v x * (starRingEnd ℂ) (ft y x)).re)) ≤ᵐ[volume] (fun ξ => (2 * (π * ‖ξ‖) ^ 2 + κ) * ‖ft v ξ‖ ^ 2) + ((fun x => w₀ * (rexp (-(π ^ 2 / (↑m + 1)) * ‖x‖ ^ 2) * ‖ft y x‖ ^ 2)) + fun a => ∑ i ∈ range n, w i * (rexp (-(π ^ 2 / b i) * ‖a‖ ^ 2) * ‖ft y a‖ ^ 2))
  · filter_upwards [volume.ae_ne (0 : Space)] with ξ hξ
    --> ξ : Space;  hξ : ξ ≠ 0
    --> ⊢ 2 * (rexp (-(π ^ 2 / (↑m + 1)) * ‖ξ‖ ^ 2) * (ft v ξ * (starRingEnd ℂ) (ft y ξ)).re) ≤ (… + …) ξ
    have hk := h (π * ‖ξ‖) (by positivity)
    --> hk : 1 ≤ (2 * (π * ‖ξ‖) ^ 2 + κ) * (w₀ + ∑ t ∈ range n, w t * rexp (-(1 / b t) * (π * ‖ξ‖) ^ 2))
    simp only [Pi.add_apply]
    --> ⊢ … ≤ … + (w₀ * (rexp (-(π ^ 2 / (↑m + 1)) * ‖ξ‖ ^ 2) * ‖ft y ξ‖ ^ 2) + ∑ i ∈ range n, w i * (rexp (-(π ^ 2 / b i) * ‖ξ‖ ^ 2) * ‖ft y ξ‖ ^ 2))
    have es : ∑ t ∈ range n, w t * (exp (-(π ^ 2 / b t) * ‖ξ‖ ^ 2) * ‖ft y ξ‖ ^ 2) =
        (∑ t ∈ range n, w t * exp (-(1 / b t) * (π * ‖ξ‖) ^ 2)) * ‖ft y ξ‖ ^ 2 := by
      rw [sum_mul]; /-> ⊢ … = ∑ i ∈ range n, w i * rexp (-(1 / b i) * (π * ‖ξ‖) ^ 2) * ‖ft y ξ‖ ^ 2 -/ exact sum_congr rfl fun t _ => by ring_nf
    have s0 : 0 ≤ ∑ t ∈ range n, w t * exp (-(1 / b t) * (π * ‖ξ‖) ^ 2) :=
      sum_nonneg fun t ht => mul_nonneg (hw t (mem_range.1 ht)) (exp_pos _).le
    have re : (ft v ξ * conj (ft y ξ)).re ≤ ‖ft v ξ‖ * ‖ft y ξ‖ := (Complex.re_le_norm _).trans (by simp)
    rw [es]
    --> ⊢ … ≤ … + (… + (∑ t ∈ range n, w t * rexp (-(1 / b t) * (π * ‖ξ‖) ^ 2)) * ‖ft y ξ‖ ^ 2)
    exact amgm_aux (by positivity) (exp_pos _).le (E1 m ξ) h₀ s0 re hk
  --> ⊢ ∫ (x : Space), ((fun ξ => (2 * (π * ‖ξ‖) ^ 2 + κ) * ‖ft v ξ‖ ^ 2) + ((fun x => w₀ * (rexp (-(π ^ 2 / (↑m + 1)) * ‖x‖ ^ 2) * ‖ft y x‖ ^ 2)) + fun a => ∑ i ∈ range n, w i * (rexp (-(π ^ 2 / b i) * ‖a‖ ^ 2) * ‖ft y a‖ ^ 2))) x ≤ …
  · rw [integral_add' v3 (i2.add i3), integral_add' i2 i3, v4, integral_const_mul, (ft_heat hy hm).2,
      integral_finsetSum _ fun t ht => (H t ht).1.const_mul (w t)]
    --> ⊢ form₁ (fun x => κ) v v + (w₀ * (√((↑m + 1) / π) ^ 3 * heat (↑m + 1) y y) + ∑ i ∈ range n, ∫ (a : Space), …) ≤ …
    gcongr with t ht
    --> ⊢ √((↑m + 1) / π) ^ 3 * heat (↑m + 1) y y ≤ ∫ (x : Space), y x * y x
    · exact heat_le hy h2 hm
    --> t : ℕ;  ht : t ∈ range n  ⊢ ∫ (a : Space), w t * (rexp (-(π ^ 2 / b t) * ‖a‖ ^ 2) * ‖ft y a‖ ^ 2) ≤ …
    · rw [integral_const_mul, (H t ht).2]

end PA
end

-- Module Gre
def Gre.Facts : Prop :=
  (∀ «s» : ℕ, «s» < (2 : ℕ) → (((0 : ℕ) < (Numerics.«gr_m» «s»)) ∧ (((Numerics.«gr_mesh» «s» (0 : ℕ)) = (0 : ℝ)) ∧ (((0 : ℝ) < (Numerics.«gr_w0» «s»)) ∧ (((0 : ℝ) < (Numerics.«gr_mesh» «s» (Numerics.«gr_m» «s»))) ∧ (((1 : ℝ) ≤ (((2 : ℝ) * (Numerics.«gr_w0» «s»)) * … (the rest restates the numerics in Lean)
section
namespace PA
open Finset Numerics Real QM

theorem heat_bil {b : ℝ} (hb : 0 < b) {n : ℕ} {y : ℕ → Space → ℝ} (hy : ∀ i < n, Integrable (y i)) (z : ℕ → ℝ) :
    heat b (fun x => ∑ i ∈ range n, z i * y i x) (fun x => ∑ i ∈ range n, z i * y i x) =
      bil n n (fun i j => heat b (y i) (y j)) z z := by
  have i1 (x : Space) (j) (hj : j < n) : Integrable fun x' => y j x' * exp (-b * ‖x' - x‖ ^ 2) :=
    (hy j hj).mul_bdd (c := 1) (by fun_prop) (.of_forall fun _ => gs_le hb _)
  have i2 {f : Space → ℝ} (hf : Integrable f) (j) (hj : j < n) :
      Integrable fun x => f x * ∫ x', y j x' * exp (-b * ‖x' - x‖ ^ 2) := by
    have : Integrable (fun p : Space × Space => f p.1 * y j p.2 * exp (-b * ‖p.2 - p.1‖ ^ 2)) (volume.prod volume) :=
      (hf.mul_prod (hy j hj)).mul_bdd (c := 1) (by fun_prop) (.of_forall fun _ => gs_le hb _)
    simpa only [mul_assoc, integral_const_mul] using this.integral_prod_left
  have iy : Integrable fun x => ∑ i ∈ range n, z i * y i x :=
    integrable_finsetSum _ fun i hi => (hy i (mem_range.1 hi)).const_mul _
  simp only [heat, mul_comm (exp _), int_sum z (i1 _)]
  --> ⊢ ∫ (x : Space), (∑ i ∈ range n, z i * y i x) * ∑ p ∈ range n, z p * ∫ (x_1 : Space), y p x_1 * rexp (-b * ‖x_1 - x‖ ^ 2) = bil n n (fun i j => ∫ (x : Space), y i x * ∫ (x' : Space), y j x' * rexp (-b * ‖x' - x‖ ^ 2)) z z
  simp only [mul_comm (∑ i ∈ range n, z i * y i _)]
  --> ⊢ ∫ (x : Space), (∑ p ∈ range n, …) * ∑ i ∈ range n, z i * y i x = …
  rw [int_sum z fun j hj => (i2 iy j hj).congr (.of_forall fun _ => mul_comm _ _), bil_swap, bil_eq]
  --> ⊢ ∑ p ∈ range n, z p * ∫ (x : Space), (∫ (x' : Space), y p x' * rexp (-b * ‖x' - x‖ ^ 2)) * ∑ i ∈ range n, z i * y i x = ∑ i ∈ range n, z i * ∑ j ∈ range n, (∫ (x : Space), y j x * ∫ (x' : Space), y i x' * rexp (-b * ‖x' - x‖ ^ 2)) * z j
  refine sumc fun j hj => congrArg _ ?_
  --> j : ℕ;  hj : j < n
  --> ⊢ ∫ (x : Space), (∫ (x' : Space), y j x' * rexp (-b * ‖x' - x‖ ^ 2)) * ∑ i ∈ range n, z i * y i x = ∑ j_1 ∈ range n, (∫ (x : Space), y j_1 x * ∫ (x' : Space), y j x' * rexp (-b * ‖x' - x‖ ^ 2)) * z j_1
  simp only [mul_comm _ (∑ i ∈ range n, z i * y i _)]
  --> ⊢ ∫ (x : Space), (∑ i ∈ range n, z i * y i x) * … = ∑ j_1 ∈ range n, (∫ (x : Space), y j_1 x * ∫ (x' : Space), y j x' * rexp (-b * ‖x' - x‖ ^ 2)) * z j_1
  rw [int_sum z fun i hi => i2 (hy i hi) j hj]
  --> ⊢ ∑ p ∈ range n, z p * ∫ (x : Space), y p x * … = …
  exact sumc fun _ _ => mul_comm _ _

theorem green_rad (hb : Bas.Facts) (h : Gre.Facts) {s} (hs : s < 2) (k : ℝ) (hk : 0 < k) :
    1 ≤ (2 * k ^ 2 + Lkap) * (gr_w0 s + ∑ t ∈ range (gr_n s), gr_w s t * exp (-(1 / gr_b s t) * k ^ 2)) := by
  obtain ⟨m0, m1, w0, K0, K1, ht⟩ := h.1 s hs
  --> m0 : 0 < gr_m s;  m1 : gr_mesh s 0 = 0;  w0 : 0 < gr_w0 s;  K0 : 0 < gr_mesh s (gr_m s)
  --> K1 : 1 ≤ 2 * gr_w0 s * gr_mesh s (gr_m s) ^ 2;  ht : ∀ t < gr_n s, 0 < gr_b s t ∧ 0 ≤ gr_w s t
  have hκ := hb.1.1
  --> hκ : 0 < Lkap
  have S0 : 0 ≤ ∑ t ∈ range (gr_n s), gr_w s t * exp (-(1 / gr_b s t) * k ^ 2) :=
    sum_nonneg fun t l => mul_nonneg (ht t (mem_range.1 l)).2 (exp_pos _).le
  rcases le_total k (gr_mesh s (gr_m s)) with l | l
  --> l : k ≤ gr_mesh s (gr_m s)
  · have := ((minorant_shell (r₀ := gr_mesh s 0) (n := 7) (a := 0.00000000000000000001) (2 * gr_w0 s) (by norm_num)).add
      (Minorant.sum fun t l => (minorant_shell (2 * gr_w s t) (one_div_pos.2 (ht t l).1)).add
        (minorant_gaussian (Lkap * gr_w s t) (one_div_pos.2 (ht t l).1).le))).le (h.2.1 s hs) m0 m1.ge hk
      (m1.trans_le hk.le) (.inr l)
    --> this : 1 ≤ 2 * gr_w0 s * k ^ 2 * rexp (-1e-20 * k ^ 2) + ∑ j ∈ range (gr_n s), (2 * gr_w s j * k ^ 2 * rexp (-(1 / gr_b s j) * k ^ 2) + Lkap * gr_w s j * rexp (-(1 / gr_b s j) * k ^ 2))
    refine this.trans ?_
    --> ⊢ 2 * gr_w0 s * k ^ 2 * rexp (-1e-20 * k ^ 2) + ∑ j ∈ range (gr_n s), (2 * gr_w s j * k ^ 2 * rexp (-(1 / gr_b s j) * k ^ 2) + Lkap * gr_w s j * rexp (-(1 / gr_b s j) * k ^ 2)) ≤ …
    rw [mul_add, mul_sum]
    --> ⊢ … ≤ (2 * k ^ 2 + Lkap) * gr_w0 s + ∑ i ∈ range (gr_n s), (2 * k ^ 2 + Lkap) * (gr_w s i * rexp (-(1 / gr_b s i) * k ^ 2))
    refine add_le_add ?_ (sumc fun _ _ => by ring).le
    --> ⊢ 2 * gr_w0 s * k ^ 2 * rexp (-1e-20 * k ^ 2) ≤ (2 * k ^ 2 + Lkap) * gr_w0 s
    refine (mul_le_of_le_one_right (by positivity) (exp_le_one_iff.2 (by nlinarith))).trans (by nlinarith)
  --> l : gr_mesh s (gr_m s) ≤ k
  · have : 2 * gr_w0 s * gr_mesh s (gr_m s) ^ 2 ≤ 2 * gr_w0 s * k ^ 2 := by gcongr
    nlinarith [mul_nonneg (sq_nonneg k) S0, mul_nonneg hκ.le S0]

/-- What is orthogonal to the basis has small overlaps with any family of functions. -/
theorem green_fam (hb : Bas.Facts) (h : Gre.Facts) {s} (hs : s < 2) {n : ℕ} {y : ℕ → Space → ℝ} {r : Space → ℝ}
    (hy : ∀ i < n, Integrable (y i)) (hyy : ∀ i < n, ∀ j < n, Integrable fun x => y i x * y j x)
    (hr : Trial r) (ho : ∀ p < nM, BB (chi p) r = 0) {G Y : ℕ → ℕ → ℝ}
    (hY : ∀ i < n, ∀ a, Y i a = ∑ p ∈ range (a + 1), gr_C a p * ∫ x, chi p x * y i x)
    (hG : ∀ i < n, ∀ j < n, G i j = gr_w0 s * (∫ x, y i x * y j x) +
      ∑ t ∈ range (gr_n s), gr_w s t * (√(gr_b s t / π) ^ 3 * heat (gr_b s t) (y i) (y j)) -
      ∑ a ∈ range nM, Y i a * Y j a) (z : ℕ → ℝ) :
    2 * ∑ i ∈ range n, z i * ∫ x, y i x * r x ≤ BB r r + bil n n G z z := by
  obtain ⟨-, -, w0, -, -, ht⟩ := h.1 s hs
  --> w0 : 0 < gr_w0 s;  ht : ∀ t < gr_n s, 0 < gr_b s t ∧ 0 ≤ gr_w s t
  let η (a : ℕ) := ∑ i ∈ range n, Y i a * z i
  let φ (a : ℕ) := cmb (a + 1) id (gr_C a)
  have tφ (a) : Trial (φ a) := trial_cmb _ _ _
  have ts : Trial fun x => ∑ a ∈ range nM, η a * φ a x := by fun_prop
  have iv (i) (hi : i < n) {v : Space → ℝ} (hv : Trial v) : Integrable fun x => y i x * v x :=
    ((Weight.of_integrable (hy i hi)).mul_rapid hv.rapid).integrable
  have iv' (i) (hi : i < n) {v : Space → ℝ} (hv : Trial v) : Integrable fun x => v x * y i x := by
    simpa only [mul_comm] using iv i hi hv
  have k := green_le (y := fun x => ∑ i ∈ range n, z i * y i x) (v := fun x => ∑ a ∈ range nM, η a * φ a x + r x)
    (integrable_finsetSum _ fun i hi => (hy i (mem_range.1 hi)).const_mul _) (by
      --> ⊢ Integrable (fun x => (∑ i ∈ range n, z i * y i x) * ∑ i ∈ range n, z i * y i x) volume
      simp only [sum_mul_sum, mul_mul_mul_comm (z _) (y _ _)]
      --> ⊢ Integrable (fun x => ∑ x_1 ∈ range n, ∑ x_2 ∈ range n, z x_1 * z x_2 * (y x_1 x * y x_2 x)) volume
      exact integrable_finsetSum _ fun i hi => integrable_finsetSum _ fun j hj =>
        (hyy i (mem_range.1 hi) j (mem_range.1 hj)).const_mul _) (by fun_prop) hb.1.1 w0.le
    (fun t l => (ht t l).1) (fun t l => (ht t l).2) (green_rad hb h hs)
  rw [← BB, BB_add ts hr ((form₁_sum (.const _) _ η (fun a _ => tφ a) hr).trans
    (sum_eq_zero fun a ha => mul_eq_zero_of_right _ (BB_orth hr ho (mem_range.1 ha) _))),
    int_sum z fun i hi => iv i hi (by fun_prop),
    integral_sum_mul_sum _ _ _ _ fun i hi j hj => hyy i (mem_range.1 hi) j (mem_range.1 hj)] at k
  --> k : 2 * ∑ p ∈ range n, z p * ∫ (x : Space), y p x * (∑ a ∈ range nM, η a * φ a x + r x) ≤ (BB (fun x => ∑ a ∈ range nM, η a * φ a x) fun x => ∑ a ∈ range nM, η a * φ a x) + BB r r + (gr_w0 s * ∑ i ∈ range n, ∑ j ∈ range n, (z i * ∫ (x : Space), y i x * y j x ∂volume) * z j + ∑ t ∈ range (gr_n s), gr_w s t * (√(gr_b s t / π) ^ 3 * heat (gr_b s t) (fun x => ∑ i ∈ range n, z i * y i x) fun x => ∑ i ∈ range n, z i * y i x))
  have e1 : ∑ i ∈ range n, z i * ∫ x, y i x * (∑ a ∈ range nM, η a * φ a x + r x) =
      ∑ a ∈ range nM, η a * η a + ∑ i ∈ range n, z i * ∫ x, y i x * r x := by
    rw [← dot_swap nM n (fun a i => Y i a) η z, ← sum_add_distrib]
    --> ⊢ … = ∑ x ∈ range n, ((∑ p ∈ range nM, η p * Y x p) * z x + z x * ∫ (x_1 : Space), y x x_1 * r x_1)
    refine sumc fun i hi => ?_
    --> i : ℕ;  hi : i < n  ⊢ … = (∑ p ∈ range nM, η p * Y i p) * z i + z i * ∫ (x : Space), y i x * r x
    simp only [mul_add (y i _)]
    --> ⊢ z i * ∫ (x : Space), y i x * ∑ a ∈ range nM, η a * φ a x + y i x * r x = …
    rw [integral_add (iv i hi ts) (iv i hi hr)]
    --> ⊢ z i * ((∫ (a : Space), y i a * ∑ a_1 ∈ range nM, η a_1 * φ a_1 a) + ∫ (a : Space), y i a * r a) = …
    simp only [mul_comm (y i _) (∑ a ∈ range nM, _)]
    --> ⊢ z i * ((∫ (a : Space), (∑ a_1 ∈ range nM, η a_1 * φ a_1 a) * y i a) + ∫ (a : Space), y i a * r a) = (∑ p ∈ range nM, η p * Y i p) * z i + z i * ∫ (a : Space), y i a * r a
    rw [int_sum η fun a _ => iv' i hi (tφ a)]
    --> ⊢ z i * ((∑ p ∈ range nM, η p * ∫ (x : Space), φ p x * y i x) + ∫ (a : Space), y i a * r a) = …
    have this (a : ℕ) : ∫ x, φ a x * y i x = Y i a := (int_sum _ fun p _ => iv' i hi (trial_chi p)).trans (hY i hi a).symm
    simp only [this]; /-> ⊢ z i * (∑ x ∈ range nM, η x * Y i x + ∫ (a : Space), y i a * r a) = (∑ x ∈ range nM, η x * Y i x) * z i + z i * ∫ (a : Space), y i a * r a -/ ring
  have e2 : BB (fun x => ∑ a ∈ range nM, η a * φ a x) (fun x => ∑ a ∈ range nM, η a * φ a x) ≤ ∑ a ∈ range nM, η a * η a := by
    have p := bil_psd h.2.2.1 η
    --> p : 0 ≤ bil nM nM (fun a b => (if a = b then 1 else 0) - gr_CBC (max a b) (min a b)) η η
    rw [bil_sub, bil_diag, sub_nonneg] at p
    --> p : bil nM nM (fun a b => gr_CBC (max a b) (min a b)) η η ≤ ∑ i ∈ range nM, 1 * (η i * η i)
    simp only [one_mul] at p
    --> p : bil nM nM (fun a b => gr_CBC (max a b) (min a b)) η η ≤ ∑ x ∈ range nM, η x * η x
    refine le_of_eq_of_le ((form₁_sum_sum (.const _) _ _ η η (fun a _ => tφ a) fun a _ => tφ a).trans ?_) p
    --> ⊢ ∑ i ∈ range nM, ∑ j ∈ range nM, η i * form₁ (fun x => Lkap) (φ i) (φ j) * η j = bil nM nM (fun a b => gr_CBC (max a b) (min a b)) η η
    refine bil_congr (fun a _ b _ => (sym_eq (F := fun a b => BB (φ a) (φ b)) (fun _ _ => BB_comm _ _) (fun a b l => ?_) a b).symm) η η
    --> x✝¹ : a✝ < nM;  x✝ : b✝ < nM;  a b : ℕ;  l : b ≤ a  ⊢ gr_CBC a b = BB (φ a) (φ b)
    rw [gr_CBC, if_pos l, BB_comm, cmb_BB, bil_eq]
    --> ⊢ ∑ q ∈ range (b + 1), gr_C b q * gr_CB a q = ∑ i ∈ range (b + 1), gr_C b i * ∑ j ∈ range (a + 1), b_B i j * gr_C a j
    exact sumc fun q hq => by rw [gr_CB, if_pos (by omega)]
  rw [bil_congr hG, bil_sub, bil_add, bil_mul, bil_gram n n nM (fun a i => Y i a) fun a i => Y i a, bil_sum]
  --> ⊢ … ≤ BB r r + (gr_w0 s * bil n n (fun i j => ∫ (x : Space), y i x * y j x) z z + ∑ a ∈ range (gr_n s), bil n n (fun i j => gr_w s a * (√(gr_b s a / π) ^ 3 * heat (gr_b s a) (y i) (y j))) z z - ∑ u ∈ range nM, (∑ p ∈ range n, Y p u * z p) * ∑ q ∈ range n, Y q u * z q)
  simp only [bil_mul]
  --> ⊢ … ≤ BB r r + (… + ∑ x ∈ range (gr_n s), gr_w s x * (√(gr_b s x / π) ^ 3 * bil n n (fun i j => heat (gr_b s x) (y i) (y j)) z z) - ∑ u ∈ range nM, (∑ p ∈ range n, Y p u * z p) * ∑ p ∈ range n, Y p u * z p)
  rw [e1, sumc (n := gr_n s) fun t l => congrArg (fun v => gr_w s t * (√(gr_b s t / π) ^ 3 * v)) (heat_bil (ht t l).1 hy z)] at k
  --> k : 2 * (∑ a ∈ range nM, η a * η a + ∑ i ∈ range n, z i * ∫ (x : Space), y i x * r x) ≤ … + (… + ∑ k ∈ range (gr_n s), gr_w s k * (√(gr_b s k / π) ^ 3 * bil n n (fun i j => heat (gr_b s k) (y i) (y j)) z z))
  simp only [bil, η] at *
  --> ts : Trial fun x => ∑ x_1 ∈ range nM, (∑ i ∈ range n, Y i x_1 * z i) * φ x_1 x
  --> k : 2 * (∑ x ∈ range nM, (∑ i ∈ range n, Y i x * z i) * ∑ i ∈ range n, Y i x * z i + …) ≤ (BB (fun x => ∑ x_1 ∈ range nM, (∑ i ∈ range n, Y i x_1 * z i) * φ x_1 x) fun x => ∑ x_1 ∈ range nM, (∑ i ∈ range n, Y i x_1 * z i) * φ x_1 x) + BB r r + (… + ∑ x ∈ range (gr_n s), gr_w s x * (√(gr_b s x / π) ^ 3 * ∑ x_1 ∈ range n, ∑ x_2 ∈ range n, z x_1 * heat (gr_b s x) (y x_1) (y x_2) * z x_2))
  --> e1 : ∑ x ∈ range n, z x * ∫ (x_1 : Space), y x x_1 * (∑ x ∈ range nM, (∑ i ∈ range n, Y i x * z i) * φ x x_1 + r x_1) = ∑ x ∈ range nM, (∑ i ∈ range n, Y i x * z i) * ∑ i ∈ range n, Y i x * z i + …
  --> e2 : (BB (fun x => ∑ x_1 ∈ range nM, (∑ i ∈ range n, Y i x_1 * z i) * φ x_1 x) fun x => ∑ x_1 ∈ range nM, (∑ i ∈ range n, Y i x_1 * z i) * φ x_1 x) ≤ ∑ x ∈ range nM, (∑ i ∈ range n, Y i x * z i) * ∑ i ∈ range n, Y i x * z i
  --> ⊢ … ≤ BB r r + (gr_w0 s * ∑ x ∈ range n, ∑ x_1 ∈ range n, (z x * ∫ (x_2 : Space), y x x_2 * y x_1 x_2) * z x_1 + ∑ x ∈ range (gr_n s), gr_w s x * (√(gr_b s x / π) ^ 3 * ∑ x_1 ∈ range n, ∑ x_2 ∈ range n, z x_1 * heat (gr_b s x) (y x_1) (y x_2) * z x_2) - …)
  linarith

theorem psd_solve {n : ℕ} {A : ℕ → ℕ → ℝ} (h : psd n fun a b => A a b - if a = b then 0.00000000000000000001 else 0)
    (y : ℕ → ℝ) : ∃ x : ℕ → ℝ, ∀ i < n, ∑ j ∈ range n, A i j * x j = y i :=
  exists_solve (e := 0.00000000000000000001) (by norm_num) (fun x => by
    --> ⊢ ∑ i ∈ range n, 1e-20 * (x i * x i) ≤ bil n n A x x
    have p := bil_psd h x
    --> p : 0 ≤ bil n n (fun a b => A a b - if a = b then 1e-20 else 0) x x
    rwa [bil_sub, bil_diag, sub_nonneg] at p) y

theorem exists_split (h : Gre.Facts) {u : Space → ℝ} (hu : Trial u) :
    ∃ c r, Trial r ∧ (∀ x, u x = cmb nM id c x + r x) ∧ ∀ p < nM, BB (chi p) r = 0 := by
  obtain ⟨c, hc⟩ := psd_solve h.2.2.2.1 fun p => BB u (chi p)
  --> c : ℕ → ℝ;  hc : ∀ i < nM, ∑ j ∈ range nM, b_B i j * c j = BB u (chi i)
  refine ⟨c, fun x => u x + -1 * cmb nM id c x, by fun_prop, fun x => by ring, fun p hp => ?_⟩
  --> p : ℕ;  hp : p < nM  ⊢ (BB (chi p) fun x => u x + -1 * cmb nM id c x) = 0
  have : BB (cmb nM id c) (chi p) = BB u (chi p) :=
    (form₁_sum (.const _) _ c (fun q _ => trial_chi q) (trial_chi p)).trans
      ((sumc fun q _ => by rw [← B_eq, BB_comm, mul_comm]; rfl).trans (hc p hp))
  unfold BB at *
  --> hc : ∀ i < nM, ∑ j ∈ range nM, b_B i j * c j = form₁ (fun x => Lkap) u (chi i)
  --> this : form₁ (fun x => Lkap) (cmb nM id c) (chi p) = form₁ (fun x => Lkap) u (chi p)
  --> ⊢ (form₁ (fun x => Lkap) (chi p) fun x => u x + -1 * cmb nM id c x) = 0
  rw [form₁_comm, form₁_add (.const _) hu (by fun_prop) (trial_chi p), form₁_const_mul, this]; /-> ⊢ form₁ (fun x => Lkap) u (chi p) + -1 * form₁ (fun x => Lkap) u (chi p) = 0 -/ ring

end PA
end

-- Module Pw
def Pw.Facts : Prop :=
  (((0 : ℕ) < Numerics.«nMs») ∧ (((Numerics.«pw_n» (0 : ℕ)) = Numerics.«nT») ∧ (((Numerics.«nZ» + (Numerics.«pw_n» (1 : ℕ))) = (Numerics.«nT» + Numerics.«nX»)) ∧ (((Numerics.«nZ» + Numerics.«nZ») + (Numerics.«pw_n» (2 : ℕ))) = (Numerics.«nT» + Numerics.«nX»))))) ∧
  (∀ «m» : … (the rest restates the numerics in Lean)
section
namespace PA
open Finset Numerics Real QM

theorem abs_mul_le' {p q P Q : ℝ} (h : |p| ≤ P) (g : |q| ≤ Q) : |p * q| ≤ P * Q := by
  rw [abs_mul]; exact mul_le_mul h g (abs_nonneg _) ((abs_nonneg _).trans h)

theorem interp_le {f f' f'' : ℝ → ℝ} {a b x M : ℝ} (hab : a < b) (hx : x ∈ Set.Icc a b)
    (h : ∀ x ∈ Set.Icc a b, HasDerivAt f (f' x) x ∧ HasDerivAt f' (f'' x) x ∧ |f'' x| ≤ M) :
    |f x - ((1 - (x - a) / (b - a)) * f a + (x - a) / (b - a) * f b)| ≤ M * (b - a) ^ 2 / 8 := by
  have hM := (abs_nonneg _).trans (h x hx).2.2
  --> hM : 0 ≤ M
  have n : b - a ≠ 0 := by linarith
  obtain ⟨s, hs⟩ : ∃ s, f b = f a + s * (b - a) := ⟨(f b - f a) / (b - a), by field_simp; /-> ⊢ f b = f a + (f b - f a) -/ ring⟩
  have e : f b - s * b = f a - s * a := by linarith
  have k1 := min_ends_sub_le (f := fun x => f x - s * x) (fun x hx => ⟨(h x hx).1.sub ((hasDerivAt_id x).const_mul s),
    (h x hx).2.1.sub_const _, (abs_le.1 (h x hx).2.2).2⟩) hM hx
  --> k1 : min (f a - s * a) (f b - s * b) - M * (b - a) ^ 2 / 8 ≤ f x - s * x
  have k2 := min_ends_sub_le (f := fun x => -(f x - s * x)) (f' := fun x => -(f' x - s * 1))
    (fun x hx => ⟨((h x hx).1.sub ((hasDerivAt_id x).const_mul s)).neg,
    ((h x hx).2.1.sub_const _).neg, neg_le.1 (abs_le.1 (h x hx).2.2).1⟩) hM hx
  --> k2 : min (-(f a - s * a)) (-(f b - s * b)) - M * (b - a) ^ 2 / 8 ≤ -(f x - s * x)
  simp only [e, min_self] at k1 k2
  --> k1 : f a - s * a - M * (b - a) ^ 2 / 8 ≤ f x - s * x
  --> k2 : -(f a - s * a) - M * (b - a) ^ 2 / 8 ≤ -(f x - s * x)
  rw [show (1 - (x - a) / (b - a)) * f a + (x - a) / (b - a) * f b = f a + s * (x - a) by rw [hs]; field_simp; ring, abs_le]
  --> ⊢ -(M * (b - a) ^ 2 / 8) ≤ f x - (f a + s * (x - a)) ∧ f x - (f a + s * (x - a)) ≤ M * (b - a) ^ 2 / 8
  constructor <;> linarith

theorem gauss_mx {a c l r x : ℝ} (ha : 0 < a) (hx : x ∈ Set.Icc l r) :
    |exp (-a * (x - c) ^ 2)| ≤ exp (-a * max 0 (max (l - c) (c - r)) ^ 2) := by
  rw [abs_exp, exp_le_exp, neg_mul, neg_mul, neg_le_neg_iff, ← sq_abs (x - c)]
  --> ⊢ a * max 0 (max (l - c) (c - r)) ^ 2 ≤ a * |x - c| ^ 2
  gcongr
  --> ⊢ max 0 (max (l - c) (c - r)) ≤ |x - c|
  exact max_le (abs_nonneg _) (max_le (by linarith [hx.1, le_abs_self (x - c)]) (by linarith [hx.2, neg_le_abs (x - c)]))

def Cvx (l : ℕ → ℝ) : Prop := (∀ j < nD, 0 ≤ l j) ∧ ∑ j ∈ range nD, l j = 1

theorem Cvx.le {l v : ℕ → ℝ} {B : ℝ} (h : Cvx l) (hv : ∀ j < nD, |v j| ≤ B) : |∑ j ∈ range nD, l j * v j| ≤ B :=
  (abs_sum_le_sum_abs _ _).trans ((suml fun j hj => abs_mul_le' (abs_of_nonneg (h.1 j hj)).le (hv j hj)).trans
    (by rw [← sum_mul, h.2, one_mul]))

noncomputable def fac (k f : ℕ) (x : ℝ) : ℝ := exp (-t_exp (fa_cls k f) * (x - fa_pos k f) ^ 2)

theorem fac_mx {k i : ℕ} {x : ℝ} (hx : x ∈ Set.Ico (i_l k i) (i_r k i)) (f) : |fac k f x| ≤ pw_mx k i f :=
  gauss_mx (t_exp_pos _) (Set.Ico_subset_Icc_self hx)

theorem dev_le (k i f) {m n : ℕ} (h : m < n) :
    |pw_u k i f m - ∑ j ∈ range nD, pw_lam m j * pw_ctl k i f j| ≤ pw_dev k i f n := by
  induction n with
  --> h : m < 0  ⊢ |pw_u k i f m - ∑ j ∈ range nD, pw_lam m j * pw_ctl k i f j| ≤ pw_dev k i f 0
  | zero => omega
  | succ n ih =>
    --> ih : m < n → |pw_u k i f m - ∑ j ∈ range nD, pw_lam m j * pw_ctl k i f j| ≤ pw_dev k i f n
    --> h : m < n + 1  ⊢ |pw_u k i f m - ∑ j ∈ range nD, pw_lam m j * pw_ctl k i f j| ≤ pw_dev k i f (n + 1)
    rw [pw_dev, if_neg (by omega), Nat.add_sub_cancel]
    --> ⊢ … ≤ max (pw_dev k i f n) |pw_u k i f n - ∑ j ∈ range nD, pw_lam n j * pw_ctl k i f j|
    rcases Nat.lt_succ_iff_lt_or_eq.1 h with l | rfl
    --> l : m < n
    exacts [le_max_of_le_left (ih l), le_max_right _ _]

theorem line_spec (h : Pw.Facts) {k i : ℕ} {x : ℝ} (hx : x ∈ Set.Ico (i_l k i) (i_r k i)) :
    ∃ l, Cvx l ∧ ∀ f, |fac k f x - ∑ j ∈ range nD, l j * pw_ctl k i f j| ≤ pw_up k i f - pw_mx k i f := by
  have n0 : (0 : ℝ) < nMs := Nat.cast_pos.2 h.1.1
  have d0 : 0 < (i_r k i - i_l k i) / nMs := div_pos (by linarith [hx.1, hx.2]) n0
  have x0 : pw_x k i 0 = i_l k i := by simp [pw_x]
  have x1 : pw_x k i nMs = i_r k i := by unfold pw_x; field_simp; /-> ⊢ i_l k i + (i_r k i - i_l k i) = i_r k i -/ ring
  have mono : Monotone (pw_x k i) := fun a b l => by unfold pw_x; /-> a b : ℕ;  l : a ≤ b  ⊢ i_l k i + ↑a * ((i_r k i - i_l k i) / ↑nMs) ≤ i_l k i + ↑b * ((i_r k i - i_l k i) / ↑nMs) -/ gcongr
  obtain ⟨m, hm, xm⟩ := exists_mesh_cell (x := x) (pw_x k i) h.1.1 (by rw [x0, x1]; /-> ⊢ x ∈ Set.Icc (i_l k i) (i_r k i) -/ exact Set.Ico_subset_Icc_self hx)
  --> m : ℕ;  hm : m < nMs;  xm : x ∈ Set.Icc (pw_x k i m) (pw_x k i (m + 1))
  have d : pw_x k i (m + 1) - pw_x k i m = (i_r k i - i_l k i) / nMs := by unfold pw_x; push_cast; /-> ⊢ i_l k i + (↑m + 1) * ((i_r k i - i_l k i) / ↑nMs) - (i_l k i + ↑m * ((i_r k i - i_l k i) / ↑nMs)) = (i_r k i - i_l k i) / ↑nMs -/ ring
  obtain ⟨t, ht⟩ : ∃ t, t = (x - pw_x k i m) / (pw_x k i (m + 1) - pw_x k i m) := ⟨_, rfl⟩
  have t0 : 0 ≤ t := ht ▸ div_nonneg (sub_nonneg.2 xm.1) (by linarith)
  have t1 : 0 ≤ 1 - t := sub_nonneg.2 (ht ▸ (div_le_one (by linarith)).2 (by linarith [xm.2]))
  obtain ⟨a0, a1⟩ := h.2.1 m (by omega)
  --> a0 : ∀ j < nD, 0 ≤ pw_lam m j;  a1 : ∑ j ∈ range nD, pw_lam m j = 1
  obtain ⟨b0, b1⟩ := h.2.1 (m + 1) (by omega)
  --> b0 : ∀ j < nD, 0 ≤ pw_lam (m + 1) j;  b1 : ∑ j ∈ range nD, pw_lam (m + 1) j = 1
  refine ⟨fun j => (1 - t) * pw_lam m j + t * pw_lam (m + 1) j,
    ⟨fun j hj => add_nonneg (mul_nonneg t1 (a0 j hj)) (mul_nonneg t0 (b0 j hj)),
      by rw [sum_add_distrib, ← mul_sum, ← mul_sum, a1, b1]; ring⟩, fun f => ?_⟩
  --> f : ℕ
  --> ⊢ |fac k f x - ∑ j ∈ range nD, (fun j => (1 - t) * pw_lam m j + t * pw_lam (m + 1) j) j * pw_ctl k i f j| ≤ pw_up k i f - pw_mx k i f
  rw [pw_up, add_sub_cancel_left]
  --> ⊢ … ≤ if pw_lv k i f < 56 then pw_dev k i f (nMs + 1) + pw_curv (t_exp (fa_cls k f)) (fa_pos k f) (i_l k i) (i_r k i) * pw_mx k i f * ((i_r k i - i_l k i) / ↑nMs) ^ 2 / 8 else pw_mx k i f
  split_ifs with on
  swap
  --> on : ¬pw_lv k i f < 56  ⊢ … ≤ pw_mx k i f
  · simpa only [pw_ctl, if_neg on, mul_zero, sum_const_zero, sub_zero] using fac_mx hx f
  --> on : pw_lv k i f < 56
  --> ⊢ |fac k f x - ∑ j ∈ range nD, (fun j => (1 - t) * pw_lam m j + t * pw_lam (m + 1) j) j * pw_ctl k i f j| ≤ pw_dev k i f (nMs + 1) + pw_curv (t_exp (fa_cls k f)) (fa_pos k f) (i_l k i) (i_r k i) * pw_mx k i f * ((i_r k i - i_l k i) / ↑nMs) ^ 2 / 8
  have ha := t_exp_pos (fa_cls k f)
  --> ha : 0 < t_exp (fa_cls k f)
  have k0 := interp_le (f := fac k f) (f' := fun x => -2 * t_exp (fa_cls k f) * (x - fa_pos k f) * fac k f x)
    (f'' := fun x => (4 * t_exp (fa_cls k f) ^ 2 * (x - fa_pos k f) ^ 2 - 2 * t_exp (fa_cls k f)) * fac k f x)
    (M := pw_curv (t_exp (fa_cls k f)) (fa_pos k f) (i_l k i) (i_r k i) * pw_mx k i f) (by linarith) xm fun y hy => by
      --> y : ℝ;  hy : y ∈ Set.Icc (pw_x k i m) (pw_x k i (m + 1))
      --> ⊢ HasDerivAt (fac k f) (-2 * t_exp (fa_cls k f) * (y - fa_pos k f) * fac k f y) y ∧ HasDerivAt (fun x => -2 * t_exp (fa_cls k f) * (x - fa_pos k f) * fac k f x) ((4 * t_exp (fa_cls k f) ^ 2 * (y - fa_pos k f) ^ 2 - 2 * t_exp (fa_cls k f)) * fac k f y) y ∧ |(4 * t_exp (fa_cls k f) ^ 2 * (y - fa_pos k f) ^ 2 - 2 * t_exp (fa_cls k f)) * fac k f y| ≤ …
      have D : HasDerivAt (fac k f) (-2 * t_exp (fa_cls k f) * (y - fa_pos k f) * fac k f y) y :=
        ((((hasDerivAt_id y).sub_const (fa_pos k f)).fun_pow 2).const_mul (-t_exp (fa_cls k f))).exp.congr_deriv
          (by simp [fac]; /-> ⊢ rexp (-(t_exp (fa_cls k f) * (y - fa_pos k f) ^ 2)) * (t_exp (fa_cls k f) * (2 * (y - fa_pos k f))) = 2 * t_exp (fa_cls k f) * (y - fa_pos k f) * rexp (-(t_exp (fa_cls k f) * (y - fa_pos k f) ^ 2)) -/ ring)
      have hy : y ∈ Set.Icc (i_l k i) (i_r k i) := ⟨(x0.ge.trans (mono (Nat.zero_le m))).trans hy.1, hy.2.trans ((mono hm).trans x1.le)⟩
      refine ⟨D, ((((hasDerivAt_id y).sub_const (fa_pos k f)).const_mul _).mul D).congr_deriv (by simp; /-> ⊢ -(2 * t_exp (fa_cls k f) * fac k f y) + 2 * t_exp (fa_cls k f) * (y - fa_pos k f) * (2 * t_exp (fa_cls k f) * (y - fa_pos k f) * fac k f y) = … -/ ring),
        abs_mul_le' ((abs_sub _ _).trans ?_) (gauss_mx ha hy)⟩
      --> ⊢ |…| + |2 * t_exp (fa_cls k f)| ≤ …
      rw [abs_of_nonneg (by positivity), abs_of_nonneg (by positivity), pw_curv, ← sq_abs (y - _)]
      --> ⊢ 4 * t_exp (fa_cls k f) ^ 2 * |y - fa_pos k f| ^ 2 + 2 * t_exp (fa_cls k f) ≤ 4 * t_exp (fa_cls k f) ^ 2 * max (i_r k i - fa_pos k f) (fa_pos k f - i_l k i) ^ 2 + 2 * t_exp (fa_cls k f)
      gcongr
      --> ⊢ |y - fa_pos k f| ≤ max (i_r k i - fa_pos k f) (fa_pos k f - i_l k i)
      exact max_le_max (by linarith [hy.2]) (by linarith [hy.1])
  --> k0 : |fac k f x - ((1 - (x - pw_x k i m) / (pw_x k i (m + 1) - pw_x k i m)) * fac k f (pw_x k i m) + (x - pw_x k i m) / (pw_x k i (m + 1) - pw_x k i m) * fac k f (pw_x k i (m + 1)))| ≤ pw_curv (t_exp (fa_cls k f)) (fa_pos k f) (i_l k i) (i_r k i) * pw_mx k i f * (pw_x k i (m + 1) - pw_x k i m) ^ 2 / 8
  rw [← ht, d] at k0
  --> k0 : |fac k f x - ((1 - t) * fac k f (pw_x k i m) + t * fac k f (pw_x k i (m + 1)))| ≤ … * ((i_r k i - i_l k i) / ↑nMs) ^ 2 / 8
  have k1 := abs_mul_le' (abs_of_nonneg t1).le (dev_le k i f (by omega : m < nMs + 1))
  --> k1 : |(1 - t) * (pw_u k i f m - ∑ j ∈ range nD, pw_lam m j * pw_ctl k i f j)| ≤ (1 - t) * pw_dev k i f (nMs + 1)
  have k2 := abs_mul_le' (abs_of_nonneg t0).le (dev_le k i f (by omega : m + 1 < nMs + 1))
  --> k2 : |t * (pw_u k i f (m + 1) - ∑ j ∈ range nD, pw_lam (m + 1) j * pw_ctl k i f j)| ≤ t * pw_dev k i f (nMs + 1)
  rw [pw_u, if_pos on, ← fac] at k1 k2
  --> k1 : |(1 - t) * (fac k f (pw_x k i m) - …)| ≤ (1 - t) * pw_dev k i f (nMs + 1)
  --> k2 : |t * (fac k f (pw_x k i (m + 1)) - …)| ≤ t * pw_dev k i f (nMs + 1)
  simp only [add_mul, sum_add_distrib, mul_assoc _ (pw_lam _ _), ← mul_sum]
  --> ⊢ |fac k f x - ((1 - t) * ∑ i_1 ∈ range nD, pw_lam m i_1 * pw_ctl k i f i_1 + t * ∑ i_1 ∈ range nD, pw_lam (m + 1) i_1 * pw_ctl k i f i_1)| ≤ …
  rw [abs_le] at k0 k1 k2 ⊢
  --> k0 : -(… / 8) ≤ fac k f x - ((1 - t) * fac k f (pw_x k i m) + t * fac k f (pw_x k i (m + 1))) ∧ fac k f x - ((1 - t) * fac k f (pw_x k i m) + t * fac k f (pw_x k i (m + 1))) ≤ pw_curv (t_exp (fa_cls k f)) (fa_pos k f) (i_l k i) (i_r k i) * pw_mx k i f * ((i_r k i - i_l k i) / ↑nMs) ^ 2 / 8
  --> k1 : -((1 - t) * pw_dev k i f (nMs + 1)) ≤ … ∧ (1 - t) * (fac k f (pw_x k i m) - ∑ j ∈ range nD, pw_lam m j * pw_ctl k i f j) ≤ (1 - t) * pw_dev k i f (nMs + 1)
  --> k2 : -(t * pw_dev k i f (nMs + 1)) ≤ … ∧ t * (fac k f (pw_x k i (m + 1)) - ∑ j ∈ range nD, pw_lam (m + 1) j * pw_ctl k i f j) ≤ t * pw_dev k i f (nMs + 1)
  --> ⊢ (long)
  constructor <;> linarith [k0.1, k0.2, k1.1, k1.2, k2.1, k2.2]

theorem near_prod {x y x' y' m n u v : ℝ} (hx : |x| ≤ m) (hy : |y| ≤ n) (ex : |x - x'| ≤ u - m) (ey : |y - y'| ≤ v - n) :
    |x * y - x' * y'| ≤ u * v - m * n := by
  have a := abs_le.1 (abs_mul_le' hx ey)
  --> a : -(m * (v - n)) ≤ x * (y - y') ∧ x * (y - y') ≤ m * (v - n)
  have b := abs_le.1 (abs_mul_le' ex hy)
  --> b : -((u - m) * n) ≤ (x - x') * y ∧ (x - x') * y ≤ (u - m) * n
  have c := abs_le.1 (abs_mul_le' ex ey)
  --> c : -((u - m) * (v - n)) ≤ (x - x') * (y - y') ∧ (x - x') * (y - y') ≤ (u - m) * (v - n)
  rw [abs_le]; /-> ⊢ -(u * v - m * n) ≤ x * y - x' * y' ∧ x * y - x' * y' ≤ u * v - m * n -/ constructor <;> linarith [a.1, a.2, b.1, b.2, c.1, c.2]

theorem tg_fac (h : Pw.Facts) {t} (ht : t < nT + nX) (x : Space) :
    tg t x = fac 0 (t_fac t 0) (x 0) * fac 1 (t_fac t 1) (x 1) * fac 2 (t_fac t 2) (x 2) := by
  have k := h.2.2.1 t ht
  --> k : ∀ k < 3, fa_int k (t_fac t k) = t_int t k ∧ fa_cls k (t_fac t k) = t_cls t ∧ |t_pos t k| ≤ 16
  rw [tg, gs_prod, Fin.prod_univ_three]
  --> ⊢ rexp (-t_exp (t_cls t) * (x.ofLp 0 - (pt (t_pos t)).ofLp 0) ^ 2) * rexp (-t_exp (t_cls t) * (x.ofLp 1 - (pt (t_pos t)).ofLp 1) ^ 2) * rexp (-t_exp (t_cls t) * (x.ofLp 2 - (pt (t_pos t)).ofLp 2) ^ 2) = …
  simp [fac, fa_pos, (k 0 _).1, (k 1 _).1, (k 2 _).1, (k 0 _).2.1, (k 1 _).2.1, (k 2 _).2.1, pt_apply, t_pos]

def box (j : ℕ) : Set Space := cuboid (fun k => i_l k (n_int j k)) fun k => i_r k (n_int j k)

theorem mxn_spec (k i f) {a : ℕ} {x e : ℝ} (h : |fv a - x| ≤ e ∧ |x| ≤ 1) (he : e ≤ 0.01) :
    |fv (fx_mul a (pw_mxn k i f)) - x * pw_mx k i f| ≤ e + 6e-16 ∧ |x * pw_mx k i f| ≤ 1 := by
  have p : 0 < pw_mx k i f := exp_pos _
  have o : |pw_mx k i f| ≤ 1 := by rw [pw_mx, neg_mul]; /-> ⊢ |rexp (-(t_exp (fa_cls k f) * max 0 (max (i_l k i - fa_pos k f) (fa_pos k f - i_r k i)) ^ 2))| ≤ 1 -/ exact abs_exp_neg (mul_nonneg (t_exp_pos _).le (sq_nonneg _))
  have r : |fv (pw_mxn k i f) - pw_mx k i f| ≤ 1.2e-16 := by
    unfold pw_mxn; split_ifs with l
    --> l : pw_mx k i f < 1e-16  ⊢ |fv 0 - pw_mx k i f| ≤ 12e-17
    · rw [fv_zero, abs_le]; /-> ⊢ -12e-17 ≤ 0 - pw_mx k i f ∧ 0 - pw_mx k i f ≤ 12e-17 -/ constructor <;> linarith
    --> l : ¬pw_mx k i f < 1e-16  ⊢ |fv (fx_rnd (pw_mx k i f)) - pw_mx k i f| ≤ 12e-17
    · exact rnd_spec p.le (by linarith [le_of_abs_le o])
  exact ⟨(near_mul h.1 r h.2 o).trans (by linarith), (abs_mul_le' h.2 o).trans (by norm_num)⟩

theorem pmul_spec (h : Pw.Facts) {k i f j : ℕ} (hk : k < 3) (hi : i < nI) (hf : f < nF) (hj : j < nD) (on : pw_lv k i f < 56)
    {a : ℕ} {x e : ℝ} (ha : |fv a - 1 - x| ≤ e ∧ |x| ≤ 0.99) (he : e ≤ 0.001) :
    |fv (pw_mul a (pw_cn k i f j)) - 1 - x * pw_ctl k i f j / 16| ≤ e + 6e-16 ∧ |x * pw_ctl k i f j / 16| ≤ 0.99 := by
  have c := (h.2.2.2.2.1 i hi k hk f hf).resolve_left (by omega) j hj
  --> c : |pw_ctl k i f j| ≤ 16
  have m := abs_le.1 (muls_spec ha.1 (by linarith) (by linarith [ha.2]) (by norm_num) c)
  --> m : -(e * |pw_ctl k i f j| + 16 * 6e-16) ≤ 16 * (fv (fx_muls a (fx_rnd (pw_ctl k i f j / 16 + 1))) - 2) - x * pw_ctl k i f j ∧ 16 * (fv (fx_muls a (fx_rnd (pw_ctl k i f j / 16 + 1))) - 2) - x * pw_ctl k i f j ≤ e * |pw_ctl k i f j| + 16 * 6e-16
  have p := abs_le.1 (abs_mul_le' ha.2 c)
  --> p : -(0.99 * 16) ≤ x * pw_ctl k i f j ∧ x * pw_ctl k i f j ≤ 0.99 * 16
  have q := mul_le_mul_of_nonneg_left c ((abs_nonneg _).trans ha.1)
  --> q : e * |pw_ctl k i f j| ≤ e * 16
  have one : fv pw_one = 1 := (congrArg fv h.2.2.2.1.2.1).trans fv_one
  rw [pw_mul, pw_cn, if_pos on, fv_sub (by rw [one]; linarith), one, abs_le, abs_le]
  --> ⊢ (-(e + 6e-16) ≤ fv (fx_muls a (fx_rnd (pw_ctl k i f j / 16 + 1))) - 1 - 1 - x * pw_ctl k i f j / 16 ∧ fv (fx_muls a (fx_rnd (pw_ctl k i f j / 16 + 1))) - 1 - 1 - x * pw_ctl k i f j / 16 ≤ e + 6e-16) ∧ -0.99 ≤ x * pw_ctl k i f j / 16 ∧ x * pw_ctl k i f j / 16 ≤ 0.99
  exact ⟨⟨by linarith, by linarith⟩, by linarith, by linarith⟩

theorem all_of_count {n : ℕ} {P : ℕ → Prop} [DecidablePred P] (h : ∑ j ∈ range n, (if P j then 0 else 1) = 0) (j) (hj : j < n) : P j :=
  not_not.1 fun g => one_ne_zero ((if_neg g).symm.trans (sum_eq_zero_iff.1 h j (mem_range.2 hj)))

theorem box_spec (h : Pw.Facts) {j f : ℕ} {C B : ℝ} (hj : j < nN) (hf : f < 3) (hn : f * nZ + pw_n f ≤ nT + nX)
    (hB : pw_bad (n_int j 0) (n_int j 1) (n_int j 2) f C B = 0) {x : Space} (hx : x ∈ box j) :
    |∑ t ∈ range (pw_n f), pw_co f (f * nZ + t) * tg (f * nZ + t) x - C| ≤ B := by
  have x0 : x 0 ∈ Set.Ico (i_l 0 (n_int j 0)) (i_r 0 (n_int j 0)) := hx 0
  have x1 : x 1 ∈ Set.Ico (i_l 1 (n_int j 1)) (i_r 1 (n_int j 1)) := hx 1
  have x2 : x 2 ∈ Set.Ico (i_l 2 (n_int j 2)) (i_r 2 (n_int j 2)) := hx 2
  have i0 := h.2.2.2.2.2.1 j hj 0 (by norm_num)
  --> i0 : n_int j 0 < nI
  have i1 := h.2.2.2.2.2.1 j hj 1 (by norm_num)
  --> i1 : n_int j 1 < nI
  have i2 := h.2.2.2.2.2.1 j hj 2 (by norm_num)
  --> i2 : n_int j 2 < nI
  generalize n_int j 0 = ix, n_int j 1 = iy, n_int j 2 = iz at *
  --> ix iy iz : ℕ;  hB : pw_bad ix iy iz f C B = 0;  x0 : x.ofLp 0 ∈ Set.Ico (i_l 0 ix) (i_r 0 ix)
  --> x1 : x.ofLp 1 ∈ Set.Ico (i_l 1 iy) (i_r 1 iy);  x2 : x.ofLp 2 ∈ Set.Ico (i_l 2 iz) (i_r 2 iz)
  --> i0 : ix < nI;  i1 : iy < nI;  i2 : iz < nI
  obtain ⟨l0, c0, e0⟩ := line_spec h x0
  --> l0 : ℕ → ℝ;  c0 : Cvx l0
  --> e0 : ∀ (f : ℕ), |fac 0 f (x.ofLp 0) - ∑ j ∈ range nD, l0 j * pw_ctl 0 ix f j| ≤ pw_up 0 ix f - pw_mx 0 ix f
  obtain ⟨l1, c1, e1⟩ := line_spec h x1
  --> l1 : ℕ → ℝ;  c1 : Cvx l1
  --> e1 : ∀ (f : ℕ), |fac 1 f (x.ofLp 1) - ∑ j ∈ range nD, l1 j * pw_ctl 1 iy f j| ≤ pw_up 1 iy f - pw_mx 1 iy f
  obtain ⟨l2, c2, e2⟩ := line_spec h x2
  --> l2 : ℕ → ℝ;  c2 : Cvx l2
  --> e2 : ∀ (f : ℕ), |fac 2 f (x.ofLp 2) - ∑ j ∈ range nD, l2 j * pw_ctl 2 iz f j| ≤ pw_up 2 iz f - pw_mx 2 iz f
  obtain ⟨L0, -, hc⟩ := h.2.2.2.1
  --> L0 : 0 < Lpar 15;  hc : ∀ t < nT + nX, ∀ k < 3, |pw_co k t / Lpar 15| ≤ 0.99 ∧ t_fac t k < nF
  unfold pw_bad at hB
  extract_lets n o size keep count before K inv find idx mx slip err A Y Z T at hB
  --> n o : ℕ;  size keep count before : ℕ → ℕ;  K : ℕ;  inv : ℕ → ℕ;  find : ℕ → ℕ → ℕ;  idx : ℕ → ℕ
  --> mx slip : ℕ → ℝ;  err : ℝ;  A Y Z : ℕ → ℕ → ℕ;  T : ℕ → ℕ → ℕ → ℕ
  --> hB : (((∑ j ∈ range K, if idx j < n ∧ inv (idx j) = j ∧ pw_lv 0 ix (t_fac (o + idx j) 0) < 56 ∧ pw_lv 1 iy (t_fac (o + idx j) 1) < 56 ∧ pw_lv 2 iz (t_fac (o + idx j) 2) < 56 then 0 else 1) + ∑ t ∈ range n, if K ≤ inv t ∨ idx (inv t) = t then 0 else 1) + ∑ a ∈ range nD, ∑ b ∈ range nD, ∑ c ∈ range nD, if |4096 * Lpar 15 * (↑(∑ j ∈ range K, pw_mul (T a b j) (Z c j)) / 4503599627370496 - ↑K) - C| + err ≤ B then 0 else 1) = 0
  clear_value idx inv K
  clear find before count keep
  rw [Nat.add_eq_zero_iff, Nat.add_eq_zero_iff] at hB
  --> hB : (… = 0 ∧ (∑ t ∈ range n, …) = 0) ∧ (∑ a ∈ range nD, …) = 0
  have h1 := all_of_count hB.1.1
  --> h1 : ∀ j < K, idx j < n ∧ inv (idx j) = j ∧ pw_lv 0 ix (t_fac (o + idx j) 0) < 56 ∧ pw_lv 1 iy (t_fac (o + idx j) 1) < 56 ∧ pw_lv 2 iz (t_fac (o + idx j) 2) < 56
  have h2 := all_of_count hB.1.2
  --> h2 : ∀ j < n, K ≤ inv j ∨ idx (inv j) = j
  have h3 (a) (ha : a < nD) (b) (hb : b < nD) := all_of_count (sum_eq_zero_iff.1 (sum_eq_zero_iff.1 hB.2 a (mem_range.2 ha)) b (mem_range.2 hb))
  --> h3 : ∀ a < nD, ∀ b < nD, ∀ j < nD, |4096 * Lpar 15 * (↑(∑ j_1 ∈ range K, pw_mul (T a b j_1) (Z j j_1)) / 4503599627370496 - ↑K) - C| + err ≤ B
  clear hB
  have lt {t} (ht : t < n) : o + t < nT + nX := (Nat.add_lt_add_left ht _).trans_le hn
  have val (a) (ha : a < nD) (b) (hb : b < nD) (c) (hc' : c < nD) : |∑ j ∈ range K, pw_co f (o + idx j) * (pw_ctl 0 ix (t_fac (o + idx j) 0) a *
      pw_ctl 1 iy (t_fac (o + idx j) 1) b * pw_ctl 2 iz (t_fac (o + idx j) 2) c) - C| ≤ B - err + Lpar 15 * (K * 0.00000000001) := by
    have k := sum_near (n := K) (f := fun j => 4096 * Lpar 15 * (fv (pw_mul (T a b j) (Z c j)) - 1)) (e := fun _ => Lpar 15 * 0.00000000001)
      (g := fun j => pw_co f (o + idx j) * (pw_ctl 0 ix (t_fac (o + idx j) 0) a * pw_ctl 1 iy (t_fac (o + idx j) 1) b * pw_ctl 2 iz (t_fac (o + idx j) 2) c))
      fun j hj => by
        --> hj✝ : j✝ < nN;  hx : x ∈ box j✝;  hj : j < K
        --> ⊢ |4096 * Lpar 15 * (fv (pw_mul (T a b j) (Z c j)) - 1) - …| ≤ Lpar 15 * 1e-11
        obtain ⟨l, -, v0, v1, v2⟩ := h1 j hj
        --> l : idx j < n;  v0 : pw_lv 0 ix (t_fac (o + idx j) 0) < 56
        --> v1 : pw_lv 1 iy (t_fac (o + idx j) 1) < 56;  v2 : pw_lv 2 iz (t_fac (o + idx j) 2) < 56
        have q := hc _ (lt l)
        --> q : ∀ k < 3, |pw_co k (o + idx j) / Lpar 15| ≤ 0.99 ∧ t_fac (o + idx j) k < nF
        have r := rnd_spec (x := pw_co f (o + idx j) / Lpar 15 + 1) (by linarith only [(abs_le.1 (q f hf).1).1]) (by linarith only [(abs_le.1 (q f hf).1).2])
        --> r : |fv (fx_rnd (pw_co f (o + idx j) / Lpar 15 + 1)) - (pw_co f (o + idx j) / Lpar 15 + 1)| ≤ 12e-17
        rw [sub_add_eq_sub_sub_swap] at r
        --> r : |fv (fx_rnd (pw_co f (o + idx j) / Lpar 15 + 1)) - 1 - pw_co f (o + idx j) / Lpar 15| ≤ 12e-17
        have p : |fv (pw_mul (T a b j) (Z c j)) - 1 - _| ≤ _ := (pmul_spec h (by norm_num) i2 (q 2 (by norm_num)).2 hc' v2
          (pmul_spec h (by norm_num) i1 (q 1 (by norm_num)).2 hb v1
          (pmul_spec h (by norm_num) i0 (q 0 (by norm_num)).2 ha v0 ⟨r, (q f hf).1⟩ (by norm_num)) (by norm_num)) (by norm_num)).1
        --> p : |fv (pw_mul (T a b j) (Z c j)) - 1 - pw_co f (o + idx j) / Lpar 15 * pw_ctl 0 ix (t_fac (o + idx j) 0) a / 16 * pw_ctl 1 iy (t_fac (o + idx j) 1) b / 16 * pw_ctl 2 iz (t_fac (o + idx j) 2) c / 16| ≤ 12e-17 + 6e-16 + 6e-16 + 6e-16
        refine le_of_eq_of_le (congrArg _ ?_) ((abs_mul_le' (abs_of_pos (by positivity : 0 < 4096 * Lpar 15)).le p).trans (by linarith only [L0]))
        --> ⊢ … = 4096 * Lpar 15 * (fv (pw_mul (T a b j) (Z c j)) - 1 - pw_co f (o + idx j) / Lpar 15 * pw_ctl 0 ix (t_fac (o + idx j) 0) a / 16 * pw_ctl 1 iy (t_fac (o + idx j) 1) b / 16 * pw_ctl 2 iz (t_fac (o + idx j) 2) c / 16)
        generalize fv _ = v
        --> v : ℝ  ⊢ 4096 * Lpar 15 * (v - 1) - … = 4096 * Lpar 15 * (v - 1 - …)
        field_simp; /-> ⊢ (4096 * Lpar 15 * (v - 1) - pw_co f (o + idx j) * pw_ctl 0 ix (t_fac (o + idx j) 0) a * pw_ctl 1 iy (t_fac (o + idx j) 1) b * pw_ctl 2 iz (t_fac (o + idx j) 2) c) * 16 ^ 3 = 4096 * (Lpar 15 * (v - 1) * 16 ^ 3 - pw_co f (o + idx j) * pw_ctl 0 ix (t_fac (o + idx j) 0) a * pw_ctl 1 iy (t_fac (o + idx j) 1) b * pw_ctl 2 iz (t_fac (o + idx j) 2) c) -/ ring
    --> k : |∑ k ∈ range K, 4096 * Lpar 15 * (fv (pw_mul (T a b k) (Z c k)) - 1) - ∑ k ∈ range K, pw_co f (o + idx k) * (pw_ctl 0 ix (t_fac (o + idx k) 0) a * pw_ctl 1 iy (t_fac (o + idx k) 1) b * pw_ctl 2 iz (t_fac (o + idx k) 2) c)| ≤ ∑ k ∈ range K, Lpar 15 * 1e-11
    rw [← mul_sum, sum_sub_distrib, ← fv_sum, sum_const, sum_const, card_range, nsmul_eq_mul, nsmul_eq_mul, mul_one, abs_sub_comm] at k
    --> k : |… - 4096 * Lpar 15 * (fv (∑ i ∈ range K, pw_mul (T a b i) (Z c i)) - ↑K)| ≤ ↑K * (Lpar 15 * 1e-11)
    exact ((abs_sub_le _ _ _).trans (add_le_add k (le_sub_iff_add_le.2 (h3 a ha b hb c hc')))).trans_eq (by ring)
  have k1 := c0.le fun a ha => c1.le fun b hb => c2.le fun c hc => val a ha b hb c hc
  --> k1 : |∑ j ∈ range nD, l0 j * ∑ j_1 ∈ range nD, l1 j_1 * ∑ j_2 ∈ range nD, l2 j_2 * (∑ j_3 ∈ range K, pw_co f (o + idx j_3) * (pw_ctl 0 ix (t_fac (o + idx j_3) 0) j * pw_ctl 1 iy (t_fac (o + idx j_3) 1) j_1 * pw_ctl 2 iz (t_fac (o + idx j_3) 2) j_2) - C)| ≤ B - err + Lpar 15 * (↑K * 1e-11)
  have sw (l : ℕ → ℝ) (F : ℕ → ℕ → ℝ) : ∑ a ∈ range nD, l a * ∑ t ∈ range K, F a t = ∑ t ∈ range K, ∑ a ∈ range nD, l a * F a t := by
    simp only [mul_sum]; /-> ⊢ ∑ x ∈ range nD, ∑ i ∈ range K, l x * F x i = ∑ t ∈ range K, ∑ a ∈ range nD, l a * F a t -/ exact sum_comm
  simp only [mul_sub, sum_sub_distrib, ← sum_mul _ _ C, c0.2, c1.2, c2.2, one_mul] at k1
  --> k1 : |∑ x ∈ range nD, l0 x * ∑ x_1 ∈ range nD, l1 x_1 * ∑ x_2 ∈ range nD, l2 x_2 * ∑ j ∈ range K, pw_co f (o + idx j) * (pw_ctl 0 ix (t_fac (o + idx j) 0) x * pw_ctl 1 iy (t_fac (o + idx j) 1) x_1 * pw_ctl 2 iz (t_fac (o + idx j) 2) x_2) - C| ≤ B - err + Lpar 15 * (↑K * 1e-11)
  simp only [sw] at k1
  --> k1 : |∑ t ∈ range K, ∑ a ∈ range nD, l0 a * ∑ a_1 ∈ range nD, l1 a_1 * ∑ a_2 ∈ range nD, l2 a_2 * (pw_co f (o + idx t) * (pw_ctl 0 ix (t_fac (o + idx t) 0) a * pw_ctl 1 iy (t_fac (o + idx t) 1) a_1 * pw_ctl 2 iz (t_fac (o + idx t) 2) a_2)) - C| ≤ B - err + Lpar 15 * (↑K * 1e-11)
  have tri {p q u v : ℝ} (a : |q - C| ≤ u) (b : |p - q| ≤ v) : |p - C| ≤ u + v := by linarith only [a, b, abs_sub_le p q C]
  have m01 (t) := abs_mul_le' (fac_mx x0 (t_fac t 0)) (fac_mx x1 (t_fac t 1))
  --> m01 : ∀ (t : ℕ), |fac 0 (t_fac t 0) (x.ofLp 0) * fac 1 (t_fac t 1) (x.ofLp 1)| ≤ pw_mx 0 ix (t_fac t 0) * pw_mx 1 iy (t_fac t 1)
  have k2 := tri k1 (sum_near (f := fun j => pw_co f (o + idx j) * tg (o + idx j) x) (e := fun j => slip (o + idx j)) fun j hj => by
    --> hj✝ : j✝ < nN;  hx : x ∈ box j✝;  hj : j < K
    --> ⊢ |pw_co f (o + idx j) * tg (o + idx j) x - ∑ a ∈ range nD, l0 a * ∑ a_1 ∈ range nD, l1 a_1 * ∑ a_2 ∈ range nD, l2 a_2 * (pw_co f (o + idx j) * (pw_ctl 0 ix (t_fac (o + idx j) 0) a * pw_ctl 1 iy (t_fac (o + idx j) 1) a_1 * pw_ctl 2 iz (t_fac (o + idx j) 2) a_2))| ≤ slip (o + idx j)
    rw [tg_fac h (lt (h1 j hj).1)]
    --> ⊢ |pw_co f (o + idx j) * (fac 0 (t_fac (o + idx j) 0) (x.ofLp 0) * fac 1 (t_fac (o + idx j) 1) (x.ofLp 1) * fac 2 (t_fac (o + idx j) 2) (x.ofLp 2)) - …| ≤ slip (o + idx j)
    generalize o + idx j = t
    --> t : ℕ
    --> ⊢ |pw_co f t * (fac 0 (t_fac t 0) (x.ofLp 0) * fac 1 (t_fac t 1) (x.ofLp 1) * fac 2 (t_fac t 2) (x.ofLp 2)) - ∑ a ∈ range nD, l0 a * ∑ a_1 ∈ range nD, l1 a_1 * ∑ a_2 ∈ range nD, l2 a_2 * (pw_co f t * (pw_ctl 0 ix (t_fac t 0) a * pw_ctl 1 iy (t_fac t 1) a_1 * pw_ctl 2 iz (t_fac t 2) a_2))| ≤ slip t
    refine le_of_eq_of_le (congrArg _ ?_) (abs_mul_le' le_rfl (near_prod (m01 t) (fac_mx x2 _) (near_prod (fac_mx x0 _) (fac_mx x1 _) (e0 _) (e1 _)) (e2 _)))
    --> ⊢ … = pw_co f t * (fac 0 (t_fac t 0) (x.ofLp 0) * fac 1 (t_fac t 1) (x.ofLp 1) * fac 2 (t_fac t 2) (x.ofLp 2) - ((∑ j ∈ range nD, l0 j * pw_ctl 0 ix (t_fac t 0) j) * ∑ j ∈ range nD, l1 j * pw_ctl 1 iy (t_fac t 1) j) * ∑ j ∈ range nD, l2 j * pw_ctl 2 iz (t_fac t 2) j)
    rw [mul_sub, sub_right_inj, mul_assoc, sum_mul_sum, sum_mul]
    --> ⊢ … = pw_co f t * ∑ i ∈ range nD, l0 i * pw_ctl 0 ix (t_fac t 0) i * ∑ i ∈ range nD, ∑ j ∈ range nD, l1 i * pw_ctl 1 iy (t_fac t 1) i * (l2 j * pw_ctl 2 iz (t_fac t 2) j)
    simp only [mul_sum]
    --> ⊢ ∑ x ∈ range nD, ∑ x_1 ∈ range nD, ∑ i ∈ range nD, l0 x * (l1 x_1 * (l2 i * (pw_co f t * (pw_ctl 0 ix (t_fac t 0) x * pw_ctl 1 iy (t_fac t 1) x_1 * pw_ctl 2 iz (t_fac t 2) i)))) = ∑ x ∈ range nD, ∑ x_1 ∈ range nD, ∑ i ∈ range nD, pw_co f t * (l0 x * pw_ctl 0 ix (t_fac t 0) x * (l1 x_1 * pw_ctl 1 iy (t_fac t 1) x_1 * (l2 i * pw_ctl 2 iz (t_fac t 2) i)))
    exact sumc fun _ _ => sumc fun _ _ => sumc fun _ _ => by ring)
  --> k2 : |∑ k ∈ range K, pw_co f (o + idx k) * tg (o + idx k) x - C| ≤ B - err + Lpar 15 * (↑K * 1e-11) + ∑ k ∈ range K, slip (o + idx k)
  have sc (F : ℕ → ℝ) : ∑ t ∈ range n, (if inv t < K then F t else 0) = ∑ j ∈ range K, F (idx j) := by
    rw [← sum_filter]
    --> ⊢ ∑ a ∈ range n with inv a < K, F a = ∑ j ∈ range K, F (idx j)
    have k (p) (hp : p ∈ (range n).filter (inv · < K)) : idx (inv p) = p :=
      (h2 p (mem_range.1 (mem_filter.1 hp).1)).resolve_left (not_le.2 (mem_filter.1 hp).2)
    refine sum_nbij' inv idx (by simp) (fun p hp => ?_) k (fun p hp => (h1 p (mem_range.1 hp)).2.1) fun p hp => by rw [k p hp]
    --> p : ℕ;  hp : p ∈ range K  ⊢ idx p ∈ {a ∈ range n | inv a < K}
    have := h1 p (mem_range.1 hp)
    --> this : idx p < n ∧ inv (idx p) = p ∧ pw_lv 0 ix (t_fac (o + idx p) 0) < 56 ∧ pw_lv 1 iy (t_fac (o + idx p) 1) < 56 ∧ pw_lv 2 iz (t_fac (o + idx p) 2) < 56
    exact mem_filter.2 ⟨mem_range.2 this.1, this.2.1.trans_lt (mem_range.1 hp)⟩
  rw [← sc fun t => pw_co f (o + t) * tg (o + t) x] at k2
  --> k2 : |(∑ t ∈ range n, if inv t < K then pw_co f (o + t) * tg (o + t) x else 0) - C| ≤ …
  refine (tri k2 (sum_near (e := fun t => Lpar 15 * (fv (if inv t < K then 0 else size t) + 0.000000000000002)) fun t ht => ?_)).trans_eq ?_
  --> t : ℕ;  ht : t < n
  --> ⊢ |… - if inv t < K then pw_co f (o + t) * tg (o + t) x else 0| ≤ Lpar 15 * (fv (if inv t < K then 0 else size t) + 2e-15)
  · split_ifs
    --> h✝ : inv t < K
    --> ⊢ |pw_co f (f * nZ + t) * tg (f * nZ + t) x - pw_co f (o + t) * tg (o + t) x| ≤ Lpar 15 * (fv 0 + 2e-15)
    · rw [sub_self, abs_zero, fv_zero]; /-> ⊢ 0 ≤ Lpar 15 * (0 + 2e-15) -/ positivity
    --> h✝ : ¬inv t < K  ⊢ |pw_co f (f * nZ + t) * tg (f * nZ + t) x - 0| ≤ Lpar 15 * (fv (size t) + 2e-15)
    have q := (hc _ (lt ht) f hf).1
    --> q : |pw_co f (o + t) / Lpar 15| ≤ 0.99
    have p : |fv (size t) - _| ≤ _ := (mxn_spec 2 iz _ (mxn_spec 1 iy _ (mxn_spec 0 ix _ ⟨rnd_spec (abs_nonneg _) (q.trans (by norm_num)),
      ((abs_abs _).trans_le q).trans (by norm_num)⟩ (by norm_num)) (by norm_num)) (by norm_num)).1
    --> p : |fv (size t) - |pw_co f (o + t) / Lpar 15| * pw_mx 0 ix (t_fac (o + t) 0) * pw_mx 1 iy (t_fac (o + t) 1) * pw_mx 2 iz (t_fac (o + t) 2)| ≤ 12e-17 + 6e-16 + 6e-16 + 6e-16
    rw [sub_zero, tg_fac h (lt ht)]
    --> ⊢ |pw_co f (f * nZ + t) * (fac 0 (t_fac (o + t) 0) (x.ofLp 0) * fac 1 (t_fac (o + t) 1) (x.ofLp 1) * fac 2 (t_fac (o + t) 2) (x.ofLp 2))| ≤ Lpar 15 * (fv (size t) + 2e-15)
    refine (abs_mul_le' le_rfl (abs_mul_le' (m01 _) (fac_mx x2 _))).trans ((div_le_iff₀' L0).1 ?_)
    --> ⊢ |pw_co f (f * nZ + t)| * (pw_mx 0 ix (t_fac (o + t) 0) * pw_mx 1 iy (t_fac (o + t) 1) * pw_mx 2 iz (t_fac (o + t) 2)) / Lpar 15 ≤ fv (size t) + 2e-15
    simp only [abs_div, abs_of_pos L0, div_mul_eq_mul_div] at p
    --> p : |fv (size t) - |pw_co f (o + t)| * pw_mx 0 ix (t_fac (o + t) 0) * pw_mx 1 iy (t_fac (o + t) 1) * pw_mx 2 iz (t_fac (o + t) 2) / Lpar 15| ≤ 12e-17 + 6e-16 + 6e-16 + 6e-16
    rw [← mul_assoc, ← mul_assoc]
    --> ⊢ |pw_co f (f * nZ + t)| * pw_mx 0 ix (t_fac (o + t) 0) * pw_mx 1 iy (t_fac (o + t) 1) * pw_mx 2 iz (t_fac (o + t) 2) / Lpar 15 ≤ fv (size t) + 2e-15
    linarith only [(abs_le.1 p).1]
  --> ⊢ B - err + Lpar 15 * (↑K * 1e-11) + ∑ k ∈ range K, slip (o + idx k) + ∑ k ∈ range n, Lpar 15 * (fv (if inv k < K then 0 else size k) + 2e-15) = B
  · rw [← mul_sum, sum_add_distrib, ← fv_sum, sum_const, card_range, nsmul_eq_mul]
    --> ⊢ … + Lpar 15 * (fv (∑ i ∈ range n, if inv i < K then 0 else size i) + ↑n * 2e-15) = B
    simp only [err, fv]; /-> ⊢ B - (∑ j ∈ range K, slip (o + idx j) + Lpar 15 * (↑(∑ t ∈ range n, if inv t < K then 0 else size t) / 4503599627370496 + ↑n * 2e-15 + ↑K * 1e-11)) + Lpar 15 * (↑K * 1e-11) + ∑ j ∈ range K, slip (o + idx j) + Lpar 15 * (↑(∑ t ∈ range n, if inv t < K then 0 else size t) / 4503599627370496 + ↑n * 2e-15) = B -/ ring

noncomputable def pot (c : ℕ → ℝ) (x : Space) : ℝ := ∑ t ∈ range nT, c t * tg t x
@[fun_prop] theorem rapid_pot (c) : Rapid (pot c) := by unfold pot; /-> ⊢ Rapid fun x => ∑ t ∈ range nT, c t * tg t x -/ fun_prop

/-- The weight on the part of a function that is outside the basis. -/
noncomputable def Ewt (x : Space) : ℝ := pot co_r x + (pot co_d x ^ 2 / Ld2 + |pot co_d x|)
@[fun_prop] theorem weight_Ewt : Weight Ewt := by unfold Ewt; /-> ⊢ Weight fun x => pot co_r x + (pot co_d x ^ 2 / Ld2 + |pot co_d x|) -/ fun_prop

noncomputable def pwF (f : ℕ) (x : Space) : ℝ := ∑ t ∈ range (pw_n f), pw_co f (f * nZ + t) * tg (f * nZ + t) x

theorem pw_len (h : Pw.Facts) {f} (hf : f < 3) : f * nZ + pw_n f ≤ nT + nX := by
  obtain ⟨-, a, b, c⟩ := h.1
  --> a : pw_n 0 = nT;  b : nZ + pw_n 1 = nT + nX;  c : nZ + nZ + pw_n 2 = nT + nX
  interval_cases f <;> omega

theorem out_spec (h : Pw.Facts) {x : Space} (k : Fin 3) (hx : 32 ≤ |x k|) {f} (hf : f < 3) : |pwF f x| ≤ pw_out f := by
  refine (abs_sum_le_sum_abs _ _).trans (suml fun t ht => abs_mul_le' le_rfl ?_)
  --> t : ℕ;  ht : t < pw_n f  ⊢ |tg (f * nZ + t) x| ≤ rexp (-t_exp (t_cls (f * nZ + t)) * 256)
  replace ht : f * nZ + t < nT + nX := by have := pw_len h hf; /-> this : f * nZ + pw_n f ≤ nT + nX -/ omega
  generalize f * nZ + t = t at *
  --> ht : t < nT + nX  ⊢ |tg t x| ≤ rexp (-t_exp (t_cls t) * 256)
  have p := (h.2.2.1 t ht k k.2).2.2
  --> p : |t_pos t ↑k| ≤ 16
  have q : 16 ≤ ‖x - pt (t_pos t)‖ := by
    refine le_trans ?_ (PiLp.norm_apply_le _ k)
    --> ⊢ 16 ≤ ‖(x - pt (t_pos t)).ofLp k‖
    rw [PiLp.sub_apply, pt_apply, norm_eq_abs]; /-> ⊢ 16 ≤ |x.ofLp k - t_pos t ↑k| -/ linarith [abs_sub_abs_le_abs_sub (x k) (t_pos t k)]
  rw [tg, gs, abs_exp, exp_le_exp]
  --> ⊢ -t_exp (t_cls t) * ‖x - pt (t_pos t)‖ ^ 2 ≤ -t_exp (t_cls t) * 256
  exact mul_le_mul_of_nonpos_left (by nlinarith) (neg_nonpos.2 (t_exp_pos _).le)

end PA
end

-- Module Quick
section
namespace PA
open Finset Numerics Real

theorem rnd2_eq (x n) : fx_rnd2 x n = fx_rnd x := by
  unfold fx_rnd2
  --> ⊢ (have y := x * 4503599627370496 + 0.5; if n < 100000000000000000 ∧ ↑n ≤ y ∧ y < ↑(n + 8) then fx_search y 4 n else fx_rnd x) = fx_rnd x
  refine ite_eq_right_iff.2 fun ⟨h0, h1, h2⟩ => ?_
  --> x✝ : n < 100000000000000000 ∧ ↑n ≤ x * 4503599627370496 + 0.5 ∧ x * 4503599627370496 + 0.5 < ↑(n + 8)
  --> h0 : n < 100000000000000000;  h1 : ↑n ≤ x * 4503599627370496 + 0.5
  --> h2 : x * 4503599627370496 + 0.5 < ↑(n + 8)  ⊢ fx_search (x * 4503599627370496 + 0.5) 4 n = fx_rnd x
  unfold fx_rnd
  --> ⊢ fx_search (x * 4503599627370496 + 0.5) 4 n = fx_search (x * 4503599627370496 + 0.5) 288230376151711744 0
  generalize x * 4503599627370496 + 0.5 = y at *
  --> y : ℝ;  x✝ : n < 100000000000000000 ∧ ↑n ≤ y ∧ y < ↑(n + 8);  h1 : ↑n ≤ y;  h2 : y < ↑(n + 8)
  --> ⊢ fx_search y 4 n = fx_search y 288230376151711744 0
  have h3 : (n : ℝ) < 100000000000000000 := by exact_mod_cast h0
  push_cast at h2
  --> h2 : y < ↑n + 8
  have a := search_spec y 3 n h1 (by linarith)
  --> a : ↑(fx_search y (2 ^ 3 / 2) n) ≤ y ∧ y < ↑(fx_search y (2 ^ 3 / 2) n) + 1
  have b := search_spec y 59 0 (by push_cast; exact n.cast_nonneg.trans h1) (by norm_num; /-> ⊢ y < 576460752303423488 -/ linarith)
  --> b : ↑(fx_search y (2 ^ 59 / 2) 0) ≤ y ∧ y < ↑(fx_search y (2 ^ 59 / 2) 0) + 1
  rw [show 2 ^ 59 / 2 = 288230376151711744 by norm_num] at b
  --> b : ↑(fx_search y 288230376151711744 0) ≤ y ∧ y < ↑(fx_search y 288230376151711744 0) + 1
  rw [show 2 ^ 3 / 2 = 4 by norm_num] at a
  --> a : ↑(fx_search y 4 n) ≤ y ∧ y < ↑(fx_search y 4 n) + 1
  generalize fx_search y 4 n = p, fx_search y 288230376151711744 0 = q at *
  --> p q : ℕ;  a : ↑p ≤ y ∧ y < ↑p + 1;  b : ↑q ≤ y ∧ y < ↑q + 1  ⊢ p = q
  have c : p < q + 1 := by exact_mod_cast a.1.trans_lt b.2
  have d : q < p + 1 := by exact_mod_cast b.1.trans_lt a.2
  omega

theorem muls_zero {a : ℕ} (h : a = 4503599627370496) (b : ℕ) : fx_muls a b = 9007199254740992 := by
  have p : a / 67108864 = 67108864 := by rw [h]
  have q : a % 67108864 = 0 := by rw [h]
  have e : fx_mul a b = b := by unfold fx_mul; rw [p, q]; /-> ⊢ 67108864 * (b / 67108864) + (67108864 * (b % 67108864) + 0 * (b / 67108864)) / 67108864 = b -/ omega
  unfold fx_muls; /-> ⊢ fx_mul a b + 13510798882111488 - (a + b) = 9007199254740992 -/ omega

theorem skip_term (a b : ℕ) : (if a = 4503599627370496 then 9007199254740992 else fx_muls a b) = fx_muls a b :=
  ite_eq_right_iff.2 fun h => (muls_zero h b).symm

theorem skip_sum {c : Prop} [Decidable c] (n : ℕ) {a : ℕ → ℕ} (b : ℕ → ℕ) (h : c → ∀ p, a p = 4503599627370496) :
    (if c then 9007199254740992 * n else ∑ p ∈ range n, fx_muls (a p) (b p)) = ∑ p ∈ range n, fx_muls (a p) (b p) :=
  ite_eq_right_iff.2 fun k => by rw [sum_const_nat fun p _ => muls_zero (h k p) _, card_range, Nat.mul_comm]

end PA
end

-- Module Cell
def Cell.Facts : Prop :=
  (((0 : ℝ) < Numerics.«Leps») ∧ (((0 : ℝ) < Numerics.«Ltau») ∧ (((0 : ℕ) < Numerics.«nN») ∧ (((0 : ℕ) < Numerics.«nC») ∧ (((0 : ℝ) < Numerics.«LBC») ∧ (((0 : ℝ) < Numerics.«LBY») ∧ ((((Numerics.«pw_out» (1 : ℕ)) + ((((Numerics.«pw_out» (0 : ℕ)) ^ (2 : ℕ)) / Numerics.«Ld2») … (the rest restates the numerics in Lean)
section
namespace PA
open Finset Numerics Real QM

theorem poincare {a : ℝ} (ha : 0 < a) (A : Space) {v : Space → ℝ} (hv : Trial v) :
    √(π / a) ^ 3 * ((∫ x, gs a A x * v x ^ 2) - (∫ x, gs a A x * gradSq v x) / (2 * a)) ≤ (∫ x, gs a A x * v x) ^ 2 := by
  have k := gaussian_poincare ha A 1 hv
  --> k : (2 * a * ↑1 * ∫ (x : Space), rexp (-a * ‖x - A‖ ^ 2) * v x ^ 2) - ∑ m ∈ shellsBelow 1, 2 * a * (↑1 - ↑(m 0) - ↑(m 1) - ↑(m 2)) * (∫ (x : Space), oscillatorState (fun x => a) A m x * rexp (-(a / 2) * ‖x - A‖ ^ 2) * v x) ^ 2 ≤ ∫ (x : Space), rexp (-a * ‖x - A‖ ^ 2) * gradSq v x
  have e (x : Space) : oscillatorState (fun _ => a) A ![0, 0, 0] x * exp (-(a / 2) * ‖x - A‖ ^ 2) * v x = √(√(a / π)) ^ 3 * (gs a A x * v x) := by
    rw [show gs a A x = gs (a / 2) A x * exp (-(a / 2) * ‖x - A‖ ^ 2) by rw [gs, gs, ← exp_add]; congr 1; ring, gs_prod]
    --> ⊢ … = √√(a / π) ^ 3 * ((∏ k, rexp (-(a / 2) * (x.ofLp k - A.ofLp k) ^ 2)) * rexp (-(a / 2) * ‖x - A‖ ^ 2) * v x)
    generalize exp (-(a / 2) * ‖x - A‖ ^ 2) = E
    --> E : ℝ  ⊢ … * E * v x = √√(a / π) ^ 3 * (… * E * v x)
    simp only [oscillatorState, oscillatorMode, Fin.prod_univ_three, Matrix.cons_val, Nat.factorial_zero, Nat.cast_one, div_one,
      Polynomial.hermite_zero, map_one]; /-> ⊢ √√(a / π) * 1 * rexp (-(a / 2) * (x.ofLp 0 - A.ofLp 0) ^ 2) * (√√(a / π) * 1 * rexp (-(a / 2) * (x.ofLp 1 - A.ofLp 1) ^ 2)) * (√√(a / π) * 1 * rexp (-(a / 2) * (x.ofLp 2 - A.ofLp 2) ^ 2)) * E * v x = √√(a / π) ^ 3 * (rexp (-(a / 2) * (x.ofLp 0 - A.ofLp 0) ^ 2) * rexp (-(a / 2) * (x.ofLp 1 - A.ofLp 1) ^ 2) * rexp (-(a / 2) * (x.ofLp 2 - A.ofLp 2) ^ 2) * E * v x) -/ ring
  --> e : ∀ (x : Space), oscillatorState (fun x => a) A ![0, 0, 0] x * rexp (-(a / 2) * ‖x - A‖ ^ 2) * v x = √√(a / π) ^ 3 * (gs a A x * v x)
  rw [sum_shellsBelow] at k
  --> k : … - ∑ i ∈ range 1, ∑ j ∈ range (1 - i), ∑ k ∈ range (1 - i - j), 2 * a * (↑1 - ↑(![i, j, k] 0) - ↑(![i, j, k] 1) - ↑(![i, j, k] 2)) * (∫ (x : Space), oscillatorState (fun x => a) A ![i, j, k] x * rexp (-(a / 2) * ‖x - A‖ ^ 2) * v x) ^ 2 ≤ …
  simp only [sum_range_one, Nat.sub_zero, e, integral_const_mul, Matrix.cons_val, Nat.cast_zero, Nat.cast_one, sub_zero, mul_one] at k
  --> k : (2 * a * …) - 2 * a * (√√(a / π) ^ 3 * ∫ (a_1 : Space), gs a A a_1 * v a_1) ^ 2 ≤ …
  rw [mul_pow, pow_right_comm, sq_sqrt (sqrt_nonneg _)] at k
  --> k : … - 2 * a * (√(a / π) ^ 3 * (∫ (a_1 : Space), gs a A a_1 * v a_1) ^ 2) ≤ …
  have one : √(π / a) ^ 3 * √(a / π) ^ 3 = 1 := by
    rw [← mul_pow, ← sqrt_mul (by positivity), show π / a * (a / π) = 1 by field_simp]; simp
  rw [← one_mul (_ ^ 2), ← one, mul_assoc]
  --> ⊢ … ≤ √(π / a) ^ 3 * (√(a / π) ^ 3 * (∫ (x : Space), gs a A x * v x) ^ 2)
  gcongr
  --> ⊢ (∫ (x : Space), gs a A x * v x ^ 2) - … ≤ √(a / π) ^ 3 * (∫ (x : Space), gs a A x * v x) ^ 2
  rw [sub_le_comm, le_div_iff₀ (by positivity)]
  --> ⊢ ((∫ (x : Space), gs a A x * v x ^ 2) - …) * (2 * a) ≤ ∫ (x : Space), gs a A x * gradSq v x
  simp only [gs] at k ⊢; /-> k : … - 2 * a * (√(a / π) ^ 3 * (∫ (a_1 : Space), rexp (-a * ‖a_1 - A‖ ^ 2) * v a_1) ^ 2) ≤ …  ⊢ ((∫ (x : Space), rexp (-a * ‖x - A‖ ^ 2) * v x ^ 2) - √(a / π) ^ 3 * (∫ (x : Space), rexp (-a * ‖x - A‖ ^ 2) * v x) ^ 2) * (2 * a) ≤ ∫ (x : Space), rexp (-a * ‖x - A‖ ^ 2) * gradSq v x -/ linarith

theorem mem_box {j x} : x ∈ box j ↔ ∀ k : Fin 3, n_l j k ≤ x k ∧ x k < n_r j k := Iff.rfl

theorem down_induction {P : ℕ → Prop} (n : ℕ) (h : ∀ j < n, (∀ i < n, j < i → P i) → P j) : ∀ j < n, P j := by
  intro j
  --> j : ℕ  ⊢ j < n → P j
  induction' e : n - j using Nat.strong_induction_on with d ih generalizing j
  --> d : ℕ;  ih : ∀ m < d, ∀ (j : ℕ), n - j = m → j < n → P j;  e : n - j = d
  exact fun hj => h j hj fun i hi l => ih (n - i) (by omega) i rfl hi

theorem covered (hb : Bas.Facts) (hp : Pw.Facts) (h : Cell.Facts) (x : Space) :
    pwF 1 x + (pwF 0 x ^ 2 / Ld2 + |pwF 0 x|) ≤ Leps * Lkap ∧ pwF 2 x ≤ Leps := by
  obtain ⟨⟨-, -, n0, -, -, -, o1, o2, root⟩, sp, leaf, -, -, -, -, bad, -⟩ := h
  --> n0 : 0 < nN;  o1 : pw_out 1 + (pw_out 0 ^ 2 / Ld2 + pw_out 0) ≤ Leps * Lkap;  o2 : pw_out 2 ≤ Leps
  --> root : ∀ k < 3, n_l 0 k = -32 ∧ n_r 0 k = 32
  --> sp : ∀ j < nN, n_ch j = 0 ∨ j < n_ch j ∧ n_ch j + 1 < nN ∧ n_ax j < 3 ∧ n_r (n_ch j) (n_ax j) = n_l (n_ch j + 1) (n_ax j) ∧ ∀ k < 3, n_l (n_ch j) k = n_l j k ∧ n_r (n_ch j + 1) k = n_r j k ∧ (k = n_ax j ∨ n_r (n_ch j) k = n_r j k ∧ n_l (n_ch j + 1) k = n_l j k)
  --> leaf : ∀ j < nN, n_ch j ≠ 0 ∨ (∀ f < 3, n_ref j f < nBx ∧ bx_f (n_ref j f) = f ∧ ∀ k < 3, n_l (bx_node (n_ref j f)) k ≤ n_l j k ∧ n_r j k ≤ n_r (bx_node (n_ref j f)) k) ∧ bx_mid (n_ref j 0) = 0 ∧ bx_mid (n_ref j 1) + bx_rad (n_ref j 1) + (bx_rad (n_ref j 0) ^ 2 / Ld2 + bx_rad (n_ref j 0)) ≤ Leps * Lkap ∧ bx_mid (n_ref j 2) + bx_rad (n_ref j 2) ≤ Leps
  --> bad : ∀ b < nBx, bx_node b < nN ∧ pw_bad (n_int (bx_node b) 0) (n_int (bx_node b) 1) (n_int (bx_node b) 2) (bx_f b) (bx_mid b) (bx_rad b) = 0
  have mono {A D : ℝ} (h1 : pwF 1 x ≤ A) (h2 : |pwF 0 x| ≤ D) : pwF 1 x + (pwF 0 x ^ 2 / Ld2 + |pwF 0 x|) ≤ A + (D ^ 2 / Ld2 + D) := by
    have := hb.1.2.2
    --> this : 0 < Ld2
    rw [← sq_abs]; /-> ⊢ pwF 1 x + (|pwF 0 x| ^ 2 / Ld2 + |pwF 0 x|) ≤ A + (D ^ 2 / Ld2 + D) -/ gcongr
  by_cases hx : x ∈ box 0
  swap
  --> hx : x ∉ box 0
  · obtain ⟨k, hk⟩ := not_forall.1 (mt mem_box.2 hx)
    --> k : Fin 3;  hk : ¬(n_l 0 ↑k ≤ x.ofLp k ∧ x.ofLp k < n_r 0 ↑k)
    rw [(root k k.2).1, (root k k.2).2] at hk
    --> hk : ¬(-32 ≤ x.ofLp k ∧ x.ofLp k < 32)
    have o (f) := out_spec hp k (not_lt.1 fun l => hk ⟨(abs_lt.1 l).1.le, (abs_lt.1 l).2⟩) (f := f)
    --> o : ∀ f < 3, |pwF f x| ≤ pw_out f
    exact ⟨(mono (le_of_abs_le (o 1 (by norm_num))) (o 0 (by norm_num))).trans o1, (le_of_abs_le (o 2 (by norm_num))).trans o2⟩
  --> hx : x ∈ box 0
  refine down_induction (P := fun j => x ∈ box j → _) nN (fun j hj ih m => ?_) 0 n0 hx
  --> j : ℕ;  hj : j < nN
  --> ih : ∀ i < nN, j < i → x ∈ box i → pwF 1 x + (pwF 0 x ^ 2 / Ld2 + |pwF 0 x|) ≤ Leps * Lkap ∧ pwF 2 x ≤ Leps
  --> m : x ∈ box j
  rw [mem_box] at m
  --> m : ∀ (k : Fin 3), n_l j ↑k ≤ x.ofLp k ∧ x.ofLp k < n_r j ↑k
  by_cases c : n_ch j = 0
  --> c : n_ch j = 0
  · obtain ⟨r, z, l1, l2⟩ := (leaf j hj).resolve_left (not_not.2 c)
    --> r : ∀ f < 3, n_ref j f < nBx ∧ bx_f (n_ref j f) = f ∧ ∀ k < 3, n_l (bx_node (n_ref j f)) k ≤ n_l j k ∧ n_r j k ≤ n_r (bx_node (n_ref j f)) k
    --> z : bx_mid (n_ref j 0) = 0
    --> l1 : bx_mid (n_ref j 1) + bx_rad (n_ref j 1) + (bx_rad (n_ref j 0) ^ 2 / Ld2 + bx_rad (n_ref j 0)) ≤ Leps * Lkap
    --> l2 : bx_mid (n_ref j 2) + bx_rad (n_ref j 2) ≤ Leps
    have b (f) (hf : f < 3) : |pwF f x - bx_mid (n_ref j f)| ≤ bx_rad (n_ref j f) := by
      obtain ⟨r1, r2, r3⟩ := r f hf
      --> r1 : n_ref j f < nBx;  r2 : bx_f (n_ref j f) = f
      --> r3 : ∀ k < 3, n_l (bx_node (n_ref j f)) k ≤ n_l j k ∧ n_r j k ≤ n_r (bx_node (n_ref j f)) k
      have := (bad _ r1).2
      --> this : pw_bad (n_int (bx_node (n_ref j f)) 0) (n_int (bx_node (n_ref j f)) 1) (n_int (bx_node (n_ref j f)) 2) (bx_f (n_ref j f)) (bx_mid (n_ref j f)) (bx_rad (n_ref j f)) = 0
      rw [r2] at this
      --> this : pw_bad (n_int (bx_node (n_ref j f)) 0) (n_int (bx_node (n_ref j f)) 1) (n_int (bx_node (n_ref j f)) 2) f (bx_mid (n_ref j f)) (bx_rad (n_ref j f)) = 0
      exact box_spec hp (bad _ r1).1 hf (pw_len hp hf) this (mem_box.2 fun k => ⟨(r3 k k.2).1.trans (m k).1, (m k).2.trans_le (r3 k k.2).2⟩)
    have u (f) (hf : f < 3) := sub_le_iff_le_add'.1 (le_of_abs_le (b f hf))
    --> u : ∀ f < 3, pwF f x ≤ bx_mid (n_ref j f) + bx_rad (n_ref j f)
    exact ⟨(mono (u 1 (by norm_num)) (by simpa only [z, sub_zero] using b 0 (by norm_num))).trans l1, (u 2 (by norm_num)).trans l2⟩
  --> c : ¬n_ch j = 0
  obtain ⟨h1, h2, h3, h4, h5⟩ := (sp j hj).resolve_left c
  --> h1 : j < n_ch j;  h2 : n_ch j + 1 < nN;  h3 : n_ax j < 3
  --> h4 : n_r (n_ch j) (n_ax j) = n_l (n_ch j + 1) (n_ax j)
  --> h5 : ∀ k < 3, n_l (n_ch j) k = n_l j k ∧ n_r (n_ch j + 1) k = n_r j k ∧ (k = n_ax j ∨ n_r (n_ch j) k = n_r j k ∧ n_l (n_ch j + 1) k = n_l j k)
  obtain ⟨a, ha⟩ : ∃ a : Fin 3, n_ax j = a := ⟨⟨_, h3⟩, rfl⟩
  have h6 (k : Fin 3) := h5 k k.2
  --> h6 : ∀ (k : Fin 3), n_l (n_ch j) ↑k = n_l j ↑k ∧ n_r (n_ch j + 1) ↑k = n_r j ↑k ∧ (↑k = n_ax j ∨ n_r (n_ch j) ↑k = n_r j ↑k ∧ n_l (n_ch j + 1) ↑k = n_l j ↑k)
  simp only [ha, Fin.val_inj] at h4 h6
  --> h4 : n_r (n_ch j) ↑a = n_l (n_ch j + 1) ↑a
  --> h6 : ∀ (k : Fin 3), n_l (n_ch j) ↑k = n_l j ↑k ∧ n_r (n_ch j + 1) ↑k = n_r j ↑k ∧ (k = a ∨ …)
  rcases lt_or_ge (x a) (n_r (n_ch j) a) with l | l
  --> l : x.ofLp a < n_r (n_ch j) ↑a
  · exact ih _ (by omega) h1 (mem_box.2 fun k => by have p := m k; have q := h6 k; clear * - p q l h4; /-> k : Fin 3;  p : n_l j ↑k ≤ x.ofLp k ∧ x.ofLp k < n_r j ↑k;  q : n_l (n_ch j) ↑k = n_l j ↑k ∧ n_r (n_ch j + 1) ↑k = n_r j ↑k ∧ (k = a ∨ n_r (n_ch j) ↑k = n_r j ↑k ∧ n_l (n_ch j + 1) ↑k = n_l j ↑k)  ⊢ n_l (n_ch j) ↑k ≤ x.ofLp k ∧ x.ofLp k < n_r (n_ch j) ↑k -/ grind)
  --> l : n_r (n_ch j) ↑a ≤ x.ofLp a
  · exact ih _ h2 (by omega) (mem_box.2 fun k => by have p := m k; have q := h6 k; clear * - p q l h4; /-> k : Fin 3;  p : n_l j ↑k ≤ x.ofLp k ∧ x.ofLp k < n_r j ↑k;  q : n_l (n_ch j) ↑k = n_l j ↑k ∧ n_r (n_ch j + 1) ↑k = n_r j ↑k ∧ (k = a ∨ n_r (n_ch j) ↑k = n_r j ↑k ∧ n_l (n_ch j + 1) ↑k = n_l j ↑k)  ⊢ n_l (n_ch j + 1) ↑k ≤ x.ofLp k ∧ x.ofLp k < n_r (n_ch j + 1) ↑k -/ grind)

theorem cover_le (hb : Bas.Facts) (hp : Pw.Facts) (h : Cell.Facts) (x : Space) :
    Ewt x ≤ Leps * Lkap + ∑ c ∈ range nC, c_co c * tg (c_idx c) x ∧ ∑ c ∈ range nC, c_co c / c_a c * tg (c_idx c) x ≤ Leps := by
  obtain ⟨a, b⟩ := covered hb hp h x
  --> a : pwF 1 x + (pwF 0 x ^ 2 / Ld2 + |pwF 0 x|) ≤ Leps * Lkap;  b : pwF 2 x ≤ Leps
  obtain ⟨-, -, -, ⟨l1, l2⟩, co, -⟩ := h
  --> l1 : ∀ c < nC, c_idx c < nT + nX ∧ c_inv (c_idx c) = c
  --> l2 : ∀ t < nT + nX, nC ≤ c_inv t ∨ c_idx (c_inv t) = t ∧ nZ + nZ ≤ t
  --> co : ∀ t < nT + nX, (((if t < nT then co_r t else 0) - if c_inv t < nC then c_co (c_inv t) else 0) ≤ if t < 1 * nZ then 0 else pw_cc 1 t) ∧ (if c_inv t < nC then c_co (c_inv t) / c_a (c_inv t) else 0) ≤ if t < 2 * nZ then 0 else pw_cc 2 t
  have sc (F : ℕ → ℝ) : ∑ t ∈ range (nT + nX), (if c_inv t < nC then F (c_inv t) else 0) * tg t x = ∑ c ∈ range nC, F c * tg (c_idx c) x := by
    simp only [ite_mul, zero_mul]
    --> ⊢ (∑ x_1 ∈ range (nT + nX), if c_inv x_1 < nC then F (c_inv x_1) * tg x_1 x else 0) = …
    rw [← sum_filter]
    --> ⊢ ∑ a ∈ range (nT + nX) with c_inv a < nC, F (c_inv a) * tg a x = ∑ c ∈ range nC, F c * tg (c_idx c) x
    have k (p) (hp : p ∈ (range (nT + nX)).filter (c_inv · < nC)) : c_idx (c_inv p) = p := by
      simp only [mem_filter, mem_range] at hp; have := l2 p hp.1; /-> hp : p < nT + nX ∧ c_inv p < nC;  this : nC ≤ c_inv p ∨ c_idx (c_inv p) = p ∧ nZ + nZ ≤ p -/ omega
    refine sum_nbij' c_inv c_idx (by simp) (fun p hp => ?_) k (fun p hp => (l1 p (mem_range.1 hp)).2) fun p hp => by rw [k p hp]
    --> p : ℕ;  hp : p ∈ range nC  ⊢ c_idx p ∈ {a ∈ range (nT + nX) | c_inv a < nC}
    have := l1 p (mem_range.1 hp)
    --> this : c_idx p < nT + nX ∧ c_inv (c_idx p) = p
    simp only [mem_filter, mem_range] at hp ⊢; /-> hp : p < nC  ⊢ c_idx p < nT + nX ∧ c_inv (c_idx p) < nC -/ omega
  have le {f} (f0 : f ≠ 0) (e : f * nZ + pw_n f = nT + nX) {F : ℕ → ℝ}
      (l : ∀ t < nT + nX, F t ≤ if t < f * nZ then 0 else pw_cc f t) : ∑ t ∈ range (nT + nX), F t * tg t x ≤ pwF f x := by
    refine (suml fun t ht => mul_le_mul_of_nonneg_right (l t ht) (gs_pos x).le).trans_eq ?_
    --> ⊢ ∑ k ∈ range (nT + nX), (if k < f * nZ then 0 else pw_cc f k) * gs (t_exp (t_cls k)) (pt (t_pos k)) x = pwF f x
    rw [← e, sum_range_add, sum_eq_zero fun t ht => by rw [if_pos (mem_range.1 ht), zero_mul], zero_add]
    --> ⊢ ∑ x_1 ∈ range (pw_n f), (if f * nZ + x_1 < f * nZ then 0 else pw_cc f (f * nZ + x_1)) * gs (t_exp (t_cls (f * nZ + x_1))) (pt (t_pos (f * nZ + x_1))) x = pwF f x
    exact sumc fun t _ => by rw [if_neg (by omega), pw_co, if_neg f0]; /-> t : ℕ;  x✝ : t < pw_n f  ⊢ pw_cc f (f * nZ + t) * gs (t_exp (t_cls (f * nZ + t))) (pt (t_pos (f * nZ + t))) x = pw_cc f (f * nZ + t) * tg (f * nZ + t) x -/ rfl
  have a1 := le one_ne_zero (by rw [one_mul]; exact hp.1.2.2.1) fun t ht => (co t ht).1
  --> a1 : ∑ t ∈ range (nT + nX), ((if t < nT then co_r t else 0) - if c_inv t < nC then c_co (c_inv t) else 0) * tg t x ≤ pwF 1 x
  have b1 := le two_ne_zero (by rw [two_mul]; exact hp.1.2.2.2) fun t ht => (co t ht).2
  --> b1 : ∑ t ∈ range (nT + nX), (if c_inv t < nC then c_co (c_inv t) / c_a (c_inv t) else 0) * tg t x ≤ pwF 2 x
  rw [sc fun c => c_co c / c_a c] at b1
  --> b1 : ∑ c ∈ range nC, c_co c / c_a c * tg (c_idx c) x ≤ pwF 2 x
  simp only [sub_mul, sum_sub_distrib, sc] at a1
  --> a1 : ∑ x_1 ∈ range (nT + nX), (if x_1 < nT then co_r x_1 else 0) * tg x_1 x - ∑ c ∈ range nC, c_co c * tg (c_idx c) x ≤ pwF 1 x
  rw [sum_range_add, sum_eq_zero (s := range nX) fun t _ => by rw [if_neg (by omega), zero_mul],
    sumc (n := nT) (g := fun t => co_r t * tg t x) fun t ht => by rw [if_pos ht], ← pot] at a1
  --> a1 : pot co_r x + 0 - ∑ c ∈ range nC, c_co c * tg (c_idx c) x ≤ pwF 1 x
  rw [show pwF 0 x = pot co_d x by simp only [pwF, pot, hp.1.2.1, pw_co, zero_mul, zero_add, if_true]; exact sumc fun t ht => by rw [if_pos ht]] at a
  --> a : pwF 1 x + (pot co_d x ^ 2 / Ld2 + |pot co_d x|) ≤ Leps * Lkap
  exact ⟨by unfold Ewt; linarith, b1.trans b⟩

theorem heat_gs {b a a' : ℝ} (hb : 0 < b) (ha : 0 < a) (ha' : 0 < a') (n n' : ℝ) (A A' : Space) :
    heat b (fun x => n * gs a A x) (fun x => n' * gs a' A' x) = n * n' * √(π / (b + a')) ^ 3 * gs_ov a (b * a' / (b + a')) (‖A - A'‖ ^ 2) := by
  rw [← gs_overlap (by positivity), ← integral_const_mul, heat]
  --> ⊢ ∫ (x : Space), n * gs a A x * ∫ (x' : Space), rexp (-b * ‖x' - x‖ ^ 2) * (n' * gs a' A' x') = ∫ (a_1 : Space), n * n' * √(π / (b + a')) ^ 3 * (gs a A a_1 * gs (b * a' / (b + a')) A' a_1)
  congr 1; ext x
  --> x : Space  ⊢ … = n * n' * √(π / (b + a')) ^ 3 * (gs a A x * gs (b * a' / (b + a')) A' x)
  simp only [mul_left_comm (exp _), integral_const_mul]
  --> ⊢ n * gs a A x * (n' * ∫ (a : Space), rexp (-b * ‖a - x‖ ^ 2) * gs a' A' a) = …
  have := gs_overlap (A := x) (B := A') (add_pos hb ha')
  --> this : ∫ (x_1 : Space), gs b x x_1 * gs a' A' x_1 = gs_ov b a' (‖x - A'‖ ^ 2)
  simp only [gs, gs_ov] at this ⊢
  --> this : ∫ (x_1 : Space), rexp (-b * ‖x_1 - x‖ ^ 2) * rexp (-a' * ‖x_1 - A'‖ ^ 2) = √(π / (b + a')) ^ 3 * rexp (-(b * a' / (b + a')) * ‖x - A'‖ ^ 2)
  --> ⊢ n * rexp (-a * ‖x - A‖ ^ 2) * (n' * ∫ (a : Space), rexp (-b * ‖a - x‖ ^ 2) * rexp (-a' * ‖a - A'‖ ^ 2)) = n * n' * √(π / (b + a')) ^ 3 * (rexp (-a * ‖x - A‖ ^ 2) * rexp (-(b * a' / (b + a')) * ‖x - A'‖ ^ 2))
  rw [this]; /-> ⊢ n * rexp (-a * ‖x - A‖ ^ 2) * (n' * (√(π / (b + a')) ^ 3 * …)) = n * n' * √(π / (b + a')) ^ 3 * (rexp (-a * ‖x - A‖ ^ 2) * rexp (-(b * a' / (b + a')) * ‖x - A'‖ ^ 2)) -/ ring

theorem heat_comm {b : ℝ} (hb : 0 < b) {y z : Space → ℝ} (hy : Integrable y) (hz : Integrable z) : heat b y z = heat b z y := by
  have : Integrable (fun p : Space × Space => y p.1 * z p.2 * exp (-b * ‖p.2 - p.1‖ ^ 2)) (volume.prod volume) :=
    (hy.mul_prod hz).mul_bdd (c := 1) (by fun_prop) (.of_forall fun _ => gs_le hb _)
  have k := integral_integral_swap (f := fun p q => y p * z q * exp (-b * ‖q - p‖ ^ 2)) this
  --> k : ∫ (x : Space), ∫ (y_1 : Space), y x * z y_1 * rexp (-b * ‖y_1 - x‖ ^ 2) ∂volume ∂volume = ∫ (y_1 : Space), ∫ (x : Space), y x * z y_1 * rexp (-b * ‖y_1 - x‖ ^ 2) ∂volume ∂volume
  simp only [heat, ← integral_const_mul]
  --> ⊢ ∫ (x : Space) (a : Space), y x * (rexp (-b * ‖a - x‖ ^ 2) * z a) = ∫ (x : Space) (a : Space), z x * (rexp (-b * ‖a - x‖ ^ 2) * y a)
  refine Eq.trans ?_ (k.trans ?_) <;> congr 1 <;> ext <;> congr 1 <;> ext
  --> x✝¹ x✝ : Space
  --> ⊢ y x✝¹ * (rexp (-b * ‖x✝ - x✝¹‖ ^ 2) * z x✝) = y x✝¹ * z x✝ * rexp (-b * ‖x✝ - x✝¹‖ ^ 2)
  · ring
  --> x✝¹ x✝ : Space
  --> ⊢ y x✝ * z x✝¹ * rexp (-b * ‖x✝¹ - x✝‖ ^ 2) = z x✝¹ * (rexp (-b * ‖x✝ - x✝¹‖ ^ 2) * y x✝)
  · rw [norm_sub_rev]; /-> ⊢ y x✝ * z x✝¹ * rexp (-b * ‖x✝ - x✝¹‖ ^ 2) = z x✝¹ * (rexp (-b * ‖x✝ - x✝¹‖ ^ 2) * y x✝) -/ ring

theorem dot_rnd {n : ℕ} {x y : ℕ → ℝ} {B : ℝ} (hB : 0 < B) (hx : ∀ k < n, |x k| ≤ 1) (hy : ∀ k < n, |y k| ≤ B) :
    |B * (fv (∑ k ∈ range n, fx_muls (fx_rnd (x k + 1)) (fx_rnd (y k / B + 1))) - 2 * n) - ∑ k ∈ range n, x k * y k| ≤
      n * (B * 0.00000000000000072) := by
  refine (dot_spec (e := 1.2e-16) (by norm_num) hB (fun k hk => ⟨?_, hx k hk⟩) hy).trans
    ((suml (g := fun _ => B * 0.00000000000000072) fun k hk => by linarith [hy k hk]).trans (by rw [sum_const, card_range, nsmul_eq_mul]))
  --> k : ℕ;  hk : k < n  ⊢ |fv (fx_rnd (x k + 1)) - 1 - x k| ≤ 12e-17
  rw [← sub_add_eq_sub_sub_swap]
  --> ⊢ |fv (fx_rnd (x k + 1)) - (x k + 1)| ≤ 12e-17
  exact rnd_spec (by linarith [(abs_le.1 (hx k hk)).1]) (by linarith [(abs_le.1 (hx k hk)).2])

theorem cells_le (hb : Bas.Facts) (hg : Gre.Facts) (hp : Pw.Facts) (h : Cell.Facts) {r : Space → ℝ} (hr : Trial r)
    (ho : ∀ p < nM, BB (chi p) r = 0) : ∫ x, Ewt x * r x ^ 2 ≤ (Leps + Ltau) * BB r r := by
  have cv := cover_le hb hp h
  --> cv : ∀ (x : Space), Ewt x ≤ Leps * Lkap + ∑ c ∈ range nC, c_co c * tg (c_idx c) x ∧ ∑ c ∈ range nC, c_co c / c_a c * tg (c_idx c) x ≤ Leps
  obtain ⟨⟨-, t0, -, c0, BC, BY, -⟩, -, -, -, -, bd, ps, -⟩ := h
  --> t0 : 0 < Ltau;  c0 : 0 < nC;  BC : 0 < LBC;  BY : 0 < LBY
  --> bd : ∀ p < nM, 0 < c_pn p ∧ (∀ c < nC, |c_S c p| ≤ 1 ∧ |c_Y c p| ≤ LBY) ∧ ∀ a < nM, |gr_C a p * c_pn p| ≤ LBC
  --> ps : psd nC fun c d => (if c = d then Ltau - c_slack else 0) - c_G (max c d) (min c d) + 0.99999 * c_YY (max c d) (min c d)
  let y (c : ℕ) (x : Space) := c_sw c * tg (c_idx c) x
  have ry (c) : Rapid (y c) := by simp only [y]; /-> ⊢ Rapid fun x => c_sw c * tg (c_idx c) x -/ fun_prop
  obtain ⟨z, hz⟩ : ∃ z : ℕ → ℝ, ∀ c, ∫ x, y c x * r x = Ltau * z c := ⟨_, fun _ => (mul_div_cancel₀ _ t0.ne').symm⟩
  have k1 : ∫ x, Ewt x * r x ^ 2 ≤ Leps * BB r r + Ltau * (Ltau * ∑ c ∈ range nC, z c * z c) := by
    have a (c) (_ : c < nC) : c_co c * (∫ x, tg (c_idx c) x * r x ^ 2) - c_co c / c_a c * (∫ x, tg (c_idx c) x * gradSq r x) / 2 ≤
        Ltau * (Ltau * (z c * z c)) := by
      have p := mul_le_mul_of_nonneg_left (poincare (t_exp_pos (t_cls (c_idx c))) (pt (t_pos (c_idx c))) hr) (sq_nonneg (c_sw c))
      --> p : c_sw c ^ 2 * (√(π / t_exp (t_cls (c_idx c))) ^ 3 * ((∫ (x : Space), gs (t_exp (t_cls (c_idx c))) (pt (t_pos (c_idx c))) x * r x ^ 2) - (∫ (x : Space), gs (t_exp (t_cls (c_idx c))) (pt (t_pos (c_idx c))) x * gradSq r x) / (2 * t_exp (t_cls (c_idx c))))) ≤ c_sw c ^ 2 * (∫ (x : Space), gs (t_exp (t_cls (c_idx c))) (pt (t_pos (c_idx c))) x * r x) ^ 2
      rw [← mul_pow, ← integral_const_mul (c_sw c), show ∫ x, c_sw c * (gs _ _ x * r x) = Ltau * z c by simpa only [y, tg, mul_assoc] using hz c] at p
      --> p : … ≤ (Ltau * z c) ^ 2
      refine le_of_eq_of_le ?_ (p.trans_eq (by ring))
      --> ⊢ … = c_sw c ^ 2 * (√(π / t_exp (t_cls (c_idx c))) ^ 3 * ((∫ (x : Space), gs (t_exp (t_cls (c_idx c))) (pt (t_pos (c_idx c))) x * r x ^ 2) - (∫ (x : Space), gs (t_exp (t_cls (c_idx c))) (pt (t_pos (c_idx c))) x * gradSq r x) / (2 * t_exp (t_cls (c_idx c)))))
      simp only [c_co, c_a, tg]; ring
    have b := suml a
    --> b : ∑ k ∈ range nC, ((c_co k * ∫ (x : Space), tg (c_idx k) x * r x ^ 2) - (c_co k / c_a k * ∫ (x : Space), tg (c_idx k) x * gradSq r x) / 2) ≤ ∑ k ∈ range nC, Ltau * (Ltau * (z k * z k))
    rw [sum_sub_distrib, ← sum_div, ← int_sum _ fun _ _ => by fun_prop, ← int_sum _ fun _ _ => by fun_prop, ← mul_sum, ← mul_sum] at b
    --> b : (∫ (x : Space), (∑ p ∈ range nC, c_co p * tg (c_idx p) x) * r x ^ 2) - (∫ (x : Space), (∑ p ∈ range nC, c_co p / c_a p * tg (c_idx p) x) * gradSq r x) / 2 ≤ Ltau * (Ltau * ∑ i ∈ range nC, z i * z i)
    have c : ∫ x, Ewt x * r x ^ 2 ≤ ∫ x, (Leps * Lkap * r x ^ 2 + (∑ c ∈ range nC, c_co c * tg (c_idx c) x) * r x ^ 2) :=
      integral_mono (by fun_prop) (by fun_prop) fun x => by simp only [← add_mul]; /-> x : Space  ⊢ Ewt x * r x ^ 2 ≤ (Leps * Lkap + ∑ c ∈ range nC, c_co c * tg (c_idx c) x) * r x ^ 2 -/ exact mul_le_mul_of_nonneg_right (cv x).1 (sq_nonneg _)
    have d : ∫ x, (∑ c ∈ range nC, c_co c / c_a c * tg (c_idx c) x) * gradSq r x ≤ ∫ x, Leps * gradSq r x :=
      integral_mono (by fun_prop) (by fun_prop) fun x => mul_le_mul_of_nonneg_right (cv x).2 (by unfold gradSq; /-> x : Space  ⊢ 0 ≤ ∑ k, pd (unit k) r x ^ 2 -/ positivity)
    rw [integral_add (by fun_prop) (by fun_prop), integral_const_mul] at c
    --> c : ∫ (x : Space), Ewt x * r x ^ 2 ≤ (Leps * Lkap * ∫ (a : Space), r a ^ 2) + ∫ (a : Space), (∑ c ∈ range nC, c_co c * tg (c_idx c) a) * r a ^ 2
    rw [integral_const_mul] at d
    --> d : … ≤ Leps * ∫ (a : Space), gradSq r a
    rw [BB, form₁_self (.const _) hr, integral_const_mul]
    --> ⊢ ∫ (x : Space), Ewt x * r x ^ 2 ≤ Leps * ((∫ (x : Space), gradSq r x) / 2 + Lkap * ∫ (a : Space), r a ^ 2) + …
    linarith only [b, c, d]
  let Y (c a : ℕ) := ∑ p ∈ range (a + 1), gr_C a p * ∫ x, chi p x * y c x
  have k2 := green_fam hb hg one_lt_two (n := nC) (y := y) (G := fun c d => c_G (max c d) (min c d) - ∑ a ∈ range nM, Y c a * Y d a) (Y := Y)
    (fun c _ => (ry c).integrable) (fun c _ d _ => by simp only [y]; fun_prop) hr ho (fun _ _ _ => rfl) (fun c _ d _ => by
      --> c : ℕ;  x✝¹ : c < nC;  d : ℕ;  x✝ : d < nC
      --> ⊢ c_G (max c d) (min c d) - ∑ a ∈ range nM, Y c a * Y d a = (gr_w0 1 * ∫ (x : Space), y c x * y d x) + ∑ t ∈ range (gr_n 1), gr_w 1 t * (√(gr_b 1 t / π) ^ 3 * heat (gr_b 1 t) (y c) (y d)) - ∑ a ∈ range nM, Y c a * Y d a
      congr 1
      --> ⊢ c_G (max c d) (min c d) = …
      refine sym_eq (F := fun c d => gr_w0 1 * (∫ x, y c x * y d x) + ∑ t ∈ range (gr_n 1), gr_w 1 t * (√(gr_b 1 t / π) ^ 3 * heat (gr_b 1 t) (y c) (y d)))
        (fun c d => congr(_ * $(ov_comm (y c) (y d)) + $(sumc fun t ht => by
          rw [heat_comm ((hg.1 1 one_lt_two).2.2.2.2.2 t ht).1 (ry c).integrable (ry d).integrable]))) (fun c d l => ?_) c d
      --> x✝¹ : c✝ < nC;  x✝ : d✝ < nC;  l : d ≤ c  ⊢ c_G c d = …
      simp only [c_G, if_pos l, c_green, y, tg, mul_mul_mul_comm _ (gs _ _ _), integral_const_mul]
      rw [gs_overlap (add_pos (t_exp_pos _) (t_exp_pos _)), ← gd, ← gd_eq, mul_add, mul_sum]
      refine congr($(by ring) + $(sumc fun t ht => ?_))
      --> t : ℕ;  ht : t < gr_n 1
      --> ⊢ c_sw c * c_sw d * (c_hc (t_cls (c_idx c)) (t_cls (c_idx d)) t * rexp (c_he (t_cls (c_idx c)) (t_cls (c_idx d)) t * ‖pt (t_pos (c_idx c)) - pt (t_pos (c_idx d))‖ ^ 2)) = gr_w 1 t * (√(gr_b 1 t / π) ^ 3 * heat (gr_b 1 t) (fun x => c_sw c * gs (t_exp (t_cls (c_idx c))) (pt (t_pos (c_idx c))) x) fun x => c_sw d * gs (t_exp (t_cls (c_idx d))) (pt (t_pos (c_idx d))) x)
      rw [heat_gs ((hg.1 1 one_lt_two).2.2.2.2.2 t ht).1 (t_exp_pos _) (t_exp_pos _)]
      --> ⊢ … = gr_w 1 t * (√(gr_b 1 t / π) ^ 3 * (c_sw c * c_sw d * √(π / (gr_b 1 t + t_exp (t_cls (c_idx d)))) ^ 3 * gs_ov (t_exp (t_cls (c_idx c))) (gr_b 1 t * t_exp (t_cls (c_idx d)) / (gr_b 1 t + t_exp (t_cls (c_idx d)))) (‖pt (t_pos (c_idx c)) - pt (t_pos (c_idx d))‖ ^ 2)))
      simp only [c_hc, c_he, c_red, gs_ov]; ring) z
  --> k2 : 2 * ∑ i ∈ range nC, z i * ∫ (x : Space), y i x * r x ≤ BB r r + bil nC nC (fun c d => c_G (max c d) (min c d) - ∑ a ∈ range nM, Y c a * Y d a) z z
  rw [bil_sub, bil_gram nC nC nM (fun a i => Y i a) fun a i => Y i a] at k2
  --> k2 : … ≤ BB r r + (bil nC nC (fun c d => c_G (max c d) (min c d)) z z - ∑ u ∈ range nM, (∑ p ∈ range nC, Y p u * z p) * ∑ q ∈ range nC, Y q u * z q)
  simp only [hz, mul_left_comm (z _), ← mul_sum] at k2
  --> k2 : 2 * (Ltau * ∑ i ∈ range nC, z i * z i) ≤ BB r r + (… - ∑ u ∈ range nM, (∑ p ∈ range nC, Y p u * z p) * ∑ p ∈ range nC, Y p u * z p)
  have k3 (a) (ha : a < nM) : 0.99999 * ((∑ c ∈ range nC, c_Y c a * z c) * ∑ c ∈ range nC, c_Y c a * z c) ≤
      (∑ c ∈ range nC, Y c a * z c) * (∑ c ∈ range nC, Y c a * z c) +
        nC * (nM * (LBC * 0.00000000000000072)) ^ 2 * (∑ c ∈ range nC, z c * z c) * 100000 := by
    have e (c) (hc : c < nC) : |c_Y c a - Y c a| ≤ nM * (LBC * 0.00000000000000072) := by
      refine le_of_eq_of_le (congrArg (|c_Y c a - ·|) (sumc fun p hp => ?_)) ((dot_rnd (n := a + 1) (x := c_S c) (y := fun p => gr_C a p * c_pn p) BC
        (fun p hp => ((bd p (by omega)).2.1 c hc).1) fun p hp => (bd p (by omega)).2.2 a ha).trans (by gcongr; /-> ⊢ a + 1 ≤ nM -/ exact ha))
      --> p : ℕ;  hp : p < a + 1  ⊢ gr_C a p * ∫ (x : Space), chi p x * y c x = c_S c p * (gr_C a p * c_pn p)
      have := (bd p (by omega)).1
      --> this : 0 < c_pn p
      simp only [chi, y, tg, mul_mul_mul_comm _ (gs _ _ _), integral_const_mul]
      --> ⊢ gr_C a p * (p_nrm (p_cls p) * c_sw c * ∫ (a : Space), gs (p_exp (p_cls p)) (pt (p_pos p)) a * gs (t_exp (t_cls (c_idx c))) (pt (t_pos (c_idx c))) a) = c_S c p * (gr_C a p * c_pn p)
      rw [gs_overlap (add_pos (p_exp_pos _) (t_exp_pos _)), gd_eq, c_S, c_a, gd]; /-> ⊢ gr_C a p * (p_nrm (p_cls p) * c_sw c * gs_ov (p_exp (p_cls p)) (t_exp (t_cls (c_idx c))) (∑ k ∈ range 3, (p_pos p k - t_pos (c_idx c) k) ^ 2)) = c_sw c * p_nrm (p_cls p) * gs_ov (p_exp (p_cls p)) (t_exp (t_cls (c_idx c))) (∑ k ∈ range 3, (p_pos p k - t_pos (c_idx c) k) ^ 2) / c_pn p * (gr_C a p * c_pn p) -/ field_simp
    have c := (sum_mul_sq_le_sq_mul_sq (range nC) (fun c => c_Y c a - Y c a) z).trans
      (mul_le_mul_of_nonneg_right (suml fun c hc => (sq_abs _).ge.trans (pow_le_pow_left₀ (abs_nonneg _) (e c hc) 2)) (by positivity))
    --> c : (∑ i ∈ range nC, (c_Y i a - Y i a) * z i) ^ 2 ≤ (∑ k ∈ range nC, (↑nM * (LBC * 72e-17)) ^ 2) * ∑ i ∈ range nC, z i ^ 2
    simp only [sub_mul, sum_sub_distrib, sum_const, card_range, nsmul_eq_mul, sq (z _)] at c
    --> c : (∑ x ∈ range nC, c_Y x a * z x - ∑ x ∈ range nC, Y x a * z x) ^ 2 ≤ ↑nC * (↑nM * (LBC * 72e-17)) ^ 2 * ∑ x ∈ range nC, z x * z x
    linarith only [c, sq_nonneg (0.99999 * ∑ c ∈ range nC, c_Y c a * z c - ∑ c ∈ range nC, Y c a * z c),
      sq_nonneg (∑ c ∈ range nC, c_Y c a * z c - ∑ c ∈ range nC, Y c a * z c)]
  have k4 := suml k3
  --> k4 : ∑ k ∈ range nM, 0.99999 * ((∑ c ∈ range nC, c_Y c k * z c) * ∑ c ∈ range nC, c_Y c k * z c) ≤ ∑ k ∈ range nM, ((∑ c ∈ range nC, Y c k * z c) * ∑ c ∈ range nC, Y c k * z c + (↑nC * (↑nM * (LBC * 72e-17)) ^ 2 * ∑ c ∈ range nC, z c * z c) * 100000)
  rw [sum_add_distrib, ← mul_sum, sum_const, card_range, nsmul_eq_mul] at k4
  --> k4 : 0.99999 * ∑ i ∈ range nM, (∑ c ∈ range nC, c_Y c i * z c) * ∑ c ∈ range nC, c_Y c i * z c ≤ ∑ x ∈ range nM, (∑ c ∈ range nC, Y c x * z c) * ∑ c ∈ range nC, Y c x * z c + ↑nM * (… * 100000)
  have k5 := bil_near (A := fun c d => ∑ a ∈ range nM, c_Y c a * c_Y d a) (A' := fun c d => c_YY (max c d) (min c d))
    (e := fun _ => LBY * (nM * (LBY * 0.00000000000000072))) (s := 0.00001) c0 c0 (by norm_num) (fun c hc d hd => by
      --> c : ℕ;  hc : c < nC;  d : ℕ;  hd : d < nC
      --> ⊢ |c_YY (max c d) (min c d) - ∑ a ∈ range nM, c_Y c a * c_Y d a| ≤ LBY * (↑nM * (LBY * 72e-17))
      clear * - hc hd bd BY
      wlog l : d ≤ c generalizing c d
      --> this : ∀ c < nC, ∀ d < nC, d ≤ c → |c_YY (max c d) (min c d) - ∑ a ∈ range nM, c_Y c a * c_Y d a| ≤ LBY * (↑nM * (LBY * 72e-17))
      --> l : ¬d ≤ c
      · simpa only [max_comm, min_comm, mul_comm (c_Y d _)] using this d hd c hc (by omega)
      --> l : d ≤ c
      have := abs_mul_le' (abs_of_pos BY).le (dot_rnd (n := nM) (x := fun a => c_Y c a / LBY) (y := c_Y d) BY
        (fun a ha => by rw [abs_div, abs_of_pos BY, div_le_one BY]; exact ((bd a ha).2.1 c hc).2) fun a ha => ((bd a ha).2.1 d hd).2)
      --> this : |LBY * (LBY * (fv (∑ k ∈ range nM, fx_muls (fx_rnd (c_Y c k / LBY + 1)) (fx_rnd (c_Y d k / LBY + 1))) - 2 * ↑nM) - ∑ k ∈ range nM, c_Y c k / LBY * c_Y d k)| ≤ LBY * (↑nM * (LBY * 72e-17))
      simp only [div_mul_eq_mul_div, ← sum_div] at this
      --> this : |LBY * (… - (∑ i ∈ range nM, c_Y c i * c_Y d i) / LBY)| ≤ LBY * (↑nM * (LBY * 72e-17))
      rw [mul_sub LBY (_ * _), mul_div_cancel₀ _ BY.ne'] at this
      --> this : |LBY * (LBY * …) - ∑ i ∈ range nM, c_Y c i * c_Y d i| ≤ LBY * (↑nM * (LBY * 72e-17))
      rw [max_eq_left l, min_eq_right l]; unfold c_YY c_Yn; rw [if_pos l]; simp only [rnd2_eq]; exact this) z z
  --> k5 : bil nC nC (fun c d => c_YY (max c d) (min c d)) z z ≤ bil nC nC (fun c d => ∑ a ∈ range nM, c_Y c a * c_Y d a) z z + (1e-5 * ∑ q ∈ range nC, z q * z q + ∑ p ∈ range nC, ↑nC * ↑nC * (LBY * (↑nM * (LBY * 72e-17))) ^ 2 / (4 * 1e-5) * (z p * z p))
  rw [bil_gram nC nC nM (fun a i => c_Y i a) fun a i => c_Y i a, ← mul_sum] at k5
  --> k5 : … ≤ ∑ u ∈ range nM, (∑ p ∈ range nC, c_Y p u * z p) * ∑ q ∈ range nC, c_Y q u * z q + (1e-5 * ∑ q ∈ range nC, z q * z q + … * ∑ i ∈ range nC, z i * z i)
  have k6 := bil_psd ps z
  --> k6 : 0 ≤ bil nC nC (fun c d => (if c = d then Ltau - c_slack else 0) - c_G (max c d) (min c d) + 0.99999 * c_YY (max c d) (min c d)) z z
  rw [bil_add, bil_sub, bil_diag, bil_mul, ← mul_sum] at k6
  --> k6 : 0 ≤ (Ltau - c_slack) * ∑ i ∈ range nC, z i * z i - bil nC nC (fun c d => c_G (max c d) (min c d)) z z + 0.99999 * bil nC nC (fun c d => c_YY (max c d) (min c d)) z z
  unfold c_slack at k6
  --> k6 : 0 ≤ (Ltau - (1e-5 + ↑nC * ↑nC * (LBY * (↑nM * (LBY * 72e-17))) ^ 2 / (4 * 1e-5) + ↑nM * (↑nC * (↑nM * (LBC * 72e-17)) ^ 2) * 100000)) * ∑ i ∈ range nC, z i * z i - … + …
  have z0 : 0 ≤ ∑ c ∈ range nC, z c * z c := sum_nonneg fun _ _ => mul_self_nonneg _
  have z1 := mul_nonneg (by positivity : (0 : ℝ) ≤ nC * nC * (LBY * (nM * (LBY * 0.00000000000000072))) ^ 2 / (4 * 0.00001)) z0
  --> z1 : 0 ≤ ↑nC * ↑nC * (LBY * (↑nM * (LBY * 72e-17))) ^ 2 / (4 * 1e-5) * ∑ c ∈ range nC, z c * z c
  have := mul_le_mul_of_nonneg_left (by linarith only [k2, k4, k5, k6, z0, z1] : Ltau * ∑ c ∈ range nC, z c * z c ≤ BB r r) t0.le
  --> this : Ltau * (Ltau * ∑ c ∈ range nC, z c * z c) ≤ Ltau * BB r r
  linarith only [this, k1]

end PA
end

-- Module Grp
def Grp.Facts : Prop :=
  (((0 : ℝ) < Numerics.«LBz») ∧ (((0 : ℝ) < Numerics.«Ls1») ∧ (((0 : ℕ) < Numerics.«nM») ∧ (((0 : ℕ) < Numerics.«nP») ∧ (((Numerics.«g_st» (0 : ℕ)) = (0 : ℕ)) ∧ ((Numerics.«g_st» Numerics.«nG») = Numerics.«nZ»)))))) ∧
  (∀ «g» : ℕ, «g» < Numerics.«nG» → (((Numerics.«g_st» … (the rest restates the numerics in Lean)
section
namespace PA
open Finset Numerics Real QM
open scoped RealInnerProductSpace

noncomputable def fa (g u : ℕ) (x : Space) : ℝ := cmb nP (g_idx g) (g_a g u) x
noncomputable def fb (g u : ℕ) (x : Space) : ℝ := cmb nP (g_idx g) (g_b g u) x
@[fun_prop] theorem rapid_fa (g u) : Rapid (fa g u) := rapid_cmb _ _ _
@[fun_prop] theorem rapid_fb (g u) : Rapid (fb g u) := rapid_cmb _ _ _

theorem aa_eq (g u v) : ∫ x, fa g u x * fa g v x = g_aa g u v := by
  refine (cmb_ov ..).trans ((bil_eq ..).trans ((dot_swap nK nP (g_e g) (g_al g u) _).trans
    (sumc fun i _ => congrArg _ (sumc fun p _ => congrArg _ ?_))))
  --> i : ℕ;  x✝¹ : i < nK;  p : ℕ;  x✝ : p < nP
  --> ⊢ ∑ j ∈ range nP, b_S (g_idx g p) (g_idx g j) * g_a g v j = g_Sa g v p
  simp only [g_Sa, g_Se, mul_comm (b_S _ _)]; /-> ⊢ ∑ x ∈ range nP, g_a g v x * b_S (g_idx g p) (g_idx g x) = ∑ x ∈ range nK, g_al g v x * ∑ x_1 ∈ range nP, g_e g x x_1 * b_S (g_idx g p) (g_idx g x_1) -/ exact dot_swap nK nP (g_e g) (g_al g v) _
theorem ab_eq (g u v) : ∫ x, fa g u x * fb g v x = g_ab g u v :=
  (cmb_ov ..).trans ((bil_eq ..).trans (dot_swap nK nP (g_e g) (g_al g u) _))
theorem bb_eq (g u v) : ∫ x, fb g u x * fb g v x = g_bb g u v := (cmb_ov ..).trans (bil_eq ..)

/-- The one-body form that bounds a group's squares from below. -/
noncomputable def gform (γ : (Space → ℝ) → (Space → ℝ) → ℝ) (g : ℕ) : ℝ :=
  ∑ z ∈ range (g_cnt g), comm γ nU (fa g) (fb g) (tg (g_st g + z)) (g_U1 · (g_st g + z)) +
    (fin γ nU (fa g) (fa g) (g_Laa g) + fin γ nU (fb g) (fb g) (g_Lbb g) + fin γ nU (fa g) (fb g) (g_Lab g))

theorem off_eq (n : ℕ) (a b : ℕ → ℕ) (A B : ℝ) :
    g_off (∑ k ∈ range n, a k * b k) (∑ k ∈ range n, a k) (∑ k ∈ range n, b k) n A B =
      ∑ k ∈ range n, (a k - A) * (b k - B) := by
  induction n with
  --> ⊢ g_off (∑ k ∈ range 0, a k * b k) (∑ k ∈ range 0, a k) (∑ k ∈ range 0, b k) 0 A B = ∑ k ∈ range 0, (↑(a k) - A) * (↑(b k) - B)
  | zero => simp [g_off]
  --> ih : g_off (∑ k ∈ range n, a k * b k) (∑ k ∈ range n, a k) (∑ k ∈ range n, b k) n A B = ∑ k ∈ range n, (↑(a k) - A) * (↑(b k) - B)
  --> ⊢ g_off (∑ k ∈ range (n + 1), a k * b k) (∑ k ∈ range (n + 1), a k) (∑ k ∈ range (n + 1), b k) (n + 1) A B = ∑ k ∈ range (n + 1), (↑(a k) - A) * (↑(b k) - B)
  | succ n ih => simp only [sum_range_succ, ← ih, g_off]; push_cast; /-> ⊢ ∑ x ∈ range n, ↑(a x) * ↑(b x) + ↑(a n) * ↑(b n) - B * (∑ x ∈ range n, ↑(a x) + ↑(a n)) - A * (∑ x ∈ range n, ↑(b x) + ↑(b n)) + (↑n + 1) * (A * B) = ∑ x ∈ range n, ↑(a x) * ↑(b x) - B * ∑ x ∈ range n, ↑(a x) - A * ∑ x ∈ range n, ↑(b x) + ↑n * (A * B) + (↑(a n) - A) * (↑(b n) - B) -/ ring

theorem gform_many (h : Grp.Facts) {g} (hg : g < nG) (Ψ : Fock) (h1 : ⟪Ψ, Ψ⟫ = 1) : gform (gam Ψ) g ≤
    ∑ z ∈ range (g_cnt g), z_sw (g_st g + z) ^ 2 / 2 *
      ⟪opN Ψ (tg (g_st g + z)) (z_m (g_st g + z)), opN Ψ (tg (g_st g + z)) (z_m (g_st g + z))⟫ + g_const g := by
  obtain ⟨-, -, -, -, -, -, hθ, hp, -⟩ := h
  --> hθ : ∀ g < nG, ∀ u < nU, 0 ≤ g_th g u ∧ g_th g u ≤ 1
  --> hp : ∀ g < nG, psd nU fun u v => (if u = v then 1 else 0) - g_gram g u v
  refine group_le Ψ h1 (r := g_cnt g) (n := nU) (f := fun z => tg (g_st g + z)) (fun z => z_sw (g_st g + z))
    (fun z => z_m (g_st g + z)) (g_sg g) (g_th g) (U := fun z => g_U (g_st g + z)) (W := g_W g) (V := g_V g)
    (fun z _ => ⟨(rapid_tg _).measurable, gs_le (t_exp_pos _)⟩) (rapid_fa g) (rapid_fb g) (hθ g hg)
    (aa_eq g) (ab_eq g) (bb_eq g) (fun _ _ => rfl) (psd_congr (hp g hg) fun u _ v _ => ?_)
  --> u : ℕ;  x✝¹ : u < nU;  v : ℕ;  x✝ : v < nU
  --> ⊢ (if u = v then 1 else 0) - g_gram g u v = (if u = v then 1 else 0) - (∑ z ∈ range (g_cnt g), g_U (g_st g + z) u * g_U (g_st g + z) v + ∑ z ∈ range nU, g_W g z u * g_W g z v)
  simp only [g_gram, off_eq, sum_div, g_U, g_W, div_mul_div_comm]; norm_num

theorem gform_lift {N up : ℕ} {ψ : Config N → ℝ} (hP : Pauli up ψ) (hψ : Rapid ψ) (g) :
    Lf ψ (fun u => gform (gu u) g) (gform (gam (Fock.embed up ψ)) g) := by
  have f {a b : ℕ → Space → ℝ} (ha : ∀ u, Rapid (a u)) (hb : ∀ u, Rapid (b u)) (L) :
      Lf ψ (fun u => fin (gu u) nU a b L) (fin (gam (Fock.embed up ψ)) nU a b L) :=
    Lf.sum fun u _ => Lf.sum fun v _ => (Lf.gam hP hψ (ha u) (hb v)).mul _
  exact (Lf.sum fun z _ => Lf.sum fun v _ => ((Lf.gam hP hψ (by fun_prop) (rapid_fa g v)).sub
    (Lf.gam hP hψ (by fun_prop) (rapid_fb g v))).mul _).add
    (((f (rapid_fa g) (rapid_fa g) _).add (f (rapid_fb g) (rapid_fb g) _)).add (f (rapid_fa g) (rapid_fb g) _))

theorem crude {f s r u j : Space → ℝ} (hf : Rapid f) (hs : Rapid s) (hr : Rapid r) (hu : Rapid u) (hj : Rapid j)
    (e : ∀ x, u x = s x + r x) {t : ℝ} (ht : 0 < t) (c : ℝ) :
    c / 2 * (∫ x, f x ^ 2 * u x ^ 2) + (1 + t * c) * (∫ x, j x * (f x * s x)) ≤
      (c + t * c ^ 2) / 2 * (∫ x, f x ^ 2 * s x ^ 2) + (c + 1 / t) / 2 * (∫ x, f x ^ 2 * r x ^ 2) +
        t / 2 * (∫ x, j x * j x) + ∫ x, j x * (f x * u x) := by
  simp only [← integral_const_mul]
  --> ⊢ (∫ (a : Space), c / 2 * (f a ^ 2 * u a ^ 2)) + ∫ (a : Space), (1 + t * c) * (j a * (f a * s a)) ≤ (((∫ (a : Space), (c + t * c ^ 2) / 2 * (f a ^ 2 * s a ^ 2)) + ∫ (a : Space), (c + 1 / t) / 2 * (f a ^ 2 * r a ^ 2)) + ∫ (a : Space), t / 2 * (j a * j a)) + ∫ (x : Space), j x * (f x * u x)
  rw [← integral_add (by fun_prop) (by fun_prop), ← integral_add (by fun_prop) (by fun_prop),
    ← integral_add (by fun_prop) (by fun_prop), ← integral_add (by fun_prop) (by fun_prop)]
  --> ⊢ ∫ (a : Space), c / 2 * (f a ^ 2 * u a ^ 2) + (1 + t * c) * (j a * (f a * s a)) ≤ ∫ (a : Space), … + … + t / 2 * (j a * j a) + j a * (f a * u a)
  refine integral_mono (by fun_prop) (by fun_prop) fun x => sub_nonneg.1 ?_
  --> x : Space
  --> ⊢ 0 ≤ (c + t * c ^ 2) / 2 * (f x ^ 2 * s x ^ 2) + (c + 1 / t) / 2 * (f x ^ 2 * r x ^ 2) + t / 2 * (j x * j x) + j x * (f x * u x) - (c / 2 * (f x ^ 2 * u x ^ 2) + (1 + t * c) * (j x * (f x * s x)))
  refine (by positivity : 0 ≤ t / 2 * (j x - c * f x * s x + f x * r x / t) ^ 2).trans_eq ?_
  --> ⊢ t / 2 * (j x - c * f x * s x + f x * r x / t) ^ 2 = …
  simp only [e]; field_simp; /-> ⊢ (t * (j x - c * f x * s x) + f x * r x) ^ 2 = f x ^ 2 * (t * c * s x ^ 2 * (1 + t * c) + r x ^ 2 * (t * c + 1)) + t ^ 2 * j x ^ 2 + t * 2 * j x * f x * (s x + r x) - t * f x * (c * f x * (s x + r x) ^ 2 + 2 * j x * s x * (1 + t * c)) -/ ring

noncomputable def Ytrue (g q p : ℕ) : ℝ := ∑ z ∈ range (g_cnt g), ∑ i ∈ range nK,
  ((∑ k ∈ range nP, I3 (g_st g + z) q (g_idx g k) * g_bz (g_st g + z) i k) * g_e g i p -
    (∑ k ∈ range nP, I3 (g_st g + z) q (g_idx g k) * g_e g i k) * g_bz (g_st g + z) i p)

theorem g_F_eq (q z p) : g_F q z p = b_ev q (g_idx (g_of z) p) z + 4503599627370496 := by
  unfold g_F; /-> ⊢ 4503599627370496 + b_ev q (g_idx (g_of z) p) z = b_ev q (g_idx (g_of z) p) z + 4503599627370496 -/ exact Nat.add_comm _ _

theorem F_far {q z} (h : 166633186212708352 ≤ t_u q z) (p) : g_F q z p = 4503599627370496 := by
  rw [g_F_eq, show b_ev q _ z = 0 from if_pos (.inr (.inl h))]

theorem bzn_eq (z i p) : g_bzn z i p = fx_rnd (g_bz z i p / LBz + 1) := by unfold g_bzn; /-> ⊢ (have a := g_bzs z i p + 2251799813685248 * nU; have b := 68719476736 * g_us z + 32768 * g_cs (g_of z) i p; fx_rnd2 (g_bz z i p / LBz + 1) (4503599627370492 + fx_mul (a - b) (g_zcn z) - fx_mul (b - a) (g_zcn z))) = fx_rnd (g_bz z i p / LBz + 1) -/ exact rnd2_eq _ _
theorem dot1_eq (q z i) : g_dot1 q z i = ∑ p ∈ range nP, fx_muls (g_F q z p) (g_bzn z i p) := skip_sum _ _ F_far
theorem dot2_eq (q z g i) : g_dot2 q z g i = ∑ p ∈ range nP, fx_muls (g_F q z p) (g_en g i p) := skip_sum _ _ F_far
theorem term_eq (a p i z) : g_term a p i z = fx_muls a (g_bzn z i p) := by unfold g_term g_bzt; /-> ⊢ (if a = 4503599627370496 then 9007199254740992 else fx_muls a (g_bzn z i p)) = fx_muls a (g_bzn z i p) -/ exact skip_term _ _

theorem low_rank (g p) (M : ℕ → ℕ → ℝ) (b : ℕ → ℝ) :
    ∑ i ∈ range nK, g_e g i p * ∑ v ∈ range nU, (∑ u ∈ range nU, g_al g u i * M u v) * b v =
      ∑ u ∈ range nU, g_a g u p * ∑ v ∈ range nU, M u v * b v := by
  simp only [dot_swap]
  --> ⊢ ∑ x ∈ range nK, g_e g x p * ∑ p ∈ range nU, g_al g p x * ∑ q ∈ range nU, M p q * b q = …
  rw [← dot_swap nK nU fun i u => g_al g u i]
  --> ⊢ ∑ q ∈ range nU, (∑ p_1 ∈ range nK, g_e g p_1 p * g_al g q p_1) * ∑ q_1 ∈ range nU, M q q_1 * b q_1 = …
  simp only [g_a, g_al, mul_comm (g_e _ _ _)]

theorem Y_near (hb : Bas.Facts) (h : Grp.Facts) {g q p} (hg : g < nG) (hq : q < nM) (hp : p < nP) :
    |g_Y g q p - Ytrue g q p| ≤ g_err g p := by
  obtain ⟨⟨hB, -⟩, hz, hl, -, hbz, he, -⟩ := h
  --> hB : 0 < LBz
  --> hz : ∀ g < nG, g_st g ≤ g_st (g + 1) ∧ ∀ z < g_cnt g, g_st g + z < nZ ∧ g_of (g_st g + z) = g
  --> hl : ∀ g < nG, (∀ p < nP, g_idx g p < nM ∧ g_inv g (g_idx g p) = p) ∧ ∀ p < nM, nP ≤ g_inv g p ∨ g_idx g (g_inv g p) = p
  --> hbz : ∀ z < nZ, ∀ i < nK, ∀ p < nP, |g_bz z i p| ≤ LBz
  --> he : ∀ g < nG, ∀ i < nK, ∑ p ∈ range nP, |g_e g i p| ≤ 0.99 ∧ ∑ p ∈ range nP, (2e-14 * |g_e g i p| + 1 * 6e-16) ≤ 25e-14
  replace hz := (hz g hg).2
  --> hz : ∀ z < g_cnt g, g_st g + z < nZ ∧ g_of (g_st g + z) = g
  have F (z) (l : z < g_cnt g) (k) (hk : k < nP) :
      |fv (g_F q (g_st g + z) k) - 1 - I3 (g_st g + z) q (g_idx g k)| ≤ 0.00000000000002 ∧
        |I3 (g_st g + z) q (g_idx g k)| ≤ 1 := by
    rw [g_F_eq, (hz z l).2]
    --> ⊢ |fv (b_ev q (g_idx g k) (g_st g + z) + 4503599627370496) - 1 - I3 (g_st g + z) q (g_idx g k)| ≤ 2e-14 ∧ |I3 (g_st g + z) q (g_idx g k)| ≤ 1
    exact ev_lat hb hq ((hl g hg).1 k hk).1 (Nat.lt_add_right _ (hz z l).1)
  rw [Ytrue, sum_comm]
  --> ⊢ |g_Y g q p - ∑ y ∈ range nK, ∑ x ∈ range (g_cnt g), ((∑ k ∈ range nP, I3 (g_st g + x) q (g_idx g k) * g_bz (g_st g + x) y k) * g_e g y p - (∑ k ∈ range nP, I3 (g_st g + x) q (g_idx g k) * g_e g y k) * g_bz (g_st g + x) y p)| ≤ g_err g p
  simp only [g_Y, g_G1, dot1_eq, term_eq, bzn_eq]
  --> ⊢ |∑ x ∈ range nK, ((∑ x_1 ∈ range (g_cnt g), LBz * (↑(∑ x_2 ∈ range nP, fx_muls (g_F q (g_st g + x_1) x_2) (fx_rnd (g_bz (g_st g + x_1) x x_2 / LBz + 1))) / 4503599627370496 - 2 * ↑nP)) * g_e g x p - LBz * (↑(∑ x_1 ∈ range (g_cnt g), fx_muls (g_E q (g_st g + x_1) x) (fx_rnd (g_bz (g_st g + x_1) x p / LBz + 1))) / 4503599627370496 - 2 * ↑(g_cnt g))) - …| ≤ g_err g p
  refine sum_near fun i hi => ?_
  --> i : ℕ;  hi : i < nK  ⊢ (long)
  rw [sum_sub_distrib, ← sum_mul, sub_sub_sub_comm, ← sub_mul]
  refine (abs_sub _ _).trans (add_le_add ?_ ?_)
  --> ⊢ |(∑ x ∈ range (g_cnt g), LBz * (↑(∑ x_1 ∈ range nP, fx_muls (g_F q (g_st g + x) x_1) (fx_rnd (g_bz (g_st g + x) i x_1 / LBz + 1))) / 4503599627370496 - 2 * ↑nP) - ∑ i_1 ∈ range (g_cnt g), ∑ k ∈ range nP, I3 (g_st g + i_1) q (g_idx g k) * g_bz (g_st g + i_1) i k) * g_e g i p| ≤ g_e1 g i * |g_e g i p|
  · rw [abs_mul]
    --> ⊢ |… - …| * |g_e g i p| ≤ g_e1 g i * |g_e g i p|
    exact mul_le_mul_of_nonneg_right (sum_near fun z l => dot_spec (by norm_num) hB (F z l) (hbz _ (hz z l).1 i hi))
      (abs_nonneg _)
  --> ⊢ |LBz * (↑(∑ x ∈ range (g_cnt g), fx_muls (g_E q (g_st g + x) i) (fx_rnd (g_bz (g_st g + x) i p / LBz + 1))) / 4503599627370496 - 2 * ↑(g_cnt g)) - ∑ x ∈ range (g_cnt g), (∑ k ∈ range nP, I3 (g_st g + x) q (g_idx g k) * g_e g i k) * g_bz (g_st g + x) i p| ≤ ∑ z ∈ range (g_cnt g), (25e-14 * |g_bz (g_st g + z) i p| + LBz * 6e-16)
  refine dot_spec (a := fun z => g_E q (g_st g + z) i) (y := fun z => g_bz (g_st g + z) i p) (by norm_num) hB
    (fun z l => ?_) fun z l => hbz _ (hz z l).1 i hi p hp
  --> z : ℕ;  l : z < g_cnt g
  --> ⊢ |fv (g_E q (g_st g + z) i) - 1 - ∑ k ∈ range nP, I3 (g_st g + z) q (g_idx g k) * g_e g i k| ≤ 25e-14 ∧ |∑ k ∈ range nP, I3 (g_st g + z) q (g_idx g k) * g_e g i k| ≤ 1
  obtain ⟨e1, e2⟩ := he g hg i hi
  --> e1 : ∑ p ∈ range nP, |g_e g i p| ≤ 0.99
  --> e2 : ∑ p ∈ range nP, (2e-14 * |g_e g i p| + 1 * 6e-16) ≤ 25e-14
  have d := (dot_spec (y := g_e g i) (by norm_num) one_pos (F z l) fun k hk =>
    ((single_le_sum (f := fun k => |g_e g i k|) (fun _ _ => abs_nonneg _) (mem_range.2 hk)).trans e1).trans
      (by norm_num)).trans e2
  --> d : |1 * (fv (∑ k ∈ range nP, fx_muls (g_F q (g_st g + z) k) (fx_rnd (g_e g i k / 1 + 1))) - 2 * ↑nP) - ∑ k ∈ range nP, I3 (g_st g + z) q (g_idx g k) * g_e g i k| ≤ 25e-14
  have b : |∑ k ∈ range nP, I3 (g_st g + z) q (g_idx g k) * g_e g i k| ≤ 0.99 :=
    ((abs_sum_le_sum_abs _ _).trans (suml fun k hk => by
      --> k : ℕ;  hk : k < nP  ⊢ |I3 (g_st g + z) q (g_idx g k) * g_e g i k| ≤ |g_e g i k|
      rw [abs_mul]; exact mul_le_of_le_one_left (abs_nonneg _) (F z l k hk).2)).trans e1
  refine ⟨?_, b.trans (by norm_num)⟩
  --> ⊢ |fv (g_E q (g_st g + z) i) - 1 - ∑ k ∈ range nP, I3 (g_st g + z) q (g_idx g k) * g_e g i k| ≤ 25e-14
  have two : fv (9007199254740992 * nP) = 2 * nP := by unfold fv; push_cast; /-> ⊢ 9007199254740992 * ↑nP / 4503599627370496 = 2 * ↑nP -/ ring
  unfold g_E
  --> ⊢ |fv (4503599627370496 + g_dot2 q (g_st g + z) (g_of (g_st g + z)) i - 9007199254740992 * nP) - 1 - …| ≤ 25e-14
  simp only [dot2_eq, (hz z l).2, g_en]
  --> ⊢ |fv (4503599627370496 + ∑ p ∈ range nP, fx_muls (g_F q (g_st g + z) p) (fx_rnd (g_e g i p / 1 + 1)) - 9007199254740992 * nP) - 1 - …| ≤ 25e-14
  rw [abs_le] at b d ⊢
  --> d : -25e-14 ≤ … ∧ 1 * (fv (∑ k ∈ range nP, fx_muls (g_F q (g_st g + z) k) (fx_rnd (g_e g i k / 1 + 1))) - 2 * ↑nP) - ∑ k ∈ range nP, I3 (g_st g + z) q (g_idx g k) * g_e g i k ≤ 25e-14
  --> b : -0.99 ≤ … ∧ ∑ k ∈ range nP, I3 (g_st g + z) q (g_idx g k) * g_e g i k ≤ 0.99
  --> ⊢ -25e-14 ≤ … ∧ fv (4503599627370496 + ∑ p ∈ range nP, fx_muls (g_F q (g_st g + z) p) (fx_rnd (g_e g i p / 1 + 1)) - 9007199254740992 * nP) - 1 - ∑ k ∈ range nP, I3 (g_st g + z) q (g_idx g k) * g_e g i k ≤ 25e-14
  rw [fv_sub (by rw [two, fv_add, fv_one]; linarith [b.1, d.1]), two, fv_add, fv_one]
  --> ⊢ -25e-14 ≤ 1 + fv (∑ p ∈ range nP, …) - 2 * ↑nP - 1 - … ∧ 1 + fv (∑ p ∈ range nP, …) - 2 * ↑nP - 1 - … ≤ 25e-14
  constructor <;> linarith [d.1, d.2]

theorem bz_key (h : Grp.Facts) {g z} (hg : g < nG) (hz : g_of z = g) (x y : ℕ → ℝ) :
    ∑ i ∈ range nK, (∑ p ∈ range nP, g_e g i p * x p) * ∑ p ∈ range nP, g_bz z i p * y p = (1 + z_t z * z_c z) *
      ∑ u ∈ range nU, g_U1 u z * ((∑ p ∈ range nP, g_a g u p * x p) * ∑ p ∈ range nP, g_b g u p * y p) := by
  have e (i) (hi : i < nK) : ∑ p ∈ range nP, g_bz z i p * y p = ∑ u ∈ range nU,
      ((1 + z_t z * z_c z) * g_U1 u z * (Lesc * (g_aln g u i - 32768))) * ∑ p ∈ range nP, g_b g u p * y p := by
    rw [← dot_swap]
    --> ⊢ ∑ p ∈ range nP, g_bz z i p * y p = ∑ q ∈ range nP, (∑ p ∈ range nU, (1 + z_t z * z_c z) * g_U1 p z * (Lesc * (↑(g_aln g p i) - 32768)) * g_b g p q) * y q
    refine sumc fun p hp => congr($(?_) * _)
    --> p : ℕ;  hp : p < nP
    --> ⊢ g_bz z i p = ∑ p_1 ∈ range nU, (1 + z_t z * z_c z) * g_U1 p_1 z * (Lesc * (↑(g_aln g p_1 i) - 32768)) * g_b g p_1 p
    simp only [g_bz, g_bzs, g_us, g_cs, off_eq, hz, mul_sum]
    --> ⊢ ∑ i_1 ∈ range nU, g_zc z * ((↑(g_un z i_1) - 32768) * (↑(g_cn g i p i_1) - 68719476736)) = …
    refine sumc fun u hu => ?_
    --> u : ℕ;  hu : u < nU
    --> ⊢ g_zc z * ((↑(g_un z u) - 32768) * (↑(g_cn g i p u) - 68719476736)) = (1 + z_t z * z_c z) * g_U1 u z * (Lesc * (↑(g_aln g u i) - 32768)) * g_b g u p
    rw [h.2.2.2.1 g hg i hi p hp u hu, g_zc, g_U1, g_U]; /-> ⊢ (1 + z_t z * z_c z) * z_sw z * Lesc / 32768 * ((↑(g_un z u) - 32768) * ((↑(g_aln g u i) - 32768) * g_b g u p)) = (1 + z_t z * z_c z) * (z_sw z * ((↑(g_un z u) - 32768) / 32768)) * (Lesc * (↑(g_aln g u i) - 32768)) * g_b g u p -/ ring
  refine (sumc fun i hi => congrArg ((∑ p ∈ range nP, g_e g i p * x p) * ·) (e i hi)).trans ?_
  --> ⊢ ∑ k ∈ range nK, (∑ p ∈ range nP, g_e g k p * x p) * ∑ u ∈ range nU, (1 + z_t z * z_c z) * g_U1 u z * (Lesc * (↑(g_aln g u k) - 32768)) * ∑ p ∈ range nP, g_b g u p * y p = …
  simp only [g_a, dot_swap]
  --> ⊢ … = (1 + z_t z * z_c z) * ∑ x_1 ∈ range nU, g_U1 x_1 z * ((∑ p ∈ range nK, Lesc * (↑(g_aln g x_1 p) - 32768) * ∑ q ∈ range nP, g_e g p q * x q) * ∑ p ∈ range nP, g_b g x_1 p * y p)
  generalize hE : (fun i => ∑ p ∈ range nP, g_e g i p * x p) = E
  --> E : ℕ → ℝ;  hE : (fun i => ∑ p ∈ range nP, g_e g i p * x p) = E
  generalize hB : (fun u => ∑ p ∈ range nP, g_b g u p * y p) = B
  --> B : ℕ → ℝ;  hB : (fun u => ∑ p ∈ range nP, g_b g u p * y p) = B
  simp only [funext_iff] at hE hB
  --> hE : ∀ (x_1 : ℕ), ∑ p ∈ range nP, g_e g x_1 p * x p = E x_1
  --> hB : ∀ (x : ℕ), ∑ p ∈ range nP, g_b g x p * y p = B x
  simp only [hE, hB]
  --> ⊢ ∑ x ∈ range nK, E x * ∑ x_1 ∈ range nU, (1 + z_t z * z_c z) * g_U1 x_1 z * (Lesc * (↑(g_aln g x_1 x) - 32768)) * B x_1 = (1 + z_t z * z_c z) * ∑ x ∈ range nU, g_U1 x z * ((∑ x_1 ∈ range nK, Lesc * (↑(g_aln g x x_1) - 32768) * E x_1) * B x)
  simp only [mul_sum, sum_mul]
  --> ⊢ ∑ x ∈ range nK, ∑ i ∈ range nU, E x * ((1 + z_t z * z_c z) * g_U1 i z * (Lesc * (↑(g_aln g i x) - 32768)) * B i) = ∑ x ∈ range nU, ∑ i ∈ range nK, (1 + z_t z * z_c z) * (g_U1 x z * (Lesc * (↑(g_aln g x i) - 32768) * E i * B x))
  rw [sum_comm]; /-> ⊢ ∑ y ∈ range nU, ∑ x ∈ range nK, E x * ((1 + z_t z * z_c z) * g_U1 y z * (Lesc * (↑(g_aln g y x) - 32768)) * B y) = … -/ exact sumc fun _ _ => sumc fun _ _ => by ring

theorem gform_one (hb : Bas.Facts) (h : Grp.Facts) {g} (hg : g < nG) {u r : Space → ℝ} (c : ℕ → ℝ) (hu : Rapid u)
    (hr : Rapid r) (e : ∀ x, u x = cmb nM id c x + r x) :
    bil nM nP (g_Y g) c (fun p => el u (g_idx g p)) +
      bil nP nP (g_H g) (fun p => el u (g_idx g p)) (fun p => el u (g_idx g p)) +
      ∑ z ∈ range (g_cnt g), (fun z => z_c z / 2 * It (nZ + z) u -
        (z_c z + z_t z * z_c z ^ 2) / 2 * It (nZ + z) (cmb nM id c) - (z_c z + 1 / z_t z) / 2 * It (nZ + z) r) (g_st g + z) ≤
    gform (gu u) g + Ls1 * ∑ q ∈ range nM, c q * c q := by
  set l := fun p => el u (g_idx g p)
  --> ⊢ bil nM nP (g_Y g) c l + bil nP nP (g_H g) l l + … ≤ …
  obtain ⟨α, hα⟩ : ∃ α : ℕ → ℝ, ∀ v, ∑ p ∈ range nP, g_a g v p * l p = α v := ⟨_, fun _ => rfl⟩
  obtain ⟨β, hβ⟩ : ∃ β : ℕ → ℝ, ∀ v, ∑ p ∈ range nP, g_b g v p * l p = β v := ⟨_, fun _ => rfl⟩
  have eα (v) : ∫ x, fa g v x * u x = α v := (cmb_el _ _ _ hu).trans (hα v)
  have eβ (v) : ∫ x, fb g v x * u x = β v := (cmb_el _ _ _ hu).trans (hβ v)
  have near := bil_near (A := Ytrue g) (A' := g_Y g) (e := g_err g) h.1.2.2.1 h.1.2.2.2.1 h.1.2.1 (fun q hq p hp => Y_near hb h hg hq hp) c l
  --> near : bil nM nP (g_Y g) c l ≤ bil nM nP (Ytrue g) c l + (Ls1 * ∑ q ∈ range nM, c q * c q + ∑ p ∈ range nP, ↑nM * ↑nP * g_err g p ^ 2 / (4 * Ls1) * (l p * l p))
  have jw (z) {w : Space → ℝ} (hw : Rapid w) :
      ∫ x, (∑ v ∈ range nU, g_U1 v z * (α v * fb g v x - β v * fa g v x)) * w x =
        ∑ v ∈ range nU, g_U1 v z * (α v * (∫ x, fb g v x * w x) - β v * ∫ x, fa g v x * w x) := by
    rw [int_sum _ fun _ _ => by fun_prop]
    --> ⊢ ∑ p ∈ range nU, g_U1 p z * ∫ (x : Space), (α p * fb g p x - β p * fa g p x) * w x = …
    refine sumc fun v _ => ?_
    --> v : ℕ;  x✝ : v < nU  ⊢ g_U1 v z * ∫ (x : Space), (α v * fb g v x - β v * fa g v x) * w x = …
    simp only [sub_mul, mul_assoc]
    --> ⊢ g_U1 v z * ∫ (x : Space), α v * (fb g v x * w x) - β v * (fa g v x * w x) = …
    rw [integral_sub (by fun_prop) (by fun_prop), integral_const_mul, integral_const_mul]
  let JJ (v w : ℕ) := α v * g_bb g v w * α w + β v * g_aa g v w * β w - α v * g_ab g w v * β w - β v * g_ab g v w * α w
  have jj (v w) : ∫ x, (α v * fb g v x - β v * fa g v x) * (α w * fb g w x - β w * fa g w x) = JJ v w := by
    simp only [JJ, ← aa_eq, ← ab_eq, ← bb_eq, ← integral_const_mul, ← integral_mul_const]
    --> ⊢ … = (((∫ (a : Space), α v * (fb g v a * fb g w a) * α w) + ∫ (a : Space), β v * (fa g v a * fa g w a) * β w) - ∫ (a : Space), α v * (fa g w a * fb g v a) * β w) - ∫ (a : Space), β v * (fa g v a * fb g w a) * α w
    rw [← integral_add (by fun_prop) (by fun_prop), ← integral_sub (by fun_prop) (by fun_prop),
      ← integral_sub (by fun_prop) (by fun_prop)]
    --> ⊢ … = ∫ (a : Space), α v * (fb g v a * fb g w a) * α w + β v * (fa g v a * fa g w a) * β w - α v * (fa g w a * fb g v a) * β w - β v * (fa g v a * fb g w a) * α w
    congr 1; ext x; /-> x : Space  ⊢ … = α v * (fb g v x * fb g w x) * α w + β v * (fa g v x * fa g w x) * β w - α v * (fa g w x * fb g v x) * β w - β v * (fa g v x * fb g w x) * α w -/ ring
  have one (z) (hz : z < nZ ∧ g_of z = g) :
      bil nM nP (fun q p => ∑ i ∈ range nK, ((∑ k ∈ range nP, I3 z q (g_idx g k) * g_bz z i k) * g_e g i p -
        (∑ k ∈ range nP, I3 z q (g_idx g k) * g_e g i k) * g_bz z i p)) c l +
      (z_c z / 2 * It (nZ + z) u - (z_c z + z_t z * z_c z ^ 2) / 2 * It (nZ + z) (cmb nM id c) -
        (z_c z + 1 / z_t z) / 2 * It (nZ + z) r) ≤
      comm (gu u) nU (fa g) (fb g) (tg z) (g_U1 · z) + ∑ v ∈ range nU, ∑ w ∈ range nU, g_U2 v z * g_U1 w z * JJ v w := by
    have k := crude (j := fun x => ∑ v ∈ range nU, g_U1 v z * (α v * fb g v x - β v * fa g v x)) (rapid_tg z)
      (rapid_cmb nM id c) hr hu (by fun_prop) e (hb.2.2.2.2.2.1 z hz.1).1 (z_c z)
    have e1 : z_t z / 2 * ∫ x, (∑ v ∈ range nU, g_U1 v z * (α v * fb g v x - β v * fa g v x)) *
        ∑ v ∈ range nU, g_U1 v z * (α v * fb g v x - β v * fa g v x) =
        ∑ v ∈ range nU, ∑ w ∈ range nU, g_U2 v z * g_U1 w z * JJ v w := by
      rw [integral_sum_mul_sum _ _ _ _ fun _ _ _ _ => by fun_prop]
      --> ⊢ z_t z / 2 * ∑ i ∈ range nU, ∑ j ∈ range nU, (g_U1 i z * ∫ (x : Space), (α i * fb g i x - β i * fa g i x) * (α j * fb g j x - β j * fa g j x)) * g_U1 j z = …
      simp only [jj, mul_sum, g_U2]; /-> ⊢ ∑ x ∈ range nU, ∑ i ∈ range nU, z_t z / 2 * (g_U1 x z * JJ x i * g_U1 i z) = ∑ v ∈ range nU, ∑ w ∈ range nU, z_t z / 2 * g_U1 v z * g_U1 w z * JJ v w -/ exact sumc fun _ _ => sumc fun _ _ => by ring
    rw [e1, jw z (by fun_prop), jw z (by fun_prop)] at k
    have e2 : comm (gu u) nU (fa g) (fb g) (tg z) (g_U1 · z) = ∑ v ∈ range nU, g_U1 v z *
        (α v * (∫ x, fb g v x * (tg z x * u x)) - β v * ∫ x, fa g v x * (tg z x * u x)) := by
      refine sumc fun v _ => ?_
      --> v : ℕ;  x✝ : v < nU
      --> ⊢ (fun x => g_U1 x z) v * (gu u (fun y => tg z y * fb g v y) (fa g v) - gu u (fun y => tg z y * fa g v y) (fb g v)) = …
      simp only [gu, eα, eβ, mul_comm (tg z _) (fa _ _ _), mul_comm (tg z _) (fb _ _ _), mul_assoc]; /-> ⊢ g_U1 v z * ((∫ (y : Space), fb g v y * (tg z y * u y)) * α v - (∫ (y : Space), fa g v y * (tg z y * u y)) * β v) = … -/ ring
    let F (k : ℕ) := el (fun x => tg z x * cmb nM id c x) (g_idx g k)
    have eF (y : ℕ → ℝ) : ∑ q ∈ range nM, (∑ k ∈ range nP, I3 z q (g_idx g k) * y k) * c q =
        ∑ k ∈ range nP, y k * F k := by
      simp only [mul_comm (I3 _ _ _), dot_swap]
      --> ⊢ ∑ x ∈ range nP, y x * ∑ x_1 ∈ range nM, c x_1 * I3 z x_1 (g_idx g x) = ∑ k ∈ range nP, y k * F k
      refine sumc fun k _ => congr(_ * $(?_))
      --> k : ℕ;  x✝ : k < nP
      --> ⊢ ∑ x ∈ range nM, c x * I3 z x (g_idx g k) = el (fun x => tg z x * cmb nM id c x) (g_idx g k)
      have := cmb_el nM id c (v := fun x => tg z x * chi (g_idx g k) x) (by fun_prop)
      --> this : ∫ (x : Space), cmb nM id c x * (tg z x * chi (g_idx g k) x) = ∑ p ∈ range nM, c p * el (fun x => tg z x * chi (g_idx g k) x) (id p)
      simp only [el, I3, F, id] at this ⊢
      --> this : … = ∑ p ∈ range nM, c p * ∫ (x : Space), chi p x * (tg z x * chi (g_idx g k) x)
      --> ⊢ ∑ x ∈ range nM, c x * ∫ (x_1 : Space), tg z x_1 * (chi x x_1 * chi (g_idx g k) x_1) = ∫ (x : Space), chi (g_idx g k) x * (tg z x * cmb nM id c x)
      refine Eq.trans ?_ (this.symm.trans ?_)
      --> ⊢ … = ∑ p ∈ range nM, c p * ∫ (x : Space), chi p x * (tg z x * chi (g_idx g k) x)
      · simp only [mul_left_comm (tg z _)]
      --> ⊢ ∫ (x : Space), cmb nM id c x * (tg z x * chi (g_idx g k) x) = …
      · congr 1; ext x; /-> x : Space  ⊢ cmb nM id c x * (tg z x * chi (g_idx g k) x) = chi (g_idx g k) x * (tg z x * cmb nM id c x) -/ ring
    have rs : Rapid fun x => tg z x * cmb nM id c x := by fun_prop
    simp only [bil_sum, bil_sub, bil_outer, eF, sum_sub_distrib, mul_comm (∑ k ∈ range nP, g_bz z _ k * F k),
      bz_key h hg hz.2, hα, hβ]
    --> ⊢ (1 + z_t z * z_c z) * ∑ x ∈ range nU, g_U1 x z * (α x * ∑ p ∈ range nP, g_b g x p * F p) - (1 + z_t z * z_c z) * ∑ x ∈ range nU, g_U1 x z * ((∑ p ∈ range nP, g_a g x p * F p) * β x) + … ≤ …
    rw [← mul_sub, ← sum_sub_distrib, e2]
    --> ⊢ (1 + z_t z * z_c z) * ∑ x ∈ range nU, (… - …) + … ≤ ∑ v ∈ range nU, g_U1 v z * ((α v * ∫ (x : Space), fb g v x * (tg z x * u x)) - β v * ∫ (x : Space), fa g v x * (tg z x * u x)) + …
    simp only [It, tg_sq hb hz.1, ← mul_sub, mul_comm _ (β _), F, ← cmb_el _ _ _ rs]
    simp only [fa, fb] at k ⊢
    linarith
  have all := suml fun z hz => one (g_st g + z) ((h.2.1 g hg).2 z hz)
  rw [sum_add_distrib, sum_add_distrib, ← bil_sum] at all
  have eT : ∑ z ∈ range (g_cnt g), ∑ v ∈ range nU, ∑ w ∈ range nU, g_U2 v (g_st g + z) * g_U1 w (g_st g + z) * JJ v w =
      bil nU nU (fun v w => g_T g v w * g_bb g v w) α α + bil nU nU (fun v w => g_T g v w * g_aa g v w) β β -
      bil nU nU (fun v w => g_T g v w * g_ab g w v) α β - bil nU nU (fun v w => g_T g v w * g_ab g v w) β α := by
    simp only [bil, ← sum_add_distrib, ← sum_sub_distrib]
    --> ⊢ … = ∑ x ∈ range nU, ∑ x_1 ∈ range nU, (α x * (g_T g x x_1 * g_bb g x x_1) * α x_1 + β x * (g_T g x x_1 * g_aa g x x_1) * β x_1 - α x * (g_T g x x_1 * g_ab g x_1 x) * β x_1 - β x * (g_T g x x_1 * g_ab g x x_1) * α x_1)
    rw [sum_comm]; refine sumc fun v _ => ?_
    --> v : ℕ;  x✝ : v < nU
    --> ⊢ ∑ x ∈ range (g_cnt g), ∑ w ∈ range nU, g_U2 v (g_st g + x) * g_U1 w (g_st g + x) * JJ v w = ∑ x ∈ range nU, (α v * (g_T g v x * g_bb g v x) * α x + β v * (g_T g v x * g_aa g v x) * β x - α v * (g_T g v x * g_ab g x v) * β x - β v * (g_T g v x * g_ab g v x) * α x)
    rw [sum_comm]; refine sumc fun w _ => ?_
    --> w : ℕ;  x✝ : w < nU
    --> ⊢ ∑ x ∈ range (g_cnt g), … = α v * (g_T g v w * g_bb g v w) * α w + β v * (g_T g v w * g_aa g v w) * β w - α v * (g_T g v w * g_ab g w v) * β w - β v * (g_T g v w * g_ab g v w) * α w
    have := sym_eq (T := g_T0 g) (F := fun v w => ∑ z ∈ range (g_cnt g), g_U2 v (g_st g + z) * g_U1 w (g_st g + z))
      (fun _ _ => sumc fun _ _ => by simp only [g_U2]; ring) (fun _ _ l => if_pos l) v w
    --> this : g_T0 g (max v w) (min v w) = ∑ z ∈ range (g_cnt g), g_U2 v (g_st g + z) * g_U1 w (g_st g + z)
    rw [← sum_mul, ← this]; simp only [JJ, g_T]; /-> ⊢ g_T0 g (max v w) (min v w) * (α v * g_bb g v w * α w + β v * g_aa g v w * β w - α v * g_ab g w v * β w - β v * g_ab g v w * α w) = α v * (g_T0 g (max v w) (min v w) * g_bb g v w) * α w + β v * (g_T0 g (max v w) (min v w) * g_aa g v w) * β w - α v * (g_T0 g (max v w) (min v w) * g_ab g w v) * β w - β v * (g_T0 g (max v w) (min v w) * g_ab g v w) * α w -/ ring
  rw [eT, bil_swap _ _ _ β α] at all
  have eH : bil nP nP (g_H g) l l = bil nU nU (g_Maa g) α α + bil nU nU (g_Mab g) α β + bil nU nU (g_Mbb g) β β -
      ∑ p ∈ range nP, nM * nP * g_err g p ^ 2 / (4 * Ls1) * (l p * l p) := by
    unfold g_H
    --> ⊢ bil nP nP (fun p q => ∑ i ∈ range nK, g_e g i p * g_Xaa g q i + ∑ i ∈ range nK, g_e g i p * g_Xab g q i + ∑ u ∈ range nU, g_b g u p * g_Xbb g q u - if p = q then … else 0) l l = bil nU nU (g_Maa g) α α + bil nU nU (g_Mab g) α β + bil nU nU (g_Mbb g) β β - ∑ p ∈ range nP, ↑nM * ↑nP * g_err g p ^ 2 / (4 * Ls1) * (l p * l p)
    simp only [g_Xab, g_Xaa, g_Xbb, g_Naa, g_Nab, g_at, low_rank, bil_sub, bil_add, bil_conj, bil_diag, hα, hβ]
  unfold g_Maa g_Mab g_Mbb at eH
  --> eH : bil nP nP (g_H g) l l = bil nU nU (fun u v => g_Laa g u v - g_T g u v * g_bb g u v) α α + bil nU nU (fun u v => g_Lab g u v + (g_T g u v * g_ab g v u + g_T g v u * g_ab g v u)) α β + bil nU nU (fun u v => g_Lbb g u v - g_T g u v * g_aa g u v) β β - …
  simp only [bil_sub, bil_add] at eH
  --> eH : bil nP nP (g_H g) l l = bil nU nU (g_Laa g) α α - bil nU nU (fun i j => g_T g i j * g_bb g i j) α α + (bil nU nU (g_Lab g) α β + (bil nU nU (fun i j => g_T g i j * g_ab g j i) α β + bil nU nU (fun i j => g_T g j i * g_ab g j i) α β)) + (bil nU nU (g_Lbb g) β β - bil nU nU (fun i j => g_T g i j * g_aa g i j) β β) - …
  have ef {a b : ℕ → Space → ℝ} {x y : ℕ → ℝ} (hx : ∀ v, ∫ t, a v t * u t = x v) (hy : ∀ v, ∫ t, b v t * u t = y v) (L) :
      fin (gu u) nU a b L = bil nU nU L x y := sumc fun _ _ => sumc fun _ _ => by rw [gu, hx, hy]; /-> a b : ℕ → Space → ℝ;  x y : ℕ → ℝ;  hx : ∀ (v : ℕ), ∫ (t : Space), a v t * u t = x v;  hy : ∀ (v : ℕ), ∫ (t : Space), b v t * u t = y v;  L : ℕ → ℕ → ℝ;  x✝² : x✝³ < nU;  x✝ : x✝¹ < nU  ⊢ L x✝³ x✝¹ * (x x✝³ * y x✝¹) = x x✝³ * L x✝³ x✝¹ * y x✝¹ -/ ring
  rw [gform, ef eα eα, ef eβ eβ, ef eα eβ, eH]
  unfold Ytrue at near
  --> near : bil nM nP (g_Y g) c l ≤ bil nM nP (fun q p => ∑ z ∈ range (g_cnt g), ∑ i ∈ range nK, ((∑ k ∈ range nP, I3 (g_st g + z) q (g_idx g k) * g_bz (g_st g + z) i k) * g_e g i p - (∑ k ∈ range nP, I3 (g_st g + z) q (g_idx g k) * g_e g i k) * g_bz (g_st g + z) i p)) c l + …
  --> ⊢ (long)
  beta_reduce
  linarith

end PA
end

-- Module One
def One.Facts : Prop :=
  (((0 : ℝ) < Numerics.«LBv») ∧ (((0 : ℝ) ≤ Numerics.«Ltau2») ∧ (∀ «t» : ℕ, «t» < (Numerics.«nZ» + Numerics.«nZ») → ((|(Numerics.«co_s» «t»)|) ≤ Numerics.«LBv»)))) ∧
  (Numerics.psd Numerics.«nM» fun «a» «b» : ℕ => ((Numerics.«f_G» «a» «b») - (if («a» = «b») then (0.00000000000000000001 : ℝ) else (0 : ℝ)))) ∧
  (Numerics.psd ((4 : ℕ) * Numerics.«nM») fun «i» «j» : ℕ => (Numerics.«f_K» («i» / Numerics.«nM») («j» / Numerics.«nM») («i» % Numerics.«nM») («j» % Numerics.«nM»))) ∧
  True
section
namespace PA
open Finset Numerics Real QM

theorem f_dot_eq (p q b) : f_dot p q b = ∑ j ∈ range 100, fx_muls (4503599627370496 + b_ev p q (b * 100 + j)) (f_con (b * 100 + j)) := by
  unfold f_dot
  --> ⊢ (if 166633186212708352 ≤ p_u p q then 9007199254740992 * 100 else …) = ∑ j ∈ range 100, fx_muls (4503599627370496 + b_ev p q (b * 100 + j)) (f_con (b * 100 + j))
  exact skip_sum 100 _ fun h j => by rw [show b_ev p q _ = 0 from if_pos (.inl h)]

theorem P_near (hb : Bas.Facts) (h : One.Facts) {p q} (hp : p < nM) (hq : q < nM) :
    |f_P (max p q) (min p q) - ∑ t ∈ range nT, co_s t * I3 t p q| ≤ f_Perr := by
  wlog l : q ≤ p
  --> this : Bas.Facts → One.Facts → ∀ {p q : ℕ}, p < nM → q < nM → q ≤ p → |f_P (max p q) (min p q) - ∑ t ∈ range nT, co_s t * I3 t p q| ≤ f_Perr
  --> l : ¬q ≤ p
  · simpa only [max_comm, min_comm, I3_comm _ p q] using this hb h hq hp (by omega)
  --> l : q ≤ p
  have e : nZ + nZ = nB * 100 := by unfold nZ; /-> ⊢ nB * 50 + nB * 50 = nB * 100 -/ omega
  rw [max_eq_left l, min_eq_right l]
  --> ⊢ |f_P p q - ∑ t ∈ range nT, co_s t * I3 t p q| ≤ f_Perr
  unfold f_P
  --> ⊢ |(if q ≤ p then ∑ b ∈ range nB, LBv * (↑(f_dot p q b) / 4503599627370496 - 200) + (∑ j ∈ range (10 * nR), f_cor j * ↑(b_ev p q (nZ + nZ + j))) / 4503599627370496 else 0) - ∑ t ∈ range nT, co_s t * I3 t p q| ≤ f_Perr
  simp only [f_dot_eq]
  --> ⊢ |(if q ≤ p then ∑ x ∈ range nB, LBv * (↑(∑ j ∈ range 100, fx_muls (4503599627370496 + b_ev p q (x * 100 + j)) (f_con (x * 100 + j))) / 4503599627370496 - 200) + … else 0) - ∑ t ∈ range nT, co_s t * I3 t p q| ≤ f_Perr
  rw [if_pos l, nT, sum_range_add, add_sub_add_comm]
  --> ⊢ |… - ∑ x ∈ range (nZ + nZ), co_s x * I3 x p q + (… - ∑ x ∈ range (10 * nR), co_s (nZ + nZ + x) * I3 (nZ + nZ + x) p q)| ≤ f_Perr
  refine (abs_add_le _ _).trans (add_le_add ?_ ?_)
  --> ⊢ |…| ≤ ∑ b ∈ range nB, ∑ j ∈ range 100, (2e-14 * |co_s (b * 100 + j)| + LBv * 6e-16)
  · rw [e, sum_blocks]
    --> ⊢ |… - ∑ i ∈ range nB, ∑ j ∈ range 100, co_s (i * 100 + j) * I3 (i * 100 + j) p q| ≤ …
    refine sum_near fun b hB => ?_
    --> b : ℕ;  hB : b < nB
    --> ⊢ |LBv * (↑(∑ j ∈ range 100, fx_muls (4503599627370496 + b_ev p q (b * 100 + j)) (f_con (b * 100 + j))) / 4503599627370496 - 200) - ∑ j ∈ range 100, co_s (b * 100 + j) * I3 (b * 100 + j) p q| ≤ …
    have := dot_spec (n := 100) (a := fun j => 4503599627370496 + b_ev p q (b * 100 + j)) (e := 0.00000000000002)
      (x := fun j => I3 (b * 100 + j) p q) (y := fun j => co_s (b * 100 + j)) (by norm_num) h.1.1
      (fun j hj => by rw [Nat.add_comm]; /-> j : ℕ;  hj : j < 100  ⊢ |fv (b_ev p q (b * 100 + j) + 4503599627370496) - 1 - I3 (b * 100 + j) p q| ≤ 2e-14 ∧ |I3 (b * 100 + j) p q| ≤ 1 -/ exact ev_lat hb hp hq (e ▸ block_lt hB hj))
      fun j hj => h.1.2.2 _ (e ▸ block_lt hB hj)
    --> this : |LBv * (fv (∑ k ∈ range 100, fx_muls (4503599627370496 + b_ev p q (b * 100 + k)) (fx_rnd (co_s (b * 100 + k) / LBv + 1))) - 2 * ↑100) - ∑ k ∈ range 100, I3 (b * 100 + k) p q * co_s (b * 100 + k)| ≤ ∑ k ∈ range 100, (2e-14 * |co_s (b * 100 + k)| + LBv * 6e-16)
    rw [show (2 : ℝ) * (100 : ℕ) = 200 by norm_num] at this
    --> this : |LBv * (… - 200) - …| ≤ …
    simp only [mul_comm (I3 _ _ _)] at this
    --> this : |… - ∑ x ∈ range 100, co_s (b * 100 + x) * I3 (b * 100 + x) p q| ≤ …
    exact this
  --> ⊢ |… - …| ≤ ∑ j ∈ range (10 * nR), |f_cor j| * 2e-14
  · rw [sum_div]
    --> ⊢ |∑ i ∈ range (10 * nR), f_cor i * ↑(b_ev p q (nZ + nZ + i)) / 4503599627370496 - …| ≤ …
    refine sum_near fun j hj => ?_
    --> j : ℕ;  hj : j < 10 * nR
    --> ⊢ |f_cor j * ↑(b_ev p q (nZ + nZ + j)) / 4503599627370496 - co_s (nZ + nZ + j) * I3 (nZ + nZ + j) p q| ≤ |f_cor j| * 2e-14
    have ht : nZ + nZ + j < nT := by unfold nT; /-> ⊢ nZ + nZ + j < nZ + nZ + 10 * nR -/ omega
    refine le_of_eq_of_le (congrArg _ ?_) (abs_mul_le' le_rfl (ev_spec hb hp hq ht).1)
    --> ⊢ … = f_cor j * (fv (b_ev p q (nZ + nZ + j)) - t_wt (t_cls (nZ + nZ + j)) * I3 (nZ + nZ + j) p q)
    have := (hb.2.2.1 _ ht).2
    --> this : 0 < t_wt (t_cls (nZ + nZ + j))
    unfold fv f_cor; /-> ⊢ co_s (nZ + nZ + j) / t_wt (t_cls (nZ + nZ + j)) * ↑(b_ev p q (nZ + nZ + j)) / 4503599627370496 - … = co_s (nZ + nZ + j) / t_wt (t_cls (nZ + nZ + j)) * (↑(b_ev p q (nZ + nZ + j)) / 4503599627370496 - …) -/ field_simp

theorem rho_le (hb : Bas.Facts) (hg : Gre.Facts) {r : Space → ℝ} (hr : Trial r) (ho : ∀ p < nM, BB (chi p) r = 0) (z : ℕ → ℝ) :
    2 * ∑ i ∈ range nM, z i * el r i ≤ BB r r + bil nM nM f_G z z := by
  refine green_fam hb hg two_pos (y := chi) (Y := f_CS) (fun _ _ => by fun_prop) (fun _ _ _ _ => by fun_prop) hr ho
    (fun q _ a => sumc fun p _ => by rw [S_eq, S_comm]) (fun p _ q _ => ?_) z
  --> p : ℕ;  x✝¹ : p < nM;  q : ℕ;  x✝ : q < nM
  --> ⊢ f_G p q = (gr_w0 0 * ∫ (x : Space), chi p x * chi q x) + ∑ t ∈ range (gr_n 0), gr_w 0 t * (√(gr_b 0 t / π) ^ 3 * heat (gr_b 0 t) (chi p) (chi q)) - ∑ a ∈ range nM, f_CS p a * f_CS q a
  rw [f_G, S_eq, sym_eq (T := f_YY) (F := fun c d => ∑ a ∈ range nM, f_CS c a * f_CS d a)
    (fun _ _ => sumc fun _ _ => mul_comm _ _) fun _ _ l => if_pos l]
  --> ⊢ gr_w0 0 * b_S p q + ∑ t ∈ range (gr_n 0), f_hc (p_cls p) (p_cls q) t * rexp (f_he (p_cls p) (p_cls q) t * p_d p q) - ∑ a ∈ range nM, f_CS p a * f_CS q a = gr_w0 0 * b_S p q + … - ∑ a ∈ range nM, f_CS p a * f_CS q a
  congr 2
  --> ⊢ ∑ t ∈ range (gr_n 0), f_hc (p_cls p) (p_cls q) t * rexp (f_he (p_cls p) (p_cls q) t * p_d p q) = ∑ t ∈ range (gr_n 0), gr_w 0 t * (√(gr_b 0 t / π) ^ 3 * heat (gr_b 0 t) (chi p) (chi q))
  refine sumc fun t ht => ?_
  --> t : ℕ;  ht : t < gr_n 0
  --> ⊢ f_hc (p_cls p) (p_cls q) t * rexp (f_he (p_cls p) (p_cls q) t * p_d p q) = gr_w 0 t * (√(gr_b 0 t / π) ^ 3 * heat (gr_b 0 t) (chi p) (chi q))
  have b0 := ((hg.1 0 two_pos).2.2.2.2.2 t ht).1
  --> b0 : 0 < gr_b 0 t
  have p0 := p_exp_pos (p_cls p)
  --> p0 : 0 < p_exp (p_cls p)
  have q0 := p_exp_pos (p_cls q)
  --> q0 : 0 < p_exp (p_cls q)
  have i (x : Space) : chi p x * ∫ x', exp (-gr_b 0 t * ‖x' - x‖ ^ 2) * chi q x' =
      p_nrm (p_cls p) * p_nrm (p_cls q) * √(π / (gr_b 0 t + p_exp (p_cls q))) ^ 3 *
        (gs (p_exp (p_cls p)) (pt (p_pos p)) x * gs (f_red (p_cls q) t) (pt (p_pos q)) x) := by
    simp only [chi, mul_left_comm (exp _), integral_const_mul]
    --> ⊢ p_nrm (p_cls p) * … * (p_nrm (p_cls q) * ∫ (a : Space), rexp (-gr_b 0 t * ‖a - x‖ ^ 2) * gs (p_exp (p_cls q)) (pt (p_pos q)) a) = p_nrm (p_cls p) * p_nrm (p_cls q) * √(π / (gr_b 0 t + p_exp (p_cls q))) ^ 3 * (gs (p_exp (p_cls p)) (pt (p_pos p)) x * …)
    have := gs_overlap (A := x) (B := pt (p_pos q)) (add_pos b0 q0)
    --> this : ∫ (x_1 : Space), gs (gr_b 0 t) x x_1 * gs (p_exp (p_cls q)) (pt (p_pos q)) x_1 = gs_ov (gr_b 0 t) (p_exp (p_cls q)) (‖x - pt (p_pos q)‖ ^ 2)
    simp only [gs, gs_ov, f_red] at this ⊢
    --> this : ∫ (x_1 : Space), rexp (-gr_b 0 t * ‖x_1 - x‖ ^ 2) * rexp (-p_exp (p_cls q) * ‖x_1 - pt (p_pos q)‖ ^ 2) = √(π / (gr_b 0 t + p_exp (p_cls q))) ^ 3 * rexp (-(gr_b 0 t * p_exp (p_cls q) / (gr_b 0 t + p_exp (p_cls q))) * ‖x - pt (p_pos q)‖ ^ 2)
    --> ⊢ p_nrm (p_cls p) * rexp (-p_exp (p_cls p) * ‖x - pt (p_pos p)‖ ^ 2) * (p_nrm (p_cls q) * ∫ (a : Space), rexp (-gr_b 0 t * ‖a - x‖ ^ 2) * rexp (-p_exp (p_cls q) * ‖a - pt (p_pos q)‖ ^ 2)) = … * (rexp (-p_exp (p_cls p) * ‖x - pt (p_pos p)‖ ^ 2) * rexp (-(gr_b 0 t * p_exp (p_cls q) / (gr_b 0 t + p_exp (p_cls q))) * ‖x - pt (p_pos q)‖ ^ 2))
    rw [this]; /-> ⊢ … * (p_nrm (p_cls q) * (… * …)) = p_nrm (p_cls p) * p_nrm (p_cls q) * √(π / (gr_b 0 t + p_exp (p_cls q))) ^ 3 * (rexp (-p_exp (p_cls p) * ‖x - pt (p_pos p)‖ ^ 2) * rexp (-(gr_b 0 t * p_exp (p_cls q) / (gr_b 0 t + p_exp (p_cls q))) * ‖x - pt (p_pos q)‖ ^ 2)) -/ ring
  simp only [heat, i]
  --> ⊢ … = gr_w 0 t * (√(gr_b 0 t / π) ^ 3 * ∫ (x : Space), p_nrm (p_cls p) * p_nrm (p_cls q) * √(π / (gr_b 0 t + p_exp (p_cls q))) ^ 3 * (gs (p_exp (p_cls p)) (pt (p_pos p)) x * gs (f_red (p_cls q) t) (pt (p_pos q)) x))
  rw [integral_const_mul, gs_overlap (by unfold f_red; positivity), gd_eq]
  --> ⊢ … = gr_w 0 t * (√(gr_b 0 t / π) ^ 3 * (… * gs_ov (p_exp (p_cls p)) (f_red (p_cls q) t) (gd (p_pos p) (p_pos q))))
  simp only [f_hc, f_he, gs_ov, p_d, gd]; ring

theorem psd_four {n : ℕ} {K : ℕ → ℕ → ℕ → ℕ → ℝ} (h : psd (4 * n) fun i j => K (i / n) (j / n) (i % n) (j % n))
    (x : ℕ → ℕ → ℝ) : 0 ≤ ∑ a ∈ range 4, ∑ b ∈ range 4, bil n n (fun p q => K a b p q) (x a) (x b) := by
  refine (h fun i => x (i / n) (i % n)).trans_eq ?_
  --> ⊢ ∑ i ∈ range (4 * n), ∑ j ∈ range (4 * n), x (i / n) (i % n) * (fun i j => K (i / n) (j / n) (i % n) (j % n)) i j * x (j / n) (j % n) = …
  refine (sum_range_div_mod 4 n fun a p => ∑ j ∈ range (4 * n), x a p * K a (j / n) p (j % n) * x (j / n) (j % n)).trans ?_
  --> ⊢ ∑ i ∈ range 4, ∑ j ∈ range n, ∑ j_1 ∈ range (4 * n), x i j * K i (j_1 / n) j (j_1 % n) * x (j_1 / n) (j_1 % n) = …
  refine sumc fun a _ => Eq.trans (sumc fun p _ => ?_) sum_comm
  --> a : ℕ;  x✝¹ : a < 4;  p : ℕ;  x✝ : p < n
  --> ⊢ ∑ j ∈ range (4 * n), x a p * K a (j / n) p (j % n) * x (j / n) (j % n) = ∑ y ∈ range 4, ∑ j ∈ range n, x a p * (fun p q => K a y p q) p j * x y j
  exact sum_range_div_mod 4 n fun b q => x a p * K a b p q * x b q

theorem sum_groups (h : Grp.Facts) (f : ℕ → ℝ) :
    ∑ z ∈ range nZ, f z = ∑ g ∈ range nG, ∑ z ∈ range (g_cnt g), f (g_st g + z) := by
  rw [← h.1.2.2.2.2.2]; /-> ⊢ ∑ z ∈ range (g_st nG), f z = ∑ g ∈ range nG, ∑ z ∈ range (g_cnt g), f (g_st g + z) -/ exact sum_runs g_st f h.1.2.2.2.2.1 nG fun g hg => (h.2.1 g hg).1

theorem one_body (hb : Bas.Facts) (hs : Site.Facts) (hg : Gre.Facts) (hp : Pw.Facts) (hc : Cell.Facts) (hG : Grp.Facts)
    (hJ : Gem.Facts) (h : One.Facts) {u : Space → ℝ} (hu : Trial u) :
    0 ≤ Lkin * BB u u + (∫ x, pot co_v x * u x ^ 2) + ∑ g ∈ range nG, gform (gu u) g +
      ∑ a ∈ range 6, jform (gu u) (It (j_t a) u) a +
      ∑ i ∈ range nO, gu u (cmb nM id (o_C i)) (cmb nM id (o_C i)) := by
  obtain ⟨c, r, hr, e, ho⟩ := exists_split hg hu
  --> c : ℕ → ℝ;  r : Space → ℝ;  hr : Trial r;  e : ∀ (x : Space), u x = cmb nM id c x + r x
  --> ho : ∀ p < nM, BB (chi p) r = 0
  obtain ⟨z, hz⟩ := psd_solve h.2.1 (el r)
  --> z : ℕ → ℝ;  hz : ∀ i < nM, ∑ j ∈ range nM, f_G i j * z j = el r i
  have ts := trial_cmb nM id c
  --> ts : Trial (cmb nM id c)
  have eB := BB_add ts hr (BB_orth hr ho le_rfl c)
  --> eB : (BB (fun x => cmb nM id c x + r x) fun x => cmb nM id c x + r x) = BB (cmb nM id c) (cmb nM id c) + BB r r
  rw [← funext e, cmb_BB] at eB
  --> eB : BB u u = bil nM nM b_B c c + BB r r
  have grp := suml fun g hg => gform_one hb hG hg c hu.rapid hr.rapid e
  --> grp : ∑ k ∈ range nG, (((bil nM nP (g_Y k) c fun p => el u (g_idx k p)) + bil nP nP (g_H k) (fun p => el u (g_idx k p)) fun p => el u (g_idx k p)) + ∑ z ∈ range (g_cnt k), (fun z => z_c z / 2 * It (nZ + z) u - (z_c z + z_t z * z_c z ^ 2) / 2 * It (nZ + z) (cmb nM id c) - (z_c z + 1 / z_t z) / 2 * It (nZ + z) r) (g_st k + z)) ≤ ∑ k ∈ range nG, (gform (gu u) k + Ls1 * ∑ q ∈ range nM, c q * c q)
  have gem := suml fun a ha => jform_one hJ ha c hu.rapid hr.rapid e
  have eσ := el_cmb nM c
  --> eσ : ∀ (p : ℕ), el (cmb nM id c) p = ∑ q ∈ range nM, b_S p q * c q
  have eP : ∑ t ∈ range nT, co_s t * It t (cmb nM id c) = bil nM nM (fun p q => ∑ t ∈ range nT, co_s t * I3 t p q) c c := by
    simp only [bil_sum, bil_mul, cmb_It]
  have eS : ∫ x, cmb nM id c x * cmb nM id c x = bil nM nM b_S c c := cmb_ov ..
  generalize cmb nM id c = s at *
  --> s : Space → ℝ;  e : ∀ (x : Space), u x = s x + r x;  ts : Trial s
  --> grp : ∑ k ∈ range nG, (… + ∑ z ∈ range (g_cnt k), (fun z => z_c z / 2 * It (nZ + z) u - (z_c z + z_t z * z_c z ^ 2) / 2 * It (nZ + z) s - …) (g_st k + z)) ≤ …
  --> eσ : ∀ (p : ℕ), el s p = ∑ q ∈ range nM, b_S p q * c q
  --> eP : ∑ t ∈ range nT, co_s t * It t s = bil nM nM (fun p q => ∑ t ∈ range nT, co_s t * I3 t p q) c c
  --> eS : ∫ (x : Space), s x * s x = bil nM nM b_S c c
  have eℓ : el u = fun p => el s p + el r p := funext fun p => by
    --> p : ℕ  ⊢ el u p = el s p + el r p
    simp only [el, e, mul_add]; exact integral_add (by fun_prop) (by fun_prop)
  have near := bil_near (e := fun _ => f_Perr) (A' := fun p q => f_P (max p q) (min p q))
    (A := fun p q => ∑ t ∈ range nT, co_s t * I3 t p q) hG.1.2.2.1 hG.1.2.2.1 hG.1.2.1 (fun p hp q hq => P_near hb h hp hq) c c
  --> near : bil nM nM (fun p q => f_P (max p q) (min p q)) c c ≤ bil nM nM (fun p q => ∑ t ∈ range nT, co_s t * I3 t p q) c c + (Ls1 * ∑ q ∈ range nM, c q * c q + ∑ p ∈ range nM, ↑nM * ↑nM * f_Perr ^ 2 / (4 * Ls1) * (c p * c p))
  rw [← eP, ← mul_sum] at near
  --> near : … ≤ ∑ t ∈ range nT, co_s t * It t s + (Ls1 * ∑ q ∈ range nM, c q * c q + ↑nM * ↑nM * f_Perr ^ 2 / (4 * Ls1) * ∑ i ∈ range nM, c i * c i)
  have I (k : ℕ → ℝ) {v : Space → ℝ} (hv : Trial v) : ∑ t ∈ range nT, k t * It t v = ∫ x, pot k x * v x ^ 2 :=
    sum_It nT id k hv.rapid
  have dw : ∑ t ∈ range nT, co_d t * It t s + ∑ t ∈ range nT, co_r t * It t r ≤
      ∑ t ∈ range nT, co_d t * It t u + Ld2 * bil nM nM b_S c c + ∫ x, Ewt x * r x ^ 2 := by
    rw [I _ ts, I _ hr, I _ hu, ← eS, ← integral_const_mul, ← integral_add (by fun_prop) (by fun_prop),
      ← integral_add (by fun_prop) (by fun_prop), ← integral_add (by fun_prop) (by fun_prop)]
    --> ⊢ ∫ (a : Space), pot co_d a * s a ^ 2 + pot co_r a * r a ^ 2 ≤ ∫ (a : Space), pot co_d a * u a ^ 2 + Ld2 * (s a * s a) + Ewt a * r a ^ 2
    refine integral_mono (by fun_prop) (by fun_prop) fun x => sub_nonneg.1 ?_
    --> x : Space
    --> ⊢ 0 ≤ pot co_d x * u x ^ 2 + Ld2 * (s x * s x) + Ewt x * r x ^ 2 - (pot co_d x * s x ^ 2 + pot co_r x * r x ^ 2)
    have := hb.1.2.2
    --> this : 0 < Ld2
    have : 0 ≤ |pot co_d x| + pot co_d x := by linarith [neg_le_abs (pot co_d x)]
    refine (by positivity : 0 ≤ (Ld2 * s x + pot co_d x * r x) ^ 2 / Ld2 + (|pot co_d x| + pot co_d x) * r x ^ 2).trans_eq ?_
    --> ⊢ (Ld2 * s x + pot co_d x * r x) ^ 2 / Ld2 + (|pot co_d x| + pot co_d x) * r x ^ 2 = …
    simp only [Ewt, e]; field_simp; /-> ⊢ (Ld2 * s x + pot co_d x * r x) ^ 2 + Ld2 * r x ^ 2 * (|pot co_d x| + pot co_d x) = Ld2 * (pot co_d x * (s x + r x) ^ 2 + Ld2 * s x ^ 2) + r x ^ 2 * (Ld2 * pot co_r x + (pot co_d x ^ 2 + Ld2 * |pot co_d x|)) - Ld2 * (s x ^ 2 * pot co_d x + r x ^ 2 * pot co_r x) -/ ring
  have t1 : ∑ t ∈ range nT, co_d t * It t u = ∑ t ∈ range nT, co_v t * It t u +
      (∑ z ∈ range nZ, z_c z / 2 * It (nZ + z) u + ∑ a ∈ range 10, WI a u) := by
    simp only [co_d, add_mul, sum_add_distrib]
    --> ⊢ ∑ x ∈ range nT, co_v x * It x u + ∑ x ∈ range nT, (if x < nZ then 0 else if x < nZ + nZ then z_c (x - nZ) / 2 else r_W (x - (nZ + nZ))) * It x u = ∑ x ∈ range nT, co_v x * It x u + …
    rw [sum_tri (fun _ => 0) (z_c · / 2) r_W]; /-> ⊢ ∑ x ∈ range nT, co_v x * It x u + (∑ z ∈ range nZ, 0 * It z u + … + ∑ a ∈ range 10, ∑ j ∈ range nR, r_W (a * nR + j) * It (nZ + nZ + (a * nR + j)) u) = ∑ x ∈ range nT, co_v x * It x u + (∑ z ∈ range nZ, z_c z / 2 * It (nZ + z) u + ∑ a ∈ range 10, WI a u) -/ simp only [zero_mul, sum_const_zero, zero_add, WI]
  have t2 : ∑ t ∈ range nT, co_s t * It t s = ∑ t ∈ range nT, co_d t * It t s -
      (∑ z ∈ range nZ, (z_c z + z_t z * z_c z ^ 2) / 2 * It (nZ + z) s + (1 + Ldel) * ∑ a ∈ range 10, WI a s + (1 + Ljt) * EI s) := by
    simp only [co_s, sub_mul, sum_sub_distrib]
    --> ⊢ ∑ x ∈ range nT, co_d x * It x s - ∑ x ∈ range nT, (if x < nZ then 0 else if x < nZ + nZ then (z_c (x - nZ) + z_t (x - nZ) * z_c (x - nZ) ^ 2) / 2 else (1 + Ldel) * r_W (x - (nZ + nZ)) + (1 + Ljt) * r_E (x - (nZ + nZ))) * It x s = …
    rw [sum_tri (fun _ => 0) (fun z => (z_c z + z_t z * z_c z ^ 2) / 2) (fun j => (1 + Ldel) * r_W j + (1 + Ljt) * r_E j)]
    --> ⊢ ∑ x ∈ range nT, co_d x * It x s - (∑ z ∈ range nZ, 0 * It z s + … + ∑ a ∈ range 10, ∑ j ∈ range nR, ((1 + Ldel) * r_W (a * nR + j) + (1 + Ljt) * r_E (a * nR + j)) * It (nZ + nZ + (a * nR + j)) s) = ∑ t ∈ range nT, co_d t * It t s - (∑ z ∈ range nZ, (z_c z + z_t z * z_c z ^ 2) / 2 * It (nZ + z) s + (1 + Ldel) * ∑ a ∈ range 10, WI a s + (1 + Ljt) * EI s)
    simp only [zero_mul, sum_const_zero, zero_add, WI, EI, mul_sum, mul_assoc, add_mul (_ * r_W _), sum_add_distrib, add_assoc]
  have t3 : ∑ t ∈ range nT, co_r t * It t r =
      ∑ z ∈ range nZ, (z_c z + 1 / z_t z) / 2 * It (nZ + z) r + (1 + 1 / Ldel) * ∑ a ∈ range 10, WI a r + (1 + 1 / Ljt) * EI r := by
    simp only [co_r]
    --> ⊢ ∑ t ∈ range nT, (if t < nZ then 0 else if t < nZ + nZ then (z_c (t - nZ) + 1 / z_t (t - nZ)) / 2 else (1 + 1 / Ldel) * r_W (t - (nZ + nZ)) + (1 + 1 / Ljt) * r_E (t - (nZ + nZ))) * It t r = …
    rw [sum_tri (fun _ => 0) (fun z => (z_c z + 1 / z_t z) / 2) (fun j => (1 + 1 / Ldel) * r_W j + (1 + 1 / Ljt) * r_E j)]
    --> ⊢ ∑ z ∈ range nZ, 0 * It z r + … + ∑ a ∈ range 10, ∑ j ∈ range nR, ((1 + 1 / Ldel) * r_W (a * nR + j) + (1 + 1 / Ljt) * r_E (a * nR + j)) * It (nZ + nZ + (a * nR + j)) r = ∑ z ∈ range nZ, (z_c z + 1 / z_t z) / 2 * It (nZ + z) r + … + (1 + 1 / Ljt) * EI r
    simp only [zero_mul, sum_const_zero, zero_add, WI, EI, mul_sum, mul_assoc, add_mul (_ * r_W _), sum_add_distrib, add_assoc]
  have site := suml fun a ha => site_le hb hs ha hu.rapid ts.rapid hr.rapid e
  --> site : ∑ k ∈ range 10, (WI k u + Ldel * bil nSP nSP (s_X k) (fun p => el s (s_idx k p)) fun p => el s (s_idx k p)) ≤ ∑ k ∈ range 10, ((1 + Ldel) * WI k s + (1 + 1 / Ldel) * WI k r + 2 * bil nSP nSP (s_X k) (fun p => el s (s_idx k p)) fun p => el r (s_idx k p))
  have eX (x y : ℕ → ℝ) : ∑ a ∈ range 10, bil nSP nSP (s_X a) (fun p => x (s_idx a p)) (fun p => y (s_idx a p)) = bil nM nM f_X x y :=
    ((bil_sum ..).trans (sumc fun a ha => IsList.both (hs.2.1 a ha) (s_X a) x y)).symm
  simp only [sum_add_distrib, ← mul_sum, eX] at site
  --> site : ∑ x ∈ range 10, WI x u + Ldel * bil nM nM f_X (el s) (el s) ≤ (1 + Ldel) * ∑ i ∈ range 10, WI i s + (1 + 1 / Ldel) * ∑ i ∈ range 10, WI i r + 2 * bil nM nM f_X (el s) (el r)
  have eY : bil nM nM f_Y c (el u) = ∑ g ∈ range nG, bil nM nP (g_Y g) c (fun p => el u (g_idx g p)) +
      ∑ a ∈ range 6, bil nM nJP (j_YY a) c (fun p => el u (j_idx a p)) := by
    unfold f_Y
    --> ⊢ bil nM nM (fun q p => (∑ g ∈ range nG, if g_inv g p < nP then g_Y g q (g_inv g p) else 0) + ∑ a ∈ range 6, if j_inv a p < nJP then j_YY a q (j_inv a p) else 0) c (el u) = …
    rw [bil_add, bil_sum, bil_sum, sumc fun g hg => IsList.right (hG.2.2.1 g hg) nM (g_Y g) c (el u),
      sumc fun a ha => IsList.right (hJ.2.2.1 a ha) nM (j_YY a) c (el u)]
  have eZ (k) (x y : ℕ → ℝ) : ∑ a ∈ range 6, bil nJP nJP (j_Z k a) (fun p => x (j_idx a p)) (fun p => y (j_idx a p)) = bil nM nM (f_Z k) x y :=
    ((bil_sum ..).trans (sumc fun a ha => IsList.both (hJ.2.2.1 a ha) (j_Z k a) x y)).symm
  simp only [sum_add_distrib, ← mul_sum, eZ] at gem
  --> gem : ((∑ x ∈ range 6, bil nM nJP (j_YY x) c fun p => el u (j_idx x p)) + ∑ x ∈ range 6, bil nJP nJP (j_H x) (fun p => el u (j_idx x p)) fun p => el u (j_idx x p)) + (bil nM nM (f_Z 0) (el s) (el s) + bil nM nM (f_Z 1) (el s) (el r) + bil nM nM (f_Z 2) (el r) (el r)) ≤ ∑ x ∈ range 6, jform (gu u) (It (j_t x) u) x + (1 + Ljt) * ∑ i ∈ range 6, j_E i * It (j_t i) s + (1 + 1 / Ljt) * ∑ i ∈ range 6, j_E i * It (j_t i) r
  have jt := hJ.1.1
  --> jt : 0 < Ljt
  have gs1 := mul_le_mul_of_nonneg_left (EI_ge hJ s) (by positivity : 0 ≤ 1 + Ljt)
  --> gs1 : (1 + Ljt) * ∑ a ∈ range 6, j_E a * It (j_t a) s ≤ (1 + Ljt) * EI s
  have gs2 := mul_le_mul_of_nonneg_left (EI_ge hJ r) (by positivity : 0 ≤ 1 + 1 / Ljt)
  --> gs2 : (1 + 1 / Ljt) * ∑ a ∈ range 6, j_E a * It (j_t a) r ≤ (1 + 1 / Ljt) * EI r
  have eH : bil nM nM f_H (el u) (el u) = ∑ g ∈ range nG, bil nP nP (g_H g) (fun p => el u (g_idx g p)) (fun p => el u (g_idx g p)) +
      ∑ a ∈ range 6, bil nJP nJP (j_H a) (fun p => el u (j_idx a p)) (fun p => el u (j_idx a p)) +
      ∑ i ∈ range nO, gu u (cmb nM id (o_C i)) (cmb nM id (o_C i)) := by
    unfold f_H
    --> ⊢ bil nM nM (fun q p => ((∑ g ∈ range nG, if g_inv g p < nP then if g_inv g q < nP then g_H g (g_inv g q) (g_inv g p) else 0 else 0) + ∑ a ∈ range 6, if j_inv a p < nJP then if j_inv a q < nJP then j_H a (j_inv a q) (j_inv a p) else 0 else 0) + ∑ i ∈ range nO, o_C i q * o_C i p) (el u) (el u) = …
    rw [bil_add, bil_add, bil_gram, bil_sum, bil_sum, sumc fun g hg => IsList.both (hG.2.2.1 g hg) (g_H g) (el u) (el u),
      sumc fun a ha => IsList.both (hJ.2.2.1 a ha) (j_H a) (el u) (el u)]
    --> ⊢ ((∑ k ∈ range nG, bil nP nP (g_H k) (fun p => el u (g_idx k p)) fun p => el u (g_idx k p)) + ∑ k ∈ range 6, bil nJP nJP (j_H k) (fun p => el u (j_idx k p)) fun p => el u (j_idx k p)) + ∑ u_1 ∈ range nO, (∑ p ∈ range nM, o_C u_1 p * el u p) * ∑ q ∈ range nM, o_C u_1 q * el u q = …
    simp only [gu, cmb_el _ _ _ hu.rapid, id]
  rw [sum_add_distrib, sum_add_distrib, sum_add_distrib, ← sum_groups hG fun z => z_c z / 2 * It (nZ + z) u -
    (z_c z + z_t z * z_c z ^ 2) / 2 * It (nZ + z) s - (z_c z + 1 / z_t z) / 2 * It (nZ + z) r,
    sum_sub_distrib, sum_sub_distrib, sum_const, card_range, nsmul_eq_mul] at grp
  --> grp : ((∑ x ∈ range nG, bil nM nP (g_Y x) c fun p => el u (g_idx x p)) + ∑ x ∈ range nG, bil nP nP (g_H x) (fun p => el u (g_idx x p)) fun p => el u (g_idx x p)) + (∑ x ∈ range nZ, z_c x / 2 * It (nZ + x) u - ∑ x ∈ range nZ, (z_c x + z_t x * z_c x ^ 2) / 2 * It (nZ + x) s - ∑ x ∈ range nZ, (z_c x + 1 / z_t x) / 2 * It (nZ + x) r) ≤ ∑ x ∈ range nG, gform (gu u) x + ↑nG * (Ls1 * ∑ q ∈ range nM, c q * c q)
  have cell := cells_le hb hg hp hc hr ho
  --> cell : ∫ (x : Space), Ewt x * r x ^ 2 ≤ (Leps + Ltau) * BB r r
  have G1 (x) : bil nM nM f_G x z = ∑ i ∈ range nM, x i * el r i := (bil_eq ..).trans (sumc fun i hi => by rw [hz i hi])
  have S1 (x) : bil nM nM b_S x c = ∑ i ∈ range nM, x i * el s i := (bil_eq ..).trans (sumc fun i hi => by rw [eσ])
  have G2 : bil nM nM (fun p q => f_GG (max p q) (min p q)) z z = ∑ i ∈ range nM, el r i * el r i := by
    simp only [sym_eq (T := f_GG) (F := fun p q => ∑ a ∈ range nM, f_G a p * f_G a q)
      (fun _ _ => sumc fun _ _ => mul_comm _ _) fun _ _ l => if_pos l, bil_gram]
    --> ⊢ ∑ u ∈ range nM, (∑ p ∈ range nM, f_G u p * z p) * ∑ p ∈ range nM, f_G u p * z p = ∑ i ∈ range nM, el r i * el r i
    exact sumc fun i hi => by rw [hz i hi]
  have S2 : bil nM nM (fun p q => f_SS (max p q) (min p q)) c c = ∑ i ∈ range nM, el s i * el s i := by
    simp only [sym_eq (T := f_SS) (F := fun p q => ∑ a ∈ range nM, b_S a p * b_S a q)
      (fun _ _ => sumc fun _ _ => mul_comm _ _) fun _ _ l => (if_pos l).trans (sumc fun a _ => by simp only [S_comm a]),
      bil_gram, eσ]
  have rho := rho_le hb hg hr ho z
  --> rho : 2 * ∑ i ∈ range nM, z i * el r i ≤ BB r r + bil nM nM f_G z z
  rw [← G1] at rho
  --> rho : 2 * bil nM nM f_G z z ≤ BB r r + bil nM nM f_G z z
  have rho2 := mul_le_mul_of_nonneg_left (by linarith : bil nM nM f_G z z ≤ BB r r) h.1.2.1
  --> rho2 : Ltau2 * bil nM nM f_G z z ≤ Ltau2 * BB r r
  have K := psd_four h.2.2.1 fun a => if a = 0 then c else if a = 1 then el s else if a = 2 then el r else z
  --> K : 0 ≤ ∑ a ∈ range 4, ∑ b ∈ range 4, bil nM nM (fun p q => f_K a b p q) (if a = 0 then c else if a = 1 then el s else if a = 2 then el r else z) (if b = 0 then c else if b = 1 then el s else if b = 2 then el r else z)
  simp (config := {decide := true}) only [sum_range_succ, sum_range_zero, f_K, if_true, if_false, bil_zero, bil_add, bil_sub, bil_mul, bil_diag, ← mul_sum] at K
  rw [G2, S2, G1 (el r), S1 (el s)] at K
  have a1 : bil nM nM f_Y c (el u) = bil nM nM f_Y c (el s) + bil nM nM f_Y c (el r) := by
    simp only [eℓ, bil, mul_add, sum_add_distrib]
  have a2 : bil nM nM f_H (el u) (el u) = bil nM nM f_H (el s) (el s) + bil nM nM f_H (el r) (el s) +
      (bil nM nM f_H (el s) (el r) + bil nM nM f_H (el r) (el r)) := by
    simp only [eℓ, bil, mul_add, add_mul, sum_add_distrib]
  rw [← I _ hu, eB]
  --> ⊢ 0 ≤ Lkin * (bil nM nM b_B c c + BB r r) + ∑ t ∈ range nT, co_v t * It t u + ∑ g ∈ range nG, gform (gu u) g + … + …
  unfold f_slack at K
  unfold Ltau2 at K rho2
  --> rho2 : (Lkin - (Leps + Ltau)) * bil nM nM f_G z z ≤ (Lkin - (Leps + Ltau)) * BB r r
  linarith only [K, rho2, a1, a2, cell, grp, eH, site, t1, t2, t3, dw, near, eY, gem, gs1, gs2]

end PA
end

-- Module Lower
section
namespace PA
open Finset Numerics Real QM
open scoped RealInnerProductSpace

theorem lower (hb : Bas.Facts) (hr : Rad.Facts) (hs : Site.Facts) (hg : Gre.Facts) (hp : Pw.Facts) (hc : Cell.Facts)
    (hG : Grp.Facts) (hJ : Gem.Facts) (h : One.Facts) : AtLeast (molecule 46 23 nuclei) Elow := by
  have reg := regular_molecule 46 23 nuclei
  --> reg : Regular (molecule 46 23 nuclei)
  rw [← reg.le_groundEnergy_iff, reg.le_groundEnergy_iff_states]
  --> ⊢ ∀ (ψ : (Fin 46 → Space) → ℝ), (molecule 46 23 nuclei).IsState ψ → Elow ≤ (molecule 46 23 nuclei).energy ψ
  rintro ψ ⟨s1, s2, hP, h1⟩
  --> ψ : (Fin 46 → Space) → ℝ;  s1 : ContDiff ℝ (↑⊤) ψ;  s2 : HasCompactSupport ψ
  --> hP : (molecule 46 23 nuclei).Allowed ψ;  h1 : ∫ (x : Fin 46 → Space), ψ x ^ 2 = 1
  have hψ : Test ψ := ⟨s1, s2⟩
  have rψ : Rapid ψ := by fun_prop
  change Pauli 23 ψ at hP
  have n1 : ⟪Fock.embed 23 ψ, Fock.embed 23 ψ⟫ = 1 := by rw [Fock.inner_embed hP rψ rψ, ← h1]; /-> ⊢ ∫ (x : Config 46), ψ x * ψ x = ∫ (x : Fin 46 → Space), ψ x ^ 2 -/ simp only [sq]
  have sV := slow_VS hJ
  --> sV : Slow VS
  have hW := reg.weight
  --> hW : Weight (molecule 46 23 nuclei).potential
  obtain ⟨v, hv⟩ : ∃ v : Space → ℝ, v = fun y => pot co_v y - ∑ a ∈ range 10, r_y a * (1 / ‖y - pt (nuc_X a)‖ ^ 2) := ⟨_, rfl⟩
  have wv : Weight v := by rw [hv]; /-> ⊢ Weight fun y => pot co_v y - ∑ a ∈ range 10, r_y a * (1 / ‖y - pt (nuc_X a)‖ ^ 2) -/ fun_prop
  have P : ∫ x, (r_const + ∑ i, v (x i) + ∑ z ∈ range nZ, z_sw z ^ 2 / 2 * (∑ i, tg z (x i) - z_m z) ^ 2 + VS x) * ψ x ^ 2 ≤
      ∫ x, (molecule 46 23 nuclei).potential x * ψ x ^ 2 := by
    refine integral_mono_ae (by fun_prop) (by fun_prop) ?_
    --> ⊢ (fun x => …) ≤ᵐ[volume] fun x => …
    filter_upwards [potential_ge hb hJ hr] with x hx
    --> x : Config 46
    --> hx : r_const + ∑ i, (∑ t ∈ range nT, co_v t * tg t (x i) - ∑ a ∈ range 10, r_y a * (1 / ‖x i - pt (nuc_X a)‖ ^ 2)) + ∑ z ∈ range nZ, z_sw z ^ 2 / 2 * (∑ i, tg z (x i) - z_m z) ^ 2 + ∑ i, ∑ j < i, KS (x i) (x j) ≤ (molecule 46 23 nuclei).potential x
    --> ⊢ (r_const + ∑ i, v (x i) + ∑ z ∈ range nZ, z_sw z ^ 2 / 2 * (∑ i, tg z (x i) - z_m z) ^ 2 + VS x) * ψ x ^ 2 ≤ (molecule 46 23 nuclei).potential x * ψ x ^ 2
    rw [hv]; /-> ⊢ (r_const + ∑ i, (fun y => pot co_v y - ∑ a ∈ range 10, r_y a * (1 / ‖y - pt (nuc_X a)‖ ^ 2)) (x i) + … + VS x) * ψ x ^ 2 ≤ … -/ exact mul_le_mul_of_nonneg_right hx (sq_nonneg _)
  simp only [add_mul, sum_mul, mul_assoc (z_sw _ ^ 2 / 2)] at P
  --> P : ∫ (x : Config 46), r_const * ψ x ^ 2 + ∑ i, v (x i) * ψ x ^ 2 + ∑ x_1 ∈ range nZ, z_sw x_1 ^ 2 / 2 * ((∑ i, tg x_1 (x i) - z_m x_1) ^ 2 * ψ x ^ 2) + VS x * ψ x ^ 2 ≤ …
  rw [integral_add (by fun_prop) (by fun_prop), integral_add (by fun_prop) (by fun_prop), integral_add (by fun_prop) (by fun_prop),
    integral_finsetSum _ fun _ _ => by fun_prop, integral_finsetSum _ fun _ _ => by fun_prop] at P
  --> P : (((∫ (a : Config 46), r_const * ψ a ^ 2) + ∑ i, ∫ (a : Config 46), v (a i) * ψ a ^ 2) + ∑ i ∈ range nZ, ∫ (a : Config 46), z_sw i ^ 2 / 2 * ((∑ i_1, tg i (a i_1) - z_m i) ^ 2 * ψ a ^ 2)) + ∫ (a : Config 46), VS a * ψ a ^ 2 ≤ …
  have eN (z : ℕ) := opN_sq (f := tg z) hP rψ (rapid_tg z).measurable (gs_le (t_exp_pos _)) (z_m z)
  --> eN : ∀ (z : ℕ), ⟪opN (Fock.embed 23 ψ) (tg z) (z_m z), opN (Fock.embed 23 ψ) (tg z) (z_m z)⟫ = ∫ (x : Config 46), (∑ i, tg z (x i) - z_m z) ^ 2 * ψ x ^ 2
  simp only [integral_const_mul, h1, ← eN] at P
  --> P : (r_const * 1 + …) + ∑ x ∈ range nZ, z_sw x ^ 2 / 2 * ⟪opN (Fock.embed 23 ψ) (tg x) (z_m x), opN (Fock.embed 23 ψ) (tg x) (z_m x)⟫ + ∫ (a : Config 46), VS a * ψ a ^ 2 ≤ …
  rw [sum_groups hG] at P
  --> P : … + ∑ g ∈ range nG, ∑ z ∈ range (g_cnt g), z_sw (g_st g + z) ^ 2 / 2 * ⟪opN (Fock.embed 23 ψ) (tg (g_st g + z)) (z_m (g_st g + z)), opN (Fock.embed 23 ψ) (tg (g_st g + z)) (z_m (g_st g + z))⟫ + ∫ (a : Config 46), VS a * ψ a ^ 2 ≤ …
  have M := suml fun g l => gform_many hG l _ n1
  --> M : ∑ k ∈ range nG, gform (gam (Fock.embed 23 ψ)) k ≤ ∑ k ∈ range nG, (∑ z ∈ range (g_cnt k), z_sw (g_st k + z) ^ 2 / 2 * ⟪opN (Fock.embed 23 ψ) (tg (g_st k + z)) (z_m (g_st k + z)), opN (Fock.embed 23 ψ) (tg (g_st k + z)) (z_m (g_st k + z))⟫ + g_const k)
  rw [sum_add_distrib] at M
  --> M : … ≤ ∑ x ∈ range nG, ∑ z ∈ range (g_cnt x), z_sw (g_st x + z) ^ 2 / 2 * ⟪opN (Fock.embed 23 ψ) (tg (g_st x + z)) (z_m (g_st x + z)), opN (Fock.embed 23 ψ) (tg (g_st x + z)) (z_m (g_st x + z))⟫ + ∑ x ∈ range nG, g_const x
  have O : ∑ i ∈ range nO, gam (Fock.embed 23 ψ) (cmb nM id (o_C i)) (cmb nM id (o_C i)) ≤ 2 * o_tr := by
    rw [o_tr, mul_sum]
    --> ⊢ … ≤ ∑ i ∈ range nO, 2 * ∑ p ∈ range nM, o_C i p * ∑ q ∈ range nM, b_S p q * o_C i q
    exact suml fun i _ => (gam_le hP rψ h1 (rapid_cmb _ _ _)).trans_eq (by rw [cmb_ov, bil_eq]; /-> i : ℕ;  x✝ : i < nO  ⊢ 2 * ∑ i_1 ∈ range nM, o_C i i_1 * ∑ j ∈ range nM, b_S (id i_1) (id j) * o_C i j = … -/ rfl)
  have L := ((Lf.mean rψ (Weight.const 1)).mul (-(Lkin * Lkap))).le ((((((Lf.grad hψ).mul (1 / 2)).add (Lf.mean rψ wv)).add
    (Lf.sum (n := nG) fun g _ => gform_lift hP rψ g)).add (Lf.sum (n := 6) fun a _ => jform_lift hP rψ a)).add
    (Lf.sum (n := nO) fun i _ => Lf.gam hP rψ (rapid_cmb nM id (o_C i)) (rapid_cmb nM id (o_C i)))) hψ fun u hu => by
      --> u : Space → ℝ;  hu : Test u
      --> ⊢ -(Lkin * Lkap) * ∫ (y : Space), 1 * u y ^ 2 ≤ ((1 / 2 * ∫ (y : Space), gradSq u y) + ∫ (y : Space), v y * u y ^ 2) + ∑ a ∈ range nG, gform (gu u) a + ∑ a ∈ range 6, jform (gu u) (It (j_t a) u) a + ∑ a ∈ range nO, gu u (cmb nM id (o_C a)) (cmb nM id (o_C a))
      have k := one_body hb hs hg hp hc hG hJ h hu.trial
      --> k : 0 ≤ (Lkin * BB u u + ∫ (x : Space), pot co_v x * u x ^ 2) + ∑ g ∈ range nG, gform (gu u) g + ∑ a ∈ range 6, jform (gu u) (It (j_t a) u) a + ∑ i ∈ range nO, gu u (cmb nM id (o_C i)) (cmb nM id (o_C i))
      have H := suml fun a ha => mul_le_mul_of_nonneg_left (hardy hu (pt (nuc_X a))) (hr.2.2.2.2.2.1 a ha).1.le
      --> H : ∑ k ∈ range 10, r_y k * ∫ (x : Space), 1 / ‖x - pt (nuc_X k)‖ ^ 2 * u x ^ 2 ≤ ∑ k ∈ range 10, r_y k * (4 * ∫ (x : Space), gradSq u x)
      rw [← sum_mul] at H
      --> H : … ≤ (∑ i ∈ range 10, r_y i) * (4 * ∫ (x : Space), gradSq u x)
      rw [BB, form₁_self (.const _) hu.trial, integral_const_mul] at k
      --> k : 0 ≤ (Lkin * ((∫ (x : Space), gradSq u x) / 2 + Lkap * ∫ (a : Space), u a ^ 2) + ∫ (x : Space), pot co_v x * u x ^ 2) + ∑ g ∈ range nG, gform (gu u) g + … + …
      simp only [hv, sub_mul, one_mul]
      --> ⊢ -(Lkin * Lkap) * ∫ (y : Space), u y ^ 2 ≤ ((1 / 2 * ∫ (y : Space), gradSq u y) + ∫ (y : Space), pot co_v y * u y ^ 2 - (∑ a ∈ range 10, r_y a * (1 / ‖y - pt (nuc_X a)‖ ^ 2)) * u y ^ 2) + ∑ a ∈ range nG, gform (gu u) a + … + …
      rw [integral_sub (by fun_prop) (by fun_prop), int_sum _ fun _ _ => by fun_prop]
      --> ⊢ … ≤ (1 / 2 * ∫ (y : Space), gradSq u y) + ((∫ (a : Space), pot co_v a * u a ^ 2) - ∑ p ∈ range 10, r_y p * ∫ (x : Space), 1 / ‖x - pt (nuc_X p)‖ ^ 2 * u x ^ 2) + ∑ a ∈ range nG, gform (gu u) a + … + …
      unfold Lkin at *
      --> k : 0 ≤ ((1 - 8 * ∑ a ∈ range 10, r_y a) * … + ∫ (x : Space), pot co_v x * u x ^ 2) + ∑ g ∈ range nG, gform (gu u) g + … + …
      --> ⊢ -((1 - 8 * ∑ a ∈ range 10, r_y a) * Lkap) * ∫ (y : Space), u y ^ 2 ≤ …
      linarith only [k, H]
  --> L : -(Lkin * Lkap) * ∑ i, ∫ (x : Config 46), 1 * ψ x ^ 2 ≤ ((1 / 2 * ∑ i, ∫ (x : Config 46), gradSqOf i ψ x) + ∑ i, ∫ (x : Config 46), v (x i) * ψ x ^ 2) + ∑ a ∈ range nG, gform (gam (Fock.embed 23 ψ)) a + ∑ a ∈ range 6, jform (gam (Fock.embed 23 ψ)) (∑ i, ∫ (x : Config 46), tg (j_t a) (x i) * ψ x ^ 2) a + ∑ a ∈ range nO, gam (Fock.embed 23 ψ) (cmb nM id (o_C a)) (cmb nM id (o_C a))
  simp only [one_mul, h1, sum_const, card_univ, Fintype.card_fin, nsmul_eq_mul, Nat.cast_ofNat] at L
  --> L : -(Lkin * Lkap) * (46 * 1) ≤ …
  rw [energy_eq hW hψ.trial, Elow]
  --> ⊢ r_const - ∑ g ∈ range nG, g_const g - ∑ a ∈ range 6, j_const a - 46 * (Lkin * Lkap) - 2 * o_tr ≤ ∑ i, (∫ (x : Config 46), gradSqOf i ψ x) / (2 * (molecule 46 23 nuclei).mass i) + ∫ (x : Fin 46 → Space), (molecule 46 23 nuclei).potential x * ψ x ^ 2
  simp only [show ∀ i, (molecule 46 23 nuclei).mass i = 1 from fun _ => rfl, ← sum_div]
  --> ⊢ … ≤ (∑ i, ∫ (x : Config 46), gradSqOf i ψ x) / (2 * 1) + …
  linarith only [P, M, O, L, gem_many hJ hP hψ n1]

end PA
end

-- Module Eri
section
namespace PA
open Finset Numerics Real QM

theorem boys_le (n) {x : ℝ} (h : 0 ≤ x) : boys n x ≤ 1 :=
  (boys_antitone n h).trans (by rw [boys_at_zero, div_le_one (by positivity)]; simp)

theorem abs_boys (n) {x : ℝ} (h : 0 ≤ x) : |boys n x| ≤ 1 := (abs_of_nonneg (boys_nonneg n x)).trans_le (boys_le n h)

theorem int01_le {f : ℝ → ℝ} {C : ℝ} (h : ∀ t, 0 ≤ t → t ^ 2 ≤ 1 → |f t| ≤ C) : |∫ t in (0 : ℝ)..1, f t| ≤ C := by
  simpa using intervalIntegral.norm_integral_le_of_norm_le_const (a := 0) (b := 1) (f := f) (C := C) fun t ht => by
    --> t : ℝ;  ht : t ∈ Set.uIoc 0 1  ⊢ ‖f t‖ ≤ C
    rw [Set.uIoc_of_le zero_le_one] at ht
    --> ht : t ∈ Set.Ioc 0 1
    exact h t ht.1.le (pow_le_one₀ ht.1.le ht.2)

theorem boys_lip {x y : ℝ} (hx : 0 ≤ x) (hy : 0 ≤ y) : |boys 0 x - boys 0 y| ≤ |x - y| := by
  rw [boys, boys, ← intervalIntegral.integral_sub (Continuous.intervalIntegrable (by fun_prop) _ _)
    (Continuous.intervalIntegrable (by fun_prop) _ _)]
  refine int01_le fun t _ t1 => ?_
  simp only [mul_zero, pow_zero, one_mul, neg_mul]
  refine (exp_lip (by positivity) (by positivity)).trans ?_
  rw [← sub_mul, abs_mul, abs_sq]; exact mul_le_of_le_one_right (abs_nonneg _) t1

theorem boys_taylor {x d : ℝ} (hx : 0 ≤ x) (d0 : 0 ≤ d) (d1 : d ≤ 1 / 4096) :
    |boys 0 (x + d) - (boys 0 x + d * d / 2 * boys 2 x - d * boys 1 x)| ≤ 3.3e-12 := by
  have I {f : ℝ → ℝ} (h : Continuous f) := h.intervalIntegrable (μ := volume) 0 1
  --> I : ∀ {f : ℝ → ℝ}, Continuous f → IntervalIntegrable f volume 0 1
  simp only [boys, ← intervalIntegral.integral_const_mul]
  rw [← intervalIntegral.integral_add (I (by fun_prop)) (I (by fun_prop)), ← intervalIntegral.integral_sub (I (by fun_prop)) (I (by fun_prop)),
    ← intervalIntegral.integral_sub (I (by fun_prop)) (I (by fun_prop))]
  refine int01_le fun t _ t1 => ?_
  --> t : ℝ;  x✝ : 0 ≤ t;  t1 : t ^ 2 ≤ 1
  --> ⊢ |t ^ (2 * 0) * rexp (-(x + d) * t ^ 2) - (t ^ (2 * 0) * rexp (-x * t ^ 2) + d * d / 2 * (t ^ (2 * 2) * rexp (-x * t ^ 2)) - d * (t ^ (2 * 1) * rexp (-x * t ^ 2)))| ≤ 33e-13
  have a : |-d * t ^ 2| ≤ 1 / 4096 := by rw [abs_le]; /-> ⊢ -(1 / 4096) ≤ -d * t ^ 2 ∧ -d * t ^ 2 ≤ 1 / 4096 -/ constructor <;> nlinarith [sq_nonneg t]
  have b := (Real.exp_bound (x := -d * t ^ 2) (a.trans (by norm_num)) (n := 3) (by norm_num)).trans
    (mul_le_mul_of_nonneg_right (pow_le_pow_left₀ (abs_nonneg _) a 3) (by positivity))
  --> b : |rexp (-d * t ^ 2) - ∑ m ∈ range 3, (-d * t ^ 2) ^ m / ↑m.factorial| ≤ (1 / 4096) ^ 3 * (↑(Nat.succ 3) / (↑(Nat.factorial 3) * ↑3))
  have c := mul_le_mul (abs_exp_neg (y := x * t ^ 2) (by positivity)) b (abs_nonneg _) zero_le_one
  --> c : |rexp (-(x * t ^ 2))| * |rexp (-d * t ^ 2) - ∑ m ∈ range 3, (-d * t ^ 2) ^ m / ↑m.factorial| ≤ 1 * ((1 / 4096) ^ 3 * (↑(Nat.succ 3) / (↑(Nat.factorial 3) * ↑3)))
  rw [← abs_mul] at c
  --> c : |rexp (-(x * t ^ 2)) * (rexp (-d * t ^ 2) - …)| ≤ …
  refine le_of_eq_of_le (congrArg _ ?_) (c.trans (by norm_num [Nat.factorial]))
  --> ⊢ … = rexp (-(x * t ^ 2)) * (rexp (-d * t ^ 2) - ∑ m ∈ range 3, (-d * t ^ 2) ^ m / ↑m.factorial)
  rw [neg_add, add_mul, exp_add]; simp [sum_range_succ]; /-> ⊢ rexp (-(x * t ^ 2)) * rexp (-(d * t ^ 2)) - (rexp (-(x * t ^ 2)) + d * d / 2 * (t ^ 4 * rexp (-(x * t ^ 2))) - d * (t ^ 2 * rexp (-(x * t ^ 2)))) = rexp (-(x * t ^ 2)) * (rexp (-(d * t ^ 2)) - (1 + -(d * t ^ 2) + (d * t ^ 2) ^ 2 / 2)) -/ ring

theorem F_spec (n : ℕ) : |fv (e_F n) - boys 0 (fv n)| ≤ 3.4e-12 := by
  have p : (0 : ℝ) ≤ (n / 1099511627776 : ℕ) / 4096 := by positivity
  have d0 := fv_nonneg (n % 1099511627776)
  --> d0 : 0 ≤ fv (n % 1099511627776)
  have d1 : fv (n % 1099511627776) ≤ 1 / 4096 :=
    (fv_le.2 (Nat.mod_lt n (by norm_num : 0 < 1099511627776)).le).trans (by norm_num [fv])
  have e : (n : ℝ) = 1099511627776 * (n / 1099511627776 : ℕ) + (n % 1099511627776 : ℕ) := by norm_cast; /-> ⊢ n = 1099511627776 * (n / 1099511627776) + n % 1099511627776 -/ omega
  have e2 : fv n = (n / 1099511627776 : ℕ) / 4096 + fv (n % 1099511627776) := by unfold fv; /-> ⊢ ↑n / 4503599627370496 = ↑(n / 1099511627776) / 4096 + ↑(n % 1099511627776) / 4503599627370496 -/ linarith
  have t := abs_le.1 (boys_taylor p d0 d1)
  rw [← e2] at t
  have nn := boys_nonneg 0 (fv n)
  --> nn : 0 ≤ boys 0 (fv n)
  unfold e_F e_T e_top
  generalize ((n / 1099511627776 : ℕ) : ℝ) / 4096 = x at *
  --> x : ℝ;  p : 0 ≤ x;  e2 : fv n = x + fv (n % 1099511627776)
  --> t : -33e-13 ≤ boys 0 (fv n) - (boys 0 x + fv (n % 1099511627776) * fv (n % 1099511627776) / 2 * boys 2 x - fv (n % 1099511627776) * boys 1 x) ∧ boys 0 (fv n) - (boys 0 x + fv (n % 1099511627776) * fv (n % 1099511627776) / 2 * boys 2 x - fv (n % 1099511627776) * boys 1 x) ≤ 33e-13
  --> ⊢ |fv (fx_rnd (qm_boys_down 0 (2 - 0) x (rexp (-x)) (boys 2 x) / if 0 = 2 then 2 else 1) + fx_mul (fx_mul (n % 1099511627776) (n % 1099511627776)) (fx_rnd (qm_boys_down 2 (2 - 2) x (rexp (-x)) (boys 2 x) / if 2 = 2 then 2 else 1)) - fx_mul (n % 1099511627776) (fx_rnd (qm_boys_down 1 (2 - 1) x (rexp (-x)) (boys 2 x) / if 1 = 2 then 2 else 1))) - boys 0 (fv n)| ≤ 34e-13
  generalize n % 1099511627776 = d at *
  --> d : ℕ;  d0 : 0 ≤ fv d;  d1 : fv d ≤ 1 / 4096;  e : ↑n = 1099511627776 * ↑(n / 1099511627776) + ↑d
  --> e2 : fv n = x + fv d
  --> t : -33e-13 ≤ boys 0 (fv n) - (boys 0 x + fv d * fv d / 2 * boys 2 x - fv d * boys 1 x) ∧ boys 0 (fv n) - (boys 0 x + fv d * fv d / 2 * boys 2 x - fv d * boys 1 x) ≤ 33e-13
  --> ⊢ |fv (… + fx_mul (fx_mul d d) … - fx_mul d …) - boys 0 (fv n)| ≤ 34e-13
  rw [boys_down (by norm_num), boys_down (by norm_num), boys_down (by norm_num), if_neg (by norm_num), if_pos rfl,
    if_neg (by norm_num), div_one, div_one]
  --> ⊢ |fv (fx_rnd (boys 0 x) + fx_mul (fx_mul d d) (fx_rnd (boys 2 x / 2)) - fx_mul d (fx_rnd (boys 1 x))) - boys 0 (fv n)| ≤ 34e-13
  have r (k) := rnd_spec (boys_nonneg k x) ((boys_le k p).trans (by norm_num))
  --> r : ∀ (k : ℕ), |fv (fx_rnd (boys k x)) - boys k x| ≤ 12e-17
  have b0 := boys_nonneg 2 x
  --> b0 : 0 ≤ boys 2 x
  have b1 := boys_le 2 p
  --> b1 : boys 2 x ≤ 1
  have z : |fv d - fv d| ≤ 0 := by simp
  have o : |fv d| ≤ 1 := by rw [abs_of_nonneg d0]; /-> ⊢ fv d ≤ 1 -/ linarith
  have a := abs_le.1 (r 0)
  --> a : -12e-17 ≤ fv (fx_rnd (boys 0 x)) - boys 0 x ∧ fv (fx_rnd (boys 0 x)) - boys 0 x ≤ 12e-17
  have b := abs_le.1 (near_mul z (r 1) o (abs_boys 1 p))
  --> b : -(45e-17 + 0 * 1 + 1 * 12e-17 + 0 * 12e-17) ≤ fv (fx_mul d (fx_rnd (boys 1 x))) - fv d * boys 1 x ∧ fv (fx_mul d (fx_rnd (boys 1 x))) - fv d * boys 1 x ≤ 45e-17 + 0 * 1 + 1 * 12e-17 + 0 * 12e-17
  have c := abs_le.1 (near_mul (X := 1) (Y := 1) (near_mul z z o o) (rnd_spec (x := boys 2 x / 2) (by linarith) (by linarith))
    (by rw [abs_mul_self]; nlinarith) (by rw [abs_le]; /-> ⊢ -1 ≤ boys 2 x / 2 ∧ boys 2 x / 2 ≤ 1 -/ constructor <;> linarith))
  --> c : -(45e-17 + (45e-17 + 0 * 1 + 1 * 0 + 0 * 0) * 1 + 1 * 12e-17 + (45e-17 + 0 * 1 + 1 * 0 + 0 * 0) * 12e-17) ≤ fv (fx_mul (fx_mul d d) (fx_rnd (boys 2 x / 2))) - fv d * fv d * (boys 2 x / 2) ∧ fv (fx_mul (fx_mul d d) (fx_rnd (boys 2 x / 2))) - fv d * fv d * (boys 2 x / 2) ≤ 45e-17 + (45e-17 + 0 * 1 + 1 * 0 + 0 * 0) * 1 + 1 * 12e-17 + (45e-17 + 0 * 1 + 1 * 0 + 0 * 0) * 12e-17
  have key (u v : ℕ) (h : |fv u - fv v - boys 0 (fv n)| ≤ 3.4e-12) : |fv (u - v) - boys 0 (fv n)| ≤ 3.4e-12 := by
    rcases le_total u v with l | l
    --> l : u ≤ v
    · rw [Nat.sub_eq_zero_of_le l, fv_zero, abs_le]; /-> ⊢ -34e-13 ≤ 0 - boys 0 (fv n) ∧ 0 - boys 0 (fv n) ≤ 34e-13 -/ constructor <;> linarith [fv_le.2 l, (abs_le.1 h).1]
    --> l : v ≤ u
    · rwa [fv_sub (fv_le.2 l)]
  apply key
  --> ⊢ |fv (fx_rnd (boys 0 x) + …) - fv (fx_mul d (fx_rnd (boys 1 x))) - boys 0 (fv n)| ≤ 34e-13
  rw [fv_add, abs_le]; /-> ⊢ -34e-13 ≤ fv (fx_rnd (boys 0 x)) + fv (fx_mul (fx_mul d d) (fx_rnd (boys 2 x / 2))) - fv (fx_mul d (fx_rnd (boys 1 x))) - boys 0 (fv n) ∧ fv (fx_rnd (boys 0 x)) + fv (fx_mul (fx_mul d d) (fx_rnd (boys 2 x / 2))) - fv (fx_mul d (fx_rnd (boys 1 x))) - boys 0 (fv n) ≤ 34e-13 -/ constructor <;> linarith [a.1, a.2, b.1, b.2, c.1, c.2, t.1, t.2]

theorem F_near {n : ℕ} {x e : ℝ} (hx : 0 ≤ x) (h : |fv n - x| ≤ e) : |fv (e_F n) - boys 0 x| ≤ 3.4e-12 + e :=
  (abs_sub_le _ _ _).trans (add_le_add (F_spec n) ((boys_lip (fv_nonneg n) hx).trans h))

theorem boys_tail {ρ X : ℝ} (hρ : 1 ≤ ρ) (hX : 24 ≤ X) : |boys 0 X - ρ * boys 0 (ρ ^ 2 * X)| ≤ 2e-12 := by
  have I {f : ℝ → ℝ} (h : Continuous f) (a b) := h.intervalIntegrable (μ := volume) a b
  --> I : ∀ {f : ℝ → ℝ}, Continuous f → ∀ (a b : ℝ), IntervalIntegrable f volume a b
  have e : ρ * boys 0 (ρ ^ 2 * X) = ∫ t in (0 : ℝ)..ρ, exp (-X * t ^ 2) := by
    have := intervalIntegral.mul_integral_comp_mul_left (a := 0) (b := 1) (c := ρ) (f := fun t => exp (-X * t ^ 2))
    --> this : ρ * ∫ (x : ℝ) in 0..1, rexp (-X * (ρ * x) ^ 2) = ∫ (x : ℝ) in ρ * 0..ρ * 1, rexp (-X * x ^ 2)
    rw [mul_zero, mul_one] at this
    --> this : ρ * ∫ (x : ℝ) in 0..1, rexp (-X * (ρ * x) ^ 2) = ∫ (x : ℝ) in 0..ρ, rexp (-X * x ^ 2)
    rw [← this, boys]; congr 2; ext t; /-> t : ℝ  ⊢ t ^ (2 * 0) * rexp (-(ρ ^ 2 * X) * t ^ 2) = rexp (-X * (ρ * t) ^ 2) -/ ring_nf
  rw [abs_sub_comm, e, boys]
  simp only [mul_zero, pow_zero, one_mul]
  --> ⊢ |(∫ (t : ℝ) in 0..ρ, rexp (-X * t ^ 2)) - ∫ (t : ℝ) in 0..1, rexp (-X * t ^ 2)| ≤ 2e-12
  rw [intervalIntegral.integral_interval_sub_left (I (by fun_prop) _ _) (I (by fun_prop) _ _),
    abs_of_nonneg (intervalIntegral.integral_nonneg hρ fun _ _ => (exp_pos _).le)]
  --> ⊢ ∫ (u : ℝ) in 1..ρ, rexp (-X * u ^ 2) ≤ 2e-12
  refine (intervalIntegral.integral_mono_on (g := fun t => exp (-24 * t)) hρ (I (by fun_prop) _ _) (I (by fun_prop) _ _)
    fun t ht => exp_le_exp.2 (by nlinarith [ht.1, sq_nonneg t])).trans ?_
  --> ⊢ ∫ (u : ℝ) in 1..ρ, rexp (-24 * u) ≤ 2e-12
  rw [intervalIntegral.integral_comp_mul_left (fun t => exp t) (by norm_num), integral_exp, smul_eq_mul, mul_one]
  --> ⊢ (-24)⁻¹ * (rexp (-24 * ρ) - rexp (-24)) ≤ 2e-12
  have h1 : (2.7 : ℝ) ^ 24 ≤ exp 1 ^ 24 := by gcongr; linarith [exp_one_gt_d9]
  rw [← exp_nat_mul, mul_one, Nat.cast_ofNat] at h1
  --> h1 : 2.7 ^ 24 ≤ rexp 24
  have h2 : exp (-24) ≤ 4.6e-11 := by rw [exp_neg]; /-> ⊢ (rexp 24)⁻¹ ≤ 46e-12 -/ exact (inv_anti₀ (by positivity) h1).trans (by norm_num)
  linarith [exp_pos (-24 * ρ)]

theorem fv_mul (k n : ℕ) : fv (k * n) = k * fv n := by unfold fv; push_cast; /-> ⊢ ↑k * ↑n / 4503599627370496 = ↑k * (↑n / 4503599627370496) -/ ring

theorem go_spec {ρ : ℝ} (r0 : 1 / 2 ≤ ρ) (r1 : ρ ≤ 1) (K : ℕ) : ∀ (D : ℕ) (X e : ℝ), 0 ≤ X → fv D ≤ 100 → |fv D - X| ≤ e →
    4 ^ K * e ≤ 1 → |fv (e_go D K (fx_rnd (ρ ^ 2)) (fx_rnd ρ)) - 2 ^ K * ρ * boys 0 ((2 ^ K * ρ) ^ 2 * X)| ≤
      8 ^ K * (1.01 * e) + 2 ^ K * 6e-12 := by
  induction K with
  | zero =>
    --> ⊢ ∀ (D : ℕ) (X e : ℝ), 0 ≤ X → fv D ≤ 100 → |fv D - X| ≤ e → 4 ^ 0 * e ≤ 1 → |fv (e_go D 0 (fx_rnd (ρ ^ 2)) (fx_rnd ρ)) - 2 ^ 0 * ρ * boys 0 ((2 ^ 0 * ρ) ^ 2 * X)| ≤ 8 ^ 0 * (1.01 * e) + 2 ^ 0 * 6e-12
    intro D X e X0 hD h he
    --> D : ℕ;  X e : ℝ;  X0 : 0 ≤ X;  hD : fv D ≤ 100;  h : |fv D - X| ≤ e;  he : 4 ^ 0 * e ≤ 1
    have e0 := (abs_nonneg _).trans h
    --> e0 : 0 ≤ e
    have s : |ρ ^ 2| ≤ 1 := by rw [abs_sq]; /-> ⊢ ρ ^ 2 ≤ 1 -/ nlinarith
    rw [e_go, if_pos rfl]
    --> ⊢ |fv (fx_mul (fx_rnd ρ) (e_F (fx_mul D (fx_rnd (ρ ^ 2))))) - …| ≤ 8 ^ 0 * (1.01 * e) + 2 ^ 0 * 6e-12
    simp only [pow_zero, one_mul] at he ⊢
    --> he : e ≤ 1
    --> ⊢ |fv (fx_mul (fx_rnd ρ) (e_F (fx_mul D (fx_rnd (ρ ^ 2))))) - ρ * boys 0 (ρ ^ 2 * X)| ≤ 1.01 * e + 6e-12
    have a := near_mul (X := 101) h (rnd_spec (sq_nonneg ρ) (by nlinarith)) (by rw [abs_of_nonneg X0]; linarith [(abs_le.1 h).1]) s
    --> a : |fv (fx_mul D (fx_rnd (ρ ^ 2))) - X * ρ ^ 2| ≤ 45e-17 + e * 1 + 101 * 12e-17 + e * 12e-17
    rw [mul_comm X] at a
    --> a : |fv (fx_mul D (fx_rnd (ρ ^ 2))) - ρ ^ 2 * X| ≤ 45e-17 + e * 1 + 101 * 12e-17 + e * 12e-17
    exact (near_mul (X := 1) (rnd_spec (x := ρ) (by linarith) (by linarith)) (F_near (by positivity) a)
      (by rw [abs_le]; constructor <;> linarith) (abs_boys 0 (by positivity))).trans (by linarith)
  | succ K ih =>
    --> ih : ∀ (D : ℕ) (X e : ℝ), 0 ≤ X → fv D ≤ 100 → |fv D - X| ≤ e → 4 ^ K * e ≤ 1 → |fv (e_go D K (fx_rnd (ρ ^ 2)) (fx_rnd ρ)) - 2 ^ K * ρ * boys 0 ((2 ^ K * ρ) ^ 2 * X)| ≤ 8 ^ K * (1.01 * e) + 2 ^ K * 6e-12
    --> ⊢ ∀ (D : ℕ) (X e : ℝ), 0 ≤ X → fv D ≤ 100 → |fv D - X| ≤ e → 4 ^ (K + 1) * e ≤ 1 → |fv (e_go D (K + 1) (fx_rnd (ρ ^ 2)) (fx_rnd ρ)) - 2 ^ (K + 1) * ρ * boys 0 ((2 ^ (K + 1) * ρ) ^ 2 * X)| ≤ 8 ^ (K + 1) * (1.01 * e) + 2 ^ (K + 1) * 6e-12
    intro D X e X0 hD h he
    --> D : ℕ;  X e : ℝ;  X0 : 0 ≤ X;  hD : fv D ≤ 100;  h : |fv D - X| ≤ e;  he : 4 ^ (K + 1) * e ≤ 1
    have e0 := (abs_nonneg _).trans h
    --> e0 : 0 ≤ e
    have p2 : (1 : ℝ) ≤ 2 ^ K := one_le_pow₀ (by norm_num)
    have p4 : (1 : ℝ) ≤ 4 ^ (K + 1) := one_le_pow₀ (by norm_num)
    have p8 : (1 : ℝ) ≤ 8 ^ (K + 1) := one_le_pow₀ (by norm_num)
    have c : fv 112589990684262400 = 25 := by norm_num [fv]
    have h' := abs_le.1 h
    --> h' : -e ≤ fv D - X ∧ fv D - X ≤ e
    rw [e_go, if_neg (Nat.succ_ne_zero K), Nat.add_sub_cancel]
    --> ⊢ |fv (if 112589990684262400 ≤ D then e_F D else 2 * e_go (4 * D) K (fx_rnd (ρ ^ 2)) (fx_rnd ρ)) - …| ≤ …
    split_ifs with l
    --> l : 112589990684262400 ≤ D  ⊢ |fv (e_F D) - …| ≤ …
    · have := fv_le.2 l
      --> this : fv 112589990684262400 ≤ fv D
      refine ((abs_sub_le _ _ _).trans (add_le_add (F_near X0 h) (boys_tail (by rw [pow_succ]; nlinarith) (by nlinarith)))).trans ?_
      --> ⊢ 34e-13 + e + 2e-12 ≤ 8 ^ (K + 1) * (1.01 * e) + 2 ^ (K + 1) * 6e-12
      rw [pow_succ 2]; /-> ⊢ 34e-13 + e + 2e-12 ≤ 8 ^ (K + 1) * (1.01 * e) + 2 ^ K * 2 * 6e-12 -/ nlinarith
    --> l : ¬112589990684262400 ≤ D  ⊢ |fv (2 * …) - …| ≤ …
    · have := fv_le.2 (not_le.1 l).le
      --> this : fv D ≤ fv 112589990684262400
      have k := abs_le.1 (ih (4 * D) (4 * X) (4 * e) (by linarith) (by rw [fv_mul]; push_cast; /-> ⊢ 4 * fv D ≤ 100 -/ linarith)
        (by rw [fv_mul, abs_le]; push_cast; constructor <;> linarith) (by rw [pow_succ] at he; /-> he : 4 ^ K * 4 * e ≤ 1  ⊢ 4 ^ K * (4 * e) ≤ 1 -/ linarith))
      --> k : -(8 ^ K * (1.01 * (4 * e)) + 2 ^ K * 6e-12) ≤ fv (e_go (4 * D) K (fx_rnd (ρ ^ 2)) (fx_rnd ρ)) - 2 ^ K * ρ * boys 0 ((2 ^ K * ρ) ^ 2 * (4 * X)) ∧ fv (e_go (4 * D) K (fx_rnd (ρ ^ 2)) (fx_rnd ρ)) - 2 ^ K * ρ * boys 0 ((2 ^ K * ρ) ^ 2 * (4 * X)) ≤ 8 ^ K * (1.01 * (4 * e)) + 2 ^ K * 6e-12
      rw [show (2 ^ (K + 1) * ρ) ^ 2 * X = (2 ^ K * ρ) ^ 2 * (4 * X) by ring, fv_mul, abs_le, pow_succ 2, pow_succ 8]
      --> ⊢ -(8 ^ K * 8 * (1.01 * e) + 2 ^ K * 2 * 6e-12) ≤ ↑2 * fv (e_go (4 * D) K (fx_rnd (ρ ^ 2)) (fx_rnd ρ)) - 2 ^ K * 2 * ρ * boys 0 ((2 ^ K * ρ) ^ 2 * (4 * X)) ∧ ↑2 * fv (e_go (4 * D) K (fx_rnd (ρ ^ 2)) (fx_rnd ρ)) - 2 ^ K * 2 * ρ * boys 0 ((2 ^ K * ρ) ^ 2 * (4 * X)) ≤ 8 ^ K * 8 * (1.01 * e) + 2 ^ K * 2 * 6e-12
      push_cast
      --> ⊢ … ≤ 2 * … - … ∧ 2 * … - … ≤ …
      constructor <;> linarith [k.1, k.2]

theorem sq_spec {x y : ℝ} (hx : 0 ≤ x ∧ x ≤ 1) (hy : 0 ≤ y ∧ y ≤ 1) :
    |fv (e_sq (fx_rnd x) (fx_rnd y)) - (x - y) ^ 2| ≤ 1e-15 ∧ (x - y) ^ 2 ≤ 1 := by
  have a := abs_le.1 (rnd_spec hx.1 (by linarith))
  --> a : -12e-17 ≤ fv (fx_rnd x) - x ∧ fv (fx_rnd x) - x ≤ 12e-17
  have b := abs_le.1 (rnd_spec hy.1 (by linarith))
  --> b : -12e-17 ≤ fv (fx_rnd y) - y ∧ fv (fx_rnd y) - y ≤ 12e-17
  generalize fx_rnd x = m, fx_rnd y = n at *
  --> m n : ℕ;  a : -12e-17 ≤ fv m - x ∧ fv m - x ≤ 12e-17;  b : -12e-17 ≤ fv n - y ∧ fv n - y ≤ 12e-17
  --> ⊢ |fv (e_sq m n) - (x - y) ^ 2| ≤ 1e-15 ∧ (x - y) ^ 2 ≤ 1
  have e : fv (m - n + (n - m)) = |fv m - fv n| := by
    rcases le_total m n with l | l
    --> l : m ≤ n
    · rw [Nat.sub_eq_zero_of_le l, Nat.zero_add, fv_sub (fv_le.2 l), abs_sub_comm, abs_of_nonneg (sub_nonneg.2 (fv_le.2 l))]
    --> l : n ≤ m
    · rw [Nat.sub_eq_zero_of_le l, Nat.add_zero, fv_sub (fv_le.2 l), abs_of_nonneg (sub_nonneg.2 (fv_le.2 l))]
  have d : |fv (m - n + (n - m)) - abs (x - y)| ≤ 2.4e-16 :=
    e ▸ (abs_abs_sub_abs_le_abs_sub _ _).trans (by rw [abs_le]; /-> ⊢ -24e-17 ≤ fv m - fv n - (x - y) ∧ fv m - fv n - (x - y) ≤ 24e-17 -/ constructor <;> linarith)
  have o : |abs (x - y)| ≤ 1 := by rw [abs_abs, abs_le]; /-> ⊢ -1 ≤ x - y ∧ x - y ≤ 1 -/ constructor <;> linarith
  rw [← sq_abs, sq]
  --> ⊢ |fv (e_sq m n) - |x - y| * |x - y|| ≤ 1e-15 ∧ |x - y| * |x - y| ≤ 1
  exact ⟨(near_mul d d o o).trans (by norm_num), by nlinarith [abs_le.1 o]⟩

theorem gs_coulomb {a b : ℝ} {A B C : Space} (h : 0 < a + b) : ∫ x, 1 / ‖x - C‖ * (gs a A x * gs b B x) =
    gs_ov a b (‖A - B‖ ^ 2) * (2 / √π * (√(a + b) * boys 0 ((a + b) * ‖productCentre a A b B - C‖ ^ 2))) := by
  rw [← gs_overlap h]
  --> ⊢ … = (∫ (x : Space), gs a A x * gs b B x) * …
  simp only [gs_gto]
  --> ⊢ ∫ (x : Space), 1 / ‖x - C‖ * (gto a A 0 x * gto b B 0 x) = (∫ (x : Space), gto a A 0 x * gto b B 0 x) * …
  rw [gto_coulomb h, gto_overlap h]
  --> ⊢ (2 * π / (a + b) * hermiteSum a A 0 b B 0 fun t => hermiteCoulomb 0 (a + b) t (productCentre a A b B - C)) = (∏ k, qm_overlap a (A.ofLp k) (0 k) b (B.ofLp k) (0 k)) * …
  simp only [hermiteSum, Pi.zero_apply, zero_add, sum_range_one, hermiteCoulomb_zero, qm_overlap, Fin.prod_univ_three, nsq,
    Fin.sum_univ_three, PiLp.sub_apply, sqrt_div pi_pos.le]
  have p := sqrt_pos.2 pi_pos
  --> p : 0 < √π  ⊢ (long)
  have q := sqrt_pos.2 h
  --> q : 0 < √(a + b)  ⊢ (long)
  rw [show 2 * π / (a + b) = 2 * √π ^ 2 / √(a + b) ^ 2 by rw [sq_sqrt pi_pos.le, sq_sqrt h.le]]
  field_simp

theorem gs_repulsion {a b c d : ℝ} {A B C D : Space} (h : 0 < a + b) (k : 0 < c + d) :
    ∫ x, ∫ y, gs a A x * gs b B x * (gs c C y * gs d D y) / ‖x - y‖ =
    gs_ov a b (‖A - B‖ ^ 2) * gs_ov c d (‖C - D‖ ^ 2) * (2 / √π * (√((a + b) * (c + d) / (a + b + (c + d))) *
      boys 0 ((a + b) * (c + d) / (a + b + (c + d)) * ‖productCentre a A b B - productCentre c C d D‖ ^ 2))) := by
  rw [← gs_overlap h, ← gs_overlap k]
  --> ⊢ … = ((∫ (x : Space), gs a A x * gs b B x) * ∫ (x : Space), gs c C x * gs d D x) * …
  simp only [gs_gto]
  --> ⊢ ∫ (x : Space) (y : Space), gto a A 0 x * gto b B 0 x * (gto c C 0 y * gto d D 0 y) / ‖x - y‖ = ((∫ (x : Space), gto a A 0 x * gto b B 0 x) * ∫ (x : Space), gto c C 0 x * gto d D 0 x) * …
  rw [gto_repulsion h k, gto_overlap h, gto_overlap k]
  --> ⊢ (2 * π ^ 2 * √(π / (a + b + (c + d))) / ((a + b) * (c + d)) * hermiteSum a A 0 b B 0 fun t => hermiteSum c C 0 d D 0 fun s => (-1) ^ (s 0 + s 1 + s 2) * hermiteCoulomb 0 … (t + s) (productCentre a A b B - productCentre c C d D)) = ((∏ k, qm_overlap a (A.ofLp k) (0 k) b (B.ofLp k) (0 k)) * ∏ k, qm_overlap c (C.ofLp k) (0 k) d (D.ofLp k) (0 k)) * (2 / √π * (√((a + b) * (c + d) / (a + b + (c + d))) * …))
  simp only [hermiteSum, Pi.zero_apply, zero_add, sum_range_one, show (![0, 0, 0] + ![0, 0, 0] : Fin 3 → ℕ) = ![0, 0, 0] by decide,
    hermiteCoulomb_zero, qm_overlap, Fin.prod_univ_three, nsq, Fin.sum_univ_three, PiLp.sub_apply, sqrt_div pi_pos.le]
  rw [sqrt_div (by positivity), sqrt_mul h.le]
  generalize boys 0 _ = F
  --> F : ℝ  ⊢ (long)
  have p := sqrt_pos.2 pi_pos
  --> p : 0 < √π  ⊢ (long)
  have q := sqrt_pos.2 h
  --> q : 0 < √(a + b)  ⊢ (long)
  have r := sqrt_pos.2 k
  --> r : 0 < √(c + d)  ⊢ (long)
  have s := sqrt_pos.2 (add_pos h k)
  --> s : 0 < √(a + b + (c + d))  ⊢ (long)
  rw [show π ^ 2 = (√π ^ 2) ^ 2 by rw [sq_sqrt pi_pos.le], show (a + b) * (c + d) = √(a + b) ^ 2 * √(c + d) ^ 2 by rw [sq_sqrt h.le, sq_sqrt k.le],
    show (![0, 0, 0] : Fin 3 → ℕ) 0 + (![0, 0, 0] : Fin 3 → ℕ) 1 + (![0, 0, 0] : Fin 3 → ℕ) 2 = 0 from rfl]
  field_simp

end PA
end

-- Module Wall
section
namespace PA
open Finset Real QM Filter Topology

noncomputable def outer (b : ℝ) (y : Space) : ℝ := 1 - (Set.Ioo (-b) b).indicator 1 (y 0)

theorem outer_eq (b y) : outer b y = if |y 0| < b then 0 else 1 := by
  simp only [outer, Set.indicator_apply, Set.mem_Ioo, ← abs_lt]; /-> ⊢ (1 - if |y.ofLp 0| < b then 1 (y.ofLp 0) else 0) = if |y.ofLp 0| < b then 0 else 1 -/ split_ifs <;> simp

@[fun_prop] theorem slow_outer (b) : Slow (outer b) :=
  .of_bounded (measurable_const.sub ((measurable_const.indicator measurableSet_Ioo).comp (by fun_prop))) 1
    fun y => by rw [outer_eq]; /-> ⊢ |if |y.ofLp 0| < b then 0 else 1| ≤ 1 -/ split_ifs <;> simp

/-- A free trial state, cut off smoothly in front of the wall, bounds the confined energy. -/
theorem confined_bounds {Lo U b V : ℝ} (low : AtLeast (molecule 46 23 nuclei) Lo) (hb : b < 3) (hU : Lo ≤ U)
    (hV : (π / 2 / (3 - b)) ^ 2 / 2 + (U - Lo) ≤ V) {ψ : Config 46 → ℝ} (hψ : Trial ψ) (hP : Pauli 23 ψ)
    (h : (molecule 46 23 nuclei).energy ψ + V * (∫ x, (∑ i, outer b (x i)) * ψ x ^ 2) < U * ∫ x, ψ x ^ 2) :
    Claim Lo ∧ ¬Claim U := by
  have reg := regular_molecule 46 23 nuclei
  --> reg : Regular (molecule 46 23 nuclei)
  have b3 := sub_pos.2 hb
  --> b3 : 0 < 3 - b
  obtain ⟨L, hL⟩ : ∃ L, L = π / 2 / (3 - b) := ⟨_, rfl⟩
  have L0 : 0 < L := by rw [hL]; /-> ⊢ 0 < π / 2 / (3 - b) -/ positivity
  rw [← hL] at hV
  --> hV : L ^ 2 / 2 + (U - Lo) ≤ V
  obtain ⟨Θ, hΘ⟩ : ∃ Θ : Config 46 → ℝ, Θ = fun x => min (π / 2) (∑ i, L * max (|x i 0| - b) 0) := ⟨_, rfl⟩
  have tΘ : Tempered Θ := by rw [hΘ]; /-> ⊢ Tempered fun x => min (π / 2) (∑ i, L * max (|(x i).ofLp 0| - b) 0) -/ fun_prop
  have sym (f : ℝ → ℝ) : Pauli 23 fun x => f (Θ x) * ψ x := fun i j n s x => by
    --> f : ℝ → ℝ;  i j : Fin 46;  n : i ≠ j;  s : ↑i < 23 ↔ ↑j < 23;  x : Fin 46 → Space
    --> ⊢ (fun x => f (Θ x) * ψ x) (x ∘ ⇑(Equiv.swap i j)) = -(fun x => f (Θ x) * ψ x) x
    have : Θ (x ∘ Equiv.swap i j) = Θ x := by
      rw [hΘ]; /-> ⊢ (fun x => min (π / 2) (∑ i, L * max (|(x i).ofLp 0| - b) 0)) (x ∘ ⇑(Equiv.swap i j)) = (fun x => min (π / 2) (∑ i, L * max (|(x i).ofLp 0| - b) 0)) x -/ exact congrArg _ (Equiv.sum_comp (Equiv.swap i j) fun i => L * max (|x i 0| - b) 0)
    simp only [this, hP i j n s x, mul_neg]
  have adm := admits_confined (region := region) (ψ := fun x => cos (Θ x) * ψ x) (by fun_prop) (sym cos) fun x hx i => by
    --> x : Config 46;  hx : cos (Θ x) * ψ x ≠ 0;  i : Fin 46  ⊢ x i ∈ region
    by_contra o
    --> o : x i ∉ region  ⊢ False
    have o : 3 ≤ |x i 0| := not_lt.1 o
    have : Θ x = π / 2 := by
      rw [hΘ]
      --> ⊢ (fun x => min (π / 2) (∑ i, L * max (|(x i).ofLp 0| - b) 0)) x = π / 2
      refine min_eq_left (le_trans ?_ (single_le_sum (fun _ _ => by positivity) (mem_univ i)))
      --> ⊢ π / 2 ≤ L * max (|(x i).ofLp 0| - b) 0
      rw [← div_mul_cancel₀ (π / 2) b3.ne', ← hL]; gcongr; /-> ⊢ 3 - b ≤ max (|(x i).ofLp 0| - b) 0 -/ exact le_max_of_le_left (by linarith)
    simp [this] at hx
  --> adm : Admits (fun φ => Pauli 23 φ ∧ ∀ (x : Config 46), φ x ≠ 0 → ∀ (i : Fin 46), x i ∈ region) fun x => cos (Θ x) * ψ x
  have out := low.admits reg.weight ((smoothable_pauli 23).admits (ψ := fun x => sin (Θ x) * ψ x) (by fun_prop) (sym sin))
  --> out : Lo * ∫ (x : Config 46), (sin (Θ x) * ψ x) ^ 2 ≤ (molecule 46 23 nuclei).energy fun x => sin (Θ x) * ψ x
  have o0 (y) : 0 ≤ outer b y := by rw [outer_eq]; /-> ⊢ 0 ≤ if |y.ofLp 0| < b then 0 else 1 -/ split_ifs <;> simp
  have s2 (x) : sin (Θ x) ^ 2 ≤ ∑ i, outer b (x i) := by
    by_cases a : ∀ i, |x i 0| < b
    --> a : ∀ (i : Fin 46), |(x i).ofLp 0| < b
    · have : Θ x = 0 := by simp [hΘ, max_eq_right (sub_nonpos.2 (a _).le)]; /-> ⊢ 0 ≤ π / 2 -/ positivity
      rw [this]; /-> ⊢ sin 0 ^ 2 ≤ ∑ i, outer b (x i) -/ simpa using sum_nonneg fun i _ => o0 (x i)
    --> a : ¬∀ (i : Fin 46), |(x i).ofLp 0| < b
    obtain ⟨i, hi⟩ := not_forall.1 a
    --> i : Fin 46;  hi : ¬|(x i).ofLp 0| < b
    exact (sin_sq_le_one _).trans (le_trans (by rw [outer_eq, if_neg hi]) (single_le_sum (fun i _ => o0 (x i)) (mem_univ i)))
  have slope (x) (d : DifferentiableAt ℝ Θ x) (i k) : |pd (unitOf i k) Θ x| ≤ if k = 0 then L * outer b (x i) else 0 := by
    have D : HasDerivAt (fun t : ℝ => Θ (x + t • unitOf i k)) (pd (unitOf i k) Θ x) 0 := d.hasFDerivAt.hasLineDerivAt _
    have lip (t : ℝ) : |Θ (x + t • unitOf i k) - Θ x| ≤ L * |max (|x i 0 + if k = 0 then t else 0| - b) 0 - max (|x i 0| - b) 0| := by
      rw [hΘ]
      --> ⊢ |(fun x => min (π / 2) (∑ i, L * max (|(x i).ofLp 0| - b) 0)) (x + t • unitOf i k) - (fun x => min (π / 2) (∑ i, L * max (|(x i).ofLp 0| - b) 0)) x| ≤ …
      refine (abs_min_sub_min_le_max _ _ _ _).trans (max_le (by simp; positivity) ?_)
      --> ⊢ |∑ i_1, L * max (|((x + t • unitOf i k) i_1).ofLp 0| - b) 0 - ∑ i, L * max (|(x i).ofLp 0| - b) 0| ≤ …
      rw [← sum_sub_distrib, sum_eq_single i (fun j _ n => by simp [unitOf, n]) (by simp), ← mul_sub, abs_mul, abs_of_pos L0]
      --> ⊢ L * |max (|((x + t • unitOf i k) i).ofLp 0| - b) 0 - max (|(x i).ofLp 0| - b) 0| ≤ …
      simp [unitOf, unit, eq_comm]
    have := o0 (x i)
    --> this : 0 ≤ outer b (x i)
    refine D.le_of_lip' (by split_ifs <;> positivity) ?_
    --> ⊢ ∀ᶠ (x_1 : ℝ) in 𝓝 0, ‖Θ (x + x_1 • unitOf i k) - Θ (x + 0 • unitOf i k)‖ ≤ (if k = 0 then L * outer b (x i) else 0) * ‖x_1 - 0‖
    simp only [zero_smul, add_zero, sub_zero, norm_eq_abs]
    --> ⊢ ∀ᶠ (x_1 : ℝ) in 𝓝 0, |Θ (x + x_1 • unitOf i k) - Θ x| ≤ (if k = 0 then L * outer b (x i) else 0) * |x_1|
    by_cases hk : k = 0
    swap
    --> hk : ¬k = 0
    · exact .of_forall fun t => (lip t).trans (by simp [hk])
    --> hk : k = 0
    simp only [if_pos hk, outer_eq] at lip ⊢
    --> lip : ∀ (t : ℝ), |Θ (x + t • unitOf i k) - Θ x| ≤ L * |max (|(x i).ofLp 0 + t| - b) 0 - max (|(x i).ofLp 0| - b) 0|
    --> ⊢ ∀ᶠ (x_1 : ℝ) in 𝓝 0, |Θ (x + x_1 • unitOf i k) - Θ x| ≤ (L * if |(x i).ofLp 0| < b then 0 else 1) * |x_1|
    split_ifs with a
    --> a : |(x i).ofLp 0| < b  ⊢ ∀ᶠ (x_1 : ℝ) in 𝓝 0, |Θ (x + x_1 • unitOf i k) - Θ x| ≤ L * 0 * |x_1|
    · filter_upwards [(by fun_prop : ContinuousAt (fun t : ℝ => |x i 0 + t|) 0).eventually_lt (g := fun _ => b) continuousAt_const (by simpa)] with t ht
      --> t : ℝ;  ht : |(x i).ofLp 0 + t| < b  ⊢ |Θ (x + t • unitOf i k) - Θ x| ≤ L * 0 * |t|
      exact (lip t).trans (by simp [max_eq_right (sub_nonpos.2 a.le), max_eq_right (sub_nonpos.2 ht.le)])
    --> a : ¬|(x i).ofLp 0| < b  ⊢ ∀ᶠ (x_1 : ℝ) in 𝓝 0, |Θ (x + x_1 • unitOf i k) - Θ x| ≤ L * 1 * |x_1|
    · refine .of_forall fun t => (lip t).trans ?_
      --> t : ℝ  ⊢ L * |max (|(x i).ofLp 0 + t| - b) 0 - max (|(x i).ofLp 0| - b) 0| ≤ L * 1 * |t|
      rw [mul_one]; gcongr _ * ?_
      --> ⊢ |max (|(x i).ofLp 0 + t| - b) 0 - max (|(x i).ofLp 0| - b) 0| ≤ |t|
      exact (abs_max_sub_max_le_abs _ _ _).trans (by simpa using abs_abs_sub_abs_le_abs_sub (x i 0 + t) (x i 0))
  have m1 : (molecule 46 23 nuclei).mass = fun _ => 1 := rfl
  --> m1 : (molecule 46 23 nuclei).mass = fun x => 1
  have ims := ims_energy reg.weight univ (χ := ![fun x => cos (Θ x), fun x => sin (Θ x)])
    (fun a _ => by fin_cases a <;> simp <;> fun_prop) (fun x => by simp) hψ
  --> ims : (∑ a, (molecule 46 23 nuclei).energy fun x => ![fun x => cos (Θ x), fun x => sin (Θ x)] a x * ψ x) = ((molecule 46 23 nuclei).perturb fun x => ∑ a, kinetic (molecule 46 23 nuclei).mass (![fun x => cos (Θ x), fun x => sin (Θ x)] a) x).energy ψ
  simp only [Fin.sum_univ_two, Matrix.cons_val_zero, Matrix.cons_val_one, m1] at ims
  --> ims : (((molecule 46 23 nuclei).energy fun x => cos (Θ x) * ψ x) + (molecule 46 23 nuclei).energy fun x => sin (Θ x) * ψ x) = ((molecule 46 23 nuclei).perturb fun x => kinetic (fun x => 1) (fun x => cos (Θ x)) x + kinetic (fun x => 1) (fun x => sin (Θ x)) x).energy ψ
  have wk : Weight fun x => kinetic (fun _ => 1) (fun x => cos (Θ x)) x + kinetic (fun _ => 1) (fun x => sin (Θ x)) x := by
    simp only [kinetic_eq, gradSqOf]; /-> ⊢ Weight fun x => ∑ i, (∑ k, pd (unitOf i k) (fun x => cos (Θ x)) x ^ 2) / (2 * 1) + ∑ i, (∑ k, pd (unitOf i k) (fun x => sin (Θ x)) x ^ 2) / (2 * 1) -/ fun_prop
  --> wk : Weight fun x => kinetic (fun x => 1) (fun x => cos (Θ x)) x + kinetic (fun x => 1) (fun x => sin (Θ x)) x
  rw [energy_perturb reg.weight wk hψ, mean] at ims
  --> ims : … = (molecule 46 23 nuclei).energy ψ + ∫ (x : Fin 46 → Space), (… + …) * ψ x ^ 2
  have key : (∫ x, (kinetic (fun _ => 1) (fun x => cos (Θ x)) x + kinetic (fun _ => 1) (fun x => sin (Θ x)) x) * ψ x ^ 2) + U * (∫ x, ψ x ^ 2) ≤
      V * (∫ x, (∑ i, outer b (x i)) * ψ x ^ 2) + U * (∫ x, (cos (Θ x) * ψ x) ^ 2) + Lo * ∫ x, (sin (Θ x) * ψ x) ^ 2 := by
    simp only [← integral_const_mul]
    --> ⊢ … + ∫ (a : Config 46), U * ψ a ^ 2 ≤ ((∫ (a : Config 46), V * ((∑ i, outer b (a i)) * ψ a ^ 2)) + ∫ (a : Config 46), U * (cos (Θ a) * ψ a) ^ 2) + ∫ (a : Config 46), Lo * (sin (Θ a) * ψ a) ^ 2
    have i1 := (wk.mul_rapid (g := fun x => ψ x ^ 2) (by fun_prop)).integrable
    --> i1 : Integrable (fun x => (kinetic (fun x => 1) (fun x => cos (Θ x)) x + kinetic (fun x => 1) (fun x => sin (Θ x)) x) * ψ x ^ 2) volume
    rw [← integral_add i1 (by fun_prop), ← integral_add (by fun_prop) (by fun_prop), ← integral_add (by fun_prop) (by fun_prop)]
    --> ⊢ ∫ (a : Config 46), (kinetic (fun x => 1) (fun x => cos (Θ x)) a + kinetic (fun x => 1) (fun x => sin (Θ x)) a) * ψ a ^ 2 + U * ψ a ^ 2 ≤ ∫ (a : Config 46), … + U * (cos (Θ a) * ψ a) ^ 2 + Lo * (sin (Θ a) * ψ a) ^ 2
    refine integral_mono_ae (i1.add (by fun_prop)) (by fun_prop) ?_
    --> ⊢ (fun a => …) ≤ᵐ[volume] fun a => …
    filter_upwards [tΘ.ae_differentiableAt] with x d
    --> x : Config 46;  d : DifferentiableAt ℝ Θ x
    --> ⊢ (kinetic (fun x => 1) (fun x => cos (Θ x)) x + kinetic (fun x => 1) (fun x => sin (Θ x)) x) * ψ x ^ 2 + U * ψ x ^ 2 ≤ V * ((∑ i, outer b (x i)) * ψ x ^ 2) + U * (cos (Θ x) * ψ x) ^ 2 + Lo * (sin (Θ x) * ψ x) ^ 2
    have k : kinetic (fun _ => 1) (fun x => cos (Θ x)) x + kinetic (fun _ => 1) (fun x => sin (Θ x)) x ≤ L ^ 2 / 2 * ∑ i, outer b (x i) := by
      simp only [kinetic_eq, gradSqOf, pd_comp (hasDerivAt_cos _) d, pd_comp (hasDerivAt_sin _) d, mul_pow, ← mul_sum, neg_sq]
      --> ⊢ ∑ x_1, (sin (Θ x) ^ 2 * ∑ i, pd (unitOf x_1 i) Θ x ^ 2) / (2 * 1) + ∑ x_1, (cos (Θ x) ^ 2 * ∑ i, pd (unitOf x_1 i) Θ x ^ 2) / (2 * 1) ≤ L ^ 2 / 2 * ∑ i, outer b (x i)
      rw [← sum_add_distrib, mul_sum]
      --> ⊢ ∑ x_1, (… + …) ≤ ∑ i, L ^ 2 / 2 * outer b (x i)
      refine sum_le_sum fun i _ => ?_
      --> i : Fin 46;  x✝ : i ∈ univ
      --> ⊢ (sin (Θ x) ^ 2 * ∑ i_1, pd (unitOf i i_1) Θ x ^ 2) / (2 * 1) + (cos (Θ x) ^ 2 * ∑ i_1, pd (unitOf i i_1) Θ x ^ 2) / (2 * 1) ≤ L ^ 2 / 2 * outer b (x i)
      have a := pow_le_pow_left₀ (abs_nonneg _) (slope x d i 0) 2
      --> a : |pd (unitOf i 0) Θ x| ^ 2 ≤ (if 0 = 0 then L * outer b (x i) else 0) ^ 2
      have o : outer b (x i) ^ 2 = outer b (x i) := by rw [outer_eq]; /-> ⊢ (if |(x i).ofLp 0| < b then 0 else 1) ^ 2 = if |(x i).ofLp 0| < b then 0 else 1 -/ split_ifs <;> simp
      rw [sq_abs, if_pos rfl, mul_pow, o] at a
      --> a : pd (unitOf i 0) Θ x ^ 2 ≤ L ^ 2 * outer b (x i)
      rw [← add_div, ← add_mul, sin_sq_add_cos_sq, Fin.sum_univ_three, abs_nonpos_iff.1 (slope x d i 1), abs_nonpos_iff.1 (slope x d i 2)]
      --> ⊢ 1 * (pd (unitOf i 0) Θ x ^ 2 + 0 ^ 2 + 0 ^ 2) / (2 * 1) ≤ L ^ 2 / 2 * outer b (x i)
      linarith
    --> k : kinetic (fun x => 1) (fun x => cos (Θ x)) x + kinetic (fun x => 1) (fun x => sin (Θ x)) x ≤ L ^ 2 / 2 * ∑ i, outer b (x i)
    have a := mul_le_mul_of_nonneg_left (s2 x) (sub_nonneg.2 hU)
    --> a : (U - Lo) * sin (Θ x) ^ 2 ≤ (U - Lo) * ∑ i, outer b (x i)
    have c := mul_le_mul_of_nonneg_right hV (sum_nonneg (s := univ) fun i _ => o0 (x i))
    --> c : (L ^ 2 / 2 + (U - Lo)) * ∑ i, outer b (x i) ≤ V * ∑ i, outer b (x i)
    rw [mul_pow, cos_sq']
    --> ⊢ … ≤ … + U * ((1 - sin (Θ x) ^ 2) * ψ x ^ 2) + Lo * (sin (Θ x) * ψ x) ^ 2
    linarith [mul_le_mul_of_nonneg_right (add_le_add (add_le_add k a) c) (sq_nonneg (ψ x))]
  --> key : (∫ (x : Fin 46 → Space), (kinetic (fun x => 1) (fun x => cos (Θ x)) x + kinetic (fun x => 1) (fun x => sin (Θ x)) x) * ψ x ^ 2) + U * ∫ (x : Config 46), ψ x ^ 2 ≤ ((V * ∫ (x : Config 46), (∑ i, outer b (x i)) * ψ x ^ 2) + U * ∫ (x : Config 46), (cos (Θ x) * ψ x) ^ 2) + Lo * ∫ (x : Config 46), (sin (Θ x) * ψ x) ^ 2
  have lt : (molecule 46 23 nuclei).energy (fun x => cos (Θ x) * ψ x) < U * ∫ x, (cos (Θ x) * ψ x) ^ 2 := by linarith
  have inn := low.admits reg.weight ((smoothable_pauli 23).admits (ψ := fun x => cos (Θ x) * ψ x) (by fun_prop) (sym cos))
  --> inn : Lo * ∫ (x : Config 46), (cos (Θ x) * ψ x) ^ 2 ≤ (molecule 46 23 nuclei).energy fun x => cos (Θ x) * ψ x
  have pos : 0 < ∫ x, (cos (Θ x) * ψ x) ^ 2 := (integral_nonneg fun _ => sq_nonneg _).lt_of_ne' fun z => by
    --> z : ∫ (x : Config 46), (cos (Θ x) * ψ x) ^ 2 = 0  ⊢ False
    rw [z] at lt inn; /-> lt : ((molecule 46 23 nuclei).energy fun x => cos (Θ x) * ψ x) < U * 0;  inn : Lo * 0 ≤ (molecule 46 23 nuclei).energy fun x => cos (Θ x) * ψ x -/ linarith
  have reg2 : Regular ((molecule 46 23 nuclei).confine region) := reg.restrict adm pos fun t f g _ _ hf hg x hx => by
    --> t : ℝ;  f g : Config 46 → ℝ;  x✝¹ : Test f;  x✝ : Test g
    --> hf : ∀ (x : Fin 46 → Space), f x ≠ 0 → ∀ (i : Fin 46), x i ∈ region
    --> hg : ∀ (x : Fin 46 → Space), g x ≠ 0 → ∀ (i : Fin 46), x i ∈ region;  x : Fin 46 → Space
    --> hx : (fun x => t * f x + g x) x ≠ 0  ⊢ ∀ (i : Fin 46), x i ∈ region
    by_cases z : f x = 0
    --> z : f x = 0
    · exact hg x (by simpa [z] using hx)
    --> z : ¬f x = 0
    · exact hf x z
  exact ⟨reg2.le_groundEnergy_iff.2 fun φ t a => low φ t a.1, not_le.2 (reg2.groundEnergy_lt adm lt)⟩

end PA
end

-- Module Dbl
section
namespace PA
open Finset Sum

variable {V O W : Type*} [AddCommGroup V] [Module ℝ V] [Fintype O] [Fintype W] [DecidableEq O] [DecidableEq W]

/-- Spin-summed excitation operators between occupied orbitals `O` and empty ones `W`. -/
structure Gl (V O W : Type*) [AddCommGroup V] [Module ℝ V] [DecidableEq O] [DecidableEq W] where
  B : LinearMap.BilinForm ℝ V
  E : O ⊕ W → O ⊕ W → Module.End ℝ V
  symm : ∀ u w, B u w = B w u
  adj : ∀ p q u w, B u (E p q w) = B (E q p u) w
  comm : ∀ p q r s u, E p q (E r s u) = E r s (E p q u) + (if q = r then E p s u else 0) - if p = s then E r q u else 0

namespace Gl
variable (G : Gl V O W) (t : W → O → W → O → ℝ) (c₀ : ℝ)

def Ref (u : V) : Prop := (∀ p a, G.E p (inr a) u = 0) ∧ ∀ i j, G.E (inl i) (inl j) u = if i = j then (2 : ℝ) • u else 0
def e (a : W) (i : O) : Module.End ℝ V := G.E (inr a) (inl i)
def P (u : V) : V := c₀ • u + ∑ a, ∑ i, ∑ b, ∑ j, t a i b j • G.e a i (G.e b j u)
def tt (a : W) (i : O) (b : W) (j : O) : ℝ := 2 * t a i b j - t a j b i
def d : O ⊕ W → O ⊕ W → ℝ
  | inl i, inl j => if i = j then 2 else 0
  | _, _ => 0
def F (p q : O ⊕ W) : Module.End ℝ V := G.E p q - d p q • 1

def g1 : O ⊕ W → O ⊕ W → ℝ
  | inl i, inl j => -8 * ∑ a, ∑ c, ∑ k, t a i c k * tt t a j c k
  | inr a, inr b => 8 * ∑ i, ∑ c, ∑ j, t b i c j * tt t a i c j
  | _, _ => 0

def ring1 (a : W) (i : O) (b : W) (j : O) : ℝ := 8 * ∑ c, ∑ k, tt t a i c k * tt t b j c k
def ring2 (a b : W) (k l : O) : ℝ := -8 * ∑ c, ∑ m, (t b k c m * tt t a l c m + t c k b m * tt t c l a m)

def g2 : O ⊕ W → O ⊕ W → O ⊕ W → O ⊕ W → ℝ
  | inr a, inr b, inr c, inr f => (if b = c then g1 t (inr a) (inr f) else 0) + 8 * ∑ i, ∑ j, t f i b j * tt t c i a j
  | inl i, inl j, inl k, inl l => 8 * (∑ a, ∑ b, t a k b i * tt t a l b j) - if i = l then g1 t (inl k) (inl j) else 0
  | inr a, inr b, inl k, inl l => ring2 t a b k l
  | inl k, inl l, inr a, inr b => ring2 t a b k l
  | inr a, inl i, inl j, inr b => ring1 t a i b j
  | inl j, inr b, inr a, inl i => ring1 t a i b j + (if b = a then g1 t (inl j) (inl i) + (if j = i then 2 else 0) else 0) -
      if j = i then g1 t (inr a) (inr b) else 0
  | inl i, inr a, inl j, inr b => 4 * c₀ * tt t b j a i
  | inr a, inl i, inr b, inl j => 4 * c₀ * tt t a i b j
  | _, _, _, _ => 0

theorem P_comm (L : Module.End ℝ V) (h : ∀ p q u, L (G.E p q u) = G.E p q (L u)) (u) : L (G.P t c₀ u) = G.P t c₀ (L u) := by
  simp only [P, e, map_add, map_smul, map_sum, h]

theorem P_smul (x : ℝ) (u) : G.P t c₀ (x • u) = x • G.P t c₀ u := (G.P_comm t c₀ (x • 1) (by simp) u).symm

variable {G t} {u w : V}

theorem map_ite (L : Module.End ℝ V) (p : Prop) [Decidable p] (u : V) : L (if p then u else 0) = if p then L u else 0 := by
  split_ifs <;> simp
theorem B_ite (p : Prop) [Decidable p] (u w : V) : G.B u (if p then w else 0) = if p then G.B u w else 0 := by
  split_ifs <;> simp

theorem e_e (a i b j) (u : V) : G.e a i (G.e b j u) = G.e b j (G.e a i u) := by unfold e; rw [G.comm]; /-> ⊢ (((G.E (inr b) (inl j)) ((G.E (inr a) (inl i)) u) + if inl i = inr b then (G.E (inr a) (inl j)) u else 0) - if inr a = inl j then (G.E (inr b) (inl i)) u else 0) = (G.E (inr b) (inl j)) ((G.E (inr a) (inl i)) u) -/ simp
theorem vv_e (c f a i) (u : V) : G.E (inr c) (inr f) (G.e a i u) = G.e a i (G.E (inr c) (inr f) u) + if f = a then G.e c i u else 0 := by
  unfold e; rw [G.comm]; /-> ⊢ (((G.E (inr a) (inl i)) ((G.E (inr c) (inr f)) u) + if inr f = inr a then (G.E (inr c) (inl i)) u else 0) - if inr c = inl i then (G.E (inr a) (inr f)) u else 0) = (G.E (inr a) (inl i)) ((G.E (inr c) (inr f)) u) + if f = a then (G.E (inr c) (inl i)) u else 0 -/ simp
theorem oo_e (k l a i) (u : V) : G.E (inl k) (inl l) (G.e a i u) = G.e a i (G.E (inl k) (inl l) u) - if k = i then G.e a l u else 0 := by
  unfold e; rw [G.comm]; /-> ⊢ (((G.E (inr a) (inl i)) ((G.E (inl k) (inl l)) u) + if inl l = inr a then (G.E (inl k) (inl i)) u else 0) - if inl k = inl i then (G.E (inr a) (inl l)) u else 0) = (G.E (inr a) (inl i)) ((G.E (inl k) (inl l)) u) - if k = i then (G.E (inr a) (inl l)) u else 0 -/ simp
theorem ov_e (k c a i) (u : V) : G.E (inl k) (inr c) (G.e a i u) = G.e a i (G.E (inl k) (inr c) u) +
    (if c = a then G.E (inl k) (inl i) u else 0) - if k = i then G.E (inr a) (inr c) u else 0 := by
  unfold e; rw [G.comm]; /-> ⊢ (((G.E (inr a) (inl i)) ((G.E (inl k) (inr c)) u) + if inr c = inr a then (G.E (inl k) (inl i)) u else 0) - if inl k = inl i then (G.E (inr a) (inr c)) u else 0) = ((G.E (inr a) (inl i)) ((G.E (inl k) (inr c)) u) + …) - … -/ simp

theorem ov_e1 (h : G.Ref u) (k c a i) : G.E (inl k) (inr c) (G.e a i u) = if k = i then if c = a then (2 : ℝ) • u else 0 else 0 := by
  rw [ov_e, h.1, h.1, h.2]; /-> ⊢ (((G.e a i) 0 + if c = a then if k = i then 2 • u else 0 else 0) - if k = i then 0 else 0) = … -/ split_ifs <;> simp

theorem F_vv (h : G.Ref u) (c f a i b j) : G.F (inr c) (inr f) (G.e a i (G.e b j u)) =
    (if f = a then G.e c i (G.e b j u) else 0) + if f = b then G.e a i (G.e c j u) else 0 := by
  simp [F, d, vv_e, h.1, map_ite, add_comm]

theorem F_oo (h : G.Ref u) (k l a i b j) : G.F (inl k) (inl l) (G.e a i (G.e b j u)) =
    -((if k = i then G.e a l (G.e b j u) else 0) + if k = j then G.e a i (G.e b l u) else 0) := by
  simp only [F, d, LinearMap.sub_apply, LinearMap.smul_apply, Module.End.one_apply, oo_e, h.2, map_sub, map_ite, map_smul]
  --> ⊢ (((if k = l then 2 • (G.e a i) ((G.e b j) u) else 0) - …) - if k = i then (G.e a l) ((G.e b j) u) else 0) - (if k = l then 2 else 0) • (G.e a i) ((G.e b j) u) = -((if k = i then (G.e a l) ((G.e b j) u) else 0) + if k = j then (G.e a i) ((G.e b l) u) else 0)
  simp only [ite_smul, zero_smul]
  --> ⊢ (… - if k = l then 2 • (G.e a i) ((G.e b j) u) else 0) = …
  abel

theorem B_e (h : G.Ref u) (a i) (w : V) : G.B u (G.e a i w) = 0 := by rw [e, G.adj, h.1]; /-> ⊢ (G.B 0) w = 0 -/ simp

variable (ht : ∀ a i b j, t a i b j = t b j a i)
include ht

theorem ov_P (h : G.Ref u) (k c) : G.E (inl k) (inr c) (G.P t c₀ u) = ∑ b, ∑ j, (2 * tt t c k b j) • G.e b j u := by
  have this (a i b j) : G.E (inl k) (inr c) (G.e a i (G.e b j u)) =
      (if k = j then if c = b then (2 : ℝ) • G.e a i u else 0 else 0) + (if k = i then if c = a then (2 : ℝ) • G.e b j u else 0 else 0) -
      (if k = j then if c = a then G.e b i u else 0 else 0) - if k = i then if c = b then G.e a j u else 0 else 0 := by
    rw [ov_e, ov_e1 h, oo_e, vv_e, h.1, h.2]; /-> ⊢ (((G.e a i) (if k = j then if c = b then 2 • u else 0 else 0) + if c = a then (G.e b j) (if k = i then 2 • u else 0) - if k = j then (G.e b i) u else 0 else 0) - if k = i then (G.e b j) 0 + if c = b then (G.e a j) u else 0 else 0) = … -/ split_ifs <;> simp <;> abel
  simp only [P, map_add, map_smul, map_sum, h.1, this, smul_zero, zero_add, smul_add, smul_sub, smul_ite, sum_add_distrib,
    sum_sub_distrib, sum_ite_irrel, sum_const_zero, sum_ite_eq, mem_univ, if_true]
  --> ⊢ ∑ x, ∑ x_1, t x x_1 c k • 2 • (G.e x x_1) u + ∑ x, ∑ x_1, t c k x x_1 • 2 • (G.e x x_1) u - ∑ x, ∑ x_1, t c x x_1 k • (G.e x_1 x) u - ∑ x, ∑ x_1, t x k c x_1 • (G.e x x_1) u = …
  rw [sum_comm (s := (univ : Finset O))]
  --> ⊢ … - ∑ y, ∑ x, t c x y k • (G.e y x) u - … = …
  simp only [← sum_add_distrib, ← sum_sub_distrib]
  --> ⊢ ∑ x, ∑ x_1, (t x x_1 c k • 2 • (G.e x x_1) u + t c k x x_1 • 2 • (G.e x x_1) u - t c x_1 x k • (G.e x x_1) u - t x k c x_1 • (G.e x x_1) u) = …
  refine sum_congr rfl fun b _ => sum_congr rfl fun j _ => ?_
  --> b : W;  x✝¹ : b ∈ univ;  j : O;  x✝ : j ∈ univ
  --> ⊢ t b j c k • 2 • (G.e b j) u + t c k b j • 2 • (G.e b j) u - t c j b k • (G.e b j) u - t b k c j • (G.e b j) u = (2 * tt t c k b j) • (G.e b j) u
  rw [tt, ht b j, ht b k]; /-> ⊢ t c k b j • 2 • (G.e b j) u + t c k b j • 2 • (G.e b j) u - t c j b k • (G.e b j) u - t c j b k • (G.e b j) u = (2 * (2 * t c k b j - t c j b k)) • (G.e b j) u -/ module

theorem vv_P (h : G.Ref u) (a b) : G.F (inr a) (inr b) (G.P t c₀ u) = ∑ i, ∑ c, ∑ j, (2 * t b i c j) • G.e a i (G.e c j u) := by
  have z : G.F (inr a) (inr b) u = 0 := by simp [F, d, h.1]
  simp only [P, map_add, map_smul, map_sum, z, F_vv h, smul_zero, zero_add, smul_add, smul_ite, sum_add_distrib,
    sum_ite_irrel, sum_const_zero, sum_ite_eq, mem_univ, if_true, two_mul, add_smul]
  --> ⊢ ∑ x, ∑ x_1, ∑ x_2, t b x x_1 x_2 • (G.e a x) ((G.e x_1 x_2) u) + ∑ x, ∑ x_1, ∑ x_2, t x x_1 b x_2 • (G.e x x_1) ((G.e a x_2) u) = ∑ x, ∑ x_1, ∑ x_2, t b x x_1 x_2 • (G.e a x) ((G.e x_1 x_2) u) + ∑ x, ∑ x_1, ∑ x_2, t b x x_1 x_2 • (G.e a x) ((G.e x_1 x_2) u)
  congr 1
  --> ⊢ ∑ x, ∑ x_1, ∑ x_2, t x x_1 b x_2 • (G.e x x_1) ((G.e a x_2) u) = ∑ x, ∑ x_1, ∑ x_2, t b x x_1 x_2 • (G.e a x) ((G.e x_1 x_2) u)
  rw [sum_comm_cycle]
  --> ⊢ ∑ z, ∑ x, ∑ y, t x y b z • (G.e x y) ((G.e a z) u) = …
  exact sum_congr rfl fun i _ => sum_congr rfl fun c _ => sum_congr rfl fun j _ => by rw [ht, e_e]

theorem oo_P (h : G.Ref u) (i j) : G.F (inl i) (inl j) (G.P t c₀ u) = -∑ a, ∑ c, ∑ k, (2 * t a i c k) • G.e a j (G.e c k u) := by
  have z : G.F (inl i) (inl j) u = 0 := by simp only [F, d, LinearMap.sub_apply, h.2]; /-> ⊢ (if i = j then 2 • u else 0) - ((if i = j then 2 else 0) • 1) u = 0 -/ split_ifs <;> simp
  simp only [P, map_add, map_smul, map_sum, z, F_oo h, smul_zero, zero_add, smul_add, smul_ite, sum_add_distrib, smul_neg, sum_neg_distrib,
    sum_ite_irrel, sum_const_zero, sum_ite_eq, mem_univ, if_true, two_mul, add_smul]
  --> ⊢ -(∑ x, ∑ x_1, ∑ x_2, t x i x_1 x_2 • (G.e x j) ((G.e x_1 x_2) u) + ∑ x, ∑ x_1, ∑ x_2, t x x_1 x_2 i • (G.e x x_1) ((G.e x_2 j) u)) = -(∑ x, ∑ x_1, ∑ x_2, t x i x_1 x_2 • (G.e x j) ((G.e x_1 x_2) u) + ∑ x, ∑ x_1, ∑ x_2, t x i x_1 x_2 • (G.e x j) ((G.e x_1 x_2) u))
  congr 2
  --> ⊢ ∑ x, ∑ x_1, ∑ x_2, t x x_1 x_2 i • (G.e x x_1) ((G.e x_2 j) u) = ∑ x, ∑ x_1, ∑ x_2, t x i x_1 x_2 • (G.e x j) ((G.e x_1 x_2) u)
  rw [sum_comm_cycle]
  --> ⊢ ∑ z, ∑ x, ∑ y, t x y z i • (G.e x y) ((G.e z j) u) = …
  exact sum_congr rfl fun i _ => sum_congr rfl fun c _ => sum_congr rfl fun j _ => by rw [ht, e_e]

omit ht in
theorem P_0 (hw : G.Ref w) : G.B (G.P t c₀ u) w = c₀ * G.B u w := by
  rw [G.symm, G.symm u]; /-> ⊢ (G.B w) (G.P t c₀ u) = c₀ * (G.B w) u -/ simp [P, B_e hw]

theorem P_1 (h : G.Ref u) (hw : G.Ref w) (a i) : G.B (G.P t c₀ u) (G.e a i w) = 0 := by
  rw [e, G.adj, ov_P c₀ ht h, G.symm]; /-> ⊢ (G.B w) (∑ b, ∑ j, (2 * tt t a i b j) • (G.e b j) u) = 0 -/ simp [B_e hw]

theorem P_2 (h : G.Ref u) (a i b j) : G.B (G.P t c₀ u) (G.e a i (G.e b j w)) = 4 * tt t a i b j * G.B u w := by
  rw [e, e, G.adj, G.adj, ov_P c₀ ht h]
  --> ⊢ (G.B ((G.E (inl j) (inr b)) (∑ b, ∑ j, (2 * tt t a i b j) • (G.e b j) u))) w = 4 * tt t a i b j * (G.B u) w
  simp [ov_e1 h]; /-> ⊢ 2 * tt t a i b j * (2 * (G.B u) w) = 4 * tt t a i b j * (G.B u) w -/ ring

theorem P_P (n : c₀ ^ 2 + 4 * ∑ a, ∑ i, ∑ b, ∑ j, t a i b j * tt t a i b j = 1) (h : G.Ref u) (hw : G.Ref w) :
    G.B (G.P t c₀ u) (G.P t c₀ w) = G.B u w := by
  rw [← one_mul (G.B u w), ← n]
  --> ⊢ (G.B (G.P t c₀ u)) (G.P t c₀ w) = (c₀ ^ 2 + 4 * ∑ a, ∑ i, ∑ b, ∑ j, t a i b j * tt t a i b j) * (G.B u) w
  nth_rw 2 [P]
  --> ⊢ (G.B (G.P t c₀ u)) (c₀ • w + ∑ a, ∑ i, ∑ b, ∑ j, t a i b j • (G.e a i) ((G.e b j) w)) = …
  simp only [map_add, map_smul, map_sum, P_0 c₀ hw, P_2 c₀ ht h, smul_eq_mul, add_mul, mul_sum, sum_mul]
  --> ⊢ c₀ * (c₀ * (G.B u) w) + ∑ x, ∑ x_1, ∑ x_2, ∑ x_3, t x x_1 x_2 x_3 * (4 * tt t x x_1 x_2 x_3 * (G.B u) w) = c₀ ^ 2 * (G.B u) w + ∑ x, ∑ x_1, ∑ x_2, ∑ i, 4 * (t x x_1 x_2 i * tt t x x_1 x_2 i) * (G.B u) w
  ring_nf

theorem P_F (h : G.Ref u) (hw : G.Ref w) (p q) : G.B (G.P t c₀ u) (G.F p q (G.P t c₀ w)) = g1 t p q * G.B u w := by
  rcases p with i | a <;> rcases q with j | b
  --> i j : O  ⊢ (G.B (G.P t c₀ u)) ((G.F (inl i) (inl j)) (G.P t c₀ w)) = g1 t (inl i) (inl j) * (G.B u) w
  · simp only [oo_P c₀ ht hw, g1, map_neg, map_smul, map_sum, P_2 c₀ ht h, smul_eq_mul, mul_sum, sum_mul, neg_mul, sum_neg_distrib, neg_inj]
    --> ⊢ ∑ x, ∑ x_1, ∑ x_2, 2 * t x i x_1 x_2 * (4 * tt t x j x_1 x_2 * (G.B u) w) = ∑ x, ∑ x_1, ∑ i_1, 8 * (t x i x_1 i_1 * tt t x j x_1 i_1) * (G.B u) w
    exact sum_congr rfl fun _ _ => sum_congr rfl fun _ _ => sum_congr rfl fun _ _ => by ring
  --> i : O;  b : W
  --> ⊢ (G.B (G.P t c₀ u)) ((G.F (inl i) (inr b)) (G.P t c₀ w)) = g1 t (inl i) (inr b) * (G.B u) w
  · simp [F, d, g1, ov_P c₀ ht hw, P_1 c₀ ht h hw]
  --> a : W;  j : O
  --> ⊢ (G.B (G.P t c₀ u)) ((G.F (inr a) (inl j)) (G.P t c₀ w)) = g1 t (inr a) (inl j) * (G.B u) w
  · simp only [F, d, g1, zero_smul, sub_zero]
    --> ⊢ (G.B (G.P t c₀ u)) ((G.E (inr a) (inl j)) (G.P t c₀ w)) = 0 * (G.B u) w
    rw [G.adj, G.symm]; /-> ⊢ (G.B (G.P t c₀ w)) ((G.E (inl j) (inr a)) (G.P t c₀ u)) = 0 * (G.B u) w -/ simp [ov_P c₀ ht h, P_1 c₀ ht hw h]
  --> a b : W  ⊢ (G.B (G.P t c₀ u)) ((G.F (inr a) (inr b)) (G.P t c₀ w)) = g1 t (inr a) (inr b) * (G.B u) w
  · simp only [vv_P c₀ ht hw, g1, map_smul, map_sum, P_2 c₀ ht h, smul_eq_mul, mul_sum, sum_mul]
    --> ⊢ ∑ x, ∑ x_1, ∑ x_2, 2 * t b x x_1 x_2 * (4 * tt t a x x_1 x_2 * (G.B u) w) = ∑ x, ∑ x_1, ∑ i, 8 * (t b x x_1 i * tt t a x x_1 i) * (G.B u) w
    exact sum_congr rfl fun _ _ => sum_congr rfl fun _ _ => sum_congr rfl fun _ _ => by ring

theorem P_E (n : c₀ ^ 2 + 4 * ∑ a, ∑ i, ∑ b, ∑ j, t a i b j * tt t a i b j = 1) (h : G.Ref u) (hw : G.Ref w) (p q) :
    G.B (G.P t c₀ u) (G.E p q (G.P t c₀ w)) = (g1 t p q + d p q) * G.B u w := by
  have := P_F c₀ ht h hw p q
  --> this : (G.B (G.P t c₀ u)) ((G.F p q) (G.P t c₀ w)) = g1 t p q * (G.B u) w
  simp [F, P_P c₀ ht n h hw] at this
  --> this : (G.B (G.P t c₀ u)) ((G.E p q) (G.P t c₀ w)) - d p q * (G.B u) w = g1 t p q * (G.B u) w
  linarith

theorem P_FF (n : c₀ ^ 2 + 4 * ∑ a, ∑ i, ∑ b, ∑ j, t a i b j * tt t a i b j = 1) (h : G.Ref u) (one : G.B u u = 1) (p q r s) :
    G.B (G.P t c₀ u) (G.F p q (G.F r s (G.P t c₀ u))) = g2 t c₀ p q r s := by
  obtain ⟨X, hX⟩ : ∃ X : O ⊕ W → O ⊕ W → O ⊕ W → O ⊕ W → ℝ, ∀ p q r s, X p q r s = G.B (G.P t c₀ u) (G.F p q (G.F r s (G.P t c₀ u))) :=
    ⟨_, fun _ _ _ _ => rfl⟩
  have ds (p q : O ⊕ W) : d p q = d q p := by rcases p with i | a <;> rcases q with j | b <;> simp [d, eq_comm]
  have adj (p q) (x y : V) : G.B x (G.F p q y) = G.B (G.F q p x) y := by simp [F, G.adj, ds p q]
  have rev (p q r s) : X p q r s = X s r q p := by rw [hX, hX, adj, adj, G.symm]
  have com (p q r s) : X p q r s = X r s p q + (if q = r then g1 t p s + d p s else 0) - if p = s then g1 t r q + d r q else 0 := by
    simp only [hX, F, LinearMap.sub_apply, LinearMap.smul_apply, Module.End.one_apply, map_sub, map_smul, smul_eq_mul]
    rw [G.comm]
    simp only [map_add, map_sub, B_ite, P_E c₀ ht n h h, one, mul_one]; /-> ⊢ (((G.B (G.P t c₀ u)) ((G.E r s) ((G.E p q) (G.P t c₀ u))) + …) - …) - d p q * (g1 t r s + d r s) - d r s * (g1 t p q + d p q - d p q * (G.B (G.P t c₀ u)) (G.P t c₀ u)) = ((G.B (G.P t c₀ u)) ((G.E r s) ((G.E p q) (G.P t c₀ u))) - d r s * (g1 t p q + d p q) - d p q * (g1 t r s + d r s - d r s * (G.B (G.P t c₀ u)) (G.P t c₀ u)) + if q = r then g1 t p s + d p s else 0) - if p = s then g1 t r q + d r q else 0 -/ ring
  have Fov (i a) : G.F (inl i) (inr a) = G.E (inl i) (inr a) := by simp [F, d]
  have Fvo (a i) : G.F (inr a) (inl i) = G.e a i := by simp [F, d, e]
  have p1 := P_1 c₀ ht h h
  --> p1 : ∀ (a : W) (i : O), (G.B (G.P t c₀ u)) ((G.e a i) u) = 0
  have p2 := P_2 (w := u) c₀ ht h
  --> p2 : ∀ (a : W) (i : O) (b : W) (j : O), (G.B (G.P t c₀ u)) ((G.e a i) ((G.e b j) u)) = 4 * tt t a i b j * (G.B u) u
  simp only [one, mul_one] at p2
  --> p2 : ∀ (a : W) (i : O) (b : W) (j : O), (G.B (G.P t c₀ u)) ((G.e a i) ((G.e b j) u)) = 4 * tt t a i b j
  have a1 (a b j c) : X (inr a) (inr b) (inl j) (inr c) = 0 := by
    rw [hX, Fov, ov_P c₀ ht h]; /-> ⊢ (G.B (G.P t c₀ u)) ((G.F (inr a) (inr b)) (∑ b, ∑ j_1, (2 * tt t c j b j_1) • (G.e b j_1) u)) = 0 -/ simp [F, d, vv_e, h.1, B_ite, p1]
  have a2 (i k j c) : X (inl i) (inl k) (inl j) (inr c) = 0 := by
    rw [hX, Fov, ov_P c₀ ht h]
    --> ⊢ (G.B (G.P t c₀ u)) ((G.F (inl i) (inl k)) (∑ b, ∑ j_1, (2 * tt t c j b j_1) • (G.e b j_1) u)) = 0
    simp only [map_sum, map_smul, F, LinearMap.sub_apply, LinearMap.smul_apply, Module.End.one_apply, map_sub, oo_e, h.2, map_ite, B_ite, p1]
    --> ⊢ ∑ x, ∑ x_1, (2 * tt t c j x x_1) • (((if i = k then 2 • 0 else 0) - if i = x_1 then 0 else 0) - d (inl i) (inl k) • 0) = 0
    simp
  have a3 (i a j b) : X (inl i) (inr a) (inl j) (inr b) = 4 * c₀ * tt t b j a i := by
    rw [hX, Fov, Fov, ov_P c₀ ht h]; simp [ov_e1 h, P_0 c₀ h, one]; /-> ⊢ 2 * tt t b j a i * (2 * c₀) = 4 * c₀ * tt t b j a i -/ ring
  have a4 (a i j b) : X (inr a) (inl i) (inl j) (inr b) = ring1 t a i b j := by
    rw [hX, Fov, Fvo, ov_P c₀ ht h]; simp only [map_sum, map_smul, p2, ring1, mul_sum, smul_eq_mul]
    --> ⊢ ∑ x, ∑ x_1, 2 * tt t b j x x_1 * (4 * tt t a i x x_1) = ∑ x, ∑ i_1, 8 * (tt t a i x i_1 * tt t b j x i_1)
    exact sum_congr rfl fun _ _ => sum_congr rfl fun _ _ => by ring
  have a5 (a b k l) : X (inr a) (inr b) (inl k) (inl l) = ring2 t a b k l := by
    rw [hX, oo_P c₀ ht h]
    --> ⊢ (G.B (G.P t c₀ u)) ((G.F (inr a) (inr b)) (-∑ a, ∑ c, ∑ k_1, (2 * t a k c k_1) • (G.e a l) ((G.e c k_1) u))) = ring2 t a b k l
    simp only [map_neg, map_sum, map_smul, F_vv h, map_add, B_ite, p2, ring2, smul_eq_mul, mul_add, mul_ite, mul_zero, sum_add_distrib,
      sum_ite_irrel, sum_const_zero, sum_ite_eq, mem_univ, if_true, mul_mul_mul_comm (2 : ℝ) _ (4 : ℝ), ← mul_sum]
    --> ⊢ -(2 * 4 * ∑ i, ∑ i_1, t b k i i_1 * tt t a l i i_1 + 2 * 4 * ∑ i, ∑ i_1, t i k b i_1 * tt t i l a i_1) = -8 * ∑ x, ∑ x_1, t b k x x_1 * tt t a l x x_1 + -8 * ∑ x, ∑ x_1, t x k b x_1 * tt t x l a x_1
    ring
  have a6 (a b c f) : X (inr a) (inr b) (inr c) (inr f) = g2 t c₀ (inr a) (inr b) (inr c) (inr f) := by
    rw [hX, vv_P c₀ ht h]
    --> ⊢ (G.B (G.P t c₀ u)) ((G.F (inr a) (inr b)) (∑ i, ∑ c_1, ∑ j, (2 * t f i c_1 j) • (G.e c i) ((G.e c_1 j) u))) = …
    simp only [map_sum, map_smul, F_vv h, map_add, B_ite, p2, g2, g1, smul_eq_mul, mul_add, mul_ite, mul_zero, sum_add_distrib,
      sum_ite_irrel, sum_const_zero, sum_ite_eq, mem_univ, if_true, mul_mul_mul_comm (2 : ℝ) _ (4 : ℝ), ← mul_sum]
    --> ⊢ (if b = c then 2 * 4 * ∑ i, ∑ i_1, ∑ i_2, t f i i_1 i_2 * tt t a i i_1 i_2 else 0) + 2 * 4 * ∑ i, ∑ i_1, t f i b i_1 * tt t c i a i_1 = (if b = c then 8 * ∑ i, ∑ c, ∑ j, t f i c j * tt t a i c j else 0) + 8 * ∑ i, ∑ j, t f i b j * tt t c i a j
    norm_num
  have a7 (i j k l) : X (inl i) (inl j) (inl k) (inl l) = g2 t c₀ (inl i) (inl j) (inl k) (inl l) := by
    rw [hX, oo_P c₀ ht h]
    --> ⊢ (G.B (G.P t c₀ u)) ((G.F (inl i) (inl j)) (-∑ a, ∑ c, ∑ k_1, (2 * t a k c k_1) • (G.e a l) ((G.e c k_1) u))) = …
    simp only [map_neg, map_sum, map_smul, F_oo h, map_add, B_ite, p2, g2, g1, smul_eq_mul, mul_neg, sum_neg_distrib, mul_add, mul_ite, mul_zero,
      sum_add_distrib, sum_ite_irrel, sum_const_zero, sum_ite_eq, mem_univ, if_true, mul_mul_mul_comm (2 : ℝ) _ (4 : ℝ), ← mul_sum]
    --> ⊢ - -((if i = l then 2 * 4 * ∑ i, ∑ i_1, ∑ i_2, t i k i_1 i_2 * tt t i j i_1 i_2 else 0) + 2 * 4 * ∑ i_1, ∑ i_2, t i_1 k i_2 i * tt t i_1 l i_2 j) = 8 * ∑ a, ∑ b, t a k b i * tt t a l b j - if i = l then -8 * ∑ a, ∑ c, ∑ k_1, t a k c k_1 * tt t a j c k_1 else 0
    split_ifs <;> ring
  have b1 (j c a b) : X (inl j) (inr c) (inr a) (inr b) = 0 := by rw [com, a1]; /-> ⊢ ((0 + if inr c = inr a then g1 t (inl j) (inr b) + d (inl j) (inr b) else 0) - if inl j = inr b then g1 t (inr a) (inr c) + d (inr a) (inr c) else 0) = 0 -/ simp [g1, d]
  have b2 (j c i k) : X (inl j) (inr c) (inl i) (inl k) = 0 := by rw [com, a2]; /-> ⊢ ((0 + if inr c = inl i then g1 t (inl j) (inl k) + d (inl j) (inl k) else 0) - if inl j = inl k then g1 t (inl i) (inr c) + d (inl i) (inr c) else 0) = 0 -/ simp [g1, d]
  rw [← hX]
  --> ⊢ X p q r s = g2 t c₀ p q r s
  rcases p with p | p <;> rcases q with q | q <;> rcases r with r | r <;> rcases s with s | s
  --> p q r s : O  ⊢ X (inl p) (inl q) (inl r) (inl s) = g2 t c₀ (inl p) (inl q) (inl r) (inl s)
  · exact a7 ..
  --> p q r : O;  s : W  ⊢ X (inl p) (inl q) (inl r) (inr s) = g2 t c₀ (inl p) (inl q) (inl r) (inr s)
  · exact a2 ..
  --> p q : O;  r : W;  s : O
  --> ⊢ X (inl p) (inl q) (inr r) (inl s) = g2 t c₀ (inl p) (inl q) (inr r) (inl s)
  · exact (rev ..).trans (b2 ..)
  --> p q : O;  r s : W  ⊢ X (inl p) (inl q) (inr r) (inr s) = g2 t c₀ (inl p) (inl q) (inr r) (inr s)
  · rw [com, a5]; /-> ⊢ ((ring2 t r s p q + if inl q = inr r then g1 t (inl p) (inr s) + d (inl p) (inr s) else 0) - if inl p = inr s then g1 t (inr r) (inl q) + d (inr r) (inl q) else 0) = … -/ simp [g2]
  --> p : O;  q : W;  r s : O
  --> ⊢ X (inl p) (inr q) (inl r) (inl s) = g2 t c₀ (inl p) (inr q) (inl r) (inl s)
  · exact b2 ..
  --> p : O;  q : W;  r : O;  s : W
  --> ⊢ X (inl p) (inr q) (inl r) (inr s) = g2 t c₀ (inl p) (inr q) (inl r) (inr s)
  · exact a3 ..
  --> p : O;  q r : W;  s : O
  --> ⊢ X (inl p) (inr q) (inr r) (inl s) = g2 t c₀ (inl p) (inr q) (inr r) (inl s)
  · rw [com, a4]; /-> ⊢ ((ring1 t r s q p + if inr q = inr r then g1 t (inl p) (inl s) + d (inl p) (inl s) else 0) - if inl p = inl s then g1 t (inr r) (inr q) + d (inr r) (inr q) else 0) = … -/ simp [g2, d]
  --> p : O;  q r s : W  ⊢ X (inl p) (inr q) (inr r) (inr s) = g2 t c₀ (inl p) (inr q) (inr r) (inr s)
  · exact b1 ..
  --> p : W;  q r s : O  ⊢ X (inr p) (inl q) (inl r) (inl s) = g2 t c₀ (inr p) (inl q) (inl r) (inl s)
  · exact (rev ..).trans (a2 ..)
  --> p : W;  q r : O;  s : W
  --> ⊢ X (inr p) (inl q) (inl r) (inr s) = g2 t c₀ (inr p) (inl q) (inl r) (inr s)
  · exact a4 ..
  --> p : W;  q : O;  r : W;  s : O
  --> ⊢ X (inr p) (inl q) (inr r) (inl s) = g2 t c₀ (inr p) (inl q) (inr r) (inl s)
  · exact (rev ..).trans (a3 ..)
  --> p : W;  q : O;  r s : W
  --> ⊢ X (inr p) (inl q) (inr r) (inr s) = g2 t c₀ (inr p) (inl q) (inr r) (inr s)
  · exact (rev ..).trans (a1 ..)
  --> p q : W;  r s : O  ⊢ X (inr p) (inr q) (inl r) (inl s) = g2 t c₀ (inr p) (inr q) (inl r) (inl s)
  · exact a5 ..
  --> p q : W;  r : O;  s : W
  --> ⊢ X (inr p) (inr q) (inl r) (inr s) = g2 t c₀ (inr p) (inr q) (inl r) (inr s)
  · exact a1 ..
  --> p q r : W;  s : O  ⊢ X (inr p) (inr q) (inr r) (inl s) = g2 t c₀ (inr p) (inr q) (inr r) (inl s)
  · exact (rev ..).trans (b1 ..)
  --> p q r s : W  ⊢ X (inr p) (inr q) (inr r) (inr s) = g2 t c₀ (inr p) (inr q) (inr r) (inr s)
  · exact a6 ..

end Gl

/-- Creation and annihilation operators. -/
structure Car (V κ : Type*) [AddCommGroup V] [Module ℝ V] [DecidableEq κ] where
  B : LinearMap.BilinForm ℝ V
  (a c : κ → Module.End ℝ V)
  symm : ∀ u w, B u w = B w u
  adj : ∀ p u w, B (c p u) w = B u (a p w)
  ac : ∀ p q u, a p (c q u) = (if p = q then u else 0) - c q (a p u)
  aa : ∀ p q u, a p (a q u) = -a q (a p u)
  cc : ∀ p q u, c p (c q u) = -c q (c p u)

namespace Car
section
variable {κ : Type*} [DecidableEq κ] (C : Car V κ)

def x (p q : κ) : Module.End ℝ V := C.c p * C.a q

theorem a_x (m p q u) : C.a m (C.x p q u) = C.x p q (C.a m u) + if m = p then C.a q u else 0 := by
  simp only [x, Module.End.mul_apply]; rw [C.ac, C.aa, map_neg]; /-> ⊢ (if m = p then (C.a q) u else 0) - -(C.c p) ((C.a q) ((C.a m) u)) = (C.c p) ((C.a q) ((C.a m) u)) + if m = p then (C.a q) u else 0 -/ abel
theorem c_x (m p q u) : C.c m (C.x p q u) = C.x p q (C.c m u) - if q = m then C.c p u else 0 := by
  simp only [x, Module.End.mul_apply]; rw [C.ac, C.cc, map_sub, Gl.map_ite]; /-> ⊢ -(C.c p) ((C.c m) ((C.a q) u)) = (if q = m then (C.c p) u else 0) - (C.c p) ((C.c m) ((C.a q) u)) - if q = m then (C.c p) u else 0 -/ abel
theorem x_x (p q r s u) : C.x p q (C.x r s u) = C.x r s (C.x p q u) + (if q = r then C.x p s u else 0) - if p = s then C.x r q u else 0 := by
  change C.c p (C.a q _) = _
  --> ⊢ (C.c p) ((C.a q) ((C.x r s) u)) = …
  rw [a_x, map_add, c_x, Gl.map_ite]; simp only [x, Module.End.mul_apply, eq_comm (a := s)]; /-> ⊢ (((C.c r) ((C.a s) ((C.c p) ((C.a q) u))) - if p = s then (C.c r) ((C.a q) u) else 0) + if q = r then (C.c p) ((C.a s) u) else 0) = ((C.c r) ((C.a s) ((C.c p) ((C.a q) u))) + if q = r then (C.c p) ((C.a s) u) else 0) - if p = s then (C.c r) ((C.a q) u) else 0 -/ abel
theorem B_x (p q u w) : C.B u (C.x p q w) = C.B (C.a p u) (C.a q w) := (C.symm ..).trans ((C.adj ..).trans (C.symm ..))
theorem x_adj (p q u w) : C.B u (C.x p q w) = C.B (C.x q p u) w := (C.B_x ..).trans (C.adj ..).symm
end

variable {Γ X : Type*} [DecidableEq Γ] [DecidableEq X] [Fintype X] (C : Car V (Γ × X × Fin 2))

def E (g : Γ) (p q : X) : Module.End ℝ V := C.x (g, p, 0) (g, q, 0) + C.x (g, p, 1) (g, q, 1)
def S (g : Γ) (σ τ : Fin 2) : Module.End ℝ V := ∑ p, C.x (g, p, σ) (g, p, τ)

def gl (g : Γ) (f : O ⊕ W ≃ X) : Gl V O W where
  B := C.B
  E p q := C.E g (f p) (f q)
  symm := C.symm
  adj p q u w := by simp [E, x_adj]
  comm p q r s u := by
    --> ⊢ (C.E g (f p) (f q)) ((C.E g (f r) (f s)) u) = ((C.E g (f r) (f s)) ((C.E g (f p) (f q)) u) + if q = r then (C.E g (f p) (f s)) u else 0) - if p = s then (C.E g (f r) (f q)) u else 0
    simp only [E, LinearMap.add_apply, map_add, C.x_x (g, f p, _) (g, f q, _) (g, f r, _)]
    simp; split_ifs <;> abel

def Full (g : Γ) (occ : X → Prop) (u : V) : Prop := ∀ p σ, (occ p → C.c (g, p, σ) u = 0) ∧ (¬occ p → C.a (g, p, σ) u = 0)

/-- A way to correlate the group `g`, with density matrix `2 P` and cumulant `L`. -/
structure Corr (g : Γ) (occ : X → Prop) (P : X → X → ℝ) (L : X → X → X → X → ℝ) (T : V → V) : Prop where
  comm : ∀ A : Module.End ℝ V, (∀ p q u, A (C.E g p q u) = C.E g p q (A u)) → ∀ u, A (T u) = T (A u)
  mem : ∀ U : Submodule ℝ V, (∀ p q, ∀ u ∈ U, C.E g p q u ∈ U) → ∀ u ∈ U, T u ∈ U
  zero : ∀ u w, C.Full g occ u → C.Full g occ w → C.B (T u) (T w) = C.B u w
  one : ∀ u w, C.Full g occ u → C.Full g occ w → ∀ p q, C.B (T u) (C.E g p q (T w)) = 2 * P p q * C.B u w
  two : ∀ u, C.Full g occ u → C.B u u = 1 → ∀ p q r s, C.B (T u) (C.E g p q (C.E g r s (T u))) =
    (if q = r then 2 * P p s else 0) + (4 * (P p q * P r s) - 2 * (P p s * P r q) + L p q r s)

variable {C} {g : Γ} {occ : X → Prop} [DecidablePred occ] {u w : V}

theorem Full.x_eq (h : C.Full g occ u) {p q} (o : occ p ∨ ¬occ q) (σ τ) :
    C.x (g, p, σ) (g, q, τ) u = if p = q ∧ σ = τ ∧ occ p then u else 0 := by
  rcases o with o | o
  --> o : occ p
  · have := C.ac (g, q, τ) (g, p, σ) u
    --> this : (C.a (g, q, τ)) ((C.c (g, p, σ)) u) = (if (g, q, τ) = (g, p, σ) then u else 0) - (C.c (g, p, σ)) ((C.a (g, q, τ)) u)
    rw [(h p σ).1 o, map_zero, eq_comm, sub_eq_zero] at this
    --> this : (if (g, q, τ) = (g, p, σ) then u else 0) = (C.c (g, p, σ)) ((C.a (g, q, τ)) u)
    refine this.symm.trans (if_congr (by grind) rfl rfl)
  --> o : ¬occ q
  · rw [if_neg (by grind)]; /-> ⊢ (C.x (g, p, σ) (g, q, τ)) u = 0 -/ simp [x, (h q τ).2 o]

theorem corr_of (f : O ⊕ W ≃ X) (ho : ∀ i, occ (f (inl i))) (hv : ∀ a, ¬occ (f (inr a))) {t : W → O → W → O → ℝ} {c₀ : ℝ}
    (ht : ∀ a i b j, t a i b j = t b j a i) (n : c₀ ^ 2 + 4 * ∑ a, ∑ i, ∑ b, ∑ j, t a i b j * Gl.tt t a i b j = 1)
    {P : X → X → ℝ} {L : X → X → X → X → ℝ} (hP : ∀ p q, P (f p) (f q) = (Gl.g1 t p q + Gl.d p q) / 2)
    (hL : ∀ p q r s, L (f p) (f q) (f r) (f s) = Gl.g2 t c₀ p q r s - Gl.g1 t p q * Gl.g1 t r s +
      2 * P (f p) (f s) * (P (f r) (f q) - if f q = f r then 1 else 0)) : C.Corr g occ P L ((C.gl g f).P t c₀) := by
  have ref {u} (h : C.Full g occ u) : (C.gl g f).Ref u :=
    ⟨fun p a => by by_cases e : p = inr a <;> simp [gl, E, h.x_eq (.inr (hv a)), e, hv],
      fun i j => by simp [gl, E, h.x_eq (.inl (ho i)), ho]; /-> u : V;  h : C.Full g occ u;  i j : O  ⊢ ((if i = j then u else 0) + if i = j then u else 0) = if i = j then 2 • u else 0 -/ split_ifs <;> simp [two_smul]⟩
  refine ⟨fun A h => Gl.P_comm _ _ _ A fun p q => h _ _, fun U h u hu => U.add_mem (U.smul_mem _ hu) ?_,
    fun u w a b => Gl.P_P c₀ ht n (ref a) (ref b), fun u w a b => ?_, fun u a one => ?_⟩
  --> U : Submodule ℝ V;  h : ∀ (p q : X), ∀ u ∈ U, (C.E g p q) u ∈ U;  u : V;  hu : u ∈ U
  --> ⊢ ∑ a, ∑ i, ∑ b, ∑ j, t a i b j • ((C.gl g f).e a i) (((C.gl g f).e b j) u) ∈ U
  · exact U.sum_mem fun _ _ => U.sum_mem fun _ _ => U.sum_mem fun _ _ => U.sum_mem fun _ _ => U.smul_mem _ (h _ _ _ (h _ _ _ hu))
  --> u w : V;  a : C.Full g occ u;  b : C.Full g occ w
  --> ⊢ ∀ (p q : X), (C.B ((C.gl g f).P t c₀ u)) ((C.E g p q) ((C.gl g f).P t c₀ w)) = 2 * P p q * (C.B u) w
  · simp only [f.surjective.forall]
    --> ⊢ ∀ (x x_1 : O ⊕ W), (C.B ((C.gl g f).P t c₀ u)) ((C.E g (f x) (f x_1)) ((C.gl g f).P t c₀ w)) = 2 * P (f x) (f x_1) * (C.B u) w
    exact fun p q => (Gl.P_E c₀ ht n (ref a) (ref b) p q).trans (by rw [hP]; simp only [gl]; /-> p q : O ⊕ W  ⊢ (Gl.g1 t p q + Gl.d p q) * (C.B u) w = 2 * ((Gl.g1 t p q + Gl.d p q) / 2) * (C.B u) w -/ ring)
  --> u : V;  a : C.Full g occ u;  one : (C.B u) u = 1
  --> ⊢ ∀ (p q r s : X), (C.B ((C.gl g f).P t c₀ u)) ((C.E g p q) ((C.E g r s) ((C.gl g f).P t c₀ u))) = (if q = r then 2 * P p s else 0) + (4 * (P p q * P r s) - 2 * (P p s * P r q) + L p q r s)
  · simp only [f.surjective.forall]
    --> ⊢ ∀ (x x_1 x_2 x_3 : O ⊕ W), (C.B ((C.gl g f).P t c₀ u)) ((C.E g (f x) (f x_1)) ((C.E g (f x_2) (f x_3)) ((C.gl g f).P t c₀ u))) = (if f x_1 = f x_2 then 2 * P (f x) (f x_3) else 0) + (4 * (P (f x) (f x_1) * P (f x_2) (f x_3)) - 2 * (P (f x) (f x_3) * P (f x_2) (f x_1)) + L (f x) (f x_1) (f x_2) (f x_3))
    intro p q r s
    --> p q r s : O ⊕ W
    --> ⊢ (C.B ((C.gl g f).P t c₀ u)) ((C.E g (f p) (f q)) ((C.E g (f r) (f s)) ((C.gl g f).P t c₀ u))) = (if f q = f r then 2 * P (f p) (f s) else 0) + (4 * (P (f p) (f q) * P (f r) (f s)) - 2 * (P (f p) (f s) * P (f r) (f q)) + L (f p) (f q) (f r) (f s))
    have k := Gl.P_FF c₀ ht n (ref a) one p q r s
    --> k : ((C.gl g f).B ((C.gl g f).P t c₀ u)) (((C.gl g f).F p q) (((C.gl g f).F r s) ((C.gl g f).P t c₀ u))) = Gl.g2 t c₀ p q r s
    have one' : (C.gl g f).B u u = 1 := one
    simp only [Gl.F, LinearMap.sub_apply, LinearMap.smul_apply, Module.End.one_apply, map_sub, map_smul, smul_eq_mul,
      Gl.P_E c₀ ht n (ref a) (ref a), Gl.P_P c₀ ht n (ref a) (ref a), one'] at k
    --> k : … (((C.gl g f).E p q) (((C.gl g f).E r s) ((C.gl g f).P t c₀ u))) - Gl.d p q * ((Gl.g1 t r s + Gl.d r s) * 1) - Gl.d r s * ((Gl.g1 t p q + Gl.d p q) * 1 - Gl.d p q * 1) = Gl.g2 t c₀ p q r s
    change (C.gl g f).B _ ((C.gl g f).E p q ((C.gl g f).E r s _)) = _
    --> ⊢ ((C.gl g f).B ((C.gl g f).P t c₀ u)) (((C.gl g f).E p q) (((C.gl g f).E r s) ((C.gl g f).P t c₀ u))) = …
    simp only [hL, hP]; /-> ⊢ … = (if f q = f r then 2 * ((Gl.g1 t p s + Gl.d p s) / 2) else 0) + (4 * ((Gl.g1 t p q + Gl.d p q) / 2 * ((Gl.g1 t r s + Gl.d r s) / 2)) - 2 * ((Gl.g1 t p s + Gl.d p s) / 2 * ((Gl.g1 t r q + Gl.d r q) / 2)) + (Gl.g2 t c₀ p q r s - Gl.g1 t p q * Gl.g1 t r s + 2 * ((Gl.g1 t p s + Gl.d p s) / 2) * ((Gl.g1 t r q + Gl.d r q) / 2 - if f q = f r then 1 else 0))) -/ split_ifs <;> linarith

theorem S_x (σ τ σ' τ' : Fin 2) (p q : X) (u : V) : C.S g σ τ (C.x (g, p, σ') (g, q, τ') u) = C.x (g, p, σ') (g, q, τ') (C.S g σ τ u) +
    (if τ = σ' then C.x (g, p, σ) (g, q, τ') u else 0) - if σ = τ' then C.x (g, p, σ') (g, q, τ) u else 0 := by
  simp only [S, LinearMap.sum_apply, map_sum]
  --> ⊢ ∑ d, (C.x (g, d, σ) (g, d, τ)) ((C.x (g, p, σ') (g, q, τ')) u) = (∑ x, (C.x (g, p, σ') (g, q, τ')) ((C.x (g, x, σ) (g, x, τ)) u) + …) - …
  rw [sum_congr rfl fun _ _ => C.x_x ..]
  --> ⊢ ∑ x, ((… + if (g, x, τ) = (g, p, σ') then (C.x (g, x, σ) (g, q, τ')) u else 0) - if (g, x, σ) = (g, q, τ') then (C.x (g, p, σ') (g, x, τ)) u else 0) = (∑ x, (C.x (g, p, σ') (g, q, τ')) ((C.x (g, x, σ) (g, x, τ)) u) + …) - …
  simp [sum_add_distrib, ite_and]

theorem S_adj (σ τ : Fin 2) (u w : V) : C.B u (C.S g σ τ w) = C.B (C.S g τ σ u) w := by simp [S, x_adj]

variable {P : X → X → ℝ} {L : X → X → X → X → ℝ} {T : V → V}

theorem Corr.S_eq (h : C.Corr g occ P L T) (hu : C.Full g occ u) (σ τ) :
    C.S g σ τ (T u) = (if σ = τ then (#{p | occ p} : ℝ) else 0) • T u := by
  rw [h.comm _ fun p q u => by
    --> hu : C.Full g occ u✝;  p q : X  ⊢ (C.S g σ τ) ((C.E g p q) u) = (C.E g p q) ((C.S g σ τ) u)
    simp only [E, LinearMap.add_apply, map_add, S_x]; /-> ⊢ (((C.x (g, p, 0) (g, q, 0)) ((C.S g σ τ) u) + if τ = 0 then (C.x (g, p, σ) (g, q, 0)) u else 0) - if σ = 0 then (C.x (g, p, 0) (g, q, τ)) u else 0) + (((C.x (g, p, 1) (g, q, 1)) ((C.S g σ τ) u) + if τ = 1 then (C.x (g, p, σ) (g, q, 1)) u else 0) - if σ = 1 then (C.x (g, p, 1) (g, q, τ)) u else 0) = (C.x (g, p, 0) (g, q, 0)) ((C.S g σ τ) u) + (C.x (g, p, 1) (g, q, 1)) ((C.S g σ τ) u) -/ fin_cases σ <;> fin_cases τ <;> simp <;> abel]
  --> ⊢ T ((C.S g σ τ) u) = (if σ = τ then ↑(#{p | occ p}) else 0) • T u
  refine Eq.trans (congrArg T ?_) (h.comm ((if σ = τ then (#{p | occ p} : ℝ) else 0) • 1) (fun p q w => ((C.E g p q).map_smul _ w).symm) u).symm
  --> ⊢ (C.S g σ τ) u = ((if σ = τ then ↑(#{p | occ p}) else 0) • 1) u
  simp only [S, LinearMap.sum_apply, hu.x_eq (em _)]
  --> ⊢ (∑ x, if True ∧ σ = τ ∧ occ x then u else 0) = ((if σ = τ then ↑(#{p | occ p}) else 0) • 1) u
  by_cases e : σ = τ <;> simp [e, ← sum_filter, Nat.cast_smul_eq_nsmul]

theorem Corr.spin (h : C.Corr g occ P L T) (hu : C.Full g occ u) (hw : C.Full g occ w) (p q σ τ) :
    C.B (C.a (g, p, σ) (T u)) (C.a (g, q, τ) (T w)) = if σ = τ then P p q * C.B u w else 0 := by
  have k (σ τ σ' τ' : Fin 2) := congrArg (C.B (T u)) (S_x (C := C) (g := g) σ τ σ' τ' p q (T w))
  --> k : ∀ (σ τ σ' τ' : Fin 2), (C.B (T u)) ((C.S g σ τ) ((C.x (g, p, σ') (g, q, τ')) (T w))) = (C.B (T u)) (((C.x (g, p, σ') (g, q, τ')) ((C.S g σ τ) (T w)) + if τ = σ' then (C.x (g, p, σ) (g, q, τ')) (T w) else 0) - if σ = τ' then (C.x (g, p, σ') (g, q, τ)) (T w) else 0)
  simp only [S_adj, h.S_eq hu, h.S_eq hw] at k
  --> k : ∀ (σ τ σ' τ' : Fin 2), (C.B ((if τ = σ then ↑(#{p | occ p}) else 0) • T u)) ((C.x (g, p, σ') (g, q, τ')) (T w)) = (C.B (T u)) (((C.x (g, p, σ') (g, q, τ')) ((if σ = τ then ↑(#{p | occ p}) else 0) • T w) + …) - …)
  have a := k 0 1 1 0
  --> a : (C.B ((if 1 = 0 then ↑(#{p | occ p}) else 0) • T u)) ((C.x (g, p, 1) (g, q, 0)) (T w)) = (C.B (T u)) (((C.x (g, p, 1) (g, q, 0)) ((if 0 = 1 then ↑(#{p | occ p}) else 0) • T w) + if 1 = 1 then (C.x (g, p, 0) (g, q, 0)) (T w) else 0) - if 0 = 0 then (C.x (g, p, 1) (g, q, 1)) (T w) else 0)
  have b := k 0 1 1 1
  --> b : (C.B ((if 1 = 0 then ↑(#{p | occ p}) else 0) • T u)) ((C.x (g, p, 1) (g, q, 1)) (T w)) = (C.B (T u)) (((C.x (g, p, 1) (g, q, 1)) ((if 0 = 1 then ↑(#{p | occ p}) else 0) • T w) + if 1 = 1 then (C.x (g, p, 0) (g, q, 1)) (T w) else 0) - if 0 = 1 then (C.x (g, p, 1) (g, q, 1)) (T w) else 0)
  have c := k 1 0 0 0
  --> c : (C.B ((if 0 = 1 then ↑(#{p | occ p}) else 0) • T u)) ((C.x (g, p, 0) (g, q, 0)) (T w)) = (C.B (T u)) (((C.x (g, p, 0) (g, q, 0)) ((if 1 = 0 then ↑(#{p | occ p}) else 0) • T w) + if 0 = 0 then (C.x (g, p, 1) (g, q, 0)) (T w) else 0) - if 1 = 0 then (C.x (g, p, 0) (g, q, 0)) (T w) else 0)
  have d := h.one u w hu hw p q
  --> d : (C.B (T u)) ((C.E g p q) (T w)) = 2 * P p q * (C.B u) w
  simp [E, B_x] at a b c d
  --> a : 0 = (C.B ((C.a (g, p, 0)) (T u))) ((C.a (g, q, 0)) (T w)) - (C.B ((C.a (g, p, 1)) (T u))) ((C.a (g, q, 1)) (T w))
  --> b : 0 = (C.B ((C.a (g, p, 0)) (T u))) ((C.a (g, q, 1)) (T w))
  --> c : 0 = (C.B ((C.a (g, p, 1)) (T u))) ((C.a (g, q, 0)) (T w))
  --> d : (C.B ((C.a (g, p, 0)) (T u))) ((C.a (g, q, 0)) (T w)) + (C.B ((C.a (g, p, 1)) (T u))) ((C.a (g, q, 1)) (T w)) = 2 * P p q * (C.B u) w
  fin_cases σ <;> fin_cases τ <;> simp <;> linarith

/-- The product of correlated groups. -/
theorem product [Fintype Γ] {occ : Γ → X → Prop} [∀ g, DecidablePred (occ g)] {P : Γ → X → X → ℝ} {L : Γ → X → X → X → X → ℝ}
    (h : ∀ g, ∃ T, C.Corr g (occ g) (P g) (L g) T) (U : Submodule ℝ V) (hU : ∀ g p q, ∀ u ∈ U, C.E g p q u ∈ U)
    (hu : u ∈ U) (one : C.B u u = 1) (full : ∀ g, C.Full g (occ g) u) (I : Finset Γ) :
    ∃ v ∈ U, C.B v v = 1 ∧ (∀ g ∉ I, C.Full g (occ g) v) ∧
      (∀ i ∈ I, ∀ j ∈ I, ∀ p q σ τ, C.B (C.a (i, p, σ) v) (C.a (j, q, τ) v) = if σ = τ then if i = j then P i p q else 0 else 0) ∧
      ∀ i ∈ I, ∀ j ∈ I, ∀ k ∈ I, ∀ l ∈ I, ∀ p q r s,
        ∑ σ, ∑ τ, C.B (C.a (k, r, τ) (C.a (i, p, σ) v)) (C.a (l, s, τ) (C.a (j, q, σ) v)) =
          4 * ((if i = j then P i p q else 0) * if k = l then P k r s else 0) -
          2 * ((if i = l then P i p s else 0) * if k = j then P k r q else 0) +
          if i = j then if i = k then if i = l then L i p q r s else 0 else 0 else 0 := by
  induction I using Finset.induction with
  --> ⊢ ∃ v ∈ U, (C.B v) v = 1 ∧ (∀ g ∉ ∅, C.Full g (occ g) v) ∧ (∀ i ∈ ∅, ∀ j ∈ ∅, …) ∧ ∀ i ∈ ∅, ∀ j ∈ ∅, ∀ k ∈ ∅, ∀ l ∈ ∅, …
  | empty => exact ⟨u, hu, one, fun g _ => full g, by simp, by simp⟩
  | insert g I hg ih =>
    --> g : Γ;  hg : g ∉ I
    --> ⊢ ∃ v ∈ U, (C.B v) v = 1 ∧ (∀ g_1 ∉ insert g I, C.Full g_1 (occ g_1) v) ∧ (∀ i ∈ insert g I, ∀ j ∈ insert g I, …) ∧ ∀ i ∈ insert g I, ∀ j ∈ insert g I, ∀ k ∈ insert g I, ∀ l ∈ insert g I, …
    obtain ⟨v, vU, v1, vF, r1, r2⟩ := ih
    --> v : V;  vU : v ∈ U;  v1 : (C.B v) v = 1;  vF : ∀ g ∉ I, C.Full g (occ g) v
    --> r1 : ∀ i ∈ I, ∀ j ∈ I, ∀ (p q : X) (σ τ : Fin 2), (C.B ((C.a (i, p, σ)) v)) ((C.a (j, q, τ)) v) = if σ = τ then if i = j then P i p q else 0 else 0
    --> r2 : ∀ i ∈ I, ∀ j ∈ I, ∀ k ∈ I, ∀ l ∈ I, ∀ (p q r s : X), ∑ σ, ∑ τ, (C.B ((C.a (k, r, τ)) ((C.a (i, p, σ)) v))) ((C.a (l, s, τ)) ((C.a (j, q, σ)) v)) = 4 * ((if i = j then P i p q else 0) * if k = l then P k r s else 0) - 2 * ((if i = l then P i p s else 0) * if k = j then P k r q else 0) + if i = j then if i = k then if i = l then L i p q r s else 0 else 0 else 0
    obtain ⟨T, hT⟩ := h g
    --> T : V → V;  hT : C.Corr g (occ g) (P g) (L g) T
    have F0 := vF g hg
    --> F0 : C.Full g (occ g) v
    have ne {i} (hi : i ∈ I) : i ≠ g := fun e => hg (e ▸ hi)
    have ne' {i} (hi : i ∈ I) : g ≠ i := (ne hi).symm
    have aT {i} (hi : i ≠ g) (p σ w) : C.a (i, p, σ) (T w) = T (C.a (i, p, σ) w) := hT.comm _ (fun _ _ _ => by simp [E, a_x, hi]) w
    have cT {i} (hi : i ≠ g) (p σ w) : C.c (i, p, σ) (T w) = T (C.c (i, p, σ) w) := hT.comm _ (fun _ _ _ => by simp [E, c_x, hi.symm]) w
    have T0 : T 0 = 0 := (hT.comm 0 (by simp) 0).symm
    have Fa {i} (hi : i ≠ g) (p σ) {w} (hw : C.Full g (occ g) w) : C.Full g (occ g) (C.a (i, p, σ) w) := fun q τ =>
      ⟨fun o => by simpa [hi, (hw q τ).1 o] using C.ac (i, p, σ) (g, q, τ) w, fun o => by rw [C.aa, (hw q τ).2 o]; /-> i : Γ;  hi : i ≠ g;  p : X;  σ : Fin 2;  w : V;  hw : C.Full g (occ g) w;  q : X;  τ : Fin 2;  o : ¬occ g q  ⊢ -(C.a (i, p, σ)) 0 = 0 -/ simp⟩
    let N := C.S g 0 0 + C.S g 1 1
    have N0 : N (T v) = (2 * #{p | occ g p} : ℝ) • T v := by simp [N, hT.S_eq F0, two_mul, add_smul]
    have Na {w} {n : ℝ} (e : N w = n • w) (i p σ) : N (C.a (i, p, σ) w) = (n - if i = g then 1 else 0) • C.a (i, p, σ) w := by
      rw [sub_smul, ← map_smul, ← e]
      --> ⊢ N ((C.a (i, p, σ)) w) = (C.a (i, p, σ)) (N w) - (if i = g then 1 else 0) • (C.a (i, p, σ)) w
      simp only [N, S, LinearMap.add_apply, LinearMap.sum_apply, map_add, map_sum, a_x, sum_add_distrib]
      --> ⊢ ∑ d, (C.x (g, d, 0) (g, d, 0)) ((C.a (i, p, σ)) w) + ∑ d, (C.x (g, d, 1) (g, d, 1)) ((C.a (i, p, σ)) w) = (∑ x, (C.x (g, x, 0) (g, x, 0)) ((C.a (i, p, σ)) w) + ∑ x, if (i, p, σ) = (g, x, 0) then (C.a (g, x, 0)) w else 0) + (∑ x, (C.x (g, x, 1) (g, x, 1)) ((C.a (i, p, σ)) w) + ∑ x, if (i, p, σ) = (g, x, 1) then (C.a (g, x, 1)) w else 0) - …
      by_cases e : i = g
      --> e : i = g
      · subst e; fin_cases σ <;> simp <;> abel
      --> e : ¬i = g
      · simp [e]
    have sel {w w'} {n n' : ℝ} (e : N w = n • w) (e' : N w' = n' • w') (d : n ≠ n') : C.B w w' = 0 := by
      have : C.B w (N w') = C.B (N w) w' := by simp [N, S_adj]
      simpa [e, e', d.symm] using this
    refine ⟨T v, hT.mem U (hU g) v vU, (hT.zero v v F0 F0).trans v1, fun i hi p σ => ?_, ?_, ?_⟩
    --> i : Γ;  hi : i ∉ insert g I;  p : X;  σ : Fin 2
    --> ⊢ (occ i p → (C.c (i, p, σ)) (T v) = 0) ∧ (¬occ i p → (C.a (i, p, σ)) (T v) = 0)
    · rw [mem_insert, not_or] at hi
      --> hi : ¬i = g ∧ i ∉ I
      rw [aT hi.1, cT hi.1]
      --> ⊢ (occ i p → T ((C.c (i, p, σ)) v) = 0) ∧ (¬occ i p → T ((C.a (i, p, σ)) v) = 0)
      exact ⟨fun o => by rw [(vF i hi.2 p σ).1 o, T0], fun o => by rw [(vF i hi.2 p σ).2 o, T0]⟩
    --> ⊢ ∀ i ∈ insert g I, ∀ j ∈ insert g I, ∀ (p q : X) (σ τ : Fin 2), (C.B ((C.a (i, p, σ)) (T v))) ((C.a (j, q, τ)) (T v)) = …
    · intro i hi j hj p q σ τ
      --> i : Γ;  hi : i ∈ insert g I;  j : Γ;  hj : j ∈ insert g I;  p q : X;  σ τ : Fin 2
      have z := sel (Na N0 i p σ) (Na N0 j q τ)
      --> z : ((2 * ↑(#{p | occ g p}) - if i = g then 1 else 0) ≠ 2 * ↑(#{p | occ g p}) - if j = g then 1 else 0) → (C.B ((C.a (i, p, σ)) (T v))) ((C.a (j, q, τ)) (T v)) = 0
      rcases mem_insert.1 hi with hi | hi <;> rcases mem_insert.1 hj with hj | hj
      --> hi : i = g;  hj : j = g
      · simp [hi, hj, hT.spin F0 F0, v1]
      --> hi : i = g;  hj : j ∈ I
      · rw [z (by simp [hi, ne hj])]; /-> ⊢ 0 = if σ = τ then if i = j then P i p q else 0 else 0 -/ simp [hi, ne' hj]
      --> hi : i ∈ I;  hj : j = g
      · rw [z (by simp [hj, ne hi]; linarith)]; simp [hj, ne hi]
      --> hi : i ∈ I;  hj : j ∈ I
      · rw [aT (ne hi), aT (ne hj), hT.zero _ _ (Fa (ne hi) _ _ F0) (Fa (ne hj) _ _ F0), r1 i hi j hj]
    --> ⊢ ∀ i ∈ insert g I, ∀ j ∈ insert g I, ∀ k ∈ insert g I, ∀ l ∈ insert g I, ∀ (p q r s : X), ∑ σ, ∑ τ, (C.B ((C.a (k, r, τ)) ((C.a (i, p, σ)) (T v)))) ((C.a (l, s, τ)) ((C.a (j, q, σ)) (T v))) = …
    intro i hi j hj k hk l hl p q r s
    --> i : Γ;  hi : i ∈ insert g I;  j : Γ;  hj : j ∈ insert g I;  k : Γ;  hk : k ∈ insert g I;  l : Γ
    --> hl : l ∈ insert g I;  p q r s : X
    have z (d) : ∑ σ, ∑ τ, C.B (C.a (k, r, τ) (C.a (i, p, σ) (T v))) (C.a (l, s, τ) (C.a (j, q, σ) (T v))) = 0 :=
      sum_eq_zero fun σ _ => sum_eq_zero fun τ _ => sel (Na (Na N0 i p σ) k r τ) (Na (Na N0 j q σ) l s τ) d
    have mix {k l} (hk : k ∈ I) (hl : l ∈ I) (p q r s σ σ' τ τ') :
        C.B (C.a (g, p, σ) (C.a (k, r, τ) (T v))) (C.a (g, q, σ') (C.a (l, s, τ') (T v))) =
          if σ = σ' then P g p q * if τ = τ' then if k = l then P k r s else 0 else 0 else 0 := by
      rw [aT (ne hk), aT (ne hl), hT.spin (Fa (ne hk) _ _ F0) (Fa (ne hl) _ _ F0), r1 k hk l hl]
    have cs {i} (hi : i ∈ insert g I) : g = i ∨ i ∈ I ∧ i ≠ g ∧ g ≠ i :=
      (mem_insert.1 hi).imp Eq.symm fun h => ⟨h, ne h, ne' h⟩
    by_cases bal : (if i = g then 1 else 0) + (if k = g then 1 else 0) = (if j = g then 1 else 0) + (if l = g then (1 : ℝ) else 0)
    swap
    --> bal : ¬((if i = g then 1 else 0) + if k = g then 1 else 0) = (if j = g then 1 else 0) + if l = g then 1 else 0
    · rw [z fun e => bal (by linarith)]
      --> ⊢ 0 = 4 * ((if i = j then P i p q else 0) * if k = l then P k r s else 0) - 2 * ((if i = l then P i p s else 0) * if k = j then P k r q else 0) + if i = j then if i = k then if i = l then L i p q r s else 0 else 0 else 0
      have a : ¬(i = j ∧ k = l) := fun e => bal (by rw [e.1, e.2])
      have b : ¬(i = l ∧ k = j) := fun e => bal (by rw [e.1, e.2, add_comm])
      clear * - a b
      grind
    --> bal : ((if i = g then 1 else 0) + if k = g then 1 else 0) = (if j = g then 1 else 0) + if l = g then 1 else 0
    clear z
    rcases cs hi with rfl | ⟨hi, i1, i2⟩ <;> rcases cs hj with rfl | ⟨hj, j1, j2⟩ <;>
      rcases cs hk with rfl | ⟨hk, k1, k2⟩ <;> rcases cs hl with rfl | ⟨hl, l1, l2⟩
    --> hi hj hk hl : g ∈ insert g I
    --> bal : ((if g = g then 1 else 0) + if g = g then 1 else 0) = (if g = g then 1 else 0) + if g = g then 1 else 0
    --> ⊢ ∑ σ, ∑ τ, (C.B ((C.a (g, r, τ)) ((C.a (g, p, σ)) (T v)))) ((C.a (g, s, τ)) ((C.a (g, q, σ)) (T v))) = 4 * ((if g = g then P g p q else 0) * if g = g then P g r s else 0) - 2 * ((if g = g then P g p s else 0) * if g = g then P g r q else 0) + if g = g then if g = g then if g = g then L g p q r s else 0 else 0 else 0
    · have e := hT.two v F0 v1 p q r s
      --> e : (C.B (T v)) ((C.E g p q) ((C.E g r s) (T v))) = (if q = r then 2 * P g p s else 0) + (4 * (P g p q * P g r s) - 2 * (P g p s * P g r q) + L g p q r s)
      have e2 (σ τ) : C.B (T v) (C.x (g, p, σ) (g, q, σ) (C.x (g, r, τ) (g, s, τ) (T v))) =
          C.B (C.a (g, r, τ) (C.a (g, p, σ) (T v))) (C.a (g, s, τ) (C.a (g, q, σ) (T v))) + if q = r ∧ σ = τ then P g p s else 0 := by
        rw [B_x, a_x, map_add, B_x]
        --> ⊢ … + (C.B ((C.a (g, p, σ)) (T v))) (if (g, q, σ) = (g, r, τ) then (C.a (g, s, τ)) (T v) else 0) = (C.B ((C.a (g, r, τ)) ((C.a (g, p, σ)) (T v)))) ((C.a (g, s, τ)) ((C.a (g, q, σ)) (T v))) + …
        by_cases c : q = r ∧ σ = τ <;> simp [c, hT.spin F0 F0, v1]
      simp only [E, LinearMap.add_apply, map_add, e2] at e
      simp only [Fin.sum_univ_two, if_true]
      simp at e
      split_ifs at e <;> linarith
    --> hi hj hk : g ∈ insert g I
    --> bal : ((if g = g then 1 else 0) + if g = g then 1 else 0) = (if g = g then 1 else 0) + if l = g then 1 else 0
    --> hl : l ∈ I;  l1 : l ≠ g;  l2 : g ≠ l
    --> ⊢ ∑ σ, ∑ τ, (C.B ((C.a (g, r, τ)) ((C.a (g, p, σ)) (T v)))) ((C.a (l, s, τ)) ((C.a (g, q, σ)) (T v))) = 4 * ((if g = g then P g p q else 0) * if g = l then P g r s else 0) - 2 * ((if g = l then P g p s else 0) * if g = g then P g r q else 0) + if g = g then if g = g then if g = l then L g p q r s else 0 else 0 else 0
    · simp [l1] at bal
    --> hi hj : g ∈ insert g I;  hk : k ∈ I;  k1 : k ≠ g;  k2 : g ≠ k;  hl : g ∈ insert g I
    --> bal : ((if g = g then 1 else 0) + if k = g then 1 else 0) = (if g = g then 1 else 0) + if g = g then 1 else 0
    --> ⊢ ∑ σ, ∑ τ, (C.B ((C.a (k, r, τ)) ((C.a (g, p, σ)) (T v)))) ((C.a (g, s, τ)) ((C.a (g, q, σ)) (T v))) = 4 * ((if g = g then P g p q else 0) * if k = g then P k r s else 0) - 2 * ((if g = g then P g p s else 0) * if k = g then P k r q else 0) + if g = g then if g = k then if g = g then L g p q r s else 0 else 0 else 0
    · simp [k1] at bal
    --> hi hj : g ∈ insert g I
    --> bal : ((if g = g then 1 else 0) + if k = g then 1 else 0) = (if g = g then 1 else 0) + if l = g then 1 else 0
    --> hk : k ∈ I;  k1 : k ≠ g;  k2 : g ≠ k;  hl : l ∈ I;  l1 : l ≠ g;  l2 : g ≠ l
    --> ⊢ ∑ σ, ∑ τ, (C.B ((C.a (k, r, τ)) ((C.a (g, p, σ)) (T v)))) ((C.a (l, s, τ)) ((C.a (g, q, σ)) (T v))) = 4 * ((if g = g then P g p q else 0) * if k = l then P k r s else 0) - 2 * ((if g = l then P g p s else 0) * if k = g then P k r q else 0) + if g = g then if g = k then if g = l then L g p q r s else 0 else 0 else 0
    · simp only [C.aa (k, _, _) (g, _, _), C.aa (l, _, _) (g, _, _)]
      --> ⊢ ∑ x, ∑ x_1, (C.B (-(C.a (g, p, x)) ((C.a (k, r, x_1)) (T v)))) (-(C.a (g, q, x)) ((C.a (l, s, x_1)) (T v))) = 4 * ((if True then P g p q else 0) * if k = l then P k r s else 0) - … + if True then … else 0
      simp [mix hk hl, k1, k2, l2]; /-> ⊢ (if k = l then 2 * (2 * (P g p q * P k r s)) else 0) = if k = l then 4 * (P g p q * P k r s) else 0 -/ split_ifs <;> ring
    --> hi : g ∈ insert g I;  hj : j ∈ I;  j1 : j ≠ g;  j2 : g ≠ j;  hk hl : g ∈ insert g I
    --> bal : ((if g = g then 1 else 0) + if g = g then 1 else 0) = (if j = g then 1 else 0) + if g = g then 1 else 0
    --> ⊢ ∑ σ, ∑ τ, (C.B ((C.a (g, r, τ)) ((C.a (g, p, σ)) (T v)))) ((C.a (g, s, τ)) ((C.a (j, q, σ)) (T v))) = 4 * ((if g = j then P g p q else 0) * if g = g then P g r s else 0) - 2 * ((if g = g then P g p s else 0) * if g = j then P g r q else 0) + if g = j then if g = g then if g = g then L g p q r s else 0 else 0 else 0
    · simp [j1] at bal
    --> hi : g ∈ insert g I;  hj : j ∈ I;  j1 : j ≠ g;  j2 : g ≠ j;  hk : g ∈ insert g I
    --> bal : ((if g = g then 1 else 0) + if g = g then 1 else 0) = (if j = g then 1 else 0) + if l = g then 1 else 0
    --> hl : l ∈ I;  l1 : l ≠ g;  l2 : g ≠ l
    --> ⊢ ∑ σ, ∑ τ, (C.B ((C.a (g, r, τ)) ((C.a (g, p, σ)) (T v)))) … = 4 * ((if g = j then P g p q else 0) * if g = l then P g r s else 0) - 2 * ((if g = l then P g p s else 0) * if g = j then P g r q else 0) + if g = j then if g = g then if g = l then L g p q r s else 0 else 0 else 0
    · simp [j1, l1] at bal
    --> hi : g ∈ insert g I;  hj : j ∈ I;  j1 : j ≠ g;  j2 : g ≠ j;  hk : k ∈ I;  k1 : k ≠ g;  k2 : g ≠ k
    --> hl : g ∈ insert g I
    --> bal : ((if g = g then 1 else 0) + if k = g then 1 else 0) = (if j = g then 1 else 0) + if g = g then 1 else 0
    --> ⊢ ∑ σ, ∑ τ, (C.B ((C.a (k, r, τ)) ((C.a (g, p, σ)) (T v)))) ((C.a (g, s, τ)) ((C.a (j, q, σ)) (T v))) = 4 * ((if g = j then P g p q else 0) * if k = g then P k r s else 0) - 2 * ((if g = g then P g p s else 0) * if k = j then P k r q else 0) + if g = j then if g = k then if g = g then L g p q r s else 0 else 0 else 0
    · simp only [C.aa (k, _, _) (g, _, _)]
      --> ⊢ ∑ x, ∑ x_1, (C.B (-(C.a (g, p, x)) ((C.a (k, r, x_1)) (T v)))) ((C.a (g, s, x_1)) ((C.a (j, q, x)) (T v))) = … - 2 * ((if True then P g p s else 0) * if k = j then P k r q else 0) + if g = j then if g = k then if True then L g p q r s else 0 else 0 else 0
      simp [mix hk hj, k1, k2, j2]
    --> hi : g ∈ insert g I
    --> bal : ((if g = g then 1 else 0) + if k = g then 1 else 0) = (if j = g then 1 else 0) + if l = g then 1 else 0
    --> hj : j ∈ I;  j1 : j ≠ g;  j2 : g ≠ j;  hk : k ∈ I;  k1 : k ≠ g;  k2 : g ≠ k;  hl : l ∈ I;  l1 : l ≠ g
    --> l2 : g ≠ l
    --> ⊢ ∑ σ, ∑ τ, (C.B ((C.a (k, r, τ)) ((C.a (g, p, σ)) (T v)))) … = 4 * ((if g = j then P g p q else 0) * if k = l then P k r s else 0) - 2 * ((if g = l then P g p s else 0) * if k = j then P k r q else 0) + if g = j then if g = k then if g = l then L g p q r s else 0 else 0 else 0
    · simp [j1, k1, l1] at bal
    --> hi : i ∈ I;  i1 : i ≠ g;  i2 : g ≠ i;  hj hk hl : g ∈ insert g I
    --> bal : ((if i = g then 1 else 0) + if g = g then 1 else 0) = (if g = g then 1 else 0) + if g = g then 1 else 0
    --> ⊢ ∑ σ, ∑ τ, (C.B ((C.a (g, r, τ)) ((C.a (i, p, σ)) (T v)))) ((C.a (g, s, τ)) ((C.a (g, q, σ)) (T v))) = 4 * ((if i = g then P i p q else 0) * if g = g then P g r s else 0) - 2 * ((if i = g then P i p s else 0) * if g = g then P g r q else 0) + if i = g then if i = g then if i = g then L i p q r s else 0 else 0 else 0
    · simp [i1] at bal
    --> hi : i ∈ I;  i1 : i ≠ g;  i2 : g ≠ i;  hj hk : g ∈ insert g I
    --> bal : ((if i = g then 1 else 0) + if g = g then 1 else 0) = (if g = g then 1 else 0) + if l = g then 1 else 0
    --> hl : l ∈ I;  l1 : l ≠ g;  l2 : g ≠ l
    --> ⊢ ∑ σ, ∑ τ, (C.B ((C.a (g, r, τ)) ((C.a (i, p, σ)) (T v)))) ((C.a (l, s, τ)) ((C.a (g, q, σ)) (T v))) = 4 * ((if i = g then P i p q else 0) * if g = l then P g r s else 0) - 2 * ((if i = l then P i p s else 0) * if g = g then P g r q else 0) + if i = g then if i = g then if i = l then L i p q r s else 0 else 0 else 0
    · simp only [C.aa (l, _, _) (g, _, _)]
      --> ⊢ ∑ x, ∑ x_1, (C.B ((C.a (g, r, x_1)) ((C.a (i, p, x)) (T v)))) (-(C.a (g, q, x)) ((C.a (l, s, x_1)) (T v))) = … - 2 * ((if i = l then P i p s else 0) * if True then P g r q else 0) + …
      simp [mix hi hl, i1, l2]; /-> ⊢ (if i = l then 2 * (P g r q * P i p s) else 0) = if i = l then 2 * (P i p s * P g r q) else 0 -/ split_ifs <;> ring
    --> hi : i ∈ I;  i1 : i ≠ g;  i2 : g ≠ i;  hj : g ∈ insert g I;  hk : k ∈ I;  k1 : k ≠ g;  k2 : g ≠ k
    --> hl : g ∈ insert g I
    --> bal : ((if i = g then 1 else 0) + if k = g then 1 else 0) = (if g = g then 1 else 0) + if g = g then 1 else 0
    --> ⊢ ∑ σ, ∑ τ, … ((C.a (g, s, τ)) ((C.a (g, q, σ)) (T v))) = 4 * ((if i = g then P i p q else 0) * if k = g then P k r s else 0) - 2 * ((if i = g then P i p s else 0) * if k = g then P k r q else 0) + if i = g then if i = k then if i = g then L i p q r s else 0 else 0 else 0
    · norm_num [i1, k1] at bal
    --> hi : i ∈ I;  i1 : i ≠ g;  i2 : g ≠ i;  hj : g ∈ insert g I
    --> bal : ((if i = g then 1 else 0) + if k = g then 1 else 0) = (if g = g then 1 else 0) + if l = g then 1 else 0
    --> hk : k ∈ I;  k1 : k ≠ g;  k2 : g ≠ k;  hl : l ∈ I;  l1 : l ≠ g;  l2 : g ≠ l
    --> ⊢ ∑ σ, ∑ τ, … ((C.a (l, s, τ)) ((C.a (g, q, σ)) (T v))) = 4 * ((if i = g then P i p q else 0) * if k = l then P k r s else 0) - 2 * ((if i = l then P i p s else 0) * if k = g then P k r q else 0) + if i = g then … else 0
    · simp [i1, k1, l1] at bal
    --> hi : i ∈ I;  i1 : i ≠ g;  i2 : g ≠ i;  hj : j ∈ I;  j1 : j ≠ g;  j2 : g ≠ j;  hk hl : g ∈ insert g I
    --> bal : ((if i = g then 1 else 0) + if g = g then 1 else 0) = (if j = g then 1 else 0) + if g = g then 1 else 0
    --> ⊢ ∑ σ, ∑ τ, (C.B ((C.a (g, r, τ)) ((C.a (i, p, σ)) (T v)))) ((C.a (g, s, τ)) ((C.a (j, q, σ)) (T v))) = 4 * ((if i = j then P i p q else 0) * if g = g then P g r s else 0) - 2 * ((if i = g then P i p s else 0) * if g = j then P g r q else 0) + if i = j then if i = g then if i = g then L i p q r s else 0 else 0 else 0
    · simp [mix hi hj, i1, j2]; /-> ⊢ (if i = j then 2 * (2 * (P g r s * P i p q)) else 0) = if i = j then 4 * (P i p q * P g r s) else 0 -/ split_ifs <;> ring
    --> hi : i ∈ I;  i1 : i ≠ g;  i2 : g ≠ i;  hj : j ∈ I;  j1 : j ≠ g;  j2 : g ≠ j;  hk : g ∈ insert g I
    --> bal : ((if i = g then 1 else 0) + if g = g then 1 else 0) = (if j = g then 1 else 0) + if l = g then 1 else 0
    --> hl : l ∈ I;  l1 : l ≠ g;  l2 : g ≠ l
    --> ⊢ ∑ σ, ∑ τ, (C.B ((C.a (g, r, τ)) ((C.a (i, p, σ)) (T v)))) … = 4 * ((if i = j then P i p q else 0) * if g = l then P g r s else 0) - 2 * ((if i = l then P i p s else 0) * if g = j then P g r q else 0) + if i = j then if i = g then if i = l then L i p q r s else 0 else 0 else 0
    · simp [i1, j1, l1] at bal
    --> hi : i ∈ I;  i1 : i ≠ g;  i2 : g ≠ i;  hj : j ∈ I;  j1 : j ≠ g;  j2 : g ≠ j;  hk : k ∈ I;  k1 : k ≠ g
    --> k2 : g ≠ k;  hl : g ∈ insert g I
    --> bal : ((if i = g then 1 else 0) + if k = g then 1 else 0) = (if j = g then 1 else 0) + if g = g then 1 else 0
    --> ⊢ ∑ σ, ∑ τ, … ((C.a (g, s, τ)) ((C.a (j, q, σ)) (T v))) = 4 * ((if i = j then P i p q else 0) * if k = g then P k r s else 0) - 2 * ((if i = g then P i p s else 0) * if k = j then P k r q else 0) + if i = j then if i = k then if i = g then L i p q r s else 0 else 0 else 0
    · simp [i1, j1, k1] at bal
    --> hi : i ∈ I;  i1 : i ≠ g;  i2 : g ≠ i;  hj : j ∈ I;  j1 : j ≠ g;  j2 : g ≠ j;  hk : k ∈ I;  k1 : k ≠ g
    --> k2 : g ≠ k;  hl : l ∈ I;  l1 : l ≠ g;  l2 : g ≠ l
    · simp only [aT i1, aT j1, aT k1, aT l1, hT.zero _ _ (Fa k1 _ _ (Fa i1 _ _ F0)) (Fa l1 _ _ (Fa j1 _ _ F0))]
      --> ⊢ ∑ x, ∑ x_1, (C.B ((C.a (k, r, x_1)) ((C.a (i, p, x)) v))) ((C.a (l, s, x_1)) ((C.a (j, q, x)) v)) = …
      exact r2 i hi j hj k hk l hl p q r s

end Car
end PA
end

-- Module UBas
def UBas.Facts : Prop :=
  (∀ «i» : ℕ, «i» < (Numerics.«uG» * Numerics.«uW») → ((0 : ℝ) < (Numerics.«u_GS» «i» «i»))) ∧
  (∀ «g» : ℕ, «g» < Numerics.«uG» → (((Numerics.«u_o» «g») ≤ Numerics.«uW») ∧ (((0 : ℝ) ≤ (Numerics.«u_c2» «g»)) ∧ ((((Numerics.«u_col» «g») = (1 : ℕ)) ∨ (((Numerics.«u_col» «g») = (2 : ℕ)) ∨ ((Numerics.«u_col» «g») = (3 : ℕ)))) ∧ (∀ «x» : ℕ, «x» < Numerics.«uW» → ((0 : ℝ) ≤ (Numerics.«u_wt» «g» «x»))))))) ∧
  ((∑ «g» ∈ Finset.range Numerics.«uG», (Numerics.«u_o» «g»)) = (23 : ℕ)) ∧
  (∀ «p» : ℕ, «p» < Numerics.«uN» → ((Numerics.«u_cls» «p») < Numerics.«uPC»)) ∧
  True
section
namespace PA
open Finset Numerics Real QM

theorem u_exp_pos (c) : 0 < u_exp c := by unfold u_exp; /-> ⊢ 0 < if 0 < u_raw c then u_raw c else 1 -/ split_ifs <;> simp [*]
theorem u_a_pos (p) : 0 < u_a p := u_exp_pos _
theorem u_s_pos (p q) : 0 < u_a p + u_a q := add_pos (u_a_pos p) (u_a_pos q)

noncomputable def ub (p : ℕ) (x : Space) : ℝ := u_nrm (u_cls p) * gs (u_a p) (pt (u_pos p)) x
@[fun_prop] theorem trial_ub (p) : Trial (ub p) := by
  have := trial_gs (A := pt (u_pos p)) (u_a_pos p)
  --> this : Trial (gs (u_a p) (pt (u_pos p)))
  unfold ub; /-> ⊢ Trial fun x => u_nrm (u_cls p) * gs (u_a p) (pt (u_pos p)) x -/ fun_prop
@[fun_prop] theorem rapid_ub (p) : Rapid (ub p) := (trial_ub p).rapid

noncomputable def uo (i : ℕ) (x : Space) : ℝ := combine uN ub u_U i x
@[fun_prop] theorem rapid_uo (i) : Rapid (uo i) := by unfold uo combine; /-> ⊢ Rapid fun x => ∑ p ∈ range uN, u_U i p * ub p x -/ fun_prop

theorem ub_mul (p q x) : ub p x * ub q x =
    u_nrm (u_cls p) * u_nrm (u_cls q) * (gs (u_a p) (pt (u_pos p)) x * gs (u_a q) (pt (u_pos q)) x) := mul_mul_mul_comm ..

theorem uS_def (p q) : u_S p q = u_nrm (u_cls p) * u_nrm (u_cls q) * gs_ov (u_a p) (u_a q) (‖pt (u_pos p) - pt (u_pos q)‖ ^ 2) := by
  rw [gd_eq]; /-> ⊢ u_S p q = u_nrm (u_cls p) * u_nrm (u_cls q) * gs_ov (u_a p) (u_a q) (gd (u_pos p) (u_pos q)) -/ rfl

theorem uS_eq (p q) : ∫ x, ub p x * ub q x = u_S p q := by
  simp only [ub_mul, integral_const_mul, gs_overlap (u_s_pos p q), uS_def]

theorem centre_eq (p q) : productCentre (u_a p) (pt (u_pos p)) (u_a q) (pt (u_pos q)) = pt (u_X p q) := by
  ext k; /-> k : Fin 3  ⊢ (productCentre (u_a p) (pt (u_pos p)) (u_a q) (pt (u_pos q))).ofLp k = (pt (u_X p q)).ofLp k -/ simp only [productCentre, pt_apply, u_X]

noncomputable def uv (y : Space) : ℝ := UV * outer Ub y - ∑ a ∈ range 10, nuc_Z a * (1 / ‖y - pt (nuc_X a)‖)
@[fun_prop] theorem weight_uv : Weight uv := by unfold uv; /-> ⊢ Weight fun y => UV * outer Ub y - ∑ a ∈ range 10, nuc_Z a * (1 / ‖y - pt (nuc_X a)‖) -/ fun_prop

theorem space_prod (f : Fin 3 → ℝ → ℝ) : ∫ x : Space, ∏ k, f k (x k) = ∏ k, ∫ t, f k t := by
  rw [← integral_fintype_prod_volume_eq_prod, ← (PiLp.volume_preserving_toLp (Fin 3)).integral_comp
    (MeasurableEquiv.toLp 2 _).measurableEmbedding]

theorem gs_slab {a b c : ℝ} {A B : Space} (h : 0 < a + b) (hc : 0 ≤ c) :
    ∫ x, (1 - outer c x) * (gs a A x * gs b B x) = gs_ov a b (‖A - B‖ ^ 2) *
      ((gs_E (a + b) (c - productCentre a A b B 0) - gs_E (a + b) (-c - productCentre a A b B 0)) / √(π / (a + b))) := by
  have e (x) : gs a A x * gs b B x = exp (-(a * b / (a + b)) * ‖A - B‖ ^ 2) * gs (a + b) (productCentre a A b B) x := by
    simp only [gs, ← exp_add, nsq, Fin.sum_univ_three, productCentre]; congr 1; field_simp; ring
  generalize productCentre a A b B = P at *
  --> P : Space
  --> e : ∀ (x : Space), gs a A x * gs b B x = rexp (-(a * b / (a + b)) * ‖A - B‖ ^ 2) * gs (a + b) P x
  --> ⊢ … = gs_ov a b (‖A - B‖ ^ 2) * ((gs_E (a + b) (c - P.ofLp 0) - gs_E (a + b) (-c - P.ofLp 0)) / √(π / (a + b)))
  have k := space_prod ![(Set.Ioo (-c) c).indicator fun t => exp (-(a + b) * (t - P 0) ^ 2),
    fun t => exp (-(a + b) * (t - P 1) ^ 2), fun t => exp (-(a + b) * (t - P 2) ^ 2)]
  --> k : ∫ (x : Space), ∏ k, ![(Set.Ioo (-c) c).indicator fun t => rexp (-(a + b) * (t - P.ofLp 0) ^ 2), fun t => rexp (-(a + b) * (t - P.ofLp 1) ^ 2), fun t => rexp (-(a + b) * (t - P.ofLp 2) ^ 2)] k (x.ofLp k) = ∏ k, ∫ (t : ℝ), ![(Set.Ioo (-c) c).indicator fun t => rexp (-(a + b) * (t - P.ofLp 0) ^ 2), fun t => rexp (-(a + b) * (t - P.ofLp 1) ^ 2), fun t => rexp (-(a + b) * (t - P.ofLp 2) ^ 2)] k t
  simp only [Fin.prod_univ_three, Matrix.cons_val, integral_sub_right_eq_self fun t => exp (-(a + b) * t ^ 2), integral_gaussian] at k
  --> k : ∫ (x : Space), (Set.Ioo (-c) c).indicator (fun t => …) (x.ofLp 0) * rexp (-(a + b) * (x.ofLp 1 - P.ofLp 1) ^ 2) * rexp (-(a + b) * (x.ofLp 2 - P.ofLp 2) ^ 2) = (∫ (t : ℝ), (Set.Ioo (-c) c).indicator (fun t => …) t) * √(π / (a + b)) * √(π / (a + b))
  rw [integral_indicator measurableSet_Ioo, ← integral_Ico_eq_integral_Ioo,
    ftc (by linarith) (by fun_prop) fun x => (deriv_E h _).comp_sub_const x (P 0)] at k
  --> k : … = (gs_E (a + b) (c - P.ofLp 0) - gs_E (a + b) (-c - P.ofLp 0)) * √(π / (a + b)) * √(π / (a + b))
  simp only [e, mul_left_comm (1 - outer _ _), integral_const_mul]
  --> ⊢ rexp (-(a * b / (a + b)) * ‖A - B‖ ^ 2) * ∫ (a_1 : Space), (1 - outer c a_1) * gs (a + b) P a_1 = …
  rw [show ∫ x, (1 - outer c x) * gs (a + b) P x = _ from Eq.trans (by
    --> ⊢ ∫ (x : Space), (1 - outer c x) * gs (a + b) P x = ∫ (x : Space), (Set.Ioo (-c) c).indicator (fun t => rexp (-(a + b) * (t - P.ofLp 0) ^ 2)) (x.ofLp 0) * rexp (-(a + b) * (x.ofLp 1 - P.ofLp 1) ^ 2) * rexp (-(a + b) * (x.ofLp 2 - P.ofLp 2) ^ 2)
    congr 1; ext x; simp only [gs_prod, Fin.prod_univ_three, outer, Set.indicator_apply]; split_ifs <;> simp) k, gs_ov]
  --> ⊢ … * (… * √(π / (a + b)) * √(π / (a + b))) = √(π / (a + b)) ^ 3 * rexp (-(a * b / (a + b)) * ‖A - B‖ ^ 2) * ((gs_E (a + b) (c - P.ofLp 0) - gs_E (a + b) (-c - P.ofLp 0)) / √(π / (a + b)))
  have : 0 < √(π / (a + b)) := by positivity
  field_simp

theorem uh_eq (hb : 0 ≤ Ub) (p q) : form₁ uv (ub p) (ub q) = u_h (max p q) (min p q) := by
  wlog l : q ≤ p
  --> this : 0 ≤ Ub → ∀ (p q : ℕ), q ≤ p → form₁ uv (ub p) (ub q) = u_h (max p q) (min p q);  l : ¬q ≤ p
  · rw [form₁_comm, max_comm, min_comm]; /-> ⊢ form₁ uv (ub q) (ub p) = u_h (max q p) (min q p) -/ exact this hb q p (by omega)
  --> l : q ≤ p
  have s := u_s_pos p q
  --> s : 0 < u_a p + u_a q
  have k : form₁ (fun _ => 0) (ub p) (ub q) = _ := form₁_const_mul _
  --> k : form₁ (fun x => 0) (ub p) (ub q) = u_nrm (u_cls p) * form₁ (fun x => 0) (gs (u_a p) (pt (u_pos p))) (ub q)
  rw [form₁_comm (φ := gs _ _), show form₁ _ (ub q) _ = _ from form₁_const_mul _, form₁_comm (φ := gs _ _),
    gs_form (u_a_pos p) (u_a_pos q), form₁_eq (.const _) (trial_ub p) (trial_ub q)] at k
  --> k : ∑ k, (∫ (x : Space), pd (unit k) (ub p) x * pd (unit k) (ub q) x) / 2 + ∫ (x : Space), 0 * (ub p x * ub q x) = u_nrm (u_cls p) * (u_nrm (u_cls q) * (gs_ov (u_a p) (u_a q) (‖pt (u_pos p) - pt (u_pos q)‖ ^ 2) * (u_a p * u_a q / (u_a p + u_a q) * (3 - 2 * (u_a p * u_a q / (u_a p + u_a q)) * ‖pt (u_pos p) - pt (u_pos q)‖ ^ 2) + 0)))
  have e (x) : uv x * (ub p x * ub q x) = UV * (ub p x * ub q x) - UV * ((1 - outer Ub x) * (ub p x * ub q x)) -
      ∑ a ∈ range 10, nuc_Z a * (1 / ‖x - pt (nuc_X a)‖ * (ub p x * ub q x)) := by
    simp only [uv, sub_mul, sum_mul, mul_assoc]; /-> ⊢ UV * (outer Ub x * (ub p x * ub q x)) - ∑ x_1 ∈ range 10, nuc_Z x_1 * (1 / ‖x - pt (nuc_X x_1)‖ * (ub p x * ub q x)) = UV * (ub p x * ub q x) - UV * (1 * (ub p x * ub q x) - outer Ub x * (ub p x * ub q x)) - … -/ ring
  have c (a) : nuc_Z a * ∫ x, 1 / ‖x - pt (nuc_X a)‖ * (ub p x * ub q x) = u_S p q * (nuc_Z a *
      (2 / √π * (√(u_a p + u_a q) * boys 0 ((u_a p + u_a q) * ∑ k ∈ range 3, (u_X p q k - nuc_X a k) ^ 2)))) := by
    simp only [ub_mul, mul_left_comm (1 / ‖_ - pt _‖), integral_const_mul _ fun x => 1 / ‖x - pt (nuc_X a)‖ * _]
    --> ⊢ nuc_Z a * ∫ (x : Space), u_nrm (u_cls p) * u_nrm (u_cls q) * (gs (u_a p) (pt (u_pos p)) x * (1 / ‖x - pt (nuc_X a)‖ * gs (u_a q) (pt (u_pos q)) x)) = …
    rw [← gd, ← gd_eq, ← centre_eq, uS_def, mul_left_comm _ (nuc_Z a), mul_assoc _ (gs_ov _ _ _), ← gs_coulomb s, ← integral_const_mul (_ * _)]
    --> ⊢ … = nuc_Z a * ∫ (a_1 : Space), u_nrm (u_cls p) * u_nrm (u_cls q) * (1 / ‖a_1 - pt (nuc_X a)‖ * (gs (u_a p) (pt (u_pos p)) a_1 * gs (u_a q) (pt (u_pos q)) a_1))
    congr 2; ext x; /-> x : Space  ⊢ … = u_nrm (u_cls p) * u_nrm (u_cls q) * (1 / ‖x - pt (nuc_X a)‖ * (gs (u_a p) (pt (u_pos p)) x * gs (u_a q) (pt (u_pos q)) x)) -/ ring
  have w : ∫ x, (1 - outer Ub x) * (ub p x * ub q x) = u_nrm (u_cls p) * u_nrm (u_cls q) *
      ∫ x, (1 - outer Ub x) * (gs (u_a p) (pt (u_pos p)) x * gs (u_a q) (pt (u_pos q)) x) := by
    rw [← integral_const_mul]; congr 1; ext x; rw [ub_mul]; /-> x : Space  ⊢ (1 - outer Ub x) * (u_nrm (u_cls p) * u_nrm (u_cls q) * …) = u_nrm (u_cls p) * u_nrm (u_cls q) * ((1 - outer Ub x) * (gs (u_a p) (pt (u_pos p)) x * gs (u_a q) (pt (u_pos q)) x)) -/ ring
  rw [gs_slab s hb, centre_eq, pt_apply] at w
  --> w : … = u_nrm (u_cls p) * u_nrm (u_cls q) * (gs_ov (u_a p) (u_a q) (‖pt (u_pos p) - pt (u_pos q)‖ ^ 2) * ((gs_E (u_a p + u_a q) (Ub - u_X p q ↑0) - gs_E (u_a p + u_a q) (-Ub - u_X p q ↑0)) / √(π / (u_a p + u_a q))))
  rw [max_eq_left l, min_eq_right l, form₁_eq weight_uv (trial_ub p) (trial_ub q)]
  --> ⊢ ∑ k, (∫ (x : Space), pd (unit k) (ub p) x * pd (unit k) (ub q) x) / 2 + ∫ (x : Space), uv x * (ub p x * ub q x) = u_h p q
  simp only [e]
  --> ⊢ … + ∫ (x : Space), UV * (ub p x * ub q x) - UV * ((1 - outer Ub x) * (ub p x * ub q x)) - ∑ a ∈ range 10, nuc_Z a * (1 / ‖x - pt (nuc_X a)‖ * (ub p x * ub q x)) = u_h p q
  rw [integral_sub (by fun_prop) (by fun_prop), integral_sub (by fun_prop) (by fun_prop), integral_finsetSum (range 10) fun _ _ => by fun_prop]
  --> ⊢ … + (((∫ (a : Space), UV * (ub p a * ub q a)) - ∫ (a : Space), UV * ((1 - outer Ub a) * (ub p a * ub q a))) - ∑ i ∈ range 10, ∫ (a : Space), nuc_Z i * (1 / ‖a - pt (nuc_X i)‖ * (ub p a * ub q a))) = u_h p q
  simp only [integral_const_mul, c, ← mul_sum, uS_eq, w, u_h, if_pos l, Fin.val_zero] at k ⊢
  --> k : … + 0 * u_S p q = …  ⊢ (long)
  rw [show u_d p q = _ from (gd_eq _ _).symm]
  rw [uS_def] at k ⊢
  --> k : … + 0 * (u_nrm (u_cls p) * u_nrm (u_cls q) * …) = u_nrm (u_cls p) * (u_nrm (u_cls q) * (gs_ov (u_a p) (u_a q) (‖pt (u_pos p) - pt (u_pos q)‖ ^ 2) * …))
  --> ⊢ (long)
  linear_combination k

noncomputable def coul (ρ σ : Space → ℝ) : ℝ := ∫ y, ∫ z, ρ y * σ z / ‖y - z‖
noncomputable def walled : Particles 46 := (molecule 46 23 nuclei).perturb fun x => UV * ∑ i, outer Ub (x i)

theorem elements_walled : Elements (form walled) nuc_E (form₁ uv) coul := by
  have := elements_form (S := walled) (c := nuc_E) (v := uv) (w := fun y z => 1 / ‖y - z‖) (fun _ => rfl)
    { eq x := by
        --> x : Config 46  ⊢ walled.potential x = nuc_E + ∑ i, uv (x i) + ∑ i, ∑ j < i, 1 / ‖x i - x j‖
        simp only [walled, Particles.perturb, molecule, nuc_E_eq, coulomb]
        --> ⊢ ∑ i, (∑ j < i, 1 / ‖x i - x j‖ - (List.map (fun n => n.1 / ‖x i - n.2‖) nuclei).sum) + nuc_E + UV * ∑ i, outer Ub (x i) = …
        simp only [nuclei_eq, sum_nucleiOf, pt, uv, sum_sub_distrib, mul_one_div, mul_sum]; /-> ⊢ ∑ x_1, ∑ j < x_1, 1 / ‖x x_1 - x j‖ - ∑ x_1, ∑ x_2 ∈ range 10, nuc_Z x_2 / ‖x x_1 - !₂[nuc_X x_2 0, nuc_X x_2 1, nuc_X x_2 2]‖ + nuc_E + ∑ i, UV * outer Ub (x i) = nuc_E + (∑ x_1, UV * outer Ub (x x_1) - ∑ x_1, ∑ a ∈ range 10, nuc_Z a / ‖x x_1 - !₂[nuc_X a 0, nuc_X a 1, nuc_X a 2]‖) + ∑ x_1, ∑ j < x_1, 1 / ‖x x_1 - x j‖ -/ ring
      symm y z := by rw [norm_sub_rev] }
  --> this : Elements (form walled) nuc_E (form₁ uv) fun ρ σ => ∫ (y : Space) (z : Space), ρ y * σ z * (1 / ‖y - z‖)
  simp only [mul_one_div] at this
  --> this : Elements (form walled) nuc_E (form₁ uv) fun ρ σ => ∫ (y : Space) (z : Space), ρ y * σ z / ‖y - z‖
  exact this

noncomputable def gg (i j k l : ℕ) : ℝ := coul (uo i * uo j) (uo k * uo l)

abbrev OI := Fin uG × Fin uW
noncomputable def oi (i : OI) : ℕ := i.1 * uW + i.2
noncomputable def mode (k : Fin uG × Fin uW × Fin 2) : ℕ := (k.1 * uW + k.2.1) * 2 + k.2.2

theorem mode_lt (k) : mode k < 2 * (uG * uW) := by have := block_lt k.1.2 k.2.1.2; unfold mode; /-> this : ↑k.1 * uW + ↑k.2.1 < uG * uW  ⊢ (↑k.1 * uW + ↑k.2.1) * 2 + ↑k.2.2 < 2 * (uG * uW) -/ omega
theorem mode_mod (k) : mode k % 2 = k.2.2 := by unfold mode; /-> ⊢ ((↑k.1 * uW + ↑k.2.1) * 2 + ↑k.2.2) % 2 = ↑k.2.2 -/ omega
theorem mode_div (k) : mode k / 2 = oi (k.1, k.2.1) := by simp only [mode, oi]; /-> ⊢ ((↑k.1 * uW + ↑k.2.1) * 2 + ↑k.2.2) / 2 = ↑k.1 * uW + ↑k.2.1 -/ omega
theorem mode_inj : Function.Injective mode := fun k l e => by
  --> ⊢ k = l
  have a := congrArg (· % 2) e
  --> a : mode k % 2 = mode l % 2
  have b := congrArg (· / 2) e
  --> b : mode k / 2 = mode l / 2
  simp only [mode_mod, mode_div, oi] at a b
  --> a : ↑k.2.2 = ↑l.2.2;  b : ↑k.1 * uW + ↑k.2.1 = ↑l.1 * uW + ↑l.2.1
  have := finProdFinEquiv.injective (a₁ := (k.1, k.2.1)) (a₂ := (l.1, l.2.1)) (Fin.ext (by simp; /-> ⊢ ↑k.2.1 + uW * ↑k.1 = ↑l.2.1 + uW * ↑l.1 -/ linarith))
  --> this : (k.1, k.2.1) = (l.1, l.2.1)
  ext <;> simp_all

theorem sum_mode (f : ℕ → ℝ) : ∑ m ∈ range (2 * (uG * uW)), f m = ∑ i : OI, ∑ σ, f (mode (i.1, i.2, σ)) := by
  rw [mul_comm, sum_blocks, sum_blocks]; /-> ⊢ ∑ i ∈ range uG, ∑ j ∈ range uW, ∑ j_1 ∈ range 2, f ((i * uW + j) * 2 + j_1) = ∑ i, ∑ σ, f (mode (i.1, i.2, σ)) -/ simp only [sum_range, Fintype.sum_prod_type, mode]

noncomputable def ucar : Car CI.Vec (Fin uG × Fin uW × Fin 2) where
  B := CI.dot (2 * (uG * uW))
  a k := CI.ann (mode k)
  c k := CI.cre (mode k)
  symm := CI.dot_comm
  adj k := CI.dot_cre (mode_lt k)
  ac p q u := by simp only [CI.ann_cre, mode_inj.eq_iff]
  aa _ _ := CI.ann_ann _ _
  cc _ _ := CI.cre_cre _ _

theorem ucorr (h : UBas.Facts) (g : Fin uG) : ∃ T, ucar.Corr g (fun x => x.val < u_o g) (fun p q => u_P g p q)
    (fun p q r s => u_L g p q r s) T := by
  obtain ⟨le, c2, -⟩ := h.2.1 g g.2
  --> le : u_o ↑g ≤ uW;  c2 : 0 ≤ u_c2 ↑g
  obtain ⟨f, f1, f2⟩ : ∃ f : Fin (u_o g) ⊕ Fin (uW - u_o g) ≃ Fin uW, (∀ i, (f (.inl i)).val = i) ∧ ∀ a, (f (.inr a)).val = u_o g + a :=
    ⟨finSumFinEquiv.trans (finCongr (by omega)), by simp, by simp⟩
  let t (a : Fin (uW - u_o g)) (i : Fin (u_o g)) (b : Fin (uW - u_o g)) (j : Fin (u_o g)) := u_t g a i b j
  have e1 (p q) : u_g1 g (f p) (f q) = Gl.g1 t p q := by
    rcases p with p | p <;> rcases q with q | q <;> simp [u_g1, Gl.g1, f1, f2, sum_range, t, Gl.tt, u_tt]
  have e2 (p q r s) : u_g2 g (f p) (f q) (f r) (f s) = Gl.g2 t √(u_c2 g) p q r s := by
    rcases p with p | p <;> rcases q with q | q <;> rcases r with r | r <;> rcases s with s | s <;>
      simp only [Gl.g2, ← e1] <;> simp [u_g2, f1, f2, sum_range, t, Gl.tt, u_tt, u_ring1, u_ring2, Gl.ring1, Gl.ring2, Fin.val_inj]
  refine ⟨_, Car.corr_of f (by simp [f1]) (by simp [f2]) (t := t) (c₀ := √(u_c2 g)) (fun _ _ _ _ => add_comm _ _) ?_ (fun p q => ?_) fun p q r s => ?_⟩
  --> ⊢ √(u_c2 ↑g) ^ 2 + 4 * ∑ a, ∑ i, ∑ b, ∑ j, t a i b j * Gl.tt t a i b j = 1
  · rw [sq_sqrt c2]; simp only [u_c2, sum_range]; /-> ⊢ 1 - 4 * ∑ i, ∑ i_1, ∑ i_2, ∑ i_3, u_t ↑g ↑i ↑i_1 ↑i_2 ↑i_3 * u_tt ↑g ↑i ↑i_1 ↑i_2 ↑i_3 + … = 1 -/ exact sub_add_cancel _ _
  --> p q : Fin (u_o ↑g) ⊕ Fin (uW - u_o ↑g)  ⊢ u_P ↑g ↑(f p) ↑(f q) = (Gl.g1 t p q + Gl.d p q) / 2
  · rw [u_P, e1]; /-> ⊢ (Gl.g1 t p q + if ↑(f p) < u_o ↑g ∧ ↑(f q) < u_o ↑g ∧ ↑(f p) = ↑(f q) then 2 else 0) / 2 = (Gl.g1 t p q + Gl.d p q) / 2 -/ rcases p with p | p <;> rcases q with q | q <;> simp [Gl.d, f1, f2, Fin.val_inj]
  --> p q r s : Fin (u_o ↑g) ⊕ Fin (uW - u_o ↑g)
  --> ⊢ u_L ↑g ↑(f p) ↑(f q) ↑(f r) ↑(f s) = Gl.g2 t (√(u_c2 ↑g)) p q r s - Gl.g1 t p q * Gl.g1 t r s + 2 * u_P ↑g ↑(f p) ↑(f s) * (u_P ↑g ↑(f r) ↑(f q) - if f q = f r then 1 else 0)
  · simp only [u_L, e1, e2, Fin.val_inj]

noncomputable def PM (m : ℕ) (i j : OI) : ℝ := if i.1 = j.1 then u_Pm m i.1 i.2 j.2 else 0

theorem exists_trial (h : UBas.Facts) : (∀ i j, PM 0 i j = PM 0 j i) ∧
    ∃ ψ : Config 46 → ℝ, Trial ψ ∧ Pauli 23 ψ ∧ ∫ x, ψ x ^ 2 = 1 ∧ walled.energy ψ =
      nuc_E + 2 * ∑ i, ∑ j, PM 0 i j * form₁ uv (uo (oi i)) (uo (oi j)) +
      (∑ i, ∑ j, ∑ k, ∑ l, (4 * (PM 0 i j * PM 0 k l) - 2 * (PM 0 i l * PM 0 k j) +
        if i.1 = j.1 then if i.1 = k.1 then if i.1 = l.1 then u_L i.1 i.2 j.2 k.2 l.2 else 0 else 0 else 0) *
          gg (oi i) (oi j) (oi k) (oi l)) / 2 := by
  have orb : Orbitals (uG * uW) uo := orbitals_of_gramSchmidt (fun p _ => trial_ub p) u_S u_C u_GS (fun p _ q _ => uS_eq p q)
    (fun j _ i _ => by rw [u_GS]; rfl) (fun i p => by rw [u_U]; rfl) h.1
  have so := CI.SpinOrbitals.interleave (φ := fun _ => uo) fun _ _ => orb
  --> so : CI.SpinOrbitals (2 * (uG * uW)) (fun x => x % 2) fun p => uo (p / 2)
  let I : Finset (Fin uG × Fin uW × Fin 2) := {k | k.2.1.val < u_o k.1}
  have cnt (p : Fin 2 → Prop) [DecidablePred p] : #{k ∈ I | p k.2.2} = 23 * #{σ | p σ} := by
    rw [← h.2.2.1, sum_range, sum_mul, filter_filter, card_filter, Fintype.sum_prod_type]
    --> ⊢ (∑ x, ∑ y, if ↑(x, y).2.1 < u_o ↑(x, y).1 ∧ p (x, y).2.2 then 1 else 0) = ∑ i, u_o ↑i * #{σ | p σ}
    refine sum_congr rfl fun g _ => ?_
    --> g : Fin uG;  x✝ : g ∈ univ
    --> ⊢ (∑ y, if ↑(g, y).2.1 < u_o ↑(g, y).1 ∧ p (g, y).2.2 then 1 else 0) = u_o ↑g * #{σ | p σ}
    simp only [Fintype.sum_prod_type, ite_and, sum_ite_irrel, sum_const_zero, ← card_filter]
    --> ⊢ (∑ x, if ↑x < u_o ↑g then #{i | p i} else 0) = u_o ↑g * #{i | p i}
    rw [← sum_filter, sum_const, Fin.card_filter_val_lt, min_eq_right (h.2.1 g g.2).1]; /-> ⊢ u_o ↑g • #{i | p i} = u_o ↑g * #{i | p i} -/ rfl
  have sub : I.image mode ⊆ range (2 * (uG * uW)) := image_subset_iff.2 fun k _ => mem_range.2 (mode_lt k)
  have cs (s : ℕ) : #{p ∈ I.image mode | p % 2 = s} = 23 * #{σ : Fin 2 | σ.val = s} := by
    rw [filter_image, card_image_of_injective _ mode_inj]; simp only [mode_mod]; /-> ⊢ #({x ∈ I | ↑x.2.2 = s}) = 23 * #{σ | ↑σ = s} -/ exact cnt (·.val = s)
  obtain ⟨v, vU, v1, -, r1, r2⟩ := Car.product (ucorr h) (CI.sector (2 * (uG * uW)) (· % 2) 23 23)
    (fun g p q u hu => add_mem (CI.excite_mem hu (mode_lt _) (by simp only [mode_mod])) (CI.excite_mem hu (mode_lt _) (by simp only [mode_mod])))
    (CI.basis_mem ⟨sub, by rw [card_image_of_injective _ mode_inj]; simpa using cnt fun _ => True, cs 0, cs 1⟩)
    ((CI.dot_basis sub _).trans (by simp [CI.basis])) (fun g p σ => by
      --> g : Fin uG;  p : Fin uW;  σ : Fin 2
      --> ⊢ (↑p < u_o ↑g → (ucar.c (g, p, σ)) (CI.basis (image mode I)) = 0) ∧ (¬↑p < u_o ↑g → (ucar.a (g, p, σ)) (CI.basis (image mode I)) = 0)
      have m : mode (g, p, σ) ∈ I.image mode ↔ p.val < u_o g := by rw [mode_inj.mem_finset_image]; /-> ⊢ (g, p, σ) ∈ I ↔ ↑p < u_o ↑g -/ simp [I]
      exact ⟨fun o => (CI.cre_basis _ _).trans (if_pos (m.2 o)), fun o => (CI.ann_basis _ _).trans (if_neg (mt m.1 o))⟩) univ
  --> v : CI.Vec;  vU : v ∈ CI.sector (2 * (uG * uW)) (fun x => x % 2) 23 23;  v1 : (ucar.B v) v = 1
  --> r1 : ∀ i ∈ univ, ∀ j ∈ univ, ∀ (p q : Fin uW) (σ τ : Fin 2), (ucar.B ((ucar.a (i, p, σ)) v)) ((ucar.a (j, q, τ)) v) = if σ = τ then if i = j then u_P ↑i ↑p ↑q else 0 else 0
  --> r2 : ∀ i ∈ univ, ∀ j ∈ univ, ∀ k ∈ univ, ∀ l ∈ univ, ∀ (p q r s : Fin uW), ∑ σ, ∑ τ, (ucar.B ((ucar.a (k, r, τ)) ((ucar.a (i, p, σ)) v))) ((ucar.a (l, s, τ)) ((ucar.a (j, q, σ)) v)) = 4 * ((if i = j then u_P ↑i ↑p ↑q else 0) * if k = l then u_P ↑k ↑r ↑s else 0) - 2 * ((if i = l then u_P ↑i ↑p ↑s else 0) * if k = j then u_P ↑k ↑r ↑q else 0) + if i = j then if i = k then if i = l then u_L ↑i ↑p ↑q ↑r ↑s else 0 else 0 else 0
  replace r1 (i j : OI) (σ τ) : CI.dot (2 * (uG * uW)) (CI.ann (mode (i.1, i.2, σ)) v) (CI.ann (mode (j.1, j.2, τ)) v) =
    if σ = τ then PM 0 i j else 0 := r1 _ (mem_univ _) _ (mem_univ _) ..
  have s1 := CI.overlap_wave (N := 46) so (by norm_num) vU vU
  --> s1 : ∫ (x : Config 46), CI.wave 46 23 (2 * (uG * uW)) (fun x => x % 2) (fun p => uo (p / 2)) v x * CI.wave 46 23 (2 * (uG * uW)) (fun x => x % 2) (fun p => uo (p / 2)) v x = ((CI.dot (2 * (uG * uW))) v) v
  have s2 := CI.element_wave elements_walled so (by norm_num) vU vU
  --> s2 : form walled (CI.wave 46 23 (2 * (uG * uW)) (fun x => x % 2) (fun p => uo (p / 2)) v) (CI.wave 46 23 (2 * (uG * uW)) (fun x => x % 2) (fun p => uo (p / 2)) v) = CI.element (2 * (uG * uW)) (fun x => x % 2) nuc_E (fun p q => form₁ uv (uo (p / 2)) (uo (q / 2))) (fun p q r s => coul (uo (p / 2) * uo (q / 2)) (uo (r / 2) * uo (s / 2))) v v
  refine ⟨fun i j => (r1 i j 0 0).symm.trans ((CI.dot_comm ..).trans (r1 j i 0 0)), _, CI.trial_wave (up := 23) (v := v) so, CI.pauli_wave,
    by simp only [sq]; exact s1.trans v1, ?_⟩
  --> ⊢ walled.energy (CI.wave 46 23 (2 * (uG * uW)) (fun x => x % 2) (fun p => uo (p / 2)) v) = …
  rw [← form_self, s2, CI.element, show CI.dot _ v v = 1 from v1, mul_one]
  simp only [sum_mode, mode_mod, mode_div, r1, Fin.sum_univ_two]
  simp only [Fin.val_zero, Fin.val_one, if_true, zero_ne_one, one_ne_zero, if_false, zero_mul, add_zero, zero_add, and_self, and_false,
    false_and, sum_const_zero, ← sum_add_distrib, mul_sum]
  refine congr(_ + $(sum_congr rfl fun i _ => sum_congr rfl fun j _ => ?_) + $(sum_congr rfl fun i _ => sum_congr rfl fun j _ =>
    sum_congr rfl fun k _ => sum_congr rfl fun l _ => ?_) / 2)
  --> i : OI;  x✝¹ : i ∈ univ;  j : OI;  x✝ : j ∈ univ
  --> ⊢ form₁ uv (uo (oi (i.1, i.2))) (uo (oi (j.1, j.2))) * PM 0 i j + form₁ uv (uo (oi (i.1, i.2))) (uo (oi (j.1, j.2))) * PM 0 i j = 2 * (PM 0 i j * form₁ uv (uo (oi i)) (uo (oi j)))
  · ring
  --> i : OI;  x✝³ : i ∈ univ;  j : OI;  x✝² : j ∈ univ;  k : OI;  x✝¹ : k ∈ univ;  l : OI;  x✝ : l ∈ univ
  --> ⊢ (long)
  refine Eq.trans ?_ (congrArg (· * gg (oi i) (oi j) (oi k) (oi l)) (r2 i.1 (mem_univ _) j.1 (mem_univ _) k.1 (mem_univ _) l.1 (mem_univ _) i.2 j.2 k.2 l.2))
  simp only [Fin.sum_univ_two, ucar, gg]; ring

end PA
end

-- Module UPass
def UPass.Facts : Prop :=
  (((0 : ℝ) < Numerics.«Udm») ∧ (∀ «p» : ℕ, «p» < Numerics.«uN» → ((0 : ℝ) < (Numerics.«u_sd» «p»)))) ∧
  (∀ «p» : ℕ, «p» < Numerics.«uN» → (∀ «q» : ℕ, «q» < Numerics.«uN» → (((Numerics.«u_pc» «p» «q») < Numerics.«uPP») ∧ (((Numerics.«u_ps» (Numerics.«u_pc» «p» «q»)) = … (the rest restates the numerics in Lean)
section
namespace PA
open Finset Numerics Real QM

theorem abs_mul_le₂ {p q P Q : ℝ} (h : |p| ≤ P) (g : |q| ≤ Q) : |p * q| ≤ P * Q := by
  rw [abs_mul]; exact mul_le_mul h g (abs_nonneg _) ((abs_nonneg _).trans h)

theorem muls_rnd {x y : ℝ} (hx : |x| ≤ 1) (hy : |y| ≤ 1) : |fv (fx_muls (fx_rnd (x + 1)) (fx_rnd (y + 1))) - 2 - x * y| ≤ 7.2e-16 := by
  have a := rnd_spec (x := x + 1) (by linarith [(abs_le.1 hx).1]) (by linarith [(abs_le.1 hx).2])
  --> a : |fv (fx_rnd (x + 1)) - (x + 1)| ≤ 12e-17
  rw [sub_add_eq_sub_sub_swap] at a
  --> a : |fv (fx_rnd (x + 1)) - 1 - x| ≤ 12e-17
  have := muls_spec a (by norm_num) hx one_pos hy
  --> this : |1 * (fv (fx_muls (fx_rnd (x + 1)) (fx_rnd (y / 1 + 1))) - 2) - x * y| ≤ 12e-17 * |y| + 1 * 6e-16
  rw [div_one, one_mul] at this
  --> this : |fv (fx_muls (fx_rnd (x + 1)) (fx_rnd (y + 1))) - 2 - x * y| ≤ 12e-17 * |y| + 1 * 6e-16
  exact this.trans (by linarith)

theorem fv_div (n : ℕ) {k : ℕ} (hk : (0 : ℝ) < k) : |fv (n / k) - fv n / k| ≤ 2.3e-16 := by
  have a : ((n / k : ℕ) : ℝ) ≤ n / k := Nat.cast_div_le
  have b : (n : ℝ) / k < (n / k : ℕ) + 1 := by rw [← Nat.floor_div_eq_div (K := ℝ)]; /-> ⊢ ↑n / ↑k < ↑⌊↑n / ↑k⌋₊ + 1 -/ exact Nat.lt_floor_add_one _
  unfold fv; rw [div_right_comm, abs_le]; /-> ⊢ -23e-17 ≤ ↑(n / k) / 4503599627370496 - ↑n / ↑k / 4503599627370496 ∧ ↑(n / k) / 4503599627370496 - ↑n / ↑k / 4503599627370496 ≤ 23e-17 -/ constructor <;> linarith

theorem fin_spec {σ G C e : ℝ} {n k sc : ℕ} (s0 : 0 ≤ σ) (s1 : σ ≤ 1) (sc0 : (0 : ℝ) < sc) (hG : |G / sc| ≤ 1 / 4) (hC : |C| ≤ 2.25)
    (hn : |fv n - G| ≤ e) (hk : |fv k - 18 - C| ≤ 6.5e-15) (c : Prop) [Decidable c] : σ * (G / sc) * C ≤
      fv (if c then 4503599627370496 + fx_rnd σ else u_fin (fx_mul (fx_rnd σ) (n / sc)) k) - 1 + (σ * (3 * (e / sc)) + 0.000000000000005) ∨ 1 < e / sc := by
  rw [or_iff_not_imp_right, not_lt]
  --> ⊢ e / ↑sc ≤ 1 → …
  intro e1
  --> e1 : e / ↑sc ≤ 1
  have e0 : 0 ≤ e / sc := div_nonneg ((abs_nonneg _).trans hn) sc0.le
  have r := rnd_spec s0 (by linarith)
  --> r : |fv (fx_rnd σ) - σ| ≤ 12e-17
  have p := mul_nonneg s0 e0
  --> p : 0 ≤ σ * (e / ↑sc)
  have as := (abs_of_nonneg s0).le
  --> as : |σ| ≤ σ
  split_ifs
  --> h✝ : c  ⊢ σ * (G / ↑sc) * C ≤ fv (4503599627370496 + fx_rnd σ) - 1 + (σ * (3 * (e / ↑sc)) + 5e-15)
  · rw [fv_add, fv_one]; /-> ⊢ σ * (G / ↑sc) * C ≤ 1 + fv (fx_rnd σ) - 1 + (σ * (3 * (e / ↑sc)) + 5e-15) -/ linarith [(abs_le.1 r).1, le_of_abs_le (abs_mul_le₂ (abs_mul_le₂ as hG) hC)]
  --> h✝ : ¬c
  --> ⊢ σ * (G / ↑sc) * C ≤ fv (u_fin (fx_mul (fx_rnd σ) (n / sc)) k) - 1 + (σ * (3 * (e / ↑sc)) + 5e-15)
  have d : |fv n / sc - G / sc| ≤ e / sc := by rw [← sub_div, abs_div, abs_of_pos sc0]; /-> ⊢ |fv n - G| / ↑sc ≤ e / ↑sc -/ gcongr
  have m := near_mul r ((abs_sub_le _ _ _).trans (add_le_add (fv_div n sc0) d)) as hG
  --> m : |fv (fx_mul (fx_rnd σ) (n / sc)) - σ * (G / ↑sc)| ≤ 45e-17 + 12e-17 * (1 / 4) + σ * (23e-17 + e / ↑sc) + 12e-17 * (23e-17 + e / ↑sc)
  generalize fx_mul (fx_rnd σ) (n / sc) = E at *
  --> E : ℕ
  --> m : |fv E - σ * (G / ↑sc)| ≤ 45e-17 + 12e-17 * (1 / 4) + σ * (23e-17 + e / ↑sc) + 12e-17 * (23e-17 + e / ↑sc)
  --> ⊢ σ * (G / ↑sc) * C ≤ fv (u_fin E k) - 1 + (σ * (3 * (e / ↑sc)) + 5e-15)
  have sub (u v : ℕ) : fv u - fv v ≤ fv (u - v) := by rw [sub_le_iff_le_add, ← fv_add, fv_le]; /-> ⊢ u ≤ u - v + v -/ omega
  have a := sub (4503599627370496 + fx_mul E k) (18 * E)
  --> a : fv (4503599627370496 + fx_mul E k) - fv (18 * E) ≤ fv (4503599627370496 + fx_mul E k - 18 * E)
  rw [fv_add, fv_one, fv_mul, Nat.cast_ofNat] at a
  --> a : 1 + fv (fx_mul E k) - 18 * fv E ≤ fv (4503599627370496 + fx_mul E k - 18 * E)
  unfold u_fin
  --> ⊢ σ * (G / ↑sc) * C ≤ fv (4503599627370496 + fx_mul E k - 18 * E) - 1 + (σ * (3 * (e / ↑sc)) + 5e-15)
  linarith [(abs_le.1 (mul_spec E k)).1, (abs_le.1 (abs_mul_le₂ m hk)).1, (abs_le.1 (abs_mul_le₂ m hC)).1,
    (abs_le.1 (abs_mul_le₂ (abs_mul_le₂ as hG) hk)).1]

noncomputable def eri (p q r s : ℕ) : ℝ := coul (ub p * ub q) (ub r * ub s)

theorem eri_eq (p q r s) : eri p q r s = u_S p q * u_S r s * (2 / √π *
    (√((u_a p + u_a q) * (u_a r + u_a s) / (u_a p + u_a q + (u_a r + u_a s))) *
      boys 0 ((u_a p + u_a q) * (u_a r + u_a s) / (u_a p + u_a q + (u_a r + u_a s)) * gd (u_X p q) (u_X r s)))) := by
  rw [← gd_eq, ← centre_eq, ← centre_eq, uS_def, uS_def, mul_mul_mul_comm _ (gs_ov _ _ _), mul_assoc,
    ← gs_repulsion (u_s_pos p q) (u_s_pos r s)]
  --> ⊢ eri p q r s = u_nrm (u_cls p) * u_nrm (u_cls q) * (u_nrm (u_cls r) * u_nrm (u_cls s)) * ∫ (x : Space) (y : Space), gs (u_a p) (pt (u_pos p)) x * gs (u_a q) (pt (u_pos q)) x * (gs (u_a r) (pt (u_pos r)) y * gs (u_a s) (pt (u_pos s)) y) / ‖x - y‖
  simp only [← integral_const_mul, eri, coul, Pi.mul_apply, ub_mul]
  --> ⊢ ∫ (y : Space) (z : Space), u_nrm (u_cls p) * u_nrm (u_cls q) * (gs (u_a p) (pt (u_pos p)) y * gs (u_a q) (pt (u_pos q)) y) * (u_nrm (u_cls r) * u_nrm (u_cls s) * (gs (u_a r) (pt (u_pos r)) z * gs (u_a s) (pt (u_pos s)) z)) / ‖y - z‖ = ∫ (a : Space) (a_1 : Space), … * (gs (u_a p) (pt (u_pos p)) a * gs (u_a q) (pt (u_pos q)) a * (gs (u_a r) (pt (u_pos r)) a_1 * gs (u_a s) (pt (u_pos s)) a_1) / ‖a - a_1‖)
  congr 1; ext; congr 1; ext; /-> x✝¹ x✝ : Space  ⊢ u_nrm (u_cls p) * u_nrm (u_cls q) * (gs (u_a p) (pt (u_pos p)) x✝¹ * gs (u_a q) (pt (u_pos q)) x✝¹) * (u_nrm (u_cls r) * u_nrm (u_cls s) * (gs (u_a r) (pt (u_pos r)) x✝ * gs (u_a s) (pt (u_pos s)) x✝)) / ‖x✝¹ - x✝‖ = … * (gs (u_a p) (pt (u_pos p)) x✝¹ * gs (u_a q) (pt (u_pos q)) x✝¹ * (gs (u_a r) (pt (u_pos r)) x✝ * gs (u_a s) (pt (u_pos s)) x✝) / ‖x✝¹ - x✝‖) -/ ring

noncomputable def exch (T : ℕ → ℕ → ℕ → ℝ) (p q r s : ℕ) : ℝ :=
  -1 / 4 * T 0 r q * T 0 p s + 1 / 8 * T 1 r q * T 1 p s + 1 / 8 * T 2 r q * T 2 p s + 1 / 8 * T 3 r q * T 3 p s

theorem two_pos' (p q) : 0 < u_two p q := by unfold u_two; /-> ⊢ 0 < if q = p then 1 else 2 -/ split_ifs <;> norm_num

theorem row_spec (h : UPass.Facts) {p q r} (hp : p < uN) (hq : q < uN) (hr : r < uN) :
    ∑ s ∈ range (r + 1), u_two r s * (2 * (u_T 0 p q * u_T 0 r s + exch u_T p q r s + exch u_T q p r s) * eri p q r s) ≤
      u_S p q * u_sd p * u_sd q * (Udm * u_sc (u_pc p q) / √π) * u_sd r * u_row p q r := by
  obtain ⟨⟨dm, sd⟩, hh, hK, -⟩ := h
  --> dm : 0 < Udm;  sd : ∀ p < uN, 0 < u_sd p
  --> hh : ∀ p < uN, ∀ q < uN, u_pc p q < uPP ∧ u_ps (u_pc p q) = u_a p + u_a q ∧ 0 ≤ u_S p q ∧ u_sig p q ≤ 1 ∧ (∀ k < 3, |u_X p q k| ≤ 8) ∧ ∀ m < 4, |u_Th m p q| ≤ 1
  --> hK : ∀ i < uPP, ∀ j < uPP, 1 / 2 ≤ u_rho i j ∧ u_rho i j ≤ 1 ∧ u_K i j ≤ 10 ∧ 4 * 2 ^ u_K i j ≤ ↑(u_sc i)
  obtain ⟨i1, i2, S0, -, X1, T1⟩ := hh p hp q hq
  --> i1 : u_pc p q < uPP;  i2 : u_ps (u_pc p q) = u_a p + u_a q;  S0 : 0 ≤ u_S p q
  --> X1 : ∀ k < 3, |u_X p q k| ≤ 8;  T1 : ∀ m < 4, |u_Th m p q| ≤ 1
  have := sd p hp
  --> this : 0 < u_sd p
  have := sd q hq
  --> this : 0 < u_sd q
  have := sd r hr
  --> this : 0 < u_sd r
  have e (f : ℕ → ℕ) (g : ℕ → ℝ) : ((∑ s ∈ range (r + 1), f s : ℕ) : ℝ) / 4503599627370496 - (r + 1 : ℕ) + ∑ s ∈ range (r + 1), g s =
      ∑ s ∈ range (r + 1), (fv (f s) - 1 + g s) := by
    rw [sum_add_distrib, sum_sub_distrib, ← fv_sum, fv]; /-> ⊢ … = ↑(∑ i ∈ range (r + 1), f i) / 4503599627370496 - ∑ x ∈ range (r + 1), 1 + ∑ x ∈ range (r + 1), g x -/ simp
  unfold u_row u_Er
  simp only []
  rw [e, mul_sum]
  refine suml fun s hs => ?_
  --> s : ℕ;  hs : s < r + 1  ⊢ (long)
  replace hs : s < uN := by omega
  obtain ⟨j1, j2, S1, s1, X2, T2⟩ := hh r hr s hs
  --> j1 : u_pc r s < uPP;  j2 : u_ps (u_pc r s) = u_a r + u_a s;  S1 : 0 ≤ u_S r s;  s1 : u_sig r s ≤ 1
  --> X2 : ∀ k < 3, |u_X r s k| ≤ 8;  T2 : ∀ m < 4, |u_Th m r s| ≤ 1  ⊢ (long)
  obtain ⟨r0, r1, K10, sc⟩ := hK _ i1 _ j1
  --> r0 : 1 / 2 ≤ u_rho (u_pc p q) (u_pc r s);  r1 : u_rho (u_pc p q) (u_pc r s) ≤ 1
  --> K10 : u_K (u_pc p q) (u_pc r s) ≤ 10;  sc : 4 * 2 ^ u_K (u_pc p q) (u_pc r s) ≤ ↑(u_sc (u_pc p q))
  --> ⊢ (long)
  have := sd s hs
  --> this : 0 < u_sd s  ⊢ (long)
  have := two_pos' r s
  --> this : 0 < u_two r s  ⊢ (long)
  have sc0 : (0 : ℝ) < u_sc (u_pc p q) := lt_of_lt_of_le (by positivity) sc
  have ex {p q} (hp : p < uN) (hq : q < uN) : |fv (fx_muls (u_Tk r q 0) (u_Tn p s 0) + fx_muls (u_Tk r q 1) (u_Tn p s 1) +
      fx_muls (u_Tk r q 2) (u_Tn p s 2) + fx_muls (u_Tk r q 3) (u_Tn p s 3)) - 8 - exch u_Th p q r s| ≤ 2.88e-15 ∧ |exch u_Th p q r s| ≤ 0.625 := by
    have a := (hh r hr q hq).2.2.2.2.2
    --> a : ∀ m < 4, |u_Th m r q| ≤ 1
    have b := (hh p hp s hs).2.2.2.2.2
    --> b : ∀ m < 4, |u_Th m p s| ≤ 1
    have k (m) (hm : m < 4) : |fv (fx_muls (u_Tk r q m) (u_Tn p s m)) - 2 - (if m = 0 then -1 / 4 else 1 / 8) * u_Th m r q * u_Th m p s| ≤ 7.2e-16 ∧
        |u_Th m r q * u_Th m p s| ≤ 1 * 1 :=
      ⟨muls_rnd ((abs_mul_le₂ (P := 1) (by split_ifs <;> norm_num) (a m hm)).trans (by norm_num)) (b m hm), abs_mul_le₂ (a m hm) (b m hm)⟩
    have k0 := k 0 (by norm_num)
    --> k0 : |fv (fx_muls (u_Tk r q 0) (u_Tn p s 0)) - 2 - (if 0 = 0 then -1 / 4 else 1 / 8) * u_Th 0 r q * u_Th 0 p s| ≤ 72e-17 ∧ |u_Th 0 r q * u_Th 0 p s| ≤ 1 * 1
    have k1 := k 1 (by norm_num)
    --> k1 : |fv (fx_muls (u_Tk r q 1) (u_Tn p s 1)) - 2 - (if 1 = 0 then -1 / 4 else 1 / 8) * u_Th 1 r q * u_Th 1 p s| ≤ 72e-17 ∧ |u_Th 1 r q * u_Th 1 p s| ≤ 1 * 1
    have k2 := k 2 (by norm_num)
    --> k2 : |fv (fx_muls (u_Tk r q 2) (u_Tn p s 2)) - 2 - (if 2 = 0 then -1 / 4 else 1 / 8) * u_Th 2 r q * u_Th 2 p s| ≤ 72e-17 ∧ |u_Th 2 r q * u_Th 2 p s| ≤ 1 * 1
    have k3 := k 3 (by norm_num)
    --> k3 : |fv (fx_muls (u_Tk r q 3) (u_Tn p s 3)) - 2 - (if 3 = 0 then -1 / 4 else 1 / 8) * u_Th 3 r q * u_Th 3 p s| ≤ 72e-17 ∧ |u_Th 3 r q * u_Th 3 p s| ≤ 1 * 1
    rw [if_pos rfl] at k0
    --> k0 : |… - -1 / 4 * u_Th 0 r q * u_Th 0 p s| ≤ 72e-17 ∧ |u_Th 0 r q * u_Th 0 p s| ≤ 1 * 1
    rw [if_neg (by norm_num)] at k1 k2 k3
    --> k1 : |… - 1 / 8 * u_Th 1 r q * u_Th 1 p s| ≤ 72e-17 ∧ |u_Th 1 r q * u_Th 1 p s| ≤ 1 * 1
    --> k2 : |… - 1 / 8 * u_Th 2 r q * u_Th 2 p s| ≤ 72e-17 ∧ |u_Th 2 r q * u_Th 2 p s| ≤ 1 * 1
    --> k3 : |… - 1 / 8 * u_Th 3 r q * u_Th 3 p s| ≤ 72e-17 ∧ |u_Th 3 r q * u_Th 3 p s| ≤ 1 * 1
    simp only [fv_add, exch, abs_le] at k0 k1 k2 k3 ⊢
    --> k0 : (-72e-17 ≤ … ∧ fv (fx_muls (u_Tk r q 0) (u_Tn p s 0)) - 2 - -1 / 4 * u_Th 0 r q * u_Th 0 p s ≤ 72e-17) ∧ -(1 * 1) ≤ u_Th 0 r q * u_Th 0 p s ∧ u_Th 0 r q * u_Th 0 p s ≤ 1 * 1
    --> k1 : (-72e-17 ≤ … ∧ fv (fx_muls (u_Tk r q 1) (u_Tn p s 1)) - 2 - 1 / 8 * u_Th 1 r q * u_Th 1 p s ≤ 72e-17) ∧ -(1 * 1) ≤ u_Th 1 r q * u_Th 1 p s ∧ u_Th 1 r q * u_Th 1 p s ≤ 1 * 1
    --> k2 : (-72e-17 ≤ … ∧ fv (fx_muls (u_Tk r q 2) (u_Tn p s 2)) - 2 - 1 / 8 * u_Th 2 r q * u_Th 2 p s ≤ 72e-17) ∧ -(1 * 1) ≤ u_Th 2 r q * u_Th 2 p s ∧ u_Th 2 r q * u_Th 2 p s ≤ 1 * 1
    --> k3 : (-72e-17 ≤ … ∧ fv (fx_muls (u_Tk r q 3) (u_Tn p s 3)) - 2 - 1 / 8 * u_Th 3 r q * u_Th 3 p s ≤ 72e-17) ∧ -(1 * 1) ≤ u_Th 3 r q * u_Th 3 p s ∧ u_Th 3 r q * u_Th 3 p s ≤ 1 * 1
    --> ⊢ (long)
    exact ⟨⟨by linarith only [k0.1.1, k1.1.1, k2.1.1, k3.1.1], by linarith only [k0.1.2, k1.1.2, k2.1.2, k3.1.2]⟩,
      by linarith only [k0.2.2, k1.2.1, k2.2.1, k3.2.1], by linarith only [k0.2.1, k1.2.2, k2.2.2, k3.2.2]⟩
  have un {x : ℝ} (h : |x| ≤ 8) : 0 ≤ (x + 8) / 16 ∧ (x + 8) / 16 ≤ 1 := by constructor <;> linarith only [(abs_le.1 h).1, (abs_le.1 h).2]
  have d (k) (hk : k < 3) : |fv (e_sq (u_Xn p q k) (u_Xn r s k)) - _| ≤ _ ∧ _ := sq_spec (un (X1 k hk)) (un (X2 k hk))
  --> d : ∀ k < 3, |fv (e_sq (u_Xn p q k) (u_Xn r s k)) - ((u_X p q k + 8) / 16 - (u_X r s k + 8) / 16) ^ 2| ≤ 1e-15 ∧ ((u_X p q k + 8) / 16 - (u_X r s k + 8) / 16) ^ 2 ≤ 1
  --> ⊢ (long)
  have X0 : 0 ≤ gd (u_X p q) (u_X r s) / 16 := by unfold gd; /-> ⊢ 0 ≤ (∑ k ∈ range 3, (u_X p q k - u_X r s k) ^ 2) / 16 -/ positivity
  have D : fv (16 * (e_sq (u_Xn p q 0) (u_Xn r s 0) + e_sq (u_Xn p q 1) (u_Xn r s 1) + e_sq (u_Xn p q 2) (u_Xn r s 2))) ≤ 100 ∧
      |fv (16 * (e_sq (u_Xn p q 0) (u_Xn r s 0) + e_sq (u_Xn p q 1) (u_Xn r s 1) + e_sq (u_Xn p q 2) (u_Xn r s 2))) -
        gd (u_X p q) (u_X r s) / 16| ≤ 0.000000000000048 := by
    simp only [abs_le] at d ⊢
    --> d : ∀ k < 3, (-1e-15 ≤ … ∧ fv (e_sq (u_Xn p q k) (u_Xn r s k)) - … ≤ 1e-15) ∧ ((u_X p q k + 8) / 16 - (u_X r s k + 8) / 16) ^ 2 ≤ 1
    --> ⊢ … ∧ -48e-15 ≤ … ∧ fv (16 * (e_sq (u_Xn p q 0) (u_Xn r s 0) + e_sq (u_Xn p q 1) (u_Xn r s 1) + e_sq (u_Xn p q 2) (u_Xn r s 2))) - gd (u_X p q) (u_X r s) / 16 ≤ 48e-15
    obtain ⟨⟨a1, a2⟩, a3⟩ := d 0 (by norm_num)
    --> a3 : ((u_X p q 0 + 8) / 16 - (u_X r s 0 + 8) / 16) ^ 2 ≤ 1
    --> a1 : -1e-15 ≤ fv (e_sq (u_Xn p q 0) (u_Xn r s 0)) - ((u_X p q 0 + 8) / 16 - (u_X r s 0 + 8) / 16) ^ 2
    --> a2 : fv (e_sq (u_Xn p q 0) (u_Xn r s 0)) - ((u_X p q 0 + 8) / 16 - (u_X r s 0 + 8) / 16) ^ 2 ≤ 1e-15
    obtain ⟨⟨b1, b2⟩, b3⟩ := d 1 (by norm_num)
    --> b3 : ((u_X p q 1 + 8) / 16 - (u_X r s 1 + 8) / 16) ^ 2 ≤ 1
    --> b1 : -1e-15 ≤ fv (e_sq (u_Xn p q 1) (u_Xn r s 1)) - ((u_X p q 1 + 8) / 16 - (u_X r s 1 + 8) / 16) ^ 2
    --> b2 : fv (e_sq (u_Xn p q 1) (u_Xn r s 1)) - ((u_X p q 1 + 8) / 16 - (u_X r s 1 + 8) / 16) ^ 2 ≤ 1e-15
    obtain ⟨⟨c1, c2⟩, c3⟩ := d 2 (by norm_num)
    --> c3 : ((u_X p q 2 + 8) / 16 - (u_X r s 2 + 8) / 16) ^ 2 ≤ 1
    --> c1 : -1e-15 ≤ fv (e_sq (u_Xn p q 2) (u_Xn r s 2)) - ((u_X p q 2 + 8) / 16 - (u_X r s 2 + 8) / 16) ^ 2
    --> c2 : fv (e_sq (u_Xn p q 2) (u_Xn r s 2)) - ((u_X p q 2 + 8) / 16 - (u_X r s 2 + 8) / 16) ^ 2 ≤ 1e-15
    rw [fv_mul, fv_add, fv_add, Nat.cast_ofNat]
    simp only [gd, sum_range_succ, sum_range_zero]
    exact ⟨by linarith only [a2, a3, b2, b3, c2, c3], by linarith only [a1, b1, c1], by linarith only [a2, b2, c2]⟩
  have go := go_spec r0 r1 (u_K (u_pc p q) (u_pc r s)) _ _ _ X0 D.1 D.2
    (by linarith only [pow_le_pow_right₀ (a := (4 : ℝ)) (by norm_num) K10])
  obtain ⟨a1, a2⟩ := ex hp hq
  --> a1 : |fv (fx_muls (u_Tk r q 0) (u_Tn p s 0) + fx_muls (u_Tk r q 1) (u_Tn p s 1) + fx_muls (u_Tk r q 2) (u_Tn p s 2) + fx_muls (u_Tk r q 3) (u_Tn p s 3)) - 8 - exch u_Th p q r s| ≤ 288e-17
  --> a2 : |exch u_Th p q r s| ≤ 0.625  ⊢ (long)
  obtain ⟨b1, b2⟩ := ex hq hp
  --> b1 : |fv (fx_muls (u_Tk r p 0) (u_Tn q s 0) + fx_muls (u_Tk r p 1) (u_Tn q s 1) + fx_muls (u_Tk r p 2) (u_Tn q s 2) + fx_muls (u_Tk r p 3) (u_Tn q s 3)) - 8 - exch u_Th q p r s| ≤ 288e-17
  --> b2 : |exch u_Th q p r s| ≤ 0.625  ⊢ (long)
  have c1 : |fv (fx_muls (u_Tn p q 0) (u_Tn r s 0)) - 2 - _| ≤ _ := muls_rnd (T1 0 (by norm_num)) (T2 0 (by norm_num))
  --> c1 : |fv (fx_muls (u_Tn p q 0) (u_Tn r s 0)) - 2 - u_Th 0 p q * u_Th 0 r s| ≤ 72e-17  ⊢ (long)
  have c2 := abs_mul_le₂ (T1 0 (by norm_num)) (T2 0 (by norm_num))
  --> c2 : |u_Th 0 p q * u_Th 0 r s| ≤ 1 * 1  ⊢ (long)
  rw [abs_le] at a1 a2 b1 b2 c1 c2
  --> a1 : -288e-17 ≤ … ∧ fv (fx_muls (u_Tk r q 0) (u_Tn p s 0) + fx_muls (u_Tk r q 1) (u_Tn p s 1) + fx_muls (u_Tk r q 2) (u_Tn p s 2) + fx_muls (u_Tk r q 3) (u_Tn p s 3)) - 8 - exch u_Th p q r s ≤ 288e-17
  --> a2 : -0.625 ≤ exch u_Th p q r s ∧ exch u_Th p q r s ≤ 0.625
  --> b1 : -288e-17 ≤ … ∧ fv (fx_muls (u_Tk r p 0) (u_Tn q s 0) + fx_muls (u_Tk r p 1) (u_Tn q s 1) + fx_muls (u_Tk r p 2) (u_Tn q s 2) + fx_muls (u_Tk r p 3) (u_Tn q s 3)) - 8 - exch u_Th q p r s ≤ 288e-17
  --> b2 : -0.625 ≤ exch u_Th q p r s ∧ exch u_Th q p r s ≤ 0.625
  --> c1 : -72e-17 ≤ … ∧ fv (fx_muls (u_Tn p q 0) (u_Tn r s 0)) - 2 - u_Th 0 p q * u_Th 0 r s ≤ 72e-17
  --> c2 : -(1 * 1) ≤ u_Th 0 p q * u_Th 0 r s ∧ u_Th 0 p q * u_Th 0 r s ≤ 1 * 1  ⊢ (long)
  refine le_of_eq_of_le ?_ (mul_le_mul_of_nonneg_left ((fin_spec (σ := u_sig r s)
    (C := u_Th 0 p q * u_Th 0 r s + exch u_Th p q r s + exch u_Th q p r s) (by unfold u_sig; positivity) s1 sc0 ?_ ?_ go ?_ _).resolve_right ?_) (by positivity))
  --> ⊢ … = … * (u_sig r s * (2 ^ u_K (u_pc p q) (u_pc r s) * u_rho (u_pc p q) (u_pc r s) * boys 0 ((2 ^ u_K (u_pc p q) (u_pc r s) * u_rho (u_pc p q) (u_pc r s)) ^ 2 * (gd (u_X p q) (u_X r s) / 16)) / ↑(u_sc (u_pc p q))) * (u_Th 0 p q * u_Th 0 r s + exch u_Th p q r s + exch u_Th q p r s))
  · have := u_s_pos p q
    --> this : 0 < u_a p + u_a q
    have := u_s_pos r s
    --> this : 0 < u_a r + u_a s
    have := sqrt_pos.2 pi_pos
    --> this : 0 < √π
    rw [eri_eq, u_rho, mul_div_cancel₀ _ (by positivity), i2, j2, mul_pow, sq_sqrt (by positivity),
      show ∀ a b : ℝ, 4 ^ 2 * a * (b / 16) = a * b from fun _ _ => by ring]
    generalize boys 0 _ = F
    --> F : ℝ
    --> ⊢ u_two r s * (… * (u_S p q * u_S r s * (2 / √π * (√((u_a p + u_a q) * (u_a r + u_a s) / (u_a p + u_a q + (u_a r + u_a s))) * F)))) = … * (u_sig r s * (4 * √((u_a p + u_a q) * (u_a r + u_a s) / (u_a p + u_a q + (u_a r + u_a s))) * F / ↑(u_sc (u_pc p q))) * …)
    generalize √(_ / _) = μ
    --> μ : ℝ
    --> ⊢ u_two r s * (… * (u_S p q * u_S r s * (2 / √π * (μ * F)))) = … * (u_sig r s * (4 * μ * F / ↑(u_sc (u_pc p q))) * …)
    simp only [exch, u_Th, u_sig]; field_simp; ring
  --> ⊢ |2 ^ u_K (u_pc p q) (u_pc r s) * u_rho (u_pc p q) (u_pc r s) * boys 0 ((2 ^ u_K (u_pc p q) (u_pc r s) * u_rho (u_pc p q) (u_pc r s)) ^ 2 * (gd (u_X p q) (u_X r s) / 16)) / ↑(u_sc (u_pc p q))| ≤ 1 / 4
  · rw [abs_div, abs_of_pos sc0, div_le_iff₀ sc0]
    --> ⊢ |…| ≤ 1 / 4 * ↑(u_sc (u_pc p q))
    exact (abs_mul_le₂ (abs_mul_le₂ (abs_of_nonneg (by positivity)).le ((abs_of_nonneg (by linarith only [r0])).trans_le r1))
      (abs_boys 0 (by positivity))).trans (by linarith only [sc])
  --> ⊢ |u_Th 0 p q * u_Th 0 r s + exch u_Th p q r s + exch u_Th q p r s| ≤ 2.25
  · rw [abs_le]; /-> ⊢ -2.25 ≤ … ∧ u_Th 0 p q * u_Th 0 r s + exch u_Th p q r s + exch u_Th q p r s ≤ 2.25 -/ exact ⟨by linarith only [a2.1, b2.1, c2.1], by linarith only [a2.2, b2.2, c2.2]⟩
  --> ⊢ |fv (fx_muls (u_Tn p q 0) (u_Tn r s 0) + (fx_muls (u_Tk r q 0) (u_Tn p s 0) + fx_muls (u_Tk r q 1) (u_Tn p s 1) + fx_muls (u_Tk r q 2) (u_Tn p s 2) + fx_muls (u_Tk r q 3) (u_Tn p s 3)) + (fx_muls (u_Tk r p 0) (u_Tn q s 0) + fx_muls (u_Tk r p 1) (u_Tn q s 1) + fx_muls (u_Tk r p 2) (u_Tn q s 2) + fx_muls (u_Tk r p 3) (u_Tn q s 3))) - 18 - (u_Th 0 p q * u_Th 0 r s + exch u_Th p q r s + exch u_Th q p r s)| ≤ 65e-16
  · rw [fv_add, fv_add, abs_le]; exact ⟨by linarith only [a1.1, b1.1, c1.1], by linarith only [a1.2, b1.2, c1.2]⟩
  --> ⊢ ¬1 < (8 ^ u_K (u_pc p q) (u_pc r s) * (1.01 * 48e-15) + 2 ^ u_K (u_pc p q) (u_pc r s) * 6e-12) / ↑(u_sc (u_pc p q))
  · rw [not_lt, div_le_one sc0]
    --> ⊢ 8 ^ u_K (u_pc p q) (u_pc r s) * (1.01 * 48e-15) + 2 ^ u_K (u_pc p q) (u_pc r s) * 6e-12 ≤ ↑(u_sc (u_pc p q))
    linarith only [sc, pow_le_pow_right₀ (a := (8 : ℝ)) (by norm_num) K10, one_le_pow₀ (M₀ := ℝ) (a := 2) (n := u_K (u_pc p q) (u_pc r s)) (by norm_num)]

theorem sum_sym (n : ℕ) (F : ℕ → ℕ → ℝ) (h : ∀ p q, F p q = F q p) :
    ∑ p ∈ range n, ∑ q ∈ range n, F p q = ∑ p ∈ range n, ∑ q ∈ range (p + 1), u_two p q * F p q := by
  induction n with
  | zero => simp
  | succ n ih =>
    conv_rhs => rw [sum_range_succ, ← ih, sum_range_succ, sumc (f := fun q => u_two n q * F n q) (g := fun q => 2 * F n q) fun q hq => by rw [u_two, if_neg hq.ne]]
    simp only [sum_range_succ, sum_add_distrib, u_two, if_true, ← mul_sum]
    rw [sumc fun p _ => h p n]; ring

theorem pass_spec (h : UPass.Facts) (sy : ∀ m p q, u_T m p q = u_T m q p) :
    ∑ p ∈ range uN, ∑ q ∈ range uN, ∑ r ∈ range uN, ∑ s ∈ range uN, (2 * (u_T 0 p q * u_T 0 r s) + 4 * exch u_T p q r s) * eri p q r s ≤ u_pass := by
  obtain ⟨F, hF⟩ : ∃ F : ℕ → ℕ → ℕ → ℕ → ℝ, ∀ p q r s,
    2 * (u_T 0 p q * u_T 0 r s + exch u_T p q r s + exch u_T q p r s) * eri p q r s = F p q r s := ⟨_, fun _ _ _ _ => rfl⟩
  have e1 (p q r s) : eri p q r s = eri q p r s := by rw [eri, eri, mul_comm (ub p)]
  have e2 (p q r s) : eri p q r s = eri r s p q :=
    (posKernel_coulomb (u := fun (a : ℕ × ℕ) x => ub a.1 x * ub a.2 x) fun _ => by fun_prop).symm (p, q) (r, s)
  have f1 (p q r s) : F p q r s = F q p r s := by rw [← hF, ← hF, e1 p q, sy 0 p q]; /-> ⊢ 2 * (u_T 0 q p * u_T 0 r s + exch u_T p q r s + exch u_T q p r s) * eri q p r s = 2 * (u_T 0 q p * u_T 0 r s + exch u_T q p r s + exch u_T p q r s) * eri q p r s -/ ring
  have f2 (p q r s) : F p q r s = F r s p q := by
    rw [← hF, ← hF, e2 p q]; simp only [exch, sy _ r q, sy _ p s, sy _ r p, sy _ q s]; ring
  have f3 (p q r s) : F p q r s = F p q s r := by rw [f2, f1, f2]
  have a : ∑ p ∈ range uN, ∑ q ∈ range uN, ∑ r ∈ range uN, ∑ s ∈ range uN, (2 * (u_T 0 p q * u_T 0 r s) + 4 * exch u_T p q r s) * eri p q r s =
      ∑ p ∈ range uN, ∑ q ∈ range uN, ∑ r ∈ range uN, ∑ s ∈ range uN, F p q r s := by
    refine mul_left_cancel₀ two_ne_zero ?_
    --> ⊢ 2 * ∑ p ∈ range uN, ∑ q ∈ range uN, ∑ r ∈ range uN, ∑ s ∈ range uN, (2 * (u_T 0 p q * u_T 0 r s) + 4 * exch u_T p q r s) * eri p q r s = 2 * ∑ p ∈ range uN, ∑ q ∈ range uN, ∑ r ∈ range uN, ∑ s ∈ range uN, F p q r s
    rw [two_mul, two_mul]
    --> ⊢ … + ∑ p ∈ range uN, ∑ q ∈ range uN, ∑ r ∈ range uN, ∑ s ∈ range uN, (2 * (u_T 0 p q * u_T 0 r s) + 4 * exch u_T p q r s) * eri p q r s = … + ∑ p ∈ range uN, ∑ q ∈ range uN, ∑ r ∈ range uN, ∑ s ∈ range uN, F p q r s
    nth_rw 1 [sum_comm]
    --> ⊢ ∑ y ∈ range uN, ∑ x ∈ range uN, ∑ r ∈ range uN, ∑ s ∈ range uN, (2 * (u_T 0 x y * u_T 0 r s) + 4 * exch u_T x y r s) * eri x y r s + … = …
    simp only [← sum_add_distrib]
    --> ⊢ ∑ x ∈ range uN, ∑ x_1 ∈ range uN, ∑ x_2 ∈ range uN, ∑ x_3 ∈ range uN, ((2 * (u_T 0 x_1 x * u_T 0 x_2 x_3) + 4 * exch u_T x_1 x x_2 x_3) * eri x_1 x x_2 x_3 + (2 * (u_T 0 x x_1 * u_T 0 x_2 x_3) + 4 * exch u_T x x_1 x_2 x_3) * eri x x_1 x_2 x_3) = ∑ x ∈ range uN, ∑ x_1 ∈ range uN, ∑ x_2 ∈ range uN, ∑ x_3 ∈ range uN, (F x x_1 x_2 x_3 + F x x_1 x_2 x_3)
    exact sumc fun p _ => sumc fun q _ => sumc fun r _ => sumc fun s _ => by rw [← hF, e1 q p, sy 0 q p]; /-> p : ℕ;  x✝³ : p < uN;  q : ℕ;  x✝² : q < uN;  r : ℕ;  x✝¹ : r < uN;  s : ℕ;  x✝ : s < uN  ⊢ (2 * (u_T 0 p q * u_T 0 r s) + 4 * exch u_T q p r s) * eri p q r s + (2 * (u_T 0 p q * u_T 0 r s) + 4 * exch u_T p q r s) * eri p q r s = 2 * (u_T 0 p q * u_T 0 r s + exch u_T p q r s + exch u_T q p r s) * eri p q r s + 2 * (u_T 0 p q * u_T 0 r s + exch u_T p q r s + exch u_T q p r s) * eri p q r s -/ ring
  rw [a, sum_sym _ _ fun p q => by simp only [f1 p q]]
  --> ⊢ ∑ p ∈ range uN, ∑ q ∈ range (p + 1), u_two p q * ∑ r ∈ range uN, ∑ s ∈ range uN, F p q r s ≤ u_pass
  simp only [sum_sym uN (F _ _) (f3 _ _), mul_sum]
  --> ⊢ ∑ x ∈ range uN, ∑ x_1 ∈ range (x + 1), ∑ x_2 ∈ range uN, ∑ i ∈ range (x_2 + 1), u_two x x_1 * (u_two x_2 i * F x x_1 x_2 i) ≤ u_pass
  refine le_of_eq_of_le ((sumc fun _ _ => sum_comm).trans (sum_sym _ _ fun p r =>
    sum_comm.trans (sumc fun _ _ => sumc fun _ _ => by rw [f2]; ring))) (suml fun p hp => ?_)
  --> p : ℕ;  hp : p < uN
  --> ⊢ ∑ q ∈ range (p + 1), u_two p q * ∑ x ∈ range (p + 1), ∑ i ∈ range (q + 1), u_two p x * (u_two q i * F p x q i) ≤ ∑ q ∈ range (p + 1), u_part p q
  simp only [mul_sum]
  --> ⊢ ∑ x ∈ range (p + 1), ∑ x_1 ∈ range (p + 1), ∑ i ∈ range (x + 1), u_two p x * (u_two p x_1 * (u_two x i * F p x_1 x i)) ≤ ∑ q ∈ range (p + 1), u_part p q
  rw [sum_comm]
  --> ⊢ ∑ y ∈ range (p + 1), ∑ x ∈ range (p + 1), ∑ i ∈ range (x + 1), u_two p x * (u_two p y * (u_two x i * F p y x i)) ≤ ∑ q ∈ range (p + 1), u_part p q
  refine suml fun q hq => ?_
  --> q : ℕ;  hq : q < p + 1
  --> ⊢ ∑ x ∈ range (p + 1), ∑ i ∈ range (x + 1), u_two p x * (u_two p q * (u_two x i * F p q x i)) ≤ u_part p q
  rw [u_part, if_pos (by omega), mul_sum]
  --> ⊢ … ≤ ∑ i ∈ range (p + 1), u_two p q * (u_S p q * u_sd p * u_sd q * (Udm * ↑(u_sc (u_pc p q)) / √π)) * (u_two p i * u_sd i * u_row p q i)
  refine suml fun r hr => ?_
  --> r : ℕ;  hr : r < p + 1
  --> ⊢ ∑ i ∈ range (r + 1), u_two p r * (u_two p q * (u_two r i * F p q r i)) ≤ … * (u_two p r * u_sd r * u_row p q r)
  have := row_spec h hp (q := q) (r := r) (by omega) (by omega)
  --> this : ∑ s ∈ range (r + 1), u_two r s * (2 * (u_T 0 p q * u_T 0 r s + exch u_T p q r s + exch u_T q p r s) * eri p q r s) ≤ u_S p q * u_sd p * u_sd q * (Udm * ↑(u_sc (u_pc p q)) / √π) * u_sd r * u_row p q r
  simp only [hF, ← mul_sum] at this ⊢
  --> this : ∑ x ∈ range (r + 1), u_two r x * F p q r x ≤ …
  --> ⊢ u_two p r * (u_two p q * ∑ i ∈ range (r + 1), u_two r i * F p q r i) ≤ …
  exact (mul_le_mul_of_nonneg_left (mul_le_mul_of_nonneg_left this (two_pos' p q).le) (two_pos' p r).le).trans_eq (by ring)

end PA
end

-- Module UFit
def UFit.Facts : Prop :=
  (((0 : ℝ) < Numerics.«Ueps») ∧ ((Numerics.«uN» ≤ (600 : ℕ)) ∧ ((0 : ℝ) ≤ Numerics.«Ub»))) ∧
  (∀ «t» : ℕ, «t» < (Numerics.«uG» * Numerics.«uQ») → ((Numerics.«q_cls» «t») < Numerics.«uQC»)) ∧
  (∀ «a» : ℕ, «a» < Numerics.«uPC» → (∀ «b» : ℕ, «b» < Numerics.«uPC» → (∀ «c» : … (the rest restates the numerics in Lean)
section
namespace PA
open Finset Numerics Real QM

theorem q_exp_pos (c) : 0 < q_exp c := by unfold q_exp; /-> ⊢ 0 < if 0 < q_raw c then q_raw c else 1 -/ split_ifs <;> simp [*]
noncomputable def qv (t : ℕ) (x : Space) : ℝ := gs (q_exp (q_cls t)) (pt (q_pos t)) x
@[fun_prop] theorem rapid_qv (t) : Rapid (qv t) := (trial_gs (q_exp_pos _)).rapid

theorem qev_spec (hb : UBas.Facts) (h : UFit.Facts) {p q t : ℕ} (hp : p < uN) (hq : q < uN) (ht : t < uG * uQ) :
    |fv (4503599627370496 + q_ev p q t) - 1 - ∫ x, qv t x * (ub p x * ub q x)| ≤ 2e-14 ∧ |∫ x, qv t x * (ub p x * ub q x)| ≤ 1 := by
  have ha := u_a_pos p
  --> ha : 0 < u_a p
  have hb' := u_a_pos q
  --> hb' : 0 < u_a q
  have hc := q_exp_pos (q_cls t)
  --> hc : 0 < q_exp (q_cls t)
  have pre := h.2.2.1 _ (hb.2.2.2.1 p hp) _ (hb.2.2.2.1 q hq) _ (h.2.1 t ht)
  --> pre : 0 ≤ q_pre (u_cls p) (u_cls q) (q_cls t) ∧ q_pre (u_cls p) (u_cls q) (q_cls t) ≤ 1
  have e : ∫ x, qv t x * (ub p x * ub q x) = u_nrm (u_cls p) * u_nrm (u_cls q) *
      ∫ x, gs (q_exp (q_cls t)) (pt (q_pos t)) x * (gs (u_a p) (pt (u_pos p)) x * gs (u_a q) (pt (u_pos q)) x) := by
    rw [← integral_const_mul]; congr 1; ext x; rw [ub_mul, qv]; /-> x : Space  ⊢ … * (u_nrm (u_cls p) * u_nrm (u_cls q) * …) = u_nrm (u_cls p) * u_nrm (u_cls q) * (gs (q_exp (q_cls t)) (pt (q_pos t)) x * (gs (u_a p) (pt (u_pos p)) x * gs (u_a q) (pt (u_pos q)) x)) -/ ring
  have l1 := pair_le ha hb' hc (pt (u_pos p)) (pt (u_pos q)) (pt (q_pos t))
  --> l1 : u_a p * u_a q / (u_a p + u_a q) * ‖pt (u_pos p) - pt (u_pos q)‖ ^ 2 ≤ (u_a p * u_a q * ‖pt (u_pos p) - pt (u_pos q)‖ ^ 2 + u_a p * q_exp (q_cls t) * ‖pt (u_pos p) - pt (q_pos t)‖ ^ 2 + u_a q * q_exp (q_cls t) * ‖pt (u_pos q) - pt (q_pos t)‖ ^ 2) / (u_a p + u_a q + q_exp (q_cls t))
  have l2 := pair_le ha hc hb' (pt (u_pos p)) (pt (q_pos t)) (pt (u_pos q))
  --> l2 : u_a p * q_exp (q_cls t) / (u_a p + q_exp (q_cls t)) * ‖pt (u_pos p) - pt (q_pos t)‖ ^ 2 ≤ (u_a p * q_exp (q_cls t) * ‖pt (u_pos p) - pt (q_pos t)‖ ^ 2 + u_a p * u_a q * ‖pt (u_pos p) - pt (u_pos q)‖ ^ 2 + q_exp (q_cls t) * u_a q * ‖pt (q_pos t) - pt (u_pos q)‖ ^ 2) / (u_a p + q_exp (q_cls t) + u_a q)
  have l3 := pair_le hb' hc ha (pt (u_pos q)) (pt (q_pos t)) (pt (u_pos p))
  --> l3 : u_a q * q_exp (q_cls t) / (u_a q + q_exp (q_cls t)) * ‖pt (u_pos q) - pt (q_pos t)‖ ^ 2 ≤ (u_a q * q_exp (q_cls t) * ‖pt (u_pos q) - pt (q_pos t)‖ ^ 2 + u_a q * u_a p * ‖pt (u_pos q) - pt (u_pos p)‖ ^ 2 + q_exp (q_cls t) * u_a p * ‖pt (q_pos t) - pt (u_pos p)‖ ^ 2) / (u_a q + q_exp (q_cls t) + u_a p)
  rw [norm_sub_rev (pt (q_pos t))] at l2 l3
  --> l2 : … ≤ (… + q_exp (q_cls t) * u_a q * ‖pt (u_pos q) - pt (q_pos t)‖ ^ 2) / (u_a p + q_exp (q_cls t) + u_a q)
  --> l3 : … ≤ (… + q_exp (q_cls t) * u_a p * ‖pt (u_pos p) - pt (q_pos t)‖ ^ 2) / (u_a q + q_exp (q_cls t) + u_a p)
  rw [norm_sub_rev (pt (u_pos q)) (pt (u_pos p))] at l3
  --> l3 : … ≤ (… + u_a q * u_a p * ‖pt (u_pos p) - pt (u_pos q)‖ ^ 2 + …) / (u_a q + q_exp (q_cls t) + u_a p)
  rw [e, gs_triple (by positivity), gs_tr, ← mul_assoc, fv_add, fv_one, add_sub_cancel_left]
  have g (A B : ℕ → ℝ) : ∑ k ∈ range 3, (A k - B k) ^ 2 = ‖pt A - pt B‖ ^ 2 := (gd_eq A B).symm
  constructor
  --> ⊢ |fv (q_ev p q t) - u_nrm (u_cls p) * u_nrm (u_cls q) * √(π / (u_a p + u_a q + q_exp (q_cls t))) ^ 3 * rexp (-((u_a p * u_a q * ‖pt (u_pos p) - pt (u_pos q)‖ ^ 2 + u_a p * q_exp (q_cls t) * ‖pt (u_pos p) - pt (q_pos t)‖ ^ 2 + u_a q * q_exp (q_cls t) * ‖pt (u_pos q) - pt (q_pos t)‖ ^ 2) / (u_a p + u_a q + q_exp (q_cls t))))| ≤ 2e-14
  · simp only [q_ev, q_ev2, q_u1, q_u2, u_d, g, q_pf, q_w1, q_w2, q_w3, u_a] at l1 l2 l3 ha hb' ⊢
    --> ha : 0 < u_exp (u_cls p);  hb' : 0 < u_exp (u_cls q)
    --> l1 : u_exp (u_cls p) * u_exp (u_cls q) / (u_exp (u_cls p) + u_exp (u_cls q)) * ‖pt (u_pos p) - pt (u_pos q)‖ ^ 2 ≤ (u_exp (u_cls p) * u_exp (u_cls q) * ‖pt (u_pos p) - pt (u_pos q)‖ ^ 2 + u_exp (u_cls p) * q_exp (q_cls t) * ‖pt (u_pos p) - pt (q_pos t)‖ ^ 2 + u_exp (u_cls q) * q_exp (q_cls t) * ‖pt (u_pos q) - pt (q_pos t)‖ ^ 2) / (u_exp (u_cls p) + u_exp (u_cls q) + q_exp (q_cls t))
    --> l2 : u_exp (u_cls p) * q_exp (q_cls t) / (u_exp (u_cls p) + q_exp (q_cls t)) * ‖pt (u_pos p) - pt (q_pos t)‖ ^ 2 ≤ (u_exp (u_cls p) * q_exp (q_cls t) * ‖pt (u_pos p) - pt (q_pos t)‖ ^ 2 + u_exp (u_cls p) * u_exp (u_cls q) * ‖pt (u_pos p) - pt (u_pos q)‖ ^ 2 + q_exp (q_cls t) * u_exp (u_cls q) * ‖pt (u_pos q) - pt (q_pos t)‖ ^ 2) / (u_exp (u_cls p) + q_exp (q_cls t) + u_exp (u_cls q))
    --> l3 : u_exp (u_cls q) * q_exp (q_cls t) / (u_exp (u_cls q) + q_exp (q_cls t)) * ‖pt (u_pos q) - pt (q_pos t)‖ ^ 2 ≤ (u_exp (u_cls q) * q_exp (q_cls t) * ‖pt (u_pos q) - pt (q_pos t)‖ ^ 2 + u_exp (u_cls q) * u_exp (u_cls p) * ‖pt (u_pos p) - pt (u_pos q)‖ ^ 2 + q_exp (q_cls t) * u_exp (u_cls p) * ‖pt (u_pos p) - pt (q_pos t)‖ ^ 2) / (u_exp (u_cls q) + q_exp (q_cls t) + u_exp (u_cls p))
    --> ⊢ (long)
    refine trip_spec ⟨by positivity, l1⟩ ⟨by positivity, l2.trans_eq (by ring)⟩ ⟨by positivity, l3.trans_eq (by ring)⟩
      ?_ ?_ ?_ pre (by field_simp)
    --> ⊢ 0 ≤ (u_exp (u_cls p) + u_exp (u_cls q)) / (u_exp (u_cls p) + u_exp (u_cls q) + q_exp (q_cls t)) ∧ (u_exp (u_cls p) + u_exp (u_cls q)) / (u_exp (u_cls p) + u_exp (u_cls q) + q_exp (q_cls t)) ≤ 1
    all_goals exact ⟨by positivity, (div_le_one (by positivity)).2 (by linarith)⟩
  --> ⊢ |u_nrm (u_cls p) * u_nrm (u_cls q) * √(π / (u_a p + u_a q + q_exp (q_cls t))) ^ 3 * rexp (-((u_a p * u_a q * ‖pt (u_pos p) - pt (u_pos q)‖ ^ 2 + u_a p * q_exp (q_cls t) * ‖pt (u_pos p) - pt (q_pos t)‖ ^ 2 + u_a q * q_exp (q_cls t) * ‖pt (u_pos q) - pt (q_pos t)‖ ^ 2) / (u_a p + u_a q + q_exp (q_cls t))))| ≤ 1
  · rw [abs_mul]
    --> ⊢ |…| * |…| ≤ 1
    exact mul_le_one₀ ((abs_of_nonneg pre.1).trans_le pre.2) (abs_nonneg _) (abs_exp_neg (by positivity))

theorem qdot (h : UFit.Facts) {i} (hi : i < uG * uW) {a : ℕ → ℕ} {x : ℕ → ℝ} {e : ℝ} (e0 : 0 ≤ e) (he : e ≤ 0.01)
    (ha : ∀ k < uN, |fv (a k) - 1 - x k| ≤ e ∧ |x k| ≤ 1) :
    |fv (∑ k ∈ range uN, fx_muls (a k) (q_Un i k)) - 2 * uN - ∑ k ∈ range uN, x k * (u_U i k / q_un i)| ≤ e + 3.6e-13 ∧
      |∑ k ∈ range uN, x k * (u_U i k / q_un i)| ≤ 0.99 := by
  have e1 := (h.2.2.2.1 i hi).2
  --> e1 : ∑ p ∈ range uN, |u_U i p / q_un i| ≤ 0.99
  have d := dot_spec (y := fun k => u_U i k / q_un i) he one_pos ha fun k hk =>
    ((single_le_sum (f := fun k => |u_U i k / q_un i|) (fun _ _ => abs_nonneg _) (mem_range.2 hk)).trans e1).trans (by norm_num)
  --> d : |1 * (fv (∑ k ∈ range uN, fx_muls (a k) (fx_rnd (u_U i k / q_un i / 1 + 1))) - 2 * ↑uN) - ∑ k ∈ range uN, x k * (u_U i k / q_un i)| ≤ ∑ k ∈ range uN, (e * |u_U i k / q_un i| + 1 * 6e-16)
  rw [one_mul, sum_add_distrib, ← mul_sum, sum_const, card_range, nsmul_eq_mul] at d
  --> d : |… - 2 * ↑uN - …| ≤ e * ∑ i_1 ∈ range uN, |u_U i i_1 / q_un i| + ↑uN * (1 * 6e-16)
  have n : (uN : ℝ) ≤ 600 := by exact_mod_cast h.1.2.1
  exact ⟨d.trans (by nlinarith), ((abs_sum_le_sum_abs _ _).trans (suml fun k hk => by
      --> k : ℕ;  hk : k < uN  ⊢ |x k * (u_U i k / q_un i)| ≤ |u_U i k / q_un i|
      rw [abs_mul]; exact mul_le_of_le_one_left (abs_nonneg _) (ha k hk).2)).trans e1⟩

theorem q_dot_eq (g k p i) : q_dot g k p i = ∑ q ∈ range uN, fx_muls (q_F g k p q) (q_Un i q) :=
  skip_sum _ _ fun h q => by unfold q_F; /-> ⊢ 4503599627370496 + q_ev p q (g * uQ + k) = 4503599627370496 -/ rw [show q_ev p q _ = 0 from if_pos (.inr (.inl h))]

theorem qR_spec (hb : UBas.Facts) (h : UFit.Facts) {g x y k} (hg : g < uG) (hx : x < uW) (hy : y < uW) (hk : k < uQ) :
    |q_R g (max x y) (min x y) k - ∫ r, qv (g * uQ + k) r * (uo (g * uW + x) r * uo (g * uW + y) r)| ≤
      q_un (g * uW + x) * q_un (g * uW + y) * 0.0000000000008 := by
  wlog l : y ≤ x
  --> this : UBas.Facts → UFit.Facts → ∀ {g x y k : ℕ}, g < uG → x < uW → y < uW → k < uQ → y ≤ x → |q_R g (max x y) (min x y) k - ∫ (r : Space), qv (g * uQ + k) r * (uo (g * uW + x) r * uo (g * uW + y) r)| ≤ q_un (g * uW + x) * q_un (g * uW + y) * 8e-13
  --> l : ¬y ≤ x
  · simpa only [max_comm, min_comm, mul_comm (uo (g * uW + y) _), mul_comm (q_un (g * uW + y))] using this hb h hg hy hx hk (by omega)
  --> l : y ≤ x
  have two : fv (9007199254740992 * uN) = 2 * uN := by unfold fv; push_cast; /-> ⊢ 9007199254740992 * ↑uN / 4503599627370496 = 2 * ↑uN -/ ring
  have d := (qdot h (block_lt hg hx) (e := 3.8e-13) (a := fun p => q_E g k p y)
    (x := fun p => ∑ q ∈ range uN, (∫ r, qv (g * uQ + k) r * (ub p r * ub q r)) * (u_U (g * uW + y) q / q_un (g * uW + y)))
    (by norm_num) (by norm_num) fun p hp => by
      --> p : ℕ;  hp : p < uN
      --> ⊢ |fv (q_E g k p y) - 1 - ∑ q ∈ range uN, (∫ (r : Space), qv (g * uQ + k) r * (ub p r * ub q r)) * (u_U (g * uW + y) q / q_un (g * uW + y))| ≤ 38e-14 ∧ |∑ q ∈ range uN, (∫ (r : Space), qv (g * uQ + k) r * (ub p r * ub q r)) * (u_U (g * uW + y) q / q_un (g * uW + y))| ≤ 1
      obtain ⟨d, b⟩ := qdot h (block_lt hg hy) (by norm_num) (by norm_num) fun q hq => qev_spec hb h hp hq (block_lt hg hk)
      --> d : |fv (∑ k_1 ∈ range uN, fx_muls (4503599627370496 + q_ev p k_1 (g * uQ + k)) (q_Un (g * uW + y) k_1)) - 2 * ↑uN - ∑ k_1 ∈ range uN, (∫ (x : Space), qv (g * uQ + k) x * (ub p x * ub k_1 x)) * (u_U (g * uW + y) k_1 / q_un (g * uW + y))| ≤ 2e-14 + 36e-14
      --> b : |∑ k_1 ∈ range uN, (∫ (x : Space), qv (g * uQ + k) x * (ub p x * ub k_1 x)) * (u_U (g * uW + y) k_1 / q_un (g * uW + y))| ≤ 0.99
      refine ⟨?_, b.trans (by norm_num)⟩
      --> ⊢ |fv (q_E g k p y) - 1 - ∑ q ∈ range uN, (∫ (r : Space), qv (g * uQ + k) r * (ub p r * ub q r)) * (u_U (g * uW + y) q / q_un (g * uW + y))| ≤ 38e-14
      unfold q_E
      --> ⊢ |fv (4503599627370496 + q_dot g k p (g * uW + y) - 9007199254740992 * uN) - 1 - …| ≤ 38e-14
      rw [q_dot_eq]
      --> ⊢ |fv (4503599627370496 + ∑ q ∈ range uN, fx_muls (q_F g k p q) (q_Un (g * uW + y) q) - 9007199254740992 * uN) - 1 - …| ≤ 38e-14
      unfold q_F
      --> ⊢ |fv (4503599627370496 + ∑ q ∈ range uN, fx_muls (4503599627370496 + q_ev p q (g * uQ + k)) (q_Un (g * uW + y) q) - 9007199254740992 * uN) - 1 - …| ≤ 38e-14
      rw [abs_le] at b d ⊢
      --> d : -(2e-14 + 36e-14) ≤ … ∧ fv (∑ k_1 ∈ range uN, fx_muls (4503599627370496 + q_ev p k_1 (g * uQ + k)) (q_Un (g * uW + y) k_1)) - 2 * ↑uN - ∑ k_1 ∈ range uN, (∫ (x : Space), qv (g * uQ + k) x * (ub p x * ub k_1 x)) * (u_U (g * uW + y) k_1 / q_un (g * uW + y)) ≤ 2e-14 + 36e-14
      --> b : -0.99 ≤ … ∧ ∑ k_1 ∈ range uN, (∫ (x : Space), qv (g * uQ + k) x * (ub p x * ub k_1 x)) * (u_U (g * uW + y) k_1 / q_un (g * uW + y)) ≤ 0.99
      --> ⊢ -38e-14 ≤ … ∧ fv (4503599627370496 + ∑ q ∈ range uN, fx_muls (4503599627370496 + q_ev p q (g * uQ + k)) (q_Un (g * uW + y) q) - 9007199254740992 * uN) - 1 - ∑ q ∈ range uN, (∫ (r : Space), qv (g * uQ + k) r * (ub p r * ub q r)) * (u_U (g * uW + y) q / q_un (g * uW + y)) ≤ 38e-14
      rw [fv_sub (by rw [two, fv_add, fv_one]; linarith only [b.1, d.1]), two, fv_add, fv_one]
      --> ⊢ -38e-14 ≤ 1 + fv (∑ q ∈ range uN, …) - 2 * ↑uN - 1 - … ∧ 1 + fv (∑ q ∈ range uN, …) - 2 * ↑uN - 1 - … ≤ 38e-14
      exact ⟨by linarith only [d.1], by linarith only [d.2]⟩).1
  --> d : |fv (∑ k_1 ∈ range uN, fx_muls (q_E g k k_1 y) (q_Un (g * uW + x) k_1)) - 2 * ↑uN - ∑ k_1 ∈ range uN, (∑ q ∈ range uN, (∫ (r : Space), qv (g * uQ + k) r * (ub k_1 r * ub q r)) * (u_U (g * uW + y) q / q_un (g * uW + y))) * (u_U (g * uW + x) k_1 / q_un (g * uW + x))| ≤ 38e-14 + 36e-14
  have x0 := (h.2.2.2.1 _ (block_lt hg hx)).1
  --> x0 : 0 < q_un (g * uW + x)
  have y0 := (h.2.2.2.1 _ (block_lt hg hy)).1
  --> y0 : 0 < q_un (g * uW + y)
  refine le_of_eq_of_le (congrArg _ ?_) (abs_mul_le₂ (abs_of_pos (mul_pos x0 y0)).le (d.trans (by norm_num)))
  --> ⊢ … = … * (fv (∑ k_1 ∈ range uN, fx_muls (q_E g k k_1 y) (q_Un (g * uW + x) k_1)) - 2 * ↑uN - ∑ k_1 ∈ range uN, (∑ q ∈ range uN, (∫ (r : Space), qv (g * uQ + k) r * (ub k_1 r * ub q r)) * (u_U (g * uW + y) q / q_un (g * uW + y))) * (u_U (g * uW + x) k_1 / q_un (g * uW + x)))
  rw [max_eq_left l, min_eq_right l]
  --> ⊢ q_R g x y k - … = …
  unfold q_R fv
  --> ⊢ (if y ≤ x then … * (↑(∑ p ∈ range uN, fx_muls (q_E g k p y) (q_Un (g * uW + x) p)) / 4503599627370496 - 2 * ↑uN) else 0) - ∫ (r : Space), qv (g * uQ + k) r * (uo (g * uW + x) r * uo (g * uW + y) r) = q_un (g * uW + x) * q_un (g * uW + y) * (↑… / 4503599627370496 - 2 * ↑uN - …)
  rw [if_pos l, mul_sub _ (_ - _), sub_right_inj]
  --> ⊢ ∫ (r : Space), qv (g * uQ + k) r * (uo (g * uW + x) r * uo (g * uW + y) r) = q_un (g * uW + x) * q_un (g * uW + y) * ∑ k_1 ∈ range uN, (∑ q ∈ range uN, (∫ (r : Space), qv (g * uQ + k) r * (ub k_1 r * ub q r)) * (u_U (g * uW + y) q / q_un (g * uW + y))) * (u_U (g * uW + x) k_1 / q_un (g * uW + x))
  simp only [← mul_assoc (qv _ _), uo, combine, mul_sum _ _ (qv _ _)]
  --> ⊢ ∫ (r : Space), (∑ x_1 ∈ range uN, qv (g * uQ + k) r * u_U (g * uW + x) x_1 * ub x_1 r) * ∑ p ∈ range uN, u_U (g * uW + y) p * ub p r = … * ∑ x_1 ∈ range uN, (∑ x ∈ range uN, (∫ (r : Space), qv (g * uQ + k) r * ub x_1 r * ub x r) * (u_U (g * uW + y) x / q_un (g * uW + y))) * (u_U (g * uW + x) x_1 / q_un (g * uW + x))
  simp only [mul_comm (qv _ _) (u_U _ _), mul_assoc (u_U _ _)]
  --> ⊢ ∫ (r : Space), (∑ x_1 ∈ range uN, u_U (g * uW + x) x_1 * (qv (g * uQ + k) r * ub x_1 r)) * … = …
  rw [integral_sum_mul_sum _ _ _ _ fun _ _ _ _ => by fun_prop]
  --> ⊢ ∑ i ∈ range uN, ∑ j ∈ range uN, (u_U (g * uW + x) i * ∫ (x : Space), qv (g * uQ + k) x * ub i x * ub j x) * u_U (g * uW + y) j = …
  simp only [mul_sum, sum_mul]
  --> ⊢ … = ∑ x_1 ∈ range uN, ∑ i ∈ range uN, … * ((∫ (r : Space), qv (g * uQ + k) r * ub x_1 r * ub i r) * (u_U (g * uW + y) i / q_un (g * uW + y)) * …)
  exact sumc fun _ _ => sumc fun _ _ => (show ∀ a b I : ℝ, a * I * b = q_un (g * uW + x) * q_un (g * uW + y) *
    (I * (b / q_un (g * uW + y)) * (a / q_un (g * uW + x))) from fun _ _ _ => by field_simp) _ _ _

/-- The charge density whose potential is a Gaussian. -/
theorem exists_charge {a : ℝ} (ha : 0 < a) (A : Space) : ∃ τ : Space → ℝ, Rapid τ ∧
    (∀ σ, coul σ τ = ∫ x, gs a A x * σ x) ∧ ∀ b > 0, ∀ B, ∫ x, gs b B x * τ x =
      gs_ov a b (‖A - B‖ ^ 2) * (a * b / (a + b) * (3 - 2 * (a * b / (a + b)) * ‖A - B‖ ^ 2)) / (2 * π) := by
  have r (l) : Rapid fun x => hermiteGauss a l (A - x) := by fun_prop (disch := positivity)
  have I {w : Space → ℝ} (hw : Weight w) : ∫ x, w x * ((hermiteGauss a ![2, 0, 0] (A - x) + hermiteGauss a ![0, 2, 0] (A - x) +
      hermiteGauss a ![0, 0, 2] (A - x)) / (-4 * π)) = ((∫ x, w x * hermiteGauss a ![2, 0, 0] (A - x)) +
      (∫ x, w x * hermiteGauss a ![0, 2, 0] (A - x)) + ∫ x, w x * hermiteGauss a ![0, 0, 2] (A - x)) / (-4 * π) := by
    have i (l) := (hw.mul_rapid (r l)).integrable
    --> i : ∀ (l : Fin 3 → ℕ), Integrable (fun x => w x * hermiteGauss a l (A - x)) volume
    simp only [← mul_div_assoc, integral_div, mul_add]
    --> ⊢ (∫ (a_1 : Space), w a_1 * hermiteGauss a ![2, 0, 0] (A - a_1) + w a_1 * hermiteGauss a ![0, 2, 0] (A - a_1) + w a_1 * hermiteGauss a ![0, 0, 2] (A - a_1)) / (-4 * π) = …
    rw [integral_add (by exact (i _).add (i _)) (i _), integral_add (i _) (i _)]
  refine ⟨fun x => (hermiteGauss a ![2, 0, 0] (A - x) + hermiteGauss a ![0, 2, 0] (A - x) + hermiteGauss a ![0, 0, 2] (A - x)) / (-4 * π),
    by fun_prop (disch := positivity), fun σ => ?_, fun b hb B => ?_⟩
  --> σ : Space → ℝ
  --> ⊢ (coul σ fun x => (hermiteGauss a ![2, 0, 0] (A - x) + hermiteGauss a ![0, 2, 0] (A - x) + hermiteGauss a ![0, 0, 2] (A - x)) / (-4 * π)) = ∫ (x : Space), gs a A x * σ x
  · refine integral_congr_ae (.of_forall fun y => ?_)
    --> y : Space  ⊢ (fun y => ∫ (z : Space), σ y * (fun x => …) z / ‖y - z‖) y = (fun x => gs a A x * σ x) y
    simp only [show ∀ (u : ℝ) (z : Space), σ y * u / ‖y - z‖ = 1 / ‖z - y‖ * u * σ y from fun _ _ => by rw [norm_sub_rev]; /-> ⊢ σ y * x✝¹ / ‖x✝ - y‖ = 1 / ‖x✝ - y‖ * x✝¹ * σ y -/ ring]
    --> ⊢ ∫ (z : Space), 1 / ‖z - y‖ * ((hermiteGauss a ![2, 0, 0] (A - z) + hermiteGauss a ![0, 2, 0] (A - z) + hermiteGauss a ![0, 0, 2] (A - z)) / (-4 * π)) * σ y = gs a A y * σ y
    rw [integral_mul_const, I (by fun_prop)]
    --> ⊢ (((∫ (x : Space), 1 / ‖x - y‖ * hermiteGauss a ![2, 0, 0] (A - x)) + ∫ (x : Space), 1 / ‖x - y‖ * hermiteGauss a ![0, 2, 0] (A - x)) + ∫ (x : Space), 1 / ‖x - y‖ * hermiteGauss a ![0, 0, 2] (A - x)) / (-4 * π) * σ y = gs a A y * σ y
    congr 1
    --> ⊢ … = gs a A y
    simp only [hermiteGauss_coulomb ha]
    --> ⊢ (2 * π / a * hermiteCoulomb 0 a ![2, 0, 0] (A - y) + 2 * π / a * hermiteCoulomb 0 a ![0, 2, 0] (A - y) + 2 * π / a * hermiteCoulomb 0 a ![0, 0, 2] (A - y)) / (-4 * π) = gs a A y
    rw [hermiteCoulomb_succ_x (t := 1), hermiteCoulomb_succ_y (u := 1), hermiteCoulomb_succ_z (v := 1),
      hermiteCoulomb_succ_x (t := 0), hermiteCoulomb_succ_y (u := 0), hermiteCoulomb_succ_z (v := 0)]
    simp only [Nat.sub_self, hermiteCoulomb_zero, gs, norm_sub_rev y, nsq, Fin.sum_univ_three, PiLp.sub_apply, neg_mul a]
    rw [eq_sub_of_add_eq' (boys_succ 1 _).symm]
    generalize boys (0 + 1) _ = F1, boys (0 + 1 + 1) _ = F2
    --> F1 F2 : ℝ  ⊢ (long)
    push_cast; field_simp; ring
  --> b : ℝ;  hb : b > 0;  B : Space
  --> ⊢ ∫ (x : Space), gs b B x * (fun x => (hermiteGauss a ![2, 0, 0] (A - x) + hermiteGauss a ![0, 2, 0] (A - x) + hermiteGauss a ![0, 0, 2] (A - x)) / (-4 * π)) x = …
  · rw [I (by have := (trial_gs (A := B) hb); /-> this : Trial (gs b B)  ⊢ Weight (gs b B) -/ fun_prop)]
    --> ⊢ (((∫ (x : Space), gs b B x * hermiteGauss a ![2, 0, 0] (A - x)) + ∫ (x : Space), gs b B x * hermiteGauss a ![0, 2, 0] (A - x)) + ∫ (x : Space), gs b B x * hermiteGauss a ![0, 0, 2] (A - x)) / (-4 * π) = …
    simp only [gs, hermiteGauss_gaussian ha hb.le]
    --> ⊢ (√(π / (a + b)) ^ 3 * hermiteGauss (a * b / (a + b)) ![2, 0, 0] (A - B) + √(π / (a + b)) ^ 3 * hermiteGauss (a * b / (a + b)) ![0, 2, 0] (A - B) + √(π / (a + b)) ^ 3 * hermiteGauss (a * b / (a + b)) ![0, 0, 2] (A - B)) / (-4 * π) = …
    simp only [hermiteGauss, gs_ov]
    generalize a * b / (a + b) = m
    --> m : ℝ  ⊢ (long)
    generalize exp _ = E
    --> E : ℝ
    --> ⊢ (√(π / (a + b)) ^ 3 * ((∏ x, qm_gauss_derivative (![2, 0, 0] x) m ((A - B).ofLp x)) * E) + √(π / (a + b)) ^ 3 * ((∏ x, qm_gauss_derivative (![0, 2, 0] x) m ((A - B).ofLp x)) * E) + √(π / (a + b)) ^ 3 * ((∏ x, qm_gauss_derivative (![0, 0, 2] x) m ((A - B).ofLp x)) * E)) / (-4 * π) = √(π / (a + b)) ^ 3 * E * (m * (3 - 2 * m * ‖A - B‖ ^ 2)) / (2 * π)
    have d0 (x : ℝ) : qm_gauss_derivative 0 m x = 1 := by rw [qm_gauss_derivative]; /-> ⊢ (if 0 = 0 then 1 else -2 * m * if 0 = 1 then x else x * qm_gauss_derivative (0 - 1) m x + ↑(0 - 1) * qm_gauss_derivative (0 - 2) m x) = 1 -/ simp
    have d1 (x : ℝ) : qm_gauss_derivative 1 m x = -2 * m * x := by rw [qm_gauss_derivative]; /-> ⊢ (if 1 = 0 then 1 else -2 * m * if 1 = 1 then x else x * qm_gauss_derivative (1 - 1) m x + ↑(1 - 1) * qm_gauss_derivative (1 - 2) m x) = -2 * m * x -/ simp
    have d2 (x : ℝ) : qm_gauss_derivative 2 m x = -2 * m * (x * (-2 * m * x) + 1) := by rw [qm_gauss_derivative]; /-> ⊢ (if 2 = 0 then 1 else -2 * m * if 2 = 1 then x else x * qm_gauss_derivative (2 - 1) m x + ↑(2 - 1) * qm_gauss_derivative (2 - 2) m x) = -2 * m * (x * (-2 * m * x) + 1) -/ simp [d0, d1]
    simp only [Fin.prod_univ_three, Matrix.cons_val, d0, d2, nsq, Fin.sum_univ_three, PiLp.sub_apply]
    field_simp; /-> ⊢ -(2 ^ 2 * m * E * (-(-(2 * m * (A.ofLp 0 - B.ofLp 0) ^ 2) + 1) + -(-(2 * m * (A.ofLp 1 - B.ofLp 1) ^ 2) + 1) + -(-(2 * m * (A.ofLp 2 - B.ofLp 2) ^ 2) + 1))) = m * E * 4 * (3 - 2 * m * ((A.ofLp 0 - B.ofLp 0) ^ 2 + (A.ofLp 1 - B.ofLp 1) ^ 2 + (A.ofLp 2 - B.ofLp 2) ^ 2)) -/ ring

theorem bil_gram' (n k : ℕ) (a : ℕ → ℕ → ℝ) (x : ℕ → ℝ) :
    bil n n (fun p q => ∑ u ∈ range k, a p u * a q u) x x = ∑ u ∈ range k, (∑ p ∈ range n, a p u * x p) * ∑ q ∈ range n, a q u * x q := by
  rw [bil_sum]; simp only [bil_outer]

theorem swap' (n m : ℕ) (A : ℕ → ℕ → ℝ) (x y : ℕ → ℝ) :
    ∑ q ∈ range m, (∑ p ∈ range n, x p * A p q) * y q = ∑ p ∈ range n, x p * ∑ q ∈ range m, A p q * y q := by
  simp only [sum_mul, mul_sum, mul_assoc]; exact sum_comm

theorem sym_eq' {T F : ℕ → ℕ → ℝ} (hs : ∀ p q, F p q = F q p) (h : ∀ p q, q ≤ p → T p q = F p q) (p q) :
    T (max p q) (min p q) = F p q := by
  rw [h _ _ min_le_max]
  rcases le_total p q with l | l <;> simp [l, hs p q]

noncomputable def ggp (g i j : ℕ) : ℝ := gg (g * uW + i / uW) (g * uW + i % uW) (g * uW + j / uW) (g * uW + j % uW)

theorem gg_swap (i j k l) : gg i j k l = gg j i k l := by rw [gg, gg, mul_comm (uo i)]
theorem gg_swap' (i j k l) : gg i j k l = gg i j l k := by rw [gg, gg, mul_comm (uo k)]
theorem gg_kernel : PosKernel fun a b : ℕ × ℕ => gg a.1 a.2 b.1 b.2 :=
  posKernel_coulomb (u := fun (a : ℕ × ℕ) x => uo a.1 x * uo a.2 x) fun _ => by fun_prop

theorem fit_psd (hb : UBas.Facts) (h : UFit.Facts) {g} (hg : g < uG) : psd (uW * uW) fun i j =>
    ggp g i j - (q_BB g (max (q_sort i) (q_sort j)) (min (q_sort i) (q_sort j)) - if i = j then q_eta g else 0) := by
  intro x
  change 0 ≤ bil _ _ _ x x
  --> ⊢ 0 ≤ bil (uW * uW) (uW * uW) … x x
  have ε0 := h.1.1
  --> ε0 : 0 < Ueps
  choose τ τ1 τ2 τ3 using fun k => exists_charge (q_exp_pos (q_cls (g * uQ + k))) (pt (q_pos (g * uQ + k)))
  --> τ : ℕ → Space → ℝ;  τ1 : ∀ (k : ℕ), Rapid (τ k)
  --> τ2 : ∀ (k : ℕ) (σ : Space → ℝ), coul σ (τ k) = ∫ (x : Space), gs (q_exp (q_cls (g * uQ + k))) (pt (q_pos (g * uQ + k))) x * σ x
  --> τ3 : ∀ (k : ℕ), ∀ b > 0, ∀ (B : Space), ∫ (x : Space), gs b B x * τ k x = gs_ov (q_exp (q_cls (g * uQ + k))) b (‖pt (q_pos (g * uQ + k)) - B‖ ^ 2) * (q_exp (q_cls (g * uQ + k)) * b / (q_exp (q_cls (g * uQ + k)) + b) * (3 - 2 * (q_exp (q_cls (g * uQ + k)) * b / (q_exp (q_cls (g * uQ + k)) + b)) * ‖pt (q_pos (g * uQ + k)) - B‖ ^ 2)) / (2 * π)
  let σ (j : ℕ) (r : Space) := uo (g * uW + j / uW) r * uo (g * uW + j % uW) r
  obtain ⟨L, hL⟩ : ∃ L : ℕ → ℕ → ℝ, ∀ a < uQ, ∀ f : ℕ → ℝ, ∑ k ∈ range (a + 1), q_L g a k * f k = ∑ k ∈ range uQ, L a k * f k :=
    ⟨fun a k => if k ∈ range (a + 1) then q_L g a k else 0, fun a ha f => by
      --> a : ℕ;  ha : a < uQ;  f : ℕ → ℝ
      --> ⊢ ∑ k ∈ range (a + 1), q_L g a k * f k = ∑ k ∈ range uQ, (fun a k => if k ∈ range (a + 1) then q_L g a k else 0) a k * f k
      simp only [ite_mul, zero_mul, sum_ite_mem, inter_eq_right.2 (range_subset_range.2 ha)]⟩
  let R (k j : ℕ) := q_R g (max (j / uW) (j % uW)) (min (j / uW) (j % uW)) k
  let η (a : ℕ) := ∑ j ∈ range (uW * uW), q_B g (q_sort j) a * x j
  let y (k : ℕ) := ∑ a ∈ range uQ, η a * L a k
  have e1 : ∑ k ∈ range uQ, y k * ∑ j ∈ range (uW * uW), R k j * x j = ∑ a ∈ range uQ, η a * η a := by
    rw [swap']
    --> ⊢ ∑ p ∈ range uQ, η p * ∑ q ∈ range uQ, L p q * ∑ j ∈ range (uW * uW), R q j * x j = ∑ a ∈ range uQ, η a * η a
    refine sumc fun a ha => congrArg _ ((swap' ..).symm.trans (sumc fun j hj => ?_))
    --> a : ℕ;  ha : a < uQ;  j : ℕ;  hj : j < uW * uW
    --> ⊢ (∑ p ∈ range uQ, L a p * R p j) * x j = q_B g (q_sort j) a * x j
    obtain ⟨s1, s2⟩ := h.2.2.2.2.1 j hj
    --> s1 : q_sort j / uW = max (j / uW) (j % uW);  s2 : q_sort j % uW = min (j / uW) (j % uW)
    simp only [q_B, s1, s2, if_pos min_le_max, hL a ha, R]
  have e2 : bil uQ uQ (q_A2 g) y y ≤ ∑ a ∈ range uQ, η a * η a := by
    have k := bil_psd (h.2.2.2.2.2.1 g hg) η
    --> k : 0 ≤ bil uQ uQ (fun a b => (if a = b then 1 else 0) - ∑ k ∈ range (a + 1), q_L g a k * q_AL g b k) η η
    rw [bil_sub, bil_diag, sub_nonneg, bil_congr (B := fun a b => ∑ k ∈ range uQ, L a k * ∑ l ∈ range uQ, q_A2 g k l * L b l)
      fun a ha b hb => by simp only [q_AL, mul_comm (q_A2 _ _ _), hL a ha, hL b hb], bil_eq] at k
    --> k : ∑ i ∈ range uQ, η i * ∑ j ∈ range uQ, (∑ k ∈ range uQ, L i k * ∑ l ∈ range uQ, q_A2 g k l * L j l) * η j ≤ ∑ i ∈ range uQ, 1 * (η i * η i)
    rw [bil_eq, swap']
    --> ⊢ ∑ p ∈ range uQ, η p * ∑ q ∈ range uQ, L p q * ∑ j ∈ range uQ, q_A2 g q j * y j ≤ ∑ a ∈ range uQ, η a * η a
    simpa only [swap', one_mul, mul_comm (L _ _) (η _)] using k
  unfold q_A2 at e2
  --> e2 : bil uQ uQ (fun k l => q_A (g * uQ + k) (g * uQ + l) + if k = l then Ueps else 0) y y ≤ ∑ a ∈ range uQ, η a * η a
  rw [bil_add, bil_diag] at e2
  --> e2 : bil uQ uQ (fun k l => q_A (g * uQ + k) (g * uQ + l)) y y + ∑ i ∈ range uQ, Ueps * (y i * y i) ≤ ∑ a ∈ range uQ, η a * η a
  have K := posKernel_coulomb (u := Sum.elim σ τ) fun a => by rcases a with j | k; /-> j : ℕ  ⊢ Rapid (Sum.elim σ τ (Sum.inl j)) -/ exacts [by simp only [Sum.elim_inl, σ]; fun_prop, τ1 k]
  --> K : PosKernel fun a b => ∫ (x : Space) (y : Space), Sum.elim σ τ a x * Sum.elim σ τ b y / ‖x - y‖
  have e3 := K.sum_nonneg ((range (uW * uW)).disjSum (range uQ)) (Sum.elim x (-y ·)) id
  --> e3 : 0 ≤ ∑ i ∈ (range (uW * uW)).disjSum (range uQ), ∑ j ∈ (range (uW * uW)).disjSum (range uQ), (Sum.elim x (fun x => -y x) i * ∫ (x : Space) (y : Space), Sum.elim σ τ (id i) x * Sum.elim σ τ (id j) y / ‖x - y‖) * Sum.elim x (fun x => -y x) j
  have k1 (j k) : ∫ x, ∫ y, σ j x * τ k y / ‖x - y‖ = ∫ r, qv (g * uQ + k) r * σ j r := τ2 k _
  have k2 (j k) : ∫ x, ∫ y, τ k x * σ j y / ‖x - y‖ = _ := (K.symm (.inr k) (.inl j)).trans (k1 j k)
  --> k2 : ∀ (j k : ℕ), ∫ (x : Space) (y : Space), τ k x * σ j y / ‖x - y‖ = ∫ (r : Space), qv (g * uQ + k) r * σ j r
  have k3 (k l) : ∫ x, ∫ y, τ k x * τ l y / ‖x - y‖ = q_A (g * uQ + k) (g * uQ + l) :=
    (τ2 l _).trans ((τ3 k _ (q_exp_pos _) _).trans (by rw [gd_eq]; /-> k l : ℕ  ⊢ (long) -/ rfl))
  have k4 (i j) : ∫ x, ∫ y, σ i x * σ j y / ‖x - y‖ = ggp g i j := rfl
  simp only [sum_disjSum, id, Sum.elim_inl, Sum.elim_inr, k1, k2, k3, k4, sum_add_distrib, neg_mul, mul_neg, neg_neg, sum_neg_distrib] at e3
  change 0 ≤ bil _ _ _ x x + -bil _ _ _ y x + -(bil _ _ _ x y + -bil _ _ _ y y) at e3
  --> e3 : 0 ≤ bil (uW * uW) (uW * uW) (ggp g) x x + -bil uQ (uW * uW) (fun i j => ∫ (r : Space), qv (g * uQ + i) r * σ j r) y x + -(bil (uW * uW) uQ (fun i j => ∫ (r : Space), qv (g * uQ + j) r * σ i r) x y + -bil uQ uQ (fun i j => q_A (g * uQ + i) (g * uQ + j)) y y)
  rw [bil_swap _ _ _ x y, bil_eq _ _ _ y x] at e3
  --> e3 : 0 ≤ bil (uW * uW) (uW * uW) (ggp g) x x + -∑ i ∈ range uQ, y i * ∑ j ∈ range (uW * uW), (∫ (r : Space), qv (g * uQ + i) r * σ j r) * x j + -(∑ i ∈ range uQ, y i * ∑ j ∈ range (uW * uW), (∫ (r : Space), qv (g * uQ + i) r * σ j r) * x j + …)
  have e4 (k) (hk : k < uQ) : 2 * (y k * ∑ j ∈ range (uW * uW), R k j * x j) ≤
      2 * (y k * ∑ j ∈ range (uW * uW), (∫ r, qv (g * uQ + k) r * σ j r) * x j) + Ueps * (y k * y k) +
      (∑ j ∈ range (uW * uW), (q_un (g * uW + j / uW) * q_un (g * uW + j % uW) * 0.0000000000008) ^ 2) *
        (∑ j ∈ range (uW * uW), x j ^ 2) / Ueps := by
    have c := (sum_mul_sq_le_sq_mul_sq (range (uW * uW)) (fun j => R k j - ∫ r, qv (g * uQ + k) r * σ j r) x).trans
      (mul_le_mul_of_nonneg_right (suml fun j hj => (sq_abs _).ge.trans (pow_le_pow_left₀ (abs_nonneg _)
        (qR_spec hb h hg (Nat.div_lt_of_lt_mul hj) (Nat.mod_lt _ (Nat.pos_of_lt_mul_left hj)) hk) 2)) (by positivity))
    --> c : (∑ i ∈ range (uW * uW), (R k i - ∫ (r : Space), qv (g * uQ + k) r * σ i r) * x i) ^ 2 ≤ (∑ k ∈ range (uW * uW), (q_un (g * uW + k / uW) * q_un (g * uW + k % uW) * 8e-13) ^ 2) * ∑ i ∈ range (uW * uW), x i ^ 2
    simp only [sub_mul, sum_sub_distrib] at c
    --> c : (∑ x_1 ∈ range (uW * uW), R k x_1 * x x_1 - ∑ x_1 ∈ range (uW * uW), (∫ (r : Space), qv (g * uQ + k) r * σ x_1 r) * x x_1) ^ 2 ≤ …
    have am (y a b C : ℝ) (c : (a - b) ^ 2 ≤ C) : 2 * (y * a) ≤ 2 * (y * b) + Ueps * (y * y) + C / Ueps := by
      rw [← sub_le_iff_le_add', le_div_iff₀ ε0]; /-> ⊢ (2 * (y * a) - (2 * (y * b) + Ueps * (y * y))) * Ueps ≤ C -/ linarith only [c, sq_nonneg (a - b - Ueps * y)]
    exact am _ _ _ _ c
  have e5 := suml e4
  --> e5 : ∑ k ∈ range uQ, 2 * (y k * ∑ j ∈ range (uW * uW), R k j * x j) ≤ ∑ k ∈ range uQ, (2 * (y k * ∑ j ∈ range (uW * uW), (∫ (r : Space), qv (g * uQ + k) r * σ j r) * x j) + Ueps * (y k * y k) + ((∑ j ∈ range (uW * uW), (q_un (g * uW + j / uW) * q_un (g * uW + j % uW) * 8e-13) ^ 2) * ∑ j ∈ range (uW * uW), x j ^ 2) / Ueps)
  rw [sum_add_distrib, sum_add_distrib, ← mul_sum, ← mul_sum, e1, sum_const, card_range, nsmul_eq_mul] at e5
  --> e5 : 2 * ∑ a ∈ range uQ, η a * η a ≤ 2 * ∑ i ∈ range uQ, y i * ∑ j ∈ range (uW * uW), (∫ (r : Space), qv (g * uQ + i) r * σ j r) * x j + ∑ x ∈ range uQ, Ueps * (y x * y x) + ↑uQ * (… / Ueps)
  have eB := sym_eq' (T := q_BB g) (F := fun i j => ∑ a ∈ range uQ, q_B g i a * q_B g j a) (fun _ _ => sumc fun _ _ => mul_comm _ _)
    fun i j l => (if_pos l).trans (ite_eq_left_iff.2 fun n => by
      --> i j : ℕ;  l : j ≤ i;  n : ¬(i % uW ≤ i / uW ∧ j % uW ≤ j / uW)
      --> ⊢ 0 = ∑ a ∈ range uQ, q_B g i a * q_B g j a
      rcases not_and_or.1 n with n | n <;> simp only [q_B, if_neg n, zero_mul, mul_zero, sum_const_zero])
  --> eB : ∀ (p q : ℕ), q_BB g (max p q) (min p q) = ∑ a ∈ range uQ, q_B g p a * q_B g q a
  simp only [eB]
  --> ⊢ 0 ≤ bil (uW * uW) (uW * uW) (fun i j => ggp g i j - (∑ a ∈ range uQ, q_B g (q_sort i) a * q_B g (q_sort j) a - if i = j then q_eta g else 0)) x x
  rw [bil_sub, bil_sub, bil_diag, bil_gram', ← mul_sum, q_eta]
  --> ⊢ 0 ≤ bil (uW * uW) (uW * uW) (ggp g) x x - (∑ u ∈ range uQ, (∑ p ∈ range (uW * uW), q_B g (q_sort p) u * x p) * ∑ q ∈ range (uW * uW), q_B g (q_sort q) u * x q - (↑uQ * ∑ j ∈ range (uW * uW), (q_un (g * uW + j / uW) * q_un (g * uW + j % uW) * 8e-13) ^ 2) / Ueps * ∑ i ∈ range (uW * uW), x i * x i)
  simp only [sq (x _), η] at e2 e5
  --> e2 : … ≤ ∑ x_1 ∈ range uQ, (∑ j ∈ range (uW * uW), q_B g (q_sort j) x_1 * x j) * ∑ j ∈ range (uW * uW), q_B g (q_sort j) x_1 * x j
  --> e5 : 2 * ∑ x_1 ∈ range uQ, (∑ j ∈ range (uW * uW), q_B g (q_sort j) x_1 * x j) * ∑ j ∈ range (uW * uW), q_B g (q_sort j) x_1 * x j ≤ … + ↑uQ * ((… * ∑ x_1 ∈ range (uW * uW), x x_1 * x x_1) / Ueps)
  rw [show ∀ a b c : ℝ, a * b / Ueps * c = a * (b * c / Ueps) from fun _ _ _ => by ring]
  --> ⊢ 0 ≤ bil (uW * uW) (uW * uW) (ggp g) x x - (… - ↑uQ * (((∑ j ∈ range (uW * uW), …) * ∑ i ∈ range (uW * uW), x i * x i) / Ueps))
  linarith only [e2, e3, e5]

theorem cumulant_le (hb : UBas.Facts) (h : UFit.Facts) {g} (hg : g < uG) :
    ∑ p ∈ range uW, ∑ q ∈ range uW, ∑ r ∈ range uW, ∑ s ∈ range uW, u_L g p q r s * gg (g * uW + p) (g * uW + q) (g * uW + r) (g * uW + s) ≤
      ∑ p ∈ range uW, ∑ q ∈ range uW, u_wt g p * u_wt g q * gg (g * uW + p) (g * uW + q) (g * uW + p) (g * uW + q) - q_gain g := by
  have k := psd_trace (h.2.2.2.2.2.2.1 g hg) (fit_psd hb h hg) fun i _ j _ => by
    --> i : ℕ;  x✝¹ : i < uW * uW;  j : ℕ;  x✝ : j < uW * uW
    --> ⊢ ggp g i j - (q_BB g (max (q_sort i) (q_sort j)) (min (q_sort i) (q_sort j)) - if i = j then q_eta g else 0) = ggp g j i - (q_BB g (max (q_sort j) (q_sort i)) (min (q_sort j) (q_sort i)) - if j = i then q_eta g else 0)
    rw [max_comm, min_comm, show ggp g i j = ggp g j i from gg_kernel.symm (_, _) (_, _)]; /-> ⊢ ggp g j i - (… - if i = j then q_eta g else 0) = ggp g j i - (q_BB g (max (q_sort j) (q_sort i)) (min (q_sort j) (q_sort i)) - if j = i then q_eta g else 0) -/ simp only [eq_comm (a := i)]
  --> k : 0 ≤ ∑ i ∈ range (uW * uW), ∑ j ∈ range (uW * uW), q_M g i j * (ggp g i j - (q_BB g (max (q_sort i) (q_sort j)) (min (q_sort i) (q_sort j)) - if i = j then q_eta g else 0))
  simp only [mul_sub _ (ggp _ _ _), sum_sub_distrib] at k
  --> k : 0 ≤ ∑ x ∈ range (uW * uW), ∑ x_1 ∈ range (uW * uW), q_M g x x_1 * ggp g x x_1 - ∑ x ∈ range (uW * uW), ∑ x_1 ∈ range (uW * uW), q_M g x x_1 * (q_BB g (max (q_sort x) (q_sort x_1)) (min (q_sort x) (q_sort x_1)) - if x = x_1 then q_eta g else 0)
  rw [← q_gain] at k
  --> k : 0 ≤ ∑ x ∈ range (uW * uW), ∑ x_1 ∈ range (uW * uW), q_M g x x_1 * ggp g x x_1 - q_gain g
  simp only [q_M, sub_mul, sum_sub_distrib, ite_mul, zero_mul, sum_ite_eq, sum_ite_mem, inter_self, ggp] at k
  --> k : 0 ≤ ∑ x ∈ range (uW * uW), u_wt g (x / uW) * u_wt g (x % uW) * gg (g * uW + x / uW) (g * uW + x % uW) (g * uW + x / uW) (g * uW + x % uW) - ∑ x ∈ range (uW * uW), ∑ x_1 ∈ range (uW * uW), q_Ls g (x / uW) (x % uW) (x_1 / uW) (x_1 % uW) * gg (g * uW + x / uW) (g * uW + x % uW) (g * uW + x_1 / uW) (g * uW + x_1 % uW) - q_gain g
  rw [sum_range_div_mod uW uW fun p q => u_wt g p * u_wt g q * gg (g * uW + p) (g * uW + q) (g * uW + p) (g * uW + q)] at k
  --> k : 0 ≤ ∑ i ∈ range uW, ∑ j ∈ range uW, u_wt g i * u_wt g j * gg (g * uW + i) (g * uW + j) (g * uW + i) (g * uW + j) - … - q_gain g
  have e (p q) := sum_range_div_mod uW uW fun r s => q_Ls g p q r s * gg (g * uW + p) (g * uW + q) (g * uW + r) (g * uW + s)
  --> e : ∀ (p q : ℕ), ∑ p_1 ∈ range (uW * uW), q_Ls g p q (p_1 / uW) (p_1 % uW) * gg (g * uW + p) (g * uW + q) (g * uW + p_1 / uW) (g * uW + p_1 % uW) = ∑ i ∈ range uW, ∑ j ∈ range uW, q_Ls g p q i j * gg (g * uW + p) (g * uW + q) (g * uW + i) (g * uW + j)
  simp only [e] at k
  --> k : 0 ≤ … - ∑ x ∈ range (uW * uW), ∑ i ∈ range uW, ∑ j ∈ range uW, q_Ls g (x / uW) (x % uW) i j * gg (g * uW + x / uW) (g * uW + x % uW) (g * uW + i) (g * uW + j) - q_gain g
  rw [sum_range_div_mod uW uW fun p q => ∑ r ∈ range uW, ∑ s ∈ range uW,
    q_Ls g p q r s * gg (g * uW + p) (g * uW + q) (g * uW + r) (g * uW + s)] at k
  --> k : 0 ≤ … - ∑ i ∈ range uW, ∑ j ∈ range uW, ∑ r ∈ range uW, ∑ s ∈ range uW, q_Ls g i j r s * gg (g * uW + i) (g * uW + j) (g * uW + r) (g * uW + s) - q_gain g
  have a (F : ℕ → ℕ → ℝ) (i j) : ∑ r ∈ range uW, ∑ s ∈ range uW, F s r * gg i j (g * uW + r) (g * uW + s) =
      ∑ r ∈ range uW, ∑ s ∈ range uW, F r s * gg i j (g * uW + r) (g * uW + s) :=
    sum_comm.trans (sumc fun _ _ => sumc fun _ _ => by rw [gg_swap'])
  have b : ∑ p ∈ range uW, ∑ q ∈ range uW, ∑ r ∈ range uW, ∑ s ∈ range uW, u_L g q p r s * gg (g * uW + p) (g * uW + q) (g * uW + r) (g * uW + s) =
      ∑ p ∈ range uW, ∑ q ∈ range uW, ∑ r ∈ range uW, ∑ s ∈ range uW, u_L g p q r s * gg (g * uW + p) (g * uW + q) (g * uW + r) (g * uW + s) :=
    sum_comm.trans (sumc fun _ _ => sumc fun _ _ => sumc fun _ _ => sumc fun _ _ => by rw [gg_swap])
  simp only [q_Ls, div_mul_eq_mul_div, ← sum_div, add_mul (u_L _ _ _ _ _), add_mul (u_L _ _ _ _ _ + _), sum_add_distrib, a (u_L g _ _), b] at k
  linarith only [k]

theorem comm22 {α β : Type} (s : Finset α) (t : Finset β) (F : α → α → β → β → ℝ) :
    ∑ i ∈ s, ∑ j ∈ s, ∑ p ∈ t, ∑ q ∈ t, F i j p q = ∑ p ∈ t, ∑ q ∈ t, ∑ i ∈ s, ∑ j ∈ s, F i j p q :=
  sum_comm_cycle.trans (sum_congr rfl fun _ _ => sum_comm_cycle)

theorem sum4 {α β : Type} (s : Finset α) (t : Finset β) (A : α → α → ℝ) (W : α → β → ℝ) (F : β → β → ℝ) :
    ∑ i ∈ s, ∑ j ∈ s, A i j * ∑ p ∈ t, ∑ q ∈ t, W i p * W j q * F p q =
      ∑ p ∈ t, ∑ q ∈ t, (∑ i ∈ s, ∑ j ∈ s, A i j * (W i p * W j q)) * F p q := by
  simp only [mul_sum, sum_mul, mul_assoc]; /-> ⊢ ∑ x ∈ s, ∑ x_1 ∈ s, ∑ x_2 ∈ t, ∑ i ∈ t, A x x_1 * (W x x_2 * (W x_1 i * F x_2 i)) = ∑ x ∈ t, ∑ x_1 ∈ t, ∑ x_2 ∈ s, ∑ x_3 ∈ s, A x_2 x_3 * (W x_2 x * (W x_3 x_1 * F x x_1)) -/ exact comm22 ..

theorem upper (hb : UBas.Facts) (hp : UPass.Facts) (h : UFit.Facts) :
    ∃ ψ : Config 46 → ℝ, Trial ψ ∧ Pauli 23 ψ ∧ ∫ x, ψ x ^ 2 = 1 ∧ walled.energy ψ ≤ Eup := by
  obtain ⟨sy0, ψ, t, P, n, E⟩ := exists_trial hb
  --> sy0 : ∀ (i j : OI), PM 0 i j = PM 0 j i;  ψ : Config 46 → ℝ;  t : Trial ψ;  P : Pauli 23 ψ
  --> n : ∫ (x : Config 46), ψ x ^ 2 = 1
  --> E : walled.energy ψ = nuc_E + 2 * ∑ i, ∑ j, PM 0 i j * form₁ uv (uo (oi i)) (uo (oi j)) + (∑ i, ∑ j, ∑ k, ∑ l, (4 * (PM 0 i j * PM 0 k l) - 2 * (PM 0 i l * PM 0 k j) + if i.1 = j.1 then if i.1 = k.1 then if i.1 = l.1 then u_L ↑i.1 ↑i.2 ↑j.2 ↑k.2 ↑l.2 else 0 else 0 else 0) * gg (oi i) (oi j) (oi k) (oi l)) / 2
  refine ⟨ψ, t, P, n, ?_⟩
  --> ⊢ walled.energy ψ ≤ Eup
  have dg {m} (hm : m ≠ 0) (i j) : PM m i j = if i = j then if u_col i.1 = m then u_wt i.1 i.2 else 0 else 0 := by
    simp only [PM, u_Pm, if_neg hm, Prod.ext_iff, ite_and, Fin.val_inj]
  have sy (m i j) : PM m i j = PM m j i := by
    rcases eq_or_ne m 0 with rfl | hm
    --> ⊢ PM 0 i j = PM 0 j i
    · exact sy0 i j
    --> hm : m ≠ 0
    · rw [dg hm, dg hm]; /-> ⊢ (if i = j then if u_col ↑i.1 = m then u_wt ↑i.1 ↑i.2 else 0 else 0) = if j = i then if u_col ↑j.1 = m then u_wt ↑j.1 ↑j.2 else 0 else 0 -/ by_cases e : i = j <;> simp [e, eq_comm (a := j)]
  have eT (m p q) : ∑ i, ∑ j, PM m i j * (u_U (oi i) p * u_U (oi j) q) = u_T m p q := by
    simp only [Fintype.sum_prod_type, PM, ite_mul, zero_mul, sum_ite_irrel, sum_const_zero, sum_ite_eq, mem_univ, if_true,
      u_T, u_PU, sum_range, mul_sum, oi]
    --> ⊢ ∑ x, ∑ x_1, ∑ x_2, u_Pm m ↑x ↑x_1 ↑x_2 * (u_U (↑x * uW + ↑x_1) p * u_U (↑x * uW + ↑x_2) q) = ∑ i, ∑ i_1, ∑ i_2, u_U (↑i * uW + ↑i_1) p * (u_Pm m ↑i ↑i_1 ↑i_2 * u_U (↑i * uW + ↑i_2) q)
    simp only [mul_left_comm (u_Pm _ _ _ _)]
  have pass := pass_spec hp fun m p q => by
    --> m p q : ℕ  ⊢ u_T m p q = u_T m q p
    rw [← eT, ← eT, sum_comm]; /-> ⊢ ∑ y, ∑ x, PM m x y * (u_U (oi x) p * u_U (oi y) q) = ∑ i, ∑ j, PM m i j * (u_U (oi i) q * u_U (oi j) p) -/ exact sum_congr rfl fun _ _ => sum_congr rfl fun _ _ => by rw [sy]; /-> x✝³ : OI;  x✝² : x✝³ ∈ univ;  x✝¹ : OI;  x✝ : x✝¹ ∈ univ  ⊢ PM m x✝³ x✝¹ * (u_U (oi x✝¹) p * u_U (oi x✝³) q) = PM m x✝³ x✝¹ * (u_U (oi x✝³) q * u_U (oi x✝¹) p) -/ ring
  --> pass : ∑ p ∈ range uN, ∑ q ∈ range uN, ∑ r ∈ range uN, ∑ s ∈ range uN, (2 * (u_T 0 p q * u_T 0 r s) + 4 * exch u_T p q r s) * eri p q r s ≤ u_pass
  have e1 : ∑ i, ∑ j, PM 0 i j * form₁ uv (uo (oi i)) (uo (oi j)) = ∑ p ∈ range uN, ∑ q ∈ range uN, u_T 0 p q * u_h (max p q) (min p q) := by
    simp only [← eT]; rw [← sum4]
    --> ⊢ … = ∑ i, ∑ j, PM 0 i j * ∑ p ∈ range uN, ∑ q ∈ range uN, u_U (oi i) p * u_U (oi j) q * u_h (max p q) (min p q)
    exact sum_congr rfl fun i _ => sum_congr rfl fun j _ => congrArg _ ((elements_walled.one_combine (fun p _ => trial_ub p) _ _).trans
      (sumc fun _ _ => sumc fun _ _ => by rw [uh_eq h.1.2.2]; /-> i : OI;  x✝⁵ : i ∈ univ;  j : OI;  x✝⁴ : j ∈ univ;  x✝³ : ℕ;  x✝² : x✝³ < uN;  x✝¹ : ℕ;  x✝ : x✝¹ < uN  ⊢ u_U (oi i) x✝³ * u_h (max x✝³ x✝¹) (min x✝³ x✝¹) * u_U (oi j) x✝¹ = u_U (oi i) x✝³ * u_U (oi j) x✝¹ * u_h (max x✝³ x✝¹) (min x✝³ x✝¹) -/ ring))
  have dbl (m) (F : ℕ → ℕ → ℕ → ℕ → ℝ) : ∑ i, ∑ j, ∑ k, ∑ l, PM m i j * PM m k l * ∑ p ∈ range uN, ∑ q ∈ range uN, ∑ r ∈ range uN, ∑ s ∈ range uN,
      u_U (oi i) p * u_U (oi j) q * (u_U (oi k) r * u_U (oi l) s * F p q r s) =
      ∑ p ∈ range uN, ∑ q ∈ range uN, ∑ r ∈ range uN, ∑ s ∈ range uN, u_T m p q * u_T m r s * F p q r s := by
    have k (G : ℕ → ℕ → ℝ) := sum4 univ (range uN) (PM m) (fun i => u_U (oi i)) G
    --> k : ∀ (G : ℕ → ℕ → ℝ), ∑ i, ∑ j, PM m i j * ∑ p ∈ range uN, ∑ q ∈ range uN, u_U (oi i) p * u_U (oi j) q * G p q = ∑ p ∈ range uN, ∑ q ∈ range uN, (∑ i, ∑ j, PM m i j * (u_U (oi i) p * u_U (oi j) q)) * G p q
    simp only [eT] at k
    --> k : ∀ (G : ℕ → ℕ → ℝ), … = ∑ x ∈ range uN, ∑ x_1 ∈ range uN, u_T m x x_1 * G x x_1
    simp only [mul_assoc (u_T _ _ _), mul_assoc (PM _ _ _), ← mul_sum]
    --> ⊢ ∑ x, ∑ x_1, PM m x x_1 * ∑ i, ∑ i_1, PM m i i_1 * ∑ x_2 ∈ range uN, ∑ x_3 ∈ range uN, u_U (oi x) x_2 * u_U (oi x_1) x_3 * ∑ i_2 ∈ range uN, ∑ i_3 ∈ range uN, u_U (oi i) i_2 * u_U (oi i_1) i_3 * F x_2 x_3 i_2 i_3 = ∑ x ∈ range uN, ∑ x_1 ∈ range uN, u_T m x x_1 * ∑ i ∈ range uN, ∑ i_1 ∈ range uN, u_T m i i_1 * F x x_1 i i_1
    rw [← k]
    --> ⊢ … = ∑ i, ∑ j, PM m i j * ∑ p ∈ range uN, ∑ q ∈ range uN, u_U (oi i) p * u_U (oi j) q * ∑ i ∈ range uN, ∑ i_1 ∈ range uN, u_T m i i_1 * F p q i i_1
    refine sum_congr rfl fun i _ => sum_congr rfl fun j _ => congrArg _ ?_
    --> i : OI;  x✝¹ : i ∈ univ;  j : OI;  x✝ : j ∈ univ
    --> ⊢ ∑ i_1, ∑ i_2, PM m i_1 i_2 * ∑ x ∈ range uN, ∑ x_1 ∈ range uN, u_U (oi i) x * u_U (oi j) x_1 * ∑ i ∈ range uN, ∑ i_3 ∈ range uN, u_U (oi i_1) i * u_U (oi i_2) i_3 * F x x_1 i i_3 = …
    simp only [← k]
    --> ⊢ … = ∑ x ∈ range uN, ∑ x_1 ∈ range uN, u_U (oi i) x * u_U (oi j) x_1 * ∑ i, ∑ j, PM m i j * ∑ p ∈ range uN, ∑ q ∈ range uN, u_U (oi i) p * u_U (oi j) q * F x x_1 p q
    have sw (G : OI → OI → ℕ → ℕ → ℝ) : ∑ k, ∑ l, PM m k l * ∑ p ∈ range uN, ∑ q ∈ range uN, u_U (oi i) p * u_U (oi j) q * G k l p q =
        ∑ p ∈ range uN, ∑ q ∈ range uN, u_U (oi i) p * u_U (oi j) q * ∑ k, ∑ l, PM m k l * G k l p q := by
      simp only [mul_sum, mul_left_comm (PM _ _ _)]; /-> ⊢ ∑ x, ∑ x_1, ∑ x_2 ∈ range uN, ∑ x_3 ∈ range uN, u_U (oi i) x_2 * u_U (oi j) x_3 * (PM m x x_1 * G x x_1 x_2 x_3) = ∑ x ∈ range uN, ∑ x_1 ∈ range uN, ∑ x_2, ∑ i_1, u_U (oi i) x * u_U (oi j) x_1 * (PM m x_2 i_1 * G x_2 i_1 x x_1) -/ exact comm22 ..
    exact sw _
  have eg (i j k l) : gg i j k l = ∑ p ∈ range uN, ∑ q ∈ range uN, ∑ r ∈ range uN, ∑ s ∈ range uN,
      u_U i p * u_U j q * eri p q r s * (u_U k r * u_U l s) := elements_walled.two_combine (fun p _ => trial_ub p) ..
  have eJ : ∑ i, ∑ j, ∑ k, ∑ l, PM 0 i j * PM 0 k l * gg (oi i) (oi j) (oi k) (oi l) = _ := Eq.trans
    (by simp only [eg, mul_assoc _ (eri _ _ _ _), mul_comm (eri _ _ _ _)]) (dbl 0 eri)
  --> eJ : ∑ i, ∑ j, ∑ k, ∑ l, PM 0 i j * PM 0 k l * gg (oi i) (oi j) (oi k) (oi l) = ∑ p ∈ range uN, ∑ q ∈ range uN, ∑ r ∈ range uN, ∑ s ∈ range uN, u_T 0 p q * u_T 0 r s * eri p q r s
  have rev {α : Type} (s : Finset α) (F : α → α → α → ℝ) : ∑ a ∈ s, ∑ b ∈ s, ∑ c ∈ s, F a b c = ∑ c ∈ s, ∑ b ∈ s, ∑ a ∈ s, F a b c :=
    sum_comm_cycle.trans (sum_congr rfl fun _ _ => sum_comm)
  have eK (m) : ∑ i, ∑ j, ∑ k, ∑ l, PM m i l * PM m k j * gg (oi i) (oi j) (oi k) (oi l) =
      ∑ p ∈ range uN, ∑ q ∈ range uN, ∑ r ∈ range uN, ∑ s ∈ range uN, u_T m p s * u_T m r q * eri p q r s := by
    refine Eq.trans ?_ ((dbl m fun p s r q => eri p q r s).trans (sumc fun _ _ => rev ..))
    --> ⊢ … = ∑ i, ∑ j, ∑ k, ∑ l, PM m i j * PM m k l * ∑ p ∈ range uN, ∑ q ∈ range uN, ∑ r ∈ range uN, ∑ s ∈ range uN, u_U (oi i) p * u_U (oi j) q * (u_U (oi k) r * u_U (oi l) s * eri p s r q)
    refine sum_congr rfl fun i _ => (rev ..).trans (sum_congr rfl fun _ _ => sum_congr rfl fun _ _ => sum_congr rfl fun _ _ => congrArg _ ?_)
    --> i : OI;  x✝⁶ : i ∈ univ;  x✝⁵ : OI;  x✝⁴ : x✝⁵ ∈ univ;  x✝³ : OI;  x✝² : x✝³ ∈ univ;  x✝¹ : OI
    --> x✝ : x✝¹ ∈ univ
    --> ⊢ gg (oi i) (oi x✝¹) (oi x✝³) (oi x✝⁵) = ∑ p ∈ range uN, ∑ q ∈ range uN, ∑ r ∈ range uN, ∑ s ∈ range uN, u_U (oi i) p * u_U (oi x✝⁵) q * (u_U (oi x✝³) r * u_U (oi x✝¹) s * eri p s r q)
    rw [eg]
    --> ⊢ ∑ p ∈ range uN, ∑ q ∈ range uN, ∑ r ∈ range uN, ∑ s ∈ range uN, u_U (oi i) p * u_U (oi x✝¹) q * eri p q r s * (u_U (oi x✝³) r * u_U (oi x✝⁵) s) = …
    exact sumc fun _ _ => (rev ..).trans (sumc fun _ _ => sumc fun _ _ => sumc fun _ _ => by ring)
  have ex (p q r s) : (2 * (u_T 0 p q * u_T 0 r s) + 4 * exch u_T p q r s) * eri p q r s = 2 * (u_T 0 p q * u_T 0 r s * eri p q r s) -
      u_T 0 p s * u_T 0 r q * eri p q r s + (u_T 1 p s * u_T 1 r q * eri p q r s + u_T 2 p s * u_T 2 r q * eri p q r s +
        u_T 3 p s * u_T 3 r q * eri p q r s) / 2 := by unfold exch; /-> ⊢ (2 * (u_T 0 p q * u_T 0 r s) + 4 * (-1 / 4 * u_T 0 r q * u_T 0 p s + 1 / 8 * u_T 1 r q * u_T 1 p s + 1 / 8 * u_T 2 r q * u_T 2 p s + 1 / 8 * u_T 3 r q * u_T 3 p s)) * eri p q r s = … -/ ring
  simp only [ex, sum_add_distrib, sum_sub_distrib, ← sum_div, ← mul_sum _ _ (2 : ℝ), ← eJ, ← eK] at pass
  --> pass : 2 * ∑ i, ∑ j, ∑ k, ∑ l, PM 0 i j * PM 0 k l * gg (oi i) (oi j) (oi k) (oi l) - ∑ i, ∑ j, ∑ k, ∑ l, PM 0 i l * PM 0 k j * gg (oi i) (oi j) (oi k) (oi l) + (∑ i, ∑ j, ∑ k, ∑ l, PM 1 i l * PM 1 k j * gg (oi i) (oi j) (oi k) (oi l) + ∑ i, ∑ j, ∑ k, ∑ l, PM 2 i l * PM 2 k j * gg (oi i) (oi j) (oi k) (oi l) + ∑ i, ∑ j, ∑ k, ∑ l, PM 3 i l * PM 3 k j * gg (oi i) (oi j) (oi k) (oi l)) / 2 ≤ u_pass
  have X : ∑ g ∈ range uG, ∑ p ∈ range uW, ∑ q ∈ range uW, u_wt g p * u_wt g q * gg (g * uW + p) (g * uW + q) (g * uW + p) (g * uW + q) ≤
      ∑ m ∈ {1, 2, 3}, ∑ i, ∑ j, ∑ k, ∑ l, PM m i l * PM m k j * gg (oi i) (oi j) (oi k) (oi l) := by
    let w (m : ℕ) (i : OI) := if u_col i.1 = m then u_wt i.1 i.2 else 0
    have w0 (m i) : 0 ≤ w m i := ite_nonneg ((hb.2.1 _ i.1.2).2.2.2 _ i.2.2) le_rfl
    have g0 (m i j) : 0 ≤ w m i * w m j * gg (oi i) (oi j) (oi i) (oi j) := mul_nonneg (mul_nonneg (w0 ..) (w0 ..))
      (by simpa using gg_kernel.nonneg 1 (fun _ => 1) fun _ => (oi i, oi j))
    rw [sum_congr (s₁ := {1, 2, 3}) rfl (g := fun m => ∑ i, ∑ j, w m i * w m j * gg (oi i) (oi j) (oi i) (oi j)) fun m hm => by
      --> m : ℕ;  hm : m ∈ {1, 2, 3}  ⊢ … = ∑ i, ∑ j, w m i * w m j * gg (oi i) (oi j) (oi i) (oi j)
      have e (i j) : PM m i j = if i = j then w m i else 0 := dg (by rintro rfl; simp at hm) i j
      refine sum_congr rfl fun i _ => sum_congr rfl fun j _ => ?_
      --> i : OI;  x✝¹ : i ∈ univ;  j : OI;  x✝ : j ∈ univ
      --> ⊢ ∑ k, ∑ l, PM m i l * PM m k j * gg (oi i) (oi j) (oi k) (oi l) = w m i * w m j * gg (oi i) (oi j) (oi i) (oi j)
      simp [e, gg_swap' (oi i) (oi j) (oi j)], sum_comm (s := {1, 2, 3}), Fintype.sum_prod_type]
    --> ⊢ … ≤ ∑ x, ∑ y, ∑ x_1 ∈ {1, 2, 3}, ∑ j, w x_1 (x, y) * w x_1 j * gg (oi (x, y)) (oi j) (oi (x, y)) (oi j)
    simp only [sum_range]
    --> ⊢ ∑ i, ∑ i_1, ∑ i_2, u_wt ↑i ↑i_1 * u_wt ↑i ↑i_2 * gg (↑i * uW + ↑i_1) (↑i * uW + ↑i_2) (↑i * uW + ↑i_1) (↑i * uW + ↑i_2) ≤ …
    refine sum_le_sum fun g _ => sum_le_sum fun p _ => le_trans ?_ (single_le_sum (a := u_col g) (fun _ _ => sum_nonneg fun _ _ => g0 ..)
      (by simpa using (hb.2.1 _ g.2).2.2.1))
    --> g : Fin uG;  x✝¹ : g ∈ univ;  p : Fin uW;  x✝ : p ∈ univ
    --> ⊢ ∑ i, u_wt ↑g ↑p * u_wt ↑g ↑i * gg (↑g * uW + ↑p) (↑g * uW + ↑i) (↑g * uW + ↑p) (↑g * uW + ↑i) ≤ ∑ i, w (u_col ↑g) (g, p) * w (u_col ↑g) i * gg (oi (g, p)) (oi i) (oi (g, p)) (oi i)
    rw [Fintype.sum_prod_type]
    --> ⊢ … ≤ ∑ x, ∑ y, w (u_col ↑g) (g, p) * w (u_col ↑g) (x, y) * gg (oi (g, p)) (oi (x, y)) (oi (g, p)) (oi (x, y))
    exact le_trans (by simp [w, oi]) (single_le_sum (fun _ _ => sum_nonneg fun _ _ => g0 ..) (mem_univ g))
  rw [sum_insert (by decide), sum_pair (by decide)] at X
  --> X : … ≤ ∑ i, ∑ j, ∑ k, ∑ l, PM 1 i l * PM 1 k j * gg (oi i) (oi j) (oi k) (oi l) + (∑ i, ∑ j, ∑ k, ∑ l, PM 2 i l * PM 2 k j * gg (oi i) (oi j) (oi k) (oi l) + ∑ i, ∑ j, ∑ k, ∑ l, PM 3 i l * PM 3 k j * gg (oi i) (oi j) (oi k) (oi l))
  have C := suml fun g hg => cumulant_le hb h hg
  --> C : ∑ k ∈ range uG, ∑ p ∈ range uW, ∑ q ∈ range uW, ∑ r ∈ range uW, ∑ s ∈ range uW, u_L k p q r s * gg (k * uW + p) (k * uW + q) (k * uW + r) (k * uW + s) ≤ ∑ k ∈ range uG, (∑ p ∈ range uW, ∑ q ∈ range uW, u_wt k p * u_wt k q * gg (k * uW + p) (k * uW + q) (k * uW + p) (k * uW + q) - q_gain k)
  rw [sum_sub_distrib] at C
  --> C : … ≤ ∑ x ∈ range uG, ∑ p ∈ range uW, ∑ q ∈ range uW, u_wt x p * u_wt x q * gg (x * uW + p) (x * uW + q) (x * uW + p) (x * uW + q) - ∑ x ∈ range uG, q_gain x
  have eC : ∑ i : OI, ∑ j : OI, ∑ k : OI, ∑ l : OI, (if i.1 = j.1 then if i.1 = k.1 then if i.1 = l.1 then u_L i.1 i.2 j.2 k.2 l.2 else 0 else 0 else 0) *
      gg (oi i) (oi j) (oi k) (oi l) = ∑ g ∈ range uG, ∑ p ∈ range uW, ∑ q ∈ range uW, ∑ r ∈ range uW, ∑ s ∈ range uW,
        u_L g p q r s * gg (g * uW + p) (g * uW + q) (g * uW + r) (g * uW + s) := by
    simp only [Fintype.sum_prod_type, ite_mul, zero_mul, sum_ite_irrel, sum_const_zero, sum_ite_eq, mem_univ, if_true, sum_range, oi]
  simp only [add_mul, sub_mul, sum_add_distrib, sum_sub_distrib, eC, e1, mul_assoc (4 : ℝ), mul_assoc (2 : ℝ), ← mul_sum _ _ (4 : ℝ),
    ← mul_sum _ _ (2 : ℝ)] at E
  rw [E, Eup]
  linarith only [pass, X, C]

end PA
end

-- Module Final
def Final.Facts : Prop :=
  (((-(353.981 : ℝ)) ≤ Numerics.«Elow») ∧ ((Numerics.«Eup» < (-(340.996 : ℝ))) ∧ ((Numerics.«Ub» < (3 : ℝ)) ∧ ((((((Real.pi / (2 : ℝ)) / ((3 : ℝ) - Numerics.«Ub»)) ^ (2 : ℕ)) / (2 : ℝ)) + ((-(340.996 : ℝ)) - (-(353.981 : ℝ)))) ≤ Numerics.«UV»)))) ∧
  True
section

end

-- Module Main
theorem Facts.Bas (h : _root_.Facts) : Bas.Facts :=
  ⟨h.1, h.2.1, h.2.2.1, h.2.2.2.1, h.2.2.2.2.1, h.2.2.2.2.2.1, h.2.2.2.2.2.2.1, trivial⟩
theorem Facts.Gem (h : _root_.Facts) : Gem.Facts :=
  ⟨h.2.2.2.2.2.2.2.1, h.2.2.2.2.2.2.2.2.1, h.2.2.2.2.2.2.2.2.2.1, h.2.2.2.2.2.2.2.2.2.2.1, h.2.2.2.2.2.2.2.2.2.2.2.1, trivial⟩
theorem Facts.Rad (h : _root_.Facts) : Rad.Facts := …  -- left out, as it's much like another proof
theorem Facts.Site (h : _root_.Facts) : Site.Facts := …  -- left out, as it's much like another proof
theorem Facts.Gre (h : _root_.Facts) : Gre.Facts := …  -- left out, as it's much like another proof
theorem Facts.Pw (h : _root_.Facts) : Pw.Facts := …  -- left out, as it's much like another proof
theorem Facts.Cell (h : _root_.Facts) : Cell.Facts := …  -- left out, as it's much like another proof
theorem Facts.Grp (h : _root_.Facts) : Grp.Facts :=
  ⟨h.2.2.2.2.2.2.2.2.2.2.2.2.2.2.2.2.2.2.2.2.2.2.2.2.2.2.2.2.2.2.2.2.2.2.2.2.2.2.2.2.2.2.2.1, h.2.2.2.2.2.2.2.2.2.2.2.2.2.2.2.2.2.2.2.2.2.2.2.2.2.2.2.2.2.2.2.2.2.2.2.2.2.2.2.2.2.2.2.2.1, h.2.2.2.2.2.2.2.2.2.2.2.2.2.2.2.2.2.2.2.2.2.2.2.2.2.2.2.2.2.2.2.2.2.2.2.2.2.2.2.2.2.2.2.2.2.1, h.2.2.2.2.2.2.2.2.2.2.2.2.2.2.2.2.2.2.2.2.2.2.2.2.2.2.2.2.2.2.2.2.2.2.2.2.2.2.2.2.2.2.2.2.2.2.1, h.2.2.2.2.2.2.2.2.2.2.2.2.2.2.2.2.2.2.2.2.2.2.2.2.2.2.2.2.2.2.2.2.2.2.2.2.2.2.2.2.2.2.2.2.2.2.2.1, h.2.2.2.2.2.2.2.2.2.2.2.2.2.2.2.2.2.2.2.2.2.2.2.2.2.2.2.2.2.2.2.2.2.2.2.2.2.2.2.2.2.2.2.2.2.2.2.2.1, h.2.2.2.2.2.2.2.2.2.2.2.2.2.2.2.2.2.2.2.2.2.2.2.2.2.2.2.2.2.2.2.2.2.2.2.2.2.2.2.2.2.2.2.2.2.2.2.2.2.1, h.2.2.2.2.2.2.2.2.2.2.2.2.2.2.2.2.2.2.2.2.2.2.2.2.2.2.2.2.2.2.2.2.2.2.2.2.2.2.2.2.2.2.2.2.2.2.2.2.2.2.1, trivial⟩
theorem Facts.One (h : _root_.Facts) : One.Facts := …  -- left out, as it's much like another proof
theorem Facts.UBas (h : _root_.Facts) : UBas.Facts := …  -- left out, as it's much like another proof
theorem Facts.UPass (h : _root_.Facts) : UPass.Facts :=
  ⟨h.2.2.2.2.2.2.2.2.2.2.2.2.2.2.2.2.2.2.2.2.2.2.2.2.2.2.2.2.2.2.2.2.2.2.2.2.2.2.2.2.2.2.2.2.2.2.2.2.2.2.2.2.2.2.2.2.2.2.1, h.2.2.2.2.2.2.2.2.2.2.2.2.2.2.2.2.2.2.2.2.2.2.2.2.2.2.2.2.2.2.2.2.2.2.2.2.2.2.2.2.2.2.2.2.2.2.2.2.2.2.2.2.2.2.2.2.2.2.2.1, h.2.2.2.2.2.2.2.2.2.2.2.2.2.2.2.2.2.2.2.2.2.2.2.2.2.2.2.2.2.2.2.2.2.2.2.2.2.2.2.2.2.2.2.2.2.2.2.2.2.2.2.2.2.2.2.2.2.2.2.2.1, trivial⟩
theorem Facts.UFit (h : _root_.Facts) : UFit.Facts := …  -- left out, as it's much like another proof
theorem Facts.Final (h : _root_.Facts) : Final.Facts :=
  ⟨h.2.2.2.2.2.2.2.2.2.2.2.2.2.2.2.2.2.2.2.2.2.2.2.2.2.2.2.2.2.2.2.2.2.2.2.2.2.2.2.2.2.2.2.2.2.2.2.2.2.2.2.2.2.2.2.2.2.2.2.2.2.2.2.2.2.2.2.2.1, trivial⟩
section
open QM PA Numerics

theorem main : Facts → Claim (-353.981) ∧ ¬Claim (-340.996) := fun h => by
  --> ⊢ Claim (-353.981) ∧ ¬Claim (-340.996)
  obtain ⟨⟨l, u, b, v⟩, -⟩ := h.Final
  --> l : -353.981 ≤ Elow;  u : Eup < -340.996;  b : Ub < 3
  --> v : (Real.pi / 2 / (3 - Ub)) ^ 2 / 2 + (-340.996 - -353.981) ≤ UV
  have low := PA.lower h.Bas h.Rad h.Site h.Gre h.Pw h.Cell h.Grp h.Gem h.One
  --> low : AtLeast (molecule 46 23 nuclei) Elow
  obtain ⟨ψ, t, P, n, E⟩ := PA.upper h.UBas h.UPass h.UFit
  --> ψ : Config 46 → ℝ;  t : Trial ψ;  P : Pauli 23 ψ;  n : ∫ (x : Config 46), ψ x ^ 2 = 1
  --> E : walled.energy ψ ≤ Eup
  refine confined_bounds (fun φ t a => (mul_le_mul_of_nonneg_right l (integral_nonneg fun _ => sq_nonneg _)).trans (low φ t a))
    b (by norm_num) v t P ?_
  --> ⊢ (molecule 46 23 nuclei).energy ψ + UV * ∫ (x : Config 46), (∑ i, outer Ub (x i)) * ψ x ^ 2 < -340.996 * ∫ (x : Config 46), ψ x ^ 2
  rw [walled, energy_perturb (regular_molecule ..).weight (by fun_prop) t, mean] at E
  --> E : (molecule 46 23 nuclei).energy ψ + ∫ (x : Fin 46 → Space), (UV * ∑ i, outer Ub (x i)) * ψ x ^ 2 ≤ Eup
  simp only [mul_assoc, integral_const_mul] at E
  --> E : (molecule 46 23 nuclei).energy ψ + UV * ∫ (a : Fin 46 → Space), (∑ i, outer Ub (a i)) * ψ a ^ 2 ≤ Eup
  rw [n, mul_one]
  --> ⊢ (molecule 46 23 nuclei).energy ψ + UV * ∫ (x : Config 46), (∑ i, outer Ub (x i)) * ψ x ^ 2 < -340.996
  exact E.trans_lt u
end
```
